# An ultrathin metal film: a lower bound proved in Lean

## Problem

I want a rigorous lower bound on the ground-state energy of the jellium model of an ultrathin metal film, in hartree per electron. A rigid, uniform positive background fills a slab 5 bohr thick, with a Wigner–Seitz radius of 2 bohr, which is roughly one atomic layer of aluminium. The slab is a square that holds n² units of charge, in the limit of large n. Its n² electrons are nonrelativistic, have spin 1/2 and repel as 1/r. They move in all of space, so they spill out of both faces. The energy includes the background's own. The known value, from my own Kohn–Sham calculations with r²SCAN and other functionals, is -0.0054 hartree.

## Result

The exact value is at least -0.0432094. That is below the reference value by 700% of that value's size.

## The claim in Lean 4

```lean
import Mathlib

open MeasureTheory

abbrev Space := EuclideanSpace ℝ (Fin 3)

/-- The Wigner–Seitz radius: a ball of this radius has the volume of a unit of positive charge. -/
noncomputable def rs : ℝ := 2

/-- The thickness of the film's positive charge. -/
noncomputable def thickness : ℝ := 5

/-- `ψ` is a normalised state of `N` electrons, of which the first `up` have spin up. -/
def IsState (N up : ℕ) (ψ : (Fin N → Space) → ℝ) : Prop :=
  ContDiff ℝ (⊤ : ℕ∞) ψ ∧ HasCompactSupport ψ ∧
    (∀ i j : Fin N, i ≠ j → (i.val < up ↔ j.val < up) → ∀ x, ψ (x ∘ Equiv.swap i j) = -ψ x) ∧
    ∫ x, ψ x ^ 2 = 1

noncomputable def kinetic {N : ℕ} (ψ : (Fin N → Space) → ℝ) : ℝ :=
  1 / 2 * ∫ x, ∑ i, ∑ k, fderiv ℝ ψ x (Pi.single i (EuclideanSpace.single k 1)) ^ 2

/-- The mean energy of `ψ`, if particles at `x` have the potential energy `V x`. -/
noncomputable def energy {N : ℕ} (V ψ : (Fin N → Space) → ℝ) : ℝ :=
  kinetic ψ + ∫ x, V x * ψ x ^ 2

/-- The side of a square of the film that holds one electron on average. -/
noncomputable def side : ℝ := √(4 * Real.pi / 3 * rs ^ 3 / thickness)

/-- The coordinates of a film of `n` by `n` such squares. Each unit of their volume has a unit of
positive charge. -/
def film (n : ℕ) : Set (Fin 3 → ℝ) := Set.Icc 0 ![n, n, 1]

/-- The point with the coordinates `t`. -/
noncomputable def point (t : Fin 3 → ℝ) : Space := !₂[side * t 0, side * t 1, thickness * t 2]

/-- The electric potential at `r` of the positive charge. -/
noncomputable def background (n : ℕ) (r : Space) : ℝ :=
  ∫ t in film n, 1 / ‖r - point t‖

/-- The Coulomb energy of electrons at `x` and of the positive charge. -/
noncomputable def coulomb {N : ℕ} (n : ℕ) (x : Fin N → Space) : ℝ :=
  (∑ i, ∑ j ∈ Finset.Iio i, 1 / ‖x i - x j‖) - (∑ i, background n (x i)) +
    (∫ t in film n, background n (point t)) / 2

/-- At every large enough size, every state's energy per electron is at least `bound`. -/
def Claim (bound : ℝ) : Prop :=
  ∀ᶠ n : ℕ in Filter.atTop, ∀ ψ, IsState (n ^ 2) (n ^ 2 / 2) ψ →
    n ^ 2 * bound ≤ energy (coulomb n) ψ
```

## Numerical facts

These assertions were checked in ball arithmetic. The proof assumes them, as the proposition `Facts` about exact real numbers, with their definitions in the namespace `Numerics`. A body of `...` stands for an array in the certificate.

```python
bits = 128

# The certificate. solver/README.md gives the argument, and Film.Chk.Checks in Solution.lean lists what is asserted here.
def size(i: Nat) -> Nat: ...
def num(i: Nat) -> Real: ...
M = size(0)
no = size(1)
nb = size(2)
MX = size(3)
MV = size(4)
MJ = size(5)
MU = size(6)
Mo = size(7)
Q = size(8)
S = size(9)
T = size(10)
P = size(11)
TH = size(12)
D = size(13)
M1 = size(14)
Mb = size(15)
M3 = size(16)
n1 = size(17)
nv = size(18)
nl = size(19)
R = size(20)
nH = size(21)
KH = size(22)
l = num(0)
a0 = num(1)
da = num(2)
cX = num(3)
b0 = num(4)
mu = num(5)
Uout = num(6)
kap = num(7)
z0 = num(8)
r0 = num(9)
v0 = num(10)
def bs(i: Nat) -> Real: ...
def ra(i: Nat) -> Real: ...
def rb(i: Nat) -> Real: ...
def hole(i: Nat) -> Real: ...
def dd(i: Nat) -> Real: ...
def U(i: Nat) -> Real: ...
def H0(i: Nat, j: Nat) -> Real: ...
def H1(i: Nat, j: Nat) -> Real: ...
def V(i: Nat, j: Nat, k: Nat) -> Real: ...
def W(i: Nat, j: Nat, k: Nat) -> Real: ...
def Ka(i: Nat, j: Nat, k: Nat) -> Real: ...
def Kb(i: Nat, j: Nat, k: Nat) -> Real: ...
def Kc(i: Nat, j: Nat, k: Nat) -> Real: ...
def XJ(i: Nat, j: Nat, k: Nat) -> Real: ...
def XN(i: Nat, j: Nat, k: Nat) -> Real: ...
def JS(i: Nat, j: Nat, k: Nat) -> Real: ...
def SN(i: Nat, j: Nat, k: Nat) -> Real: ...
def gH(i: Nat) -> Real: ...
def sl(i: Nat) -> Real: ...
def hz(i: Nat) -> Real: ...
def gG(i: Nat, j: Nat) -> Real: ...
def wz(i: Nat, j: Nat) -> Real: ...
def Py(i: Nat, j: Nat, k: Nat, m: Nat) -> Real: ...
def nG(i: Nat) -> Nat: ...
def KG(i: Nat) -> Nat: ...
def nz(i: Nat) -> Nat: ...
def pz(i: Nat, j: Nat) -> Nat: ...
def oc(i: Nat, j: Nat, k: Nat, m: Nat) -> Real: ...
def cheb(i: Nat, j: Nat) -> Real: ...
th = real(5)
area = 4 * pi / 3 * real(2) ** 3 / th

# Cosines across the box, and Gaussians along it.
def km(m: Nat) -> Real:
    return m * pi / l
def tb(e: Nat, m: Nat, z: Real) -> Real:
    return cos(km(m) * z + e * pi / 2)
def dc(e: Nat, z: Real, m: Nat) -> Real:
    return km(m) ** e * tb(e, m, z)
@table(Mb + Q + M3)
def wn(n: Nat) -> Real:
    return (real(1) if n == 0 else real(2)) / l
def zn(q: Nat, v: Nat) -> Real:
    return (2 * real(v) + 1) * l / (2 * real(q))
@table(6, Q, Q)
def dcQ(e: Nat, v: Nat, m: Nat) -> Real:
    return dc(e, zn(Q, v), m)
@table(Q, Q)
def dctQ(n: Nat, v: Nat) -> Real:
    return wn(n) * l / Q * tb(0, n, zn(Q, v))
@table(6, Mb, Mb)
def dcB(e: Nat, v: Nat, m: Nat) -> Real:
    return dc(e, zn(Mb, v), m)
@table(Mb, Mb)
def dctB(n: Nat, v: Nat) -> Real:
    return wn(n) * l / Mb * tb(0, n, zn(Mb, v))
@table(6, M3, M3)
def dc3(e: Nat, v: Nat, m: Nat) -> Real:
    return dc(e, zn(M3, v), m)
@table(M3, M3)
def dct3(n: Nat, v: Nat) -> Real:
    return wn(n) * l / M3 * tb(0, n, zn(M3, v))
def aa(i: Nat) -> Real:
    return a0 + i * da
def a2(i: Nat) -> Real:
    return 2 * a0 + i * da
@table(3, nb)
def bb(k: Nat, j: Nat) -> Real:
    return bs(j) + k * cX + b0
def pc(b: Real, a: Real) -> Real:
    return 1 / (4 * pi * (a + b))
def pe(b: Real, a: Real) -> Real:
    return a * b / (a + b)
def sg(e: Nat) -> Real:
    return 1 - 2 * real(e)
@table(nb, 4)
def mom(j: Nat, p: Nat) -> Real:
    return factorial(p) / (4 * pi * bb(2, j) ** (p + 1))
def tp(a: Real, b: Real, n: Nat) -> Real:
    return ((b - a) / 2) ** n / factorial(n)
def tw(a: Real, b: Real, c: Real, n: Nat) -> Real:
    return c ** n * exp(-c * ((a + b) / 2))
def trem(w: Nat, a: Real, b: Real, c: Real, e: Nat) -> Real:
    return abs(tw(a, b, c, e)) * (exp(abs(c) * ((b - a) / 2)) - sum(abs(c) ** n * tp(a, b, n) for n in range(w)))

# The orbitals.
@table(S, 2, no, M)
def o(s: Nat, e: Nat, i: Nat, n: Nat) -> Real:
    return sum(cheb(j, i) * oc(s, e, j, n) for j in range(no)) if n < Mo else real(0)
@table(S)
def lap(s: Nat) -> Real:
    return sum(sum(o(s, 0, i, n) * o(s, 1, j, n) / wn(n) for n in range(M)) / (4 * pi * (aa(i) + aa(j))) for i in range(no) for j in range(no))
@table(S, 2)
def nrm(s: Nat, e: Nat) -> Real:
    return sum(sum(o(s, e, i, n) * o(s, e, j, n) / wn(n) for n in range(M)) / (4 * pi * (aa(i) + aa(j))) for i in range(no) for j in range(no))

# The potential of the background.
def P1(x: Real) -> Real:
    return erf(kap * x) * (1 / (2 * kap ** 2) + x ** 2) + x * exp(-(kap * x) ** 2) / (kap * sqrt(pi))
def Vb(z: Real) -> Real:
    return pi / th * (P1(z) - z * abs(z) + (P1(th - z) - (th - z) * abs(th - z)))
Ebb = 2 * pi / th ** 2 * (erf(kap * th) * (th / (2 * kap ** 2) + th ** 3 / 3) + ((1 + (kap * th) ** 2) * exp(-(kap * th) ** 2) - 1) / (3 * kap ** 3 * sqrt(pi)) - th ** 3 / 3)
Uerr = (5 * (pi / th / area) + sum(abs(U(m)) * km(m) ** 2 for m in range(MU)) / 8) * (l / nv) ** 2

# The local terms of the one-body operator.
def za(p: Nat, d: Nat, e: Nat, v: Nat) -> Real:
    return sum(mom(j, p) * sum(sum(Ka(j, m, n) * dcB(e, v, n) for n in range(MJ)) * dcB(d, v, m) for m in range(MJ)) for j in range(nb))
def zx(p: Nat, d: Nat, e: Nat, v: Nat) -> Real:
    return sum(mom(j, p) * sum(sum(XJ(j, m, n) * dcB(e, v, n) for n in range(MJ)) * dcB(d, v, m) for m in range(MX)) for j in range(nb))
def zc(p: Nat, d: Nat, e: Nat, v: Nat) -> Real:
    return sum(mom(j, p) * sum(sum(Kc(j, m, n) * dcB(e, v, n) for n in range(MJ)) * dcB(d, v, m) for m in range(MJ)) for j in range(nb))
@table(2, 2, 3, M3)
def z3(p: Nat, d: Nat, e: Nat, v: Nat) -> Real:
    return sum(mom(j, p) * sum(sum(Kc(j, m, n) * dc3(e, v, n) for n in range(MJ)) * dc3(d, v, m) for m in range(MJ)) for j in range(nb))
def m3u(v: Nat, x: Real, y: Real) -> Real:
    return ((zc(1, 0, 1, v) + zc(0, 1, 2, v)) * x + zc(0, 1, 1, v) * y) / 2
def m3w(v: Nat, x: Real, y: Real) -> Real:
    return ((z3(1, 0, 1, v) + z3(0, 1, 2, v)) * x + z3(0, 1, 1, v) * y) / 2
@table(nb, MV, MV)
def Vn(j: Nat, m: Nat, n: Nat) -> Real:
    return V(j, m, n) / (4 * pi * bb(2, j))
@table(nb, MX, MX)
def Wn(j: Nat, m: Nat, n: Nat) -> Real:
    return W(j, m, n) / (4 * pi * bb(2, j))
def Uz(e: Nat, v: Nat) -> Real:
    return sum(U(m) * dcB(e, v, m) for m in range(MU))
@table(Mb)
def vout(v: Nat) -> Real:
    return Uout - mu - (za(1, 0, 0, v) + za(0, 1, 1, v)) / 2 - (zc(0, 1, 5, v) - 2 * zc(0, 4, 2, v) - 2 * zc(0, 3, 3, v) + zc(1, 0, 4, v) - 2 * zc(1, 3, 1, v) + 3 * zc(2, 1, 1, v) + zc(3, 0, 0, v)) / 8
@table(Mb)
def vt(v: Nat) -> Real:
    return Uz(0, v) - m3u(v, Uz(1, v), Uz(2, v)) - sum(exp(-(1 / (4 * bb(2, j))) * 0) * sum(sum(Wn(j, m, n) * dcB(0, v, n) for n in range(MX)) * dcB(0, v, m) for m in range(MX)) for j in range(nb)) + sum(W(j, m, n) * (dd(n) * dcB(0, v, m) + dd(m) * dcB(0, v, n)) for j in range(nb) for m in range(MX) for n in range(MX)) + 2 * ((zx(1, 0, 0, v) + zx(0, 1, 1, v)) / 2) + vout(v)
@table(Mb)
def kz(v: Nat) -> Real:
    return 1 / 2 - (zc(1, 1, 1, v) + zc(0, 2, 2, v) - (zc(1, 0, 2, v) + zc(0, 1, 3, v)) / 2)
@table(Mb)
def kr(v: Nat) -> Real:
    return 1 / 2 - 3 / 4 * (zc(2, 0, 0, v) + zc(1, 1, 1, v))
@table(4, Mb)
def lowc(c: Nat, m: Nat) -> Real:
    return sum(dctB(m, v) * (vout(v) if c == 0 else kz(v) - z0 if c == 1 else kr(v) - r0 if c == 2 else vt(v) - v0) for v in range(Mb))
@table(4)
def lowe(c: Nat) -> Real:
    return sum(abs(lowc(c, m)) * km(m) ** 2 for m in range(Mb))
@table(2, Mb, Mb)
def tbB(e: Nat, n: Nat, v: Nat) -> Real:
    return tb(e, n, zn(Mb, v))
@table(Mb, Mb)
def Hkz(n: Nat, m: Nat) -> Real:
    return (z0 * wn(n) if n == m else 0) + (wn(n) * wn(m) * l / Mb * sum((kz(v) - z0) * tbB(1, n, v) * tbB(1, m, v) for v in range(Mb)) if n < M1 or m < M1 else 0)
@table(Mb, Mb)
def Hkr(n: Nat, m: Nat) -> Real:
    return (r0 * wn(n) if n == m else 0) + (wn(n) * wn(m) * l / Mb * sum((kr(v) - r0) * tbB(0, n, v) * tbB(0, m, v) for v in range(Mb)) if n < M1 or m < M1 else 0)
@table(Mb, Mb)
def Hvt(n: Nat, m: Nat) -> Real:
    return (v0 * wn(n) if n == m else 0) + (wn(n) * wn(m) * l / Mb * sum((vt(v) - v0) * tbB(0, n, v) * tbB(0, m, v) for v in range(Mb)) if n < M1 or m < M1 else 0)

# The two matrices that must be positive at every wave vector.
@table(nb, MJ + MJ, MJ + MJ)
def Km(k: Nat, i: Nat, j: Nat) -> Real:
    return ((Ka(k, i, j) if j < MJ else 2 * Kb(k, i, (j - MJ))) if i < MJ else (real(0) if j < MJ else Kc(k, (i - MJ), (j - MJ))))
@table(nb, MX + (MJ + (S + S)), MX + (MJ + (S + S)))
def Bm(k: Nat, i: Nat, j: Nat) -> Real:
    return ((W(k, i, j) if j < MX else (2 * XJ(k, i, (j - MX)) if (j - MX) < MJ else (real(0) if ((j - MX) - MJ) < S else 2 * XN(k, i, (((j - MX) - MJ) - S))))) if i < MX else ((real(0) if j < MX else (2 * Kb(k, (i - MX), (j - MX)) if (j - MX) < MJ else (2 * JS(k, (i - MX), ((j - MX) - MJ)) if ((j - MX) - MJ) < S else real(0)))) if (i - MX) < MJ else ((real(0) if j < MX else (real(0) if (j - MX) < MJ else (((ra(((i - MX) - MJ)) ** 2 if ((i - MX) - MJ) == ((j - MX) - MJ) else 0) if k == 0 else 0) if ((j - MX) - MJ) < S else 2 * SN(k, ((i - MX) - MJ), (((j - MX) - MJ) - S))))) if ((i - MX) - MJ) < S else (real(0) if j < MX else (real(0) if (j - MX) < MJ else (real(0) if ((j - MX) - MJ) < S else ((rb((((i - MX) - MJ) - S)) ** 2 if (((i - MX) - MJ) - S) == (((j - MX) - MJ) - S) else 0) if k == 0 else 0)))))))
@table(nG(2), KG(2) + 1)
def nodeq(I: Nat, k: Nat) -> Real:
    return gG(2, I) + k * ((gG(2, I + 1) - gG(2, I)) / KG(2))
@table(nG(2))
def cellq(I: Nat) -> Real:
    return ((gG(2, I + 1) - gG(2, I)) / KG(2)) ** 2 / 8
@table(nG(2), T + P + TH)
def tpq(I: Nat, n: Nat) -> Real:
    return tp(gG(2, I), gG(2, I + 1), n)
@table(nG(2), KG(2) + 1, 1, nb)
def exq(I: Nat, k: Nat, j: Nat, i: Nat) -> Real:
    return exp(-bs(i) * nodeq(I, k))
@table(nG(2), T + 2, 1, nb)
def twq(I: Nat, n: Nat, j: Nat, i: Nat) -> Real:
    return tw(gG(2, I), gG(2, I + 1), bs(i), n)
@table(nG(2), 3, 1, nb)
def trq(I: Nat, n: Nat, j: Nat, i: Nat) -> Real:
    return trem(T, gG(2, I), gG(2, I + 1), bs(i), n)
def Kmv(I: Nat, k: Nat, n: Nat, m: Nat) -> Real:
    return sum(Km(i, n, m) * exq(I, k, j, i) for j in range(1) for i in range(nb))
@table(nG(2), MJ + MJ, MJ + MJ, T + 2)
def Kmt(I: Nat, n: Nat, m: Nat, w: Nat) -> Real:
    return abs(sum(Km(i, n, m) * twq(I, w, j, i) for j in range(1) for i in range(nb)))
@table(nG(2), MJ + MJ, MJ + MJ, 3)
def Kmb(I: Nat, n: Nat, m: Nat, d: Nat) -> Real:
    return sum(Kmt(I, n, m, w + d) * tpq(I, w) for w in range(T)) + sum(abs(Km(i, n, m)) * trq(I, d, j, i) for j in range(1) for i in range(nb))
@table(nG(2), MJ + MJ)
def Kmr(I: Nat, n: Nat) -> Real:
    return sum((Kmb(I, n, m, 2) + Kmb(I, m, n, 2)) / 2 for m in range(MJ + MJ))
def Kmf(n: Nat, m: Nat) -> Real:
    return sum(abs(0 if i == 0 else Km(i, n, m)) * exp(-bs(i) * gG(2, nG(2))) for j in range(1) for i in range(nb))
def Bmv(I: Nat, k: Nat, n: Nat, m: Nat) -> Real:
    return sum(Bm(i, n, m) * exq(I, k, j, i) for j in range(1) for i in range(nb))
@table(nG(2), MX + (MJ + (S + S)), MX + (MJ + (S + S)), T + 2)
def Bmt(I: Nat, n: Nat, m: Nat, w: Nat) -> Real:
    return abs(sum(Bm(i, n, m) * twq(I, w, j, i) for j in range(1) for i in range(nb)))
@table(nG(2), MX + (MJ + (S + S)), MX + (MJ + (S + S)), 3)
def Bmb(I: Nat, n: Nat, m: Nat, d: Nat) -> Real:
    return sum(Bmt(I, n, m, w + d) * tpq(I, w) for w in range(T)) + sum(abs(Bm(i, n, m)) * trq(I, d, j, i) for j in range(1) for i in range(nb))
@table(nG(2), MX + (MJ + (S + S)))
def Bmr(I: Nat, n: Nat) -> Real:
    return sum((Bmb(I, n, m, 2) + Bmb(I, m, n, 2)) / 2 for m in range(MX + (MJ + (S + S))))
def Bmf(n: Nat, m: Nat) -> Real:
    return sum(abs(0 if i == 0 else Bm(i, n, m)) * exp(-bs(i) * gG(2, nG(2))) for j in range(1) for i in range(nb))

# The two inequalities between pair potentials.
def hp(k: Nat, y: Real) -> Real:
    return 1 if k == 0 else 4 * y - 2 if k == 1 else 16 * y ** 2 - 48 * y + 12 if k == 2 else 64 * y ** 3 - 480 * y ** 2 + 720 * y - 120
def gd(k: Nat, a: Real, x: Real) -> Real:
    return a ** k * (hp(k, a * x ** 2) * exp(-(a * x ** 2)))
@table(M3)
def k2(m: Nat) -> Real:
    return km(m) ** 2
@table(nl)
def gA(i: Nat) -> Real:
    return (sl(i + 1) - sl(i)) / sqrt(pi)
@table(nl)
def ga(i: Nat) -> Real:
    return (sl(i) ** 2 + sl(i) * sl(i + 1) + sl(i + 1) ** 2) / 3
@table(nb)
def ia(j: Nat) -> Real:
    return 1 / (4 * bb(2, j))
@table(3, MV, MV, nb, 1)
def c0(p: Nat, m: Nat, n: Nat, j: Nat, i: Nat) -> Real:
    return -Vn(j, m, n) if p == 0 else 0
@table(nb, MV, 3, M3)
def Vh(j: Nat, m: Nat, e: Nat, v: Nat) -> Real:
    return sum(Vn(j, m, n) * dc3(e, v, n) for n in range(MV))
@table(nb, M3, M3, 3, 3)
def Z(j: Nat, u: Nat, v: Nat, d: Nat, e: Nat) -> Real:
    return sum(Vh(j, m, e, v) * dc3(d, u, m) for m in range(MV))
@table(nb, MX, M3)
def Wh(j: Nat, m: Nat, v: Nat) -> Real:
    return sum(Wn(j, m, n) * dc3(0, v, n) for n in range(MX))
@table(nb, 2, 2, M3, M3)
def Kz(j: Nat, d: Nat, e: Nat, u: Nat, v: Nat) -> Real:
    return sum(sum(Kc(j, m, n) * dc3(e, v, n) for n in range(MJ)) * dc3(d, u, m) for m in range(MJ))
@table(nb, 2, 2, M3, M3)
def cy(j: Nat, d: Nat, e: Nat, u: Nat, v: Nat) -> Real:
    return (Kz(j, d, e, u, v) + Kz(j, e, d, v, u)) / (8 * pi * bb(2, j))
@table(3, nb, nb + 1, M3, M3)
def slack(p: Nat, j: Nat, i: Nat, v: Nat, u: Nat) -> Real:
    return -(2 * ia(j) / bb(2, i) * cy(i, 0, 0, u, v) * Z(j, u, v, 0, 0) + cy(i, 1, 1, u, v) * Z(j, u, v, 1, 1) if p == 0 else ia(j) / bb(2, i) * (cy(i, 1, 0, u, v) * Z(j, u, v, 1, 0) + cy(i, 0, 1, u, v) * Z(j, u, v, 0, 1) - 2 * (ia(j) + ia(i)) * cy(i, 0, 0, u, v) * Z(j, u, v, 0, 0)) if p == 1 else (ia(j) / bb(2, i)) ** 2 * cy(i, 0, 0, u, v) * Z(j, u, v, 0, 0)) if i < nb else (Z(j, u, v, 0, 0) - sum(Wh(j, m, v) * dc3(0, u, m) for m in range(MX)) if p == 0 else 0) - (m3w(u, Z(j, u, v, 1, 0), Z(j, u, v, 2, 0)) + m3w(v, Z(j, u, v, 0, 1), Z(j, u, v, 0, 2)) - ia(j) * (z3(1, 0, 0, u) + z3(1, 0, 0, v)) * Z(j, u, v, 0, 0) if p == 0 else ia(j) ** 2 * (z3(1, 0, 0, u) + z3(1, 0, 0, v)) * Z(j, u, v, 0, 0) if p == 1 else 0)
@table(3, nb, nb + 1, M3, M3)
def half(p: Nat, j: Nat, i: Nat, m: Nat, v: Nat) -> Real:
    return sum(dct3(m, u) * slack(p, j, i, v, u) for u in range(M3))
@table(3, M3, M3, nb, nb + 1)
def c1(p: Nat, m: Nat, n: Nat, j: Nat, i: Nat) -> Real:
    return sum(dct3(n, v) * half(p, j, i, m, v) for v in range(M3))
@table(nb, 1)
def e0(j: Nat, i: Nat) -> Real:
    return ia(j)
@table(nb, nb + 1)
def e1(j: Nat, i: Nat) -> Real:
    return ia(j) + (ia(i) if i < nb else 0)
@table(nG(0), KG(0) + 1)
def node0(I: Nat, k: Nat) -> Real:
    return gG(0, I) + k * ((gG(0, I + 1) - gG(0, I)) / KG(0))
@table(nG(0))
def cell0(I: Nat) -> Real:
    return ((gG(0, I + 1) - gG(0, I)) / KG(0)) ** 2 / 8
@table(nG(0), T + P + TH)
def tp0(I: Nat, n: Nat) -> Real:
    return tp(gG(0, I), gG(0, I + 1), n)
@table(nG(0), KG(0) + 1, nb, 1)
def ex0(I: Nat, k: Nat, j: Nat, i: Nat) -> Real:
    return exp(-e0(j, i) * node0(I, k))
@table(nG(0), T + 2, nb, 1)
def tw0(I: Nat, n: Nat, j: Nat, i: Nat) -> Real:
    return tw(gG(0, I), gG(0, I + 1), e0(j, i), n)
@table(nG(0), 3, nb, 1)
def tr0(I: Nat, n: Nat, j: Nat, i: Nat) -> Real:
    return trem(T, gG(0, I), gG(0, I + 1), e0(j, i), n)
@table(3, MV, MV, nb, 1)
def cc0(p: Nat, m: Nat, n: Nat, j: Nat, i: Nat) -> Real:
    return e0(j, i) ** 2 * c0(p, m, n, j, i) + (2 * c0(2, m, n, j, i) - 2 * e0(j, i) * c0(1, m, n, j, i) if p == 0 else -4 * e0(j, i) * c0(2, m, n, j, i) if p == 1 else 0)
def G0v(I: Nat, k: Nat, p: Nat, m: Nat, n: Nat) -> Real:
    return sum(cc0(p, m, n, j, i) * ex0(I, k, j, i) for j in range(nb) for i in range(1))
@table(nG(0), 3, MV, MV, T + 2)
def G0t(I: Nat, p: Nat, m: Nat, n: Nat, w: Nat) -> Real:
    return abs(sum(cc0(p, m, n, j, i) * tw0(I, w, j, i) for j in range(nb) for i in range(1)))
@table(nG(0), 3, MV, MV, 3)
def G0b(I: Nat, p: Nat, m: Nat, n: Nat, d: Nat) -> Real:
    return sum(G0t(I, p, m, n, w + d) * tp0(I, w) for w in range(T)) + sum(abs(cc0(p, m, n, j, i)) * tr0(I, d, j, i) for j in range(nb) for i in range(1))
def F0v(I: Nat, k: Nat, p: Nat, m: Nat, n: Nat) -> Real:
    return sum(c0(p, m, n, j, i) * ex0(I, k, j, i) for j in range(nb) for i in range(1))
@table(nG(0), KG(0) + 1, MV, MV)
def F0(I: Nat, k: Nat, m: Nat, n: Nat) -> Real:
    return F0v(I, k, 0, m, n) + node0(I, k) * (F0v(I, k, 1, m, n) + node0(I, k) * F0v(I, k, 2, m, n))
@table(nG(0), KG(0) + 1, MV, MV)
def G0(I: Nat, k: Nat, m: Nat, n: Nat) -> Real:
    return G0v(I, k, 0, m, n) + node0(I, k) * (G0v(I, k, 1, m, n) + node0(I, k) * G0v(I, k, 2, m, n))
def FB0(I: Nat, m: Nat, n: Nat, d: Nat) -> Real:
    return G0b(I, 0, m, n, d) + (gG(0, I + 1) * (G0b(I, 1, m, n, d) + (gG(0, I + 1) * G0b(I, 2, m, n, d) + d * G0b(I, 2, m, n, d - 1))) + d * (G0b(I, 1, m, n, (d - 1)) + (gG(0, I + 1) * G0b(I, 2, m, n, (d - 1)) + (d - 1) * G0b(I, 2, m, n, (d - 1) - 1))))
@table(nG(0))
def Mt0(I: Nat) -> Real:
    return sum(FB0(I, m, n, 2) for m in range(MV) for n in range(MV)) * cell0(I) ** 2
@table(nG(0), KG(0) + 1, 2, nl)
def sE0(I: Nat, k: Nat, c: Nat, i: Nat) -> Real:
    return gA(i) * exp(-ga(i) * node0(I, k)) * (1 - c * (4 / 3 * cell0(I)) * ga(i) ** 2)
@table(nG(0), KG(0) + 1, 2, MV, MV)
def sF0(I: Nat, k: Nat, c: Nat, m: Nat, n: Nat) -> Real:
    return F0(I, k, m, n) - c * (4 / 3 * cell0(I)) * G0(I, k, m, n)
@table(nG(0), KG(0) + 1, 2)
def M4a0(I: Nat, k: Nat, c: Nat) -> Real:
    return sum(abs(sE0(I, k, c, i)) * (ga(i) ** 2 * 12) for i in range(nl)) + sum(sum(abs(sF0(I, k, c, m, n)) * k2(n) ** 0 for n in range(MV)) * km(m) ** 4 for m in range(MV))
@table(nG(0), KG(0) + 1, 2)
def M4b0(I: Nat, k: Nat, c: Nat) -> Real:
    return sum(abs(sE0(I, k, c, i)) * (ga(i) ** 2 * 12) for i in range(nl)) + sum(sum(abs(sF0(I, k, c, n, m)) * k2(n) ** 0 for n in range(MV)) * km(m) ** 4 for m in range(MV))
@table(nG(0), KG(0) + 1, 2)
def M4c0(I: Nat, k: Nat, c: Nat) -> Real:
    return sum(abs(sE0(I, k, c, i)) * (ga(i) ** 3 * 400) for i in range(nl)) + sum(sum(abs(sF0(I, k, c, n, m)) * k2(n) ** 1 for n in range(MV)) * km(m) ** 4 for m in range(MV))
@table(nz(0) + 1, 2)
def uz0(i: Nat, d: Nat) -> Real:
    return d * (4 / 3 * wz(0, i))
@table(nz(0) + 1)
def ww0(i: Nat) -> Real:
    return wz(0, i) ** 2
@table(nG(0), KG(0) + 1, 2, nz(0) + 1)
def Ea0(I: Nat, k: Nat, c: Nat, i: Nat) -> Real:
    return Mt0(I) + M4a0(I, k, c) * ww0(i)
@table(nG(0), KG(0) + 1, 2, nz(0) + 1, 2)
def Eb0(I: Nat, k: Nat, c: Nat, i: Nat, d: Nat) -> Real:
    return M4b0(I, k, c) + uz0(i, d) * M4c0(I, k, c)
@table(pz(0, nz(0)) + 1, 3, nl)
def gz0(x: Nat, e: Nat, i: Nat) -> Real:
    return gd(e, ga(i), hz(0) * x)
@table(nG(0), KG(0) + 1, 2, pz(0, nz(0)) + 1, 3)
def gs0(I: Nat, k: Nat, c: Nat, x: Nat, e: Nat) -> Real:
    return sum(sE0(I, k, c, i) * gz0(x, e, i) for i in range(nl))
@table(nz(0) + 1, 2, MV)
def dz0(i: Nat, d: Nat, m: Nat) -> Real:
    return (1 + uz0(i, d) * k2(m)) * dc(0, hz(0) * pz(0, i), m)
@table(nG(0), KG(0) + 1, 2, nz(0) + 1, 2, MV)
def Fz0(I: Nat, k: Nat, c: Nat, j: Nat, e: Nat, m: Nat) -> Real:
    return sum(sF0(I, k, c, m, n) * dz0(j, e, n) for n in range(MV))
@table(nG(1), KG(1) + 1)
def node1(I: Nat, k: Nat) -> Real:
    return gG(1, I) + k * ((gG(1, I + 1) - gG(1, I)) / KG(1))
@table(nG(1))
def cell1(I: Nat) -> Real:
    return ((gG(1, I + 1) - gG(1, I)) / KG(1)) ** 2 / 8
@table(nG(1), T + P + TH)
def tp1(I: Nat, n: Nat) -> Real:
    return tp(gG(1, I), gG(1, I + 1), n)
@table(nG(1), KG(1) + 1, nb, nb + 1)
def ex1(I: Nat, k: Nat, j: Nat, i: Nat) -> Real:
    return exp(-e1(j, i) * node1(I, k))
@table(nG(1), T + 2, nb, nb + 1)
def tw1(I: Nat, n: Nat, j: Nat, i: Nat) -> Real:
    return tw(gG(1, I), gG(1, I + 1), e1(j, i), n)
@table(nG(1), 3, nb, nb + 1)
def tr1(I: Nat, n: Nat, j: Nat, i: Nat) -> Real:
    return trem(T, gG(1, I), gG(1, I + 1), e1(j, i), n)
@table(3, M3, M3, nb, nb + 1)
def cc1(p: Nat, m: Nat, n: Nat, j: Nat, i: Nat) -> Real:
    return e1(j, i) ** 2 * c1(p, m, n, j, i) + (2 * c1(2, m, n, j, i) - 2 * e1(j, i) * c1(1, m, n, j, i) if p == 0 else -4 * e1(j, i) * c1(2, m, n, j, i) if p == 1 else 0)
def G1v(I: Nat, k: Nat, p: Nat, m: Nat, n: Nat) -> Real:
    return sum(cc1(p, m, n, j, i) * ex1(I, k, j, i) for j in range(nb) for i in range(nb + 1))
@table(nG(1), 3, M3, M3, T + 2)
def G1t(I: Nat, p: Nat, m: Nat, n: Nat, w: Nat) -> Real:
    return abs(sum(cc1(p, m, n, j, i) * tw1(I, w, j, i) for j in range(nb) for i in range(nb + 1)))
@table(nG(1), 3, M3, M3, 3)
def G1b(I: Nat, p: Nat, m: Nat, n: Nat, d: Nat) -> Real:
    return sum(G1t(I, p, m, n, w + d) * tp1(I, w) for w in range(T)) + sum(abs(cc1(p, m, n, j, i)) * tr1(I, d, j, i) for j in range(nb) for i in range(nb + 1))
def F1v(I: Nat, k: Nat, p: Nat, m: Nat, n: Nat) -> Real:
    return sum(c1(p, m, n, j, i) * ex1(I, k, j, i) for j in range(nb) for i in range(nb + 1))
@table(nG(1), KG(1) + 1, M3, M3)
def F1(I: Nat, k: Nat, m: Nat, n: Nat) -> Real:
    return F1v(I, k, 0, m, n) + node1(I, k) * (F1v(I, k, 1, m, n) + node1(I, k) * F1v(I, k, 2, m, n))
@table(nG(1), KG(1) + 1, M3, M3)
def G1(I: Nat, k: Nat, m: Nat, n: Nat) -> Real:
    return G1v(I, k, 0, m, n) + node1(I, k) * (G1v(I, k, 1, m, n) + node1(I, k) * G1v(I, k, 2, m, n))
def FB1(I: Nat, m: Nat, n: Nat, d: Nat) -> Real:
    return G1b(I, 0, m, n, d) + (gG(1, I + 1) * (G1b(I, 1, m, n, d) + (gG(1, I + 1) * G1b(I, 2, m, n, d) + d * G1b(I, 2, m, n, d - 1))) + d * (G1b(I, 1, m, n, (d - 1)) + (gG(1, I + 1) * G1b(I, 2, m, n, (d - 1)) + (d - 1) * G1b(I, 2, m, n, (d - 1) - 1))))
@table(nG(1))
def Mt1(I: Nat) -> Real:
    return sum(FB1(I, m, n, 2) for m in range(M3) for n in range(M3)) * cell1(I) ** 2
@table(nG(1), KG(1) + 1, 2, 0)
def sE1(I: Nat, k: Nat, c: Nat, i: Nat) -> Real:
    return gA(i) * exp(-ga(i) * node1(I, k)) * (1 - c * (4 / 3 * cell1(I)) * ga(i) ** 2)
@table(nG(1), KG(1) + 1, 2, M3, M3)
def sF1(I: Nat, k: Nat, c: Nat, m: Nat, n: Nat) -> Real:
    return F1(I, k, m, n) - c * (4 / 3 * cell1(I)) * G1(I, k, m, n)
@table(nG(1), KG(1) + 1, 2)
def M4a1(I: Nat, k: Nat, c: Nat) -> Real:
    return sum(abs(sE1(I, k, c, i)) * (ga(i) ** 2 * 12) for i in range(0)) + sum(sum(abs(sF1(I, k, c, m, n)) * k2(n) ** 0 for n in range(M3)) * km(m) ** 4 for m in range(M3))
@table(nG(1), KG(1) + 1, 2)
def M4b1(I: Nat, k: Nat, c: Nat) -> Real:
    return sum(abs(sE1(I, k, c, i)) * (ga(i) ** 2 * 12) for i in range(0)) + sum(sum(abs(sF1(I, k, c, n, m)) * k2(n) ** 0 for n in range(M3)) * km(m) ** 4 for m in range(M3))
@table(nG(1), KG(1) + 1, 2)
def M4c1(I: Nat, k: Nat, c: Nat) -> Real:
    return sum(abs(sE1(I, k, c, i)) * (ga(i) ** 3 * 400) for i in range(0)) + sum(sum(abs(sF1(I, k, c, n, m)) * k2(n) ** 1 for n in range(M3)) * km(m) ** 4 for m in range(M3))
@table(nz(1) + 1, 2)
def uz1(i: Nat, d: Nat) -> Real:
    return d * (4 / 3 * wz(1, i))
@table(nz(1) + 1)
def ww1(i: Nat) -> Real:
    return wz(1, i) ** 2
@table(nG(1), KG(1) + 1, 2, nz(1) + 1)
def Ea1(I: Nat, k: Nat, c: Nat, i: Nat) -> Real:
    return Mt1(I) + M4a1(I, k, c) * ww1(i)
@table(nG(1), KG(1) + 1, 2, nz(1) + 1, 2)
def Eb1(I: Nat, k: Nat, c: Nat, i: Nat, d: Nat) -> Real:
    return M4b1(I, k, c) + uz1(i, d) * M4c1(I, k, c)
@table(pz(1, nz(1)) + 1, 3, 0)
def gz1(x: Nat, e: Nat, i: Nat) -> Real:
    return gd(e, ga(i), hz(1) * x)
@table(nG(1), KG(1) + 1, 2, pz(1, nz(1)) + 1, 3)
def gs1(I: Nat, k: Nat, c: Nat, x: Nat, e: Nat) -> Real:
    return sum(sE1(I, k, c, i) * gz1(x, e, i) for i in range(0))
@table(nz(1) + 1, 2, M3)
def dz1(i: Nat, d: Nat, m: Nat) -> Real:
    return (1 + uz1(i, d) * k2(m)) * dc(0, hz(1) * pz(1, i), m)
@table(nG(1), KG(1) + 1, 2, nz(1) + 1, 2, M3)
def Fz1(I: Nat, k: Nat, c: Nat, j: Nat, e: Nat, m: Nat) -> Real:
    return sum(sF1(I, k, c, m, n) * dz1(j, e, n) for n in range(M3))

# The one-body operator, at each momentum along the film.
@table(S, 2, no, 2, Q)
def Oz(s: Nat, e: Nat, i: Nat, d: Nat, v: Nat) -> Real:
    return sum(o(s, e, i, n) * dcQ(d, v, n) for n in range(M))
@table(S, nb, Q)
def Xz(s: Nat, j: Nat, v: Nat) -> Real:
    return sum(XN(j, m, s) * dcQ(0, v, m) for m in range(MX))
@table(S, nb, 3, Q)
def Jz(s: Nat, j: Nat, d: Nat, v: Nat) -> Real:
    return sum(JS(j, m, s) * dcQ(d, v, m) for m in range(MJ))
@table(S, 2, nb, no, Q)
def Z0(s: Nat, e: Nat, j: Nat, i: Nat, v: Nat) -> Real:
    return Jz(s, j, 1, v) * Oz(s, e, i, 1, v) + ((Jz(s, j, 2, v) + Jz(s, j, 0, v) / (aa(i) + bb(1, j))) / 2 - sg(e) * Xz(s, j, v)) * Oz(s, e, i, 0, v)
@table(S, 2, nb, no, Q)
def Z1(s: Nat, e: Nat, j: Nat, i: Nat, v: Nat) -> Real:
    return Jz(s, j, 0, v) * Oz(s, e, i, 0, v)
@table(S, 2, M, nb, no)
def C0(s: Nat, e: Nat, n: Nat, j: Nat, i: Nat) -> Real:
    return 2 * pc(bb(1, j), aa(i)) * sum(dctQ(n, v) * Z0(s, e, j, i, v) for v in range(Q))
@table(S, 2, M, nb, no)
def C1(s: Nat, e: Nat, n: Nat, j: Nat, i: Nat) -> Real:
    return -2 * pc(bb(1, j), aa(i)) * (aa(i) * (2 * bb(1, j) + aa(i)) / (2 * (aa(i) + bb(1, j)) ** 2)) * sum(dctQ(n, v) * Z1(s, e, j, i, v) for v in range(Q))
@table(S, 2, S, 2, 2 * no - 1)
def ovc(r: Nat, f: Nat, s: Nat, e: Nat, w: Nat) -> Real:
    return sum(sum(o(r, f, i, n) * o(s, e, j, n) / wn(n) for n in range(M)) if i + j == w else 0 for i in range(no) for j in range(no))
@table(S, 2, S, 2, nb, 2 * no - 1)
def CS(s: Nat, e: Nat, r: Nat, f: Nat, j: Nat, i: Nat) -> Real:
    return -2 * sg(e) * SN(j, r, s) * pc(bb(0, j), a2(i)) * ovc(r, 1 - f, s, e, i)
@table(S, 2)
def cost(s: Nat, e: Nat) -> Real:
    return (2 * (ra(s) ** 2 + rb(s) ** 2) * (1 - 2 * hole(s)) + 2 * sg(e) * ra(s) * rb(s)) * nrm(s, e) + 6 * (ra(s) ** 2 + rb(s) ** 2) * abs(lap(s))
@table(nb, no)
def eX(j: Nat, i: Nat) -> Real:
    return pe(bb(1, j), aa(i))
@table(nb, 2 * no - 1)
def eS(j: Nat, i: Nat) -> Real:
    return pe(bb(0, j), a2(i))
@table(nH, KH + 1)
def nodeH(I: Nat, k: Nat) -> Real:
    return gH(I) + k * ((gH(I + 1) - gH(I)) / KH)
@table(nH)
def cellH(I: Nat) -> Real:
    return ((gH(I + 1) - gH(I)) / KH) ** 2 / 8
@table(nH, T + P + TH)
def tpH(I: Nat, n: Nat) -> Real:
    return tp(gH(I), gH(I + 1), n)
@table(nH, P + TH, 1, no)
def twO(I: Nat, n: Nat, j: Nat, i: Nat) -> Real:
    return tw(gH(I), gH(I + 1), aa(i), n)
@table(nH, 1, no)
def trO(I: Nat, j: Nat, i: Nat) -> Real:
    return trem(P + TH, gH(I), gH(I + 1), aa(i), 0)
@table(1, no)
def teO(j: Nat, i: Nat) -> Real:
    return exp(-aa(i) * gH(nH))
@table(nH, P + TH, nb, no)
def twX(I: Nat, n: Nat, j: Nat, i: Nat) -> Real:
    return tw(gH(I), gH(I + 1), eX(j, i), n)
@table(nH, nb, no)
def trX(I: Nat, j: Nat, i: Nat) -> Real:
    return trem(P + TH, gH(I), gH(I + 1), eX(j, i), 0)
@table(nb, no)
def teX(j: Nat, i: Nat) -> Real:
    return exp(-eX(j, i) * gH(nH))
@table(nH, P + TH, nb, 2 * no - 1)
def twS(I: Nat, n: Nat, j: Nat, i: Nat) -> Real:
    return tw(gH(I), gH(I + 1), eS(j, i), n)
@table(nH, nb, 2 * no - 1)
def trS(I: Nat, j: Nat, i: Nat) -> Real:
    return trem(P + TH, gH(I), gH(I + 1), eS(j, i), 0)
@table(nb, 2 * no - 1)
def teS(j: Nat, i: Nat) -> Real:
    return exp(-eS(j, i) * gH(nH))
@table(S, 2, M, nH, P + TH)
def Ot(s: Nat, e: Nat, n: Nat, I: Nat, w: Nat) -> Real:
    return sum(1 * o(s, e, i, n) * twO(I, w, j, i) for j in range(1) for i in range(no)) * tpH(I, w)
@table(nH, S, 2, M, P + 1)
def Oa(I: Nat, s: Nat, e: Nat, n: Nat, d: Nat) -> Real:
    return Ot(s, e, n, I, d) if d < P else sum(abs(Ot(s, e, n, I, P + w)) for w in range(TH)) + sum(abs(1 * o(s, e, i, n)) * trO(I, j, i) for j in range(1) for i in range(no))
@table(nH, S, 2, M, P + 1)
def Or(I: Nat, s: Nat, e: Nat, n: Nat, i: Nat) -> Real:
    return sum(abs(Oa(I, s, e, n, P - i + j)) for j in range(i)) + Oa(I, s, e, n, P)
@table(S, 2, M)
def Of(s: Nat, e: Nat, n: Nat) -> Real:
    return sum(abs(1 * o(s, e, i, n)) * teO(j, i) for j in range(1) for i in range(no))
@table(S, 2, M, nH, P + TH)
def Oct(s: Nat, e: Nat, n: Nat, I: Nat, w: Nat) -> Real:
    return sum(-cost(s, e) * o(s, 1 - e, i, n) * twO(I, w, j, i) for j in range(1) for i in range(no)) * tpH(I, w)
@table(nH, S, 2, M, P + 1)
def Oca(I: Nat, s: Nat, e: Nat, n: Nat, d: Nat) -> Real:
    return Oct(s, e, n, I, d) if d < P else sum(abs(Oct(s, e, n, I, P + w)) for w in range(TH)) + sum(abs(-cost(s, e) * o(s, 1 - e, i, n)) * trO(I, j, i) for j in range(1) for i in range(no))
@table(S, 2, M)
def Ocf(s: Nat, e: Nat, n: Nat) -> Real:
    return sum(abs(-cost(s, e) * o(s, 1 - e, i, n)) * teO(j, i) for j in range(1) for i in range(no))
@table(S, 2, M, nH, P + TH)
def C0t(s: Nat, e: Nat, n: Nat, I: Nat, w: Nat) -> Real:
    return sum(C0(s, e, n, j, i) * twX(I, w, j, i) for j in range(nb) for i in range(no)) * tpH(I, w)
@table(nH, S, 2, M, P + 1)
def C0a(I: Nat, s: Nat, e: Nat, n: Nat, d: Nat) -> Real:
    return C0t(s, e, n, I, d) if d < P else sum(abs(C0t(s, e, n, I, P + w)) for w in range(TH)) + sum(abs(C0(s, e, n, j, i)) * trX(I, j, i) for j in range(nb) for i in range(no))
@table(S, 2, M)
def C0f(s: Nat, e: Nat, n: Nat) -> Real:
    return sum(abs(C0(s, e, n, j, i)) * teX(j, i) for j in range(nb) for i in range(no))
@table(S, 2, M, nH, P + TH)
def C1t(s: Nat, e: Nat, n: Nat, I: Nat, w: Nat) -> Real:
    return sum(C1(s, e, n, j, i) * twX(I, w, j, i) for j in range(nb) for i in range(no)) * tpH(I, w)
@table(nH, S, 2, M, P + 1)
def C1a(I: Nat, s: Nat, e: Nat, n: Nat, d: Nat) -> Real:
    return C1t(s, e, n, I, d) if d < P else sum(abs(C1t(s, e, n, I, P + w)) for w in range(TH)) + sum(abs(C1(s, e, n, j, i)) * trX(I, j, i) for j in range(nb) for i in range(no))
@table(nH, S, 2, M, P + 1)
def C1r(I: Nat, s: Nat, e: Nat, n: Nat, i: Nat) -> Real:
    return sum(abs(C1a(I, s, e, n, P - i + j)) for j in range(i)) + C1a(I, s, e, n, P)
@table(S, 2, M)
def C1f(s: Nat, e: Nat, n: Nat) -> Real:
    return sum(abs(C1(s, e, n, j, i)) * teX(j, i) for j in range(nb) for i in range(no))
@table(S, 2, S, 2, nH, P + TH)
def CSt(s: Nat, e: Nat, r: Nat, f: Nat, I: Nat, w: Nat) -> Real:
    return sum(CS(s, e, r, f, j, i) * twS(I, w, j, i) for j in range(nb) for i in range(2 * no - 1)) * tpH(I, w)
@table(nH, S, 2, S, 2, P + 1)
def CSa(I: Nat, s: Nat, e: Nat, r: Nat, f: Nat, d: Nat) -> Real:
    return CSt(s, e, r, f, I, d) if d < P else sum(abs(CSt(s, e, r, f, I, P + w)) for w in range(TH)) + sum(abs(CS(s, e, r, f, j, i)) * trS(I, j, i) for j in range(nb) for i in range(2 * no - 1))
@table(S, 2, S, 2)
def CSf(s: Nat, e: Nat, r: Nat, f: Nat) -> Real:
    return sum(abs(CS(s, e, r, f, j, i)) * teS(j, i) for j in range(nb) for i in range(2 * no - 1))
@table(nH, P + 1)
def pid(I: Nat, d: Nat) -> Real:
    return (gH(I) + gH(I + 1)) / 2 if d == 0 else (gH(I) - gH(I + 1)) / 2 if d == 1 else 0
@table(nH, M, 2, S, P + 1)
def YA(I: Nat, n: Nat, e: Nat, s: Nat, d: Nat) -> Real:
    return sum((sum(CSa(I, s, e, r, f, i) * Oa(I, r, f, n, d - i) for i in range(d + 1)) if d < P else sum(abs(CSa(I, s, e, r, f, i)) * Or(I, r, f, n, i) for i in range(P + 1))) for f in range(2) for r in range(S)) + C0a(I, s, e, n, d) + (sum(pid(I, i) * C1a(I, s, e, n, d - i) for i in range(d + 1)) if d < P else sum(abs(pid(I, i)) * C1r(I, s, e, n, i) for i in range(P + 1))) + Oca(I, s, e, n, d)
@table(nH, M, M, P + 1)
def FM(I: Nat, n: Nat, m: Nat, d: Nat) -> Real:
    return sum((sum(YA(I, n, e, s, i) * Oa(I, s, 1 - e, m, d - i) for i in range(d + 1)) if d < P else sum(abs(YA(I, n, e, s, i)) * Or(I, s, 1 - e, m, i) for i in range(P + 1))) for e in range(2) for s in range(S)) if m < Mo else 0
@table(nH, M, M)
def FB(I: Nat, n: Nat, m: Nat) -> Real:
    return sum(abs(FM(I, n, m, d)) * (d * (2 / (gH(I + 1) - gH(I)))) ** 2 for d in range(P))
@table(nH, M)
def FBr(I: Nat, n: Nat) -> Real:
    return sum((FB(I, n, m) + FB(I, m, n)) / 2 for m in range(M))
@table(nH, M)
def FMr(I: Nat, n: Nat) -> Real:
    return sum((FM(I, n, m, P) + FM(I, m, n, P)) / 2 for m in range(M))
@table(nH, KH + 1, P)
def xH(I: Nat, k: Nat, d: Nat) -> Real:
    return ((gH(I) + gH(I + 1) - 2 * nodeH(I, k)) / (gH(I + 1) - gH(I))) ** d
@table(S, 2, M)
def YT(s: Nat, e: Nat, n: Nat) -> Real:
    return (sum(CSf(s, e, r, f) * Of(r, f, n) for f in range(2) for r in range(S)) + C0f(s, e, n) + Ocf(s, e, n)) / gH(nH) + C1f(s, e, n)
@table(M, M)
def FT(n: Nat, m: Nat) -> Real:
    return sum(YT(s, e, n) * Of(s, 1 - e, m) for e in range(2) for s in range(S)) + abs(H0(n, m)) / gH(nH)
value = mu - (sum(W(j, m, n) * (dd(m) * dd(n)) for j in range(nb) for m in range(MX) for n in range(MX)) + sum(8 * (ra(s) ** 2 + rb(s) ** 2) * hole(s) * (nrm(s, 0) * nrm(s, 1)) for s in range(S)) + sum((nodeH(I, k + 1) - nodeH(I, k)) / (2 * pi) * sum(Py(I, k, r, n) ** 2 / wn(n) for n in range(M)) for I in range(nH) for k in range(KH) for r in range(R))) * area + Ebb / area / 2 - kap / sqrt(pi)

# The facts.
assert -0.0432094 < show(value)
assert 0 < l and 0 < a0 and 0 <= da and 0 <= cX and 0 < b0 and 0 < kap and bs(0) == 0 and 0 <= z0 and 0 <= r0 and 0 <= z0 * km(Mb) ** 2 + v0 and 0 < gH(nH) and kap <= sl(0) and all(0 <= bs(j) for j in range(nb)) and all(sl(i) <= sl(i + 1) for i in range(nl))
assert MX + Mo <= M + 1 and MJ <= MX and 0 < Mo and Mo <= M and M <= Q and M <= Mb and D + M1 <= Mb and 0 < M1 and 2 * MJ + MU <= D and 2 * MX <= D and MX <= MV and MV + 2 * (MJ - 1) <= M3 and 0 < nb and 0 < n1 and 0 < nv and 2 <= P and 0 < M3
assert all(lap(s) ** 2 < nrm(s, 0) * nrm(s, 1) and 0 < nrm(s, 0) and 0 < nrm(s, 1) and 0 <= hole(s) and hole(s) <= 1 for s in range(S))
assert (0 < nH and 0 < KH and gH(0) == 0 and all(0 <= gH(I) and gH(I) < gH(I + 1) for I in range(nH))) and all(0 < nG(c) and 0 < KG(c) and gG(c, 0) == 0 and all(0 <= gG(c, I) and gG(c, I) < gG(c, I + 1) for I in range(nG(c))) for c in range(3)) and all(0 < nz(c) and pz(c, 0) == 0 and l <= hz(c) * pz(c, nz(c)) and all((hz(c) * pz(c, i + 1) - hz(c) * pz(c, i)) ** 2 / 8 <= wz(c, i + e) for i in range(nz(c)) for e in range(2)) for c in range(2))
assert Uout + Vb(l / 2 + th / 2) / area <= 0 and all(Uout + sum(U(m) * dc(0, l / nv * i, m) for m in range(MU)) + Vb(l / nv * i + (th - l) / 2) / area + Uerr <= 0 for i in range(nv + 1))
assert all(lowe(c) * ((l / n1) ** 2 / 8) <= sum(lowc(c, m) * dc(0, l / n1 * i, m) for m in range(Mb)) for c in range(4) for i in range(n1 + 1))
assert psd(Mb, lambda n, m: km(n) * km(m) * Hkz(n, m) + Hvt(n, m) - ((H0(n, m) if m < M else real(0)) if n < M else real(0)))
assert psd(Mb, lambda n, m: Hkr(n, m) - ((H1(n, m) if m < M else real(0)) if n < M else real(0)))
assert all(psd(MJ + MJ, lambda n, m: Kmv(I, k, n, m) - (Kmr(I, n) * cellq(I) if n == m else 0)) for I in range(nG(2)) for k in range(KG(2) + 1)) and psd(MJ + MJ, lambda n, w: Km(0, n, w) - (sum((Kmf(n, m) + Kmf(m, n)) / 2 for m in range(MJ + MJ)) if n == w else 0))
assert all(psd(MX + (MJ + (S + S)), lambda n, m: Bmv(I, k, n, m) - (Bmr(I, n) * cellq(I) if n == m else 0)) for I in range(nG(2)) for k in range(KG(2) + 1)) and psd(MX + (MJ + (S + S)), lambda n, w: Bm(0, n, w) - (sum((Bmf(n, m) + Bmf(m, n)) / 2 for m in range(MX + (MJ + (S + S)))) if n == w else 0))
assert (all((p == 0 and j == nb - 2 and i == 0) or 2 <= (e0(j, i) - e0(nb - 2, 0)) * gG(0, nG(0)) or c0(p, m, n, j, i) == 0 for m in range(MV) for n in range(MV) for j in range(nb) for i in range(1) for p in range(3)) and 0 <= sum(c0(p, m, n, j, i) if m == 0 and n == 0 and p == 0 and j == nb - 2 and i == 0 else -abs(c0(p, m, n, j, i)) * (gG(0, nG(0)) ** p * exp(-(e0(j, i) - e0(nb - 2, 0)) * gG(0, nG(0)))) for m in range(MV) for n in range(MV) for j in range(nb) for i in range(1) for p in range(3))) and all(Ea0(I, k, c, i) + Eb0(I, k, c, i, d) * ww0(j) <= gs0(I, k, c, pz(0, i) - pz(0, j) + (pz(0, j) - pz(0, i)), 0) - (uz0(i, d) + uz0(j, e)) * gs0(I, k, c, pz(0, i) - pz(0, j) + (pz(0, j) - pz(0, i)), 1) + uz0(i, d) * uz0(j, e) * gs0(I, k, c, pz(0, i) - pz(0, j) + (pz(0, j) - pz(0, i)), 2) + sum(Fz0(I, k, c, j, e, m) * dz0(i, d, m) for m in range(MV)) for I in range(nG(0)) for k in range(KG(0) + 1) for c in range(2) for i in range(nz(0) + 1) for d in range(2) for j in range(nz(0) + 1) for e in range(2))
assert (all((p == 0 and j == nb - 1 and i == nb) or 2 <= (e1(j, i) - e1(nb - 1, nb)) * gG(1, nG(1)) or c1(p, m, n, j, i) == 0 for m in range(M3) for n in range(M3) for j in range(nb) for i in range(nb + 1) for p in range(3)) and 0 <= sum(c1(p, m, n, j, i) if m == 0 and n == 0 and p == 0 and j == nb - 1 and i == nb else -abs(c1(p, m, n, j, i)) * (gG(1, nG(1)) ** p * exp(-(e1(j, i) - e1(nb - 1, nb)) * gG(1, nG(1)))) for m in range(M3) for n in range(M3) for j in range(nb) for i in range(nb + 1) for p in range(3))) and all(Ea1(I, k, c, i) + Eb1(I, k, c, i, d) * ww1(j) <= gs1(I, k, c, pz(1, i) - pz(1, j) + (pz(1, j) - pz(1, i)), 0) - (uz1(i, d) + uz1(j, e)) * gs1(I, k, c, pz(1, i) - pz(1, j) + (pz(1, j) - pz(1, i)), 1) + uz1(i, d) * uz1(j, e) * gs1(I, k, c, pz(1, i) - pz(1, j) + (pz(1, j) - pz(1, i)), 2) + sum(Fz1(I, k, c, j, e, m) * dz1(i, d, m) for m in range(M3)) for I in range(nG(1)) for k in range(KG(1) + 1) for c in range(2) for i in range(nz(1) + 1) for d in range(2) for j in range(nz(1) + 1) for e in range(2))
assert psd(M, lambda n, w: H1(n, w) - (sum((FT(n, m) + FT(m, n)) / 2 for m in range(M)) if n == w else 0))
assert all(psd(M, lambda n, m: sum(FM(I, n, m, d) * xH(I, k + e, d) for d in range(P)) + nodeH(I, k + e) * H1(n, m) + (H0(n, m) + sum(Py(I, k, r, n) * Py(I, k, r, m) for r in range(R)) - (FMr(I, n) if n == m else 0)) - (FBr(I, n) * cellH(I) if n == m else 0)) for I in range(nH) for k in range(KH) for e in range(2))
```

The certificate's arrays, by value or by size: size = [99, 17, 16, 50, 65, 15, 282, 50, 99, 38, 14, 8, 22, 312, 50, 362, 93, 8192, 32768, 699, 3, 62, 150]; num: 11; bs: 16; ra: 38; rb: 38; hole: 38; dd: 50; U: 282; H0: 99 × 99; H1: 99 × 99; V: 16 × 65 × 65; W: 16 × 50 × 50; Ka: 16 × 15 × 15; Kb: 16 × 15 × 15; Kc: 16 × 15 × 15; XJ: 16 × 50 × 15; XN: 16 × 50 × 38; JS: 16 × 15 × 38; SN: 16 × 38 × 38; gH: 63; sl: 700; hz = [0.02898286860240883, 0.04998286272623856]; gG: 3 × 45; wz: 2 × 315; Py: 62 × 150 × 3 × 99; nG = [44, 44, 44]; KG = [4, 3, 100]; nz = [314, 182]; pz: 2 × 315; cheb: 17 × 17; oc: 38 × 2 × 17 × 50.

The calls to `show` printed:

```text
[-0.04320921008495395379380746 +/- 6.11e-19]
```

## Proof

Comments that start with `-->` or `/->` are Lean's own output: what is new in the first goal and its hypotheses before the next tactic, apart from very long entries. In them, … is a subterm that hasn't changed since that goal or hypothesis was last shown.

```lean
set_option autoImplicit false

/-! ## Integrals with known values, bounded functions, and two forms of Fubini's theorem -/
noncomputable section
namespace Film
open MeasureTheory Real Finset Filter Topology

abbrev Pl := ℝ × ℝ
abbrev P3 := Pl × ℝ
abbrev Cf (N : ℕ) := Fin N → Space
instance haarPl : (volume : Measure Pl).IsAddHaarMeasure := Measure.prod.instIsAddHaarMeasure _ _
instance haarP3 : (volume : Measure P3).IsAddHaarMeasure := Measure.prod.instIsAddHaarMeasure _ _

/-- The bilinear form of a matrix. -/
def bf (m n : ℕ) (A : ℕ → ℕ → ℝ) (x y : ℕ → ℝ) : ℝ := ∑ i ∈ range m, ∑ j ∈ range n, x i * A i j * y j

/-- Proves an identity between sums over the same ranges, term by term. -/
macro "sums" : tactic => `(tactic| (
  (try simp only [Finset.mul_sum, Finset.sum_mul, Finset.sum_div, ← Finset.sum_neg_distrib, ← Finset.sum_add_distrib, ← Finset.sum_sub_distrib]) <;>
  (repeat (refine Finset.sum_congr rfl fun _ _ => ?_)) <;> ring))

section
variable {A B : Type*} [MeasureSpace A] [MeasureSpace B] {f g : A → ℝ} {u v : ℝ}

structure HasI (f : A → ℝ) (v : ℝ) : Prop where
  int : Integrable f
  eq : ∫ x, f x = v

theorem hasI (h : Integrable f) : HasI f (∫ x, f x) := ⟨h, rfl⟩
theorem HasI.zero : HasI (fun _ : A => (0:ℝ)) 0 := ⟨integrable_zero _ _ _, by simp⟩
theorem HasI.add (h : HasI f u) (k : HasI g v) : HasI (fun x => f x + g x) (u + v) :=
  ⟨h.1.add k.1, by rw [integral_add h.1 k.1, h.2, k.2]⟩
theorem HasI.sub (h : HasI f u) (k : HasI g v) : HasI (fun x => f x - g x) (u - v) :=
  ⟨h.1.sub k.1, by rw [integral_sub h.1 k.1, h.2, k.2]⟩
theorem HasI.mul (c : ℝ) (h : HasI f u) : HasI (fun x => c * f x) (c * u) :=
  ⟨h.1.const_mul c, by rw [integral_const_mul, h.2]⟩
theorem HasI.sum {ι : Type*} (s : Finset ι) {f : ι → A → ℝ} {v : ι → ℝ} (h : ∀ i ∈ s, HasI (f i) (v i)) :
    HasI (fun x => ∑ i ∈ s, f i x) (∑ i ∈ s, v i) :=
  ⟨integrable_finsetSum _ fun i hi => (h i hi).1, by
    rw [integral_finsetSum _ fun i hi => (h i hi).1]; exact sum_congr rfl fun i hi => (h i hi).2⟩
theorem HasI.congr (h : HasI f u) (e : ∀ x, f x = g x) (k : u = v) : HasI g v := by
  rwa [← k, ← funext e]
theorem HasI.le (h : HasI f u) (k : HasI g v) (e : ∀ x, f x ≤ g x) : u ≤ v := by
  rw [← h.2, ← k.2]; exact integral_mono h.1 k.1 e
theorem HasI.nonneg (h : HasI f u) (e : ∀ x, 0 ≤ f x) : 0 ≤ u := HasI.zero.le h e
theorem HasI.unique (h : HasI f u) (k : HasI g v) (e : ∀ x, f x = g x) : u = v :=
  (h.congr e rfl).2.symm.trans k.2
theorem HasI.abs_le (h : HasI f u) (k : HasI g v) (e : ∀ x, |f x| ≤ g x) : |u| ≤ v := by
  rw [← h.2, ← k.2]; /-> ⊢ |∫ (x : A), f x| ≤ ∫ (x : A), g x -/ exact norm_integral_le_of_norm_le (f := f) k.1 (ae_of_all _ e)
theorem HasI.comp (h : HasI f u) {T : B → A} (hT : MeasurePreserving T) : HasI (fun x => f (T x)) u := by
  refine ⟨hT.integrable_comp_of_integrable h.1, ?_⟩
  --> ⊢ ∫ (x : B), f (T x) = u
  rw [← h.2, ← integral_map hT.aemeasurable, hT.map_eq]
  --> ⊢ AEStronglyMeasurable f (Measure.map T volume)
  rw [hT.map_eq]; /-> ⊢ AEStronglyMeasurable f volume -/ exact h.1.1
theorem HasI.bf (m n : ℕ) (M : ℕ → ℕ → ℝ) {x y : ℕ → A → ℝ} {v : ℕ → ℕ → ℝ}
    (h : ∀ i j, HasI (fun a => x i a * y j a) (v i j)) :
    HasI (fun a => bf m n M (x · a) (y · a)) (∑ i ∈ range m, ∑ j ∈ range n, M i j * v i j) :=
  HasI.sum _ fun i _ => HasI.sum _ fun j _ => ((h i j).mul (M i j)).congr (fun _ => by ring) rfl

/-- Bounded and measurable. -/
structure BM (f : A → ℝ) : Prop where
  meas : Measurable f
  bdd : ∃ C, ∀ x, |f x| ≤ C

theorem abs_mul_le {a b c d : ℝ} (h : |a| ≤ c) (k : |b| ≤ d) : |a * b| ≤ c * d := by
  rw [abs_mul]; exact mul_le_mul h k (abs_nonneg _) ((abs_nonneg _).trans h)
theorem abs_add_le' {a b c d : ℝ} (h : |a| ≤ c) (k : |b| ≤ d) : |a + b| ≤ c + d :=
  (abs_add_le _ _).trans (add_le_add h k)
theorem abs_sum_le {ι : Type*} {s : Finset ι} {a b : ι → ℝ} (h : ∀ i ∈ s, |a i| ≤ b i) :
    |∑ i ∈ s, a i| ≤ ∑ i ∈ s, b i := (abs_sum_le_sum_abs _ _).trans (sum_le_sum h)
theorem BM.const (c : ℝ) : BM fun _ : A => c := ⟨measurable_const, |c|, fun _ => le_rfl⟩
theorem BM.add (h : BM f) (k : BM g) : BM fun x => f x + g x := by
  obtain ⟨h, C, hC⟩ := h; obtain ⟨k, D, hD⟩ := k
  exact ⟨h.add k, _, fun x => abs_add_le' (hC x) (hD x)⟩
theorem BM.mul (h : BM f) (k : BM g) : BM fun x => f x * g x := …  -- left out, as it's much like another proof
theorem BM.neg (h : BM f) : BM fun x => -f x := by simpa using (BM.const (-1)).mul h
theorem BM.sub (h : BM f) (k : BM g) : BM fun x => f x - g x := h.add k.neg
theorem BM.div (h : BM f) (c : ℝ) : BM fun x => f x / c := h.mul (BM.const _)
theorem BM.abs (h : BM f) : BM fun x => |f x| := ⟨h.1.abs, by simpa using h.2⟩
theorem BM.sum {ι : Type*} (s : Finset ι) {f : ι → A → ℝ} (h : ∀ i ∈ s, BM (f i)) : BM fun x => ∑ i ∈ s, f i x := by
  rw [← Finset.sum_fn]; /-> ⊢ BM (∑ c ∈ s, f c) -/ exact Finset.sum_induction _ BM (fun _ _ => BM.add) (BM.const 0) h
theorem BM.comp (h : BM f) {T : B → A} (hT : Measurable T) : BM fun x => f (T x) :=
  ⟨h.1.comp hT, h.2.imp fun _ k _ => k _⟩
theorem BM.cos (h : Measurable f) : BM fun x => cos (f x) := ⟨h.cos, 1, fun _ => abs_cos_le_one _⟩
theorem BM.sin (h : Measurable f) : BM fun x => sin (f x) := ⟨h.sin, 1, fun _ => abs_sin_le_one _⟩
theorem BM.int (h : BM f) (k : Integrable g) : Integrable fun x => f x * g x := by
  obtain ⟨h, C, hC⟩ := h
  --> h : Measurable f;  C : ℝ;  hC : ∀ (x : A), |f x| ≤ C
  exact k.bdd_mul h.aestronglyMeasurable (ae_of_all _ hC)
theorem BM.int' (h : BM f) (k : Integrable g) : Integrable fun x => g x * f x := by
  simpa only [mul_comm] using h.int k

/-- Bounded and integrable. -/
structure BI (f : A → ℝ) : Prop where
  bm : BM f
  int : Integrable f

theorem BI.zero : BI fun _ : A => (0:ℝ) := ⟨BM.const 0, integrable_zero _ _ _⟩
theorem BI.add (h : BI f) (k : BI g) : BI fun x => f x + g x := ⟨h.1.add k.1, h.2.add k.2⟩
theorem BM.bi (h : BM f) (k : BI g) : BI fun x => f x * g x := ⟨h.mul k.1, h.int k.2⟩
theorem BI.mul (c : ℝ) (h : BI f) : BI fun x => c * f x := (BM.const c).bi h
theorem BI.abs (h : BI f) : BI fun x => |f x| := ⟨h.1.abs, h.2.abs⟩
theorem BI.sum {ι : Type*} (s : Finset ι) {f : ι → A → ℝ} (h : ∀ i ∈ s, BI (f i)) : BI fun x => ∑ i ∈ s, f i x :=
  ⟨BM.sum s fun i hi => (h i hi).1, integrable_finsetSum _ fun i hi => (h i hi).2⟩
theorem BI.comp (h : BI f) {T : B → A} (hT : MeasurePreserving T) : BI fun x => f (T x) :=
  ⟨h.1.comp hT.1, hT.integrable_comp_of_integrable h.2⟩
theorem BI.of_compact [TopologicalSpace A] [OpensMeasurableSpace A] [IsFiniteMeasureOnCompacts (volume : Measure A)]
    (h : Continuous f) (k : HasCompactSupport f) : BI f :=
  ⟨⟨h.measurable, h.bounded_above_of_compact_support k⟩, h.integrable_of_hasCompactSupport k⟩

variable [SFinite (volume : Measure A)] [SFinite (volume : Measure B)]

theorem HasI.prod {g : B → ℝ} (h : HasI f u) (k : HasI g v) : HasI (fun p : A × B => f p.1 * g p.2) (u * v) :=
  ⟨h.1.mul_prod k.1, by rw [← h.2, ← k.2]; /-> ⊢ ∫ (x : A × B), f x.1 * g x.2 = (∫ (x : A), f x) * ∫ (x : B), g x -/ exact integral_prod_mul f g⟩
theorem BI.prod {g : B → ℝ} (h : BI f) (k : BI g) : BI fun p : A × B => f p.1 * g p.2 :=
  ⟨(h.1.comp measurable_fst).mul (k.1.comp measurable_snd), h.2.mul_prod k.2⟩
theorem HasI.left {F : A × B → ℝ} (h : HasI F u) : HasI (fun a => ∫ b, F (a, b)) u :=
  ⟨h.1.integral_prod_left, (integral_prod F h.1).symm.trans h.2⟩
theorem HasI.right {F : A × B → ℝ} (h : HasI F u) : HasI (fun b => ∫ a, F (a, b)) u :=
  ⟨h.1.integral_prod_right, (integral_prod_symm F h.1).symm.trans h.2⟩

theorem int_prod {F : A × B → ℝ} {W : A → B → ℝ} {c : A → ℝ} (hF : AEStronglyMeasurable F)
    (hW : ∀ a, HasI (W a) (c a)) (hc : Integrable c) (hb : ∀ a b, |F (a, b)| ≤ W a b) : Integrable F := by
  have h1 : ∀ᵐ a, Integrable fun b => F (a, b) :=
    (AEStronglyMeasurable.prodMk_left hF).mono fun a ha => (hW a).1.mono' ha (ae_of_all _ (hb a))
  refine (integrable_prod_iff hF).2 ⟨h1, hc.mono' (AEStronglyMeasurable.integral_prod_right' hF.norm) (h1.mono fun a ha => ?_)⟩
  --> a : A;  ha : Integrable (fun b => F (a, b)) volume  ⊢ ‖∫ (y : B), ‖F (a, y)‖‖ ≤ c a
  exact (hasI ha.norm).abs_le (hW a) fun b => by simpa using hb a b

theorem fub {w : A → ℝ} {K W : A → B → ℝ} {C : ℝ} (hw : Integrable w) (hK : Measurable fun p : A × B => K p.1 p.2)
    (hW : ∀ a, HasI (W a) C) (hb : ∀ a b, |K a b| ≤ W a b) :
    HasI (fun b => ∫ a, w a * K a b) (∫ a, w a * ∫ b, K a b) := by
  have h := hasI (int_prod (F := fun p : A × B => w p.1 * K p.1 p.2) (hw.1.comp_fst.mul hK.aestronglyMeasurable)
    (fun a => (hW a).mul |w a|) (hw.abs.mul_const C) fun a b => abs_mul_le le_rfl (hb a b))
  --> h : HasI (fun p => w p.1 * K p.1 p.2) (∫ (x : A × B), w x.1 * K x.1 x.2)
  refine h.right.congr (fun _ => rfl) ?_
  --> ⊢ ∫ (x : A × B), w x.1 * K x.1 x.2 = ∫ (a : A), w a * ∫ (b : B), K a b
  rw [← h.left.2]; /-> ⊢ ∫ (x : A) (b : B), w (x, b).1 * K (x, b).1 (x, b).2 = ∫ (a : A), w a * ∫ (b : B), K a b -/ simp only [integral_const_mul]

theorem fub2 {w : A → ℝ} {W : B → ℝ} {K : A → B → ℝ} (hw : Integrable w) (hW : Integrable W)
    (hK : BM fun p : A × B => K p.1 p.2) :
    HasI (fun b => W b * ∫ a, w a * K a b) (∫ a, w a * ∫ b, W b * K a b) := by
  have h := hasI (hK.int' ((hasI hw).prod (hasI hW)).1)
  --> h : HasI (fun x => w x.1 * W x.2 * K x.1 x.2) (∫ (x : A × B), w x.1 * W x.2 * K x.1 x.2)
  refine h.right.congr (fun _ => ?_) ?_
  --> x✝ : B
  --> ⊢ ∫ (a : A), w (a, x✝).1 * W (a, x✝).2 * K (a, x✝).1 (a, x✝).2 = W x✝ * ∫ (a : A), w a * K a x✝
  · rw [← integral_const_mul]; congr 1; ext; /-> x✝ : A  ⊢ w (x✝, x✝¹).1 * W (x✝, x✝¹).2 * K (x✝, x✝¹).1 (x✝, x✝¹).2 = W x✝¹ * (w x✝ * K x✝ x✝¹) -/ ring
  --> ⊢ ∫ (x : A × B), w x.1 * W x.2 * K x.1 x.2 = ∫ (a : A), w a * ∫ (b : B), W b * K a b
  · rw [← h.left.2]; /-> ⊢ ∫ (x : A) (b : B), w (x, b).1 * W (x, b).2 * K (x, b).1 (x, b).2 = ∫ (a : A), w a * ∫ (b : B), W b * K a b -/ simp only [mul_assoc, integral_const_mul]

theorem BM.integral {w : B → ℝ} {K : A → B → ℝ} (hw : BI w) (hK : BM fun p : A × B => K p.1 p.2) :
    BM fun a => ∫ b, w b * K a b := by
  obtain ⟨C, hC⟩ := hK.2
  --> C : ℝ;  hC : ∀ (x : A × B), |K x.1 x.2| ≤ C
  refine ⟨((hw.1.1.comp measurable_snd).mul hK.1).stronglyMeasurable.integral_prod_right'.measurable, ∫ b, |w b| * C, fun a => ?_⟩
  --> a : A  ⊢ |∫ (b : B), w b * K a b| ≤ ∫ (b : B), |w b| * C
  exact norm_integral_le_of_norm_le (f := fun b => w b * K a b) (hw.2.abs.mul_const C) (ae_of_all _ fun b => abs_mul_le le_rfl (hC (a, b)))
end

/-- Exchanging some coordinates of a point with a spare copy of them preserves volume. -/
theorem swap_mp {E W : Type*} [NormedAddCommGroup E] [MeasureSpace E] [BorelSpace E] [SecondCountableTopology E]
    [NormedAddCommGroup W] [MeasureSpace W] [BorelSpace W] [SecondCountableTopology W]
    [SFinite (volume : Measure E)] [SFinite (volume : Measure W)] [(volume : Measure E).IsAddLeftInvariant]
    [(volume : Measure W).IsAddLeftInvariant] [(volume : Measure W).IsNegInvariant]
    {ι : W → E} {L : E → W} (hι : Continuous ι) (hL : Continuous L) (h : ∀ x w, L (x + ι w) = L x + w) :
    MeasurePreserving fun p : E × W => (p.1 + ι (p.2 - L p.1), L p.1) := by
  have h1 : MeasurePreserving (fun p : E × W => (p.1, p.2 - L p.1)) :=
    (MeasurePreserving.id volume).skew_product (g := fun x w => w - L x) (by fun_prop)
      (ae_of_all _ fun x => (measurePreserving_sub_right _ _).map_eq)
  have h2 : MeasurePreserving (fun p : W × E => (p.1, p.2 + ι p.1)) :=
    (MeasurePreserving.id volume).skew_product (g := fun w x => x + ι w) (by fun_prop)
      (ae_of_all _ fun x => (measurePreserving_add_right _ _).map_eq)
  have h3 : MeasurePreserving (fun p : E × W => (p.1, L p.1 - p.2)) :=
    (MeasurePreserving.id volume).skew_product (g := fun x w => L x - w) (by fun_prop)
      (ae_of_all _ fun x => (Measure.measurePreserving_sub_left _ _).map_eq)
  convert h3.comp (Measure.measurePreserving_swap.comp (h2.comp (Measure.measurePreserving_swap.comp h1))) using 1
  --> ⊢ … = (fun p => (p.1, L p.1 - p.2)) ∘ Prod.swap ∘ (fun p => (p.1, p.2 + ι p.1)) ∘ Prod.swap ∘ fun p => (p.1, p.2 - L p.1)
  ext p <;> simp [h]

end Film
end

/-! ## Gaussians in the plane and their Fourier transforms -/
noncomputable section
namespace Film
open MeasureTheory Real Finset Filter Topology

def dot (q r : Pl) : ℝ := q.1 * r.1 + q.2 * r.2
def sq2 (r : Pl) : ℝ := r.1 ^ 2 + r.2 ^ 2
/-- The heat kernel. -/
def G (b : ℝ) (r : Pl) : ℝ := exp (-(1 / (4 * b)) * sq2 r) / (4 * π * b)
/-- Its Fourier transform, with the measure of momentum space. -/
def gw (b : ℝ) (q : Pl) : ℝ := exp (-b * sq2 q) / (4 * π ^ 2)

theorem sq2_nonneg (r : Pl) : 0 ≤ sq2 r := by unfold sq2; positivity
@[fun_prop] theorem continuous_sq2 : Continuous sq2 := by unfold sq2; fun_prop
@[fun_prop] theorem continuous_dot {A : Type*} [TopologicalSpace A] {f g : A → Pl} (h : Continuous f) (k : Continuous g) :
  Continuous fun x => dot (f x) (g x) := by unfold dot; /-> ⊢ Continuous[inst✝, _] fun x => (f x).1 * (g x).1 + (f x).2 * (g x).2 -/ fun_prop
@[fun_prop] theorem measurable_dot {A : Type*} [MeasurableSpace A] {f g : A → Pl} (h : Measurable f) (k : Measurable g) :
  Measurable fun x => dot (f x) (g x) := by unfold dot; /-> ⊢ Measurable fun x => (f x).1 * (g x).1 + (f x).2 * (g x).2 -/ fun_prop
@[fun_prop] theorem continuous_G (b : ℝ) : Continuous (G b) := by unfold G; /-> ⊢ Continuous fun r => rexp (-(1 / (4 * b)) * sq2 r) / (4 * π * b) -/ fun_prop
@[fun_prop] theorem continuous_gw (b : ℝ) : Continuous (gw b) := by unfold gw; /-> ⊢ Continuous fun q => rexp (-b * sq2 q) / (4 * π ^ 2) -/ fun_prop
theorem dot_sub (q r s : Pl) : dot q (r - s) = dot q r - dot q s := by simp [dot]; /-> ⊢ q.1 * (r.1 - s.1) + q.2 * (r.2 - s.2) = q.1 * r.1 + q.2 * r.2 - (q.1 * s.1 + q.2 * s.2) -/ ring
theorem dot_add (q r s : Pl) : dot q (r + s) = dot q r + dot q s := by simp [dot]; /-> ⊢ q.1 * (r.1 + s.1) + q.2 * (r.2 + s.2) = q.1 * r.1 + q.2 * r.2 + (q.1 * s.1 + q.2 * s.2) -/ ring
theorem dot_comm (q r : Pl) : dot q r = dot r q := by simp [dot]; /-> ⊢ q.1 * r.1 + q.2 * r.2 = r.1 * q.1 + r.2 * q.2 -/ ring
theorem G_pos {b : ℝ} (hb : 0 < b) (r : Pl) : 0 < G b r := by unfold G; /-> ⊢ 0 < rexp (-(1 / (4 * b)) * sq2 r) / (4 * π * b) -/ positivity
theorem gw_pos (b : ℝ) (r : Pl) : 0 < gw b r := by unfold gw; /-> ⊢ 0 < rexp (-b * sq2 r) / (4 * π ^ 2) -/ positivity
theorem G_symm (b : ℝ) (r s : Pl) : G b (r - s) = G b (s - r) := by simp only [G, sq2, Prod.fst_sub, Prod.snd_sub]; /-> ⊢ rexp (-(1 / (4 * b)) * ((r.1 - s.1) ^ 2 + (r.2 - s.2) ^ 2)) / (4 * π * b) = rexp (-(1 / (4 * b)) * ((s.1 - r.1) ^ 2 + (s.2 - r.2) ^ 2)) / (4 * π * b) -/ ring_nf

def herm (u v : ℝ) : ℕ → ℂ
  | 0 => 1
  | 1 => u * v * Complex.I
  | n + 2 => u * ((n + 1) * herm u v n + v * Complex.I * herm u v (n + 1))

theorem gauss1 {b : ℝ} (hb : 0 < b) (v : ℝ) (n : ℕ) :
    Integrable (fun x : ℝ => (x : ℂ) ^ n * Complex.exp (-b * x ^ 2 + v * Complex.I * x)) ∧
    ∫ x : ℝ, (x : ℂ) ^ n * Complex.exp (-b * x ^ 2 + v * Complex.I * x) =
      herm (1 / (2 * b)) v n * (√(π / b) * exp (-(1 / (4 * b)) * v ^ 2) : ℝ) := by
  have hb' : (b : ℂ) ≠ 0 := by exact_mod_cast hb.ne'
  set F := fun (n : ℕ) (x : ℝ) => (x : ℂ) ^ n * Complex.exp (-b * x ^ 2 + v * Complex.I * x) with hF
  have hi (n : ℕ) : Integrable (F n) := by
    have := (integrable_rpow_mul_exp_neg_mul_sq hb (s := n) (by linarith [n.cast_nonneg (α := ℝ)])).norm
    --> this : Integrable (fun a => ‖a ^ ↑n * rexp (-b * a ^ 2)‖) volume
    refine this.mono' (by fun_prop) (ae_of_all _ fun x => ?_)
    --> x : ℝ  ⊢ ‖F n x‖ ≤ ‖x ^ ↑n * rexp (-b * x ^ 2)‖
    simp [F, Complex.norm_exp, pow_two]
  have hr (n : ℕ) : ∫ x, F (n + 1) x = (1 / (2 * b) : ℝ) * (n * (∫ x, F (n - 1) x) + v * Complex.I * ∫ x, F n x) := by
    have i1 := (hi (n - 1)).const_mul n; have i2 := (hi n).const_mul (v * Complex.I); have i3 := (hi (n + 1)).const_mul (2 * b)
    --> i1 : Integrable (fun x => ↑n * F (n - 1) x) volume
    --> i2 : Integrable (fun x => ↑v * Complex.I * F n x) volume
    --> i3 : Integrable (fun x => 2 * ↑b * F (n + 1) x) volume
    have := integral_eq_zero_of_hasDerivAt_of_integrable (f := F n) (fun x => ?_) ((i1.add i2).sub i3) (hi n)
    --> this : ∫ (x : ℝ), (((fun x => ↑n * F (n - 1) x) + fun x => ↑v * Complex.I * F n x) - fun x => 2 * ↑b * F (n + 1) x) x = 0
    · rw [integral_sub' (i1.add i2) i3, integral_add' i1 i2] at this
      --> this : ((∫ (a : ℝ), ↑n * F (n - 1) a) + ∫ (a : ℝ), ↑v * Complex.I * F n a) - ∫ (a : ℝ), 2 * ↑b * F (n + 1) a = 0
      simp only [integral_const_mul] at this
      --> this : ((↑n * ∫ (a : ℝ), F (n - 1) a) + ↑v * Complex.I * ∫ (a : ℝ), F n a) - 2 * ↑b * ∫ (a : ℝ), F (n + 1) a = 0
      push_cast; field_simp; /-> ⊢ (∫ (x : ℝ), F (n + 1) x) * 2 * ↑b = (↑n * ∫ (x : ℝ), F (n - 1) x) + ↑v * Complex.I * ∫ (x : ℝ), F n x -/ linear_combination -this
    --> x : ℝ
    --> ⊢ HasDerivAt (F n) ((((fun x => ↑n * F (n - 1) x) + fun x => ↑v * Complex.I * F n x) - fun x => 2 * ↑b * F (n + 1) x) x) x
    · have := ((hasDerivAt_pow n (x : ℂ)).fun_mul ((((hasDerivAt_pow 2 (x : ℂ)).const_mul (-b : ℂ)).fun_add
        ((hasDerivAt_id' (x : ℂ)).const_mul (v * Complex.I))).cexp)).comp_ofReal
      --> this : HasDerivAt (fun y => ↑y ^ n * Complex.exp (-↑b * ↑y ^ 2 + ↑v * Complex.I * ↑y)) (↑n * ↑x ^ (n - 1) * Complex.exp (-↑b * ↑x ^ 2 + ↑v * Complex.I * ↑x) + ↑x ^ n * (Complex.exp (-↑b * ↑x ^ 2 + ↑v * Complex.I * ↑x) * (-↑b * (↑2 * ↑x ^ (2 - 1)) + ↑v * Complex.I * 1))) x
      refine this.congr_deriv ?_
      --> ⊢ ↑n * ↑x ^ (n - 1) * Complex.exp (-↑b * ↑x ^ 2 + ↑v * Complex.I * ↑x) + ↑x ^ n * (Complex.exp (-↑b * ↑x ^ 2 + ↑v * Complex.I * ↑x) * (-↑b * (↑2 * ↑x ^ (2 - 1)) + ↑v * Complex.I * 1)) = … x
      simp [F]; /-> ⊢ ↑n * ↑x ^ (n - 1) * Complex.exp (-(↑b * ↑x ^ 2) + ↑v * Complex.I * ↑x) + ↑x ^ n * (Complex.exp (-(↑b * ↑x ^ 2) + ↑v * Complex.I * ↑x) * (-(↑b * (2 * ↑x)) + ↑v * Complex.I)) = ↑n * (↑x ^ (n - 1) * Complex.exp (-(↑b * ↑x ^ 2) + ↑v * Complex.I * ↑x)) + ↑v * Complex.I * (↑x ^ n * Complex.exp (-(↑b * ↑x ^ 2) + ↑v * Complex.I * ↑x)) - 2 * ↑b * (↑x ^ (n + 1) * Complex.exp (-(↑b * ↑x ^ 2) + ↑v * Complex.I * ↑x)) -/ ring
  have h0 : ∫ x, F 0 x = (√(π / b) * exp (-(1 / (4 * b)) * v ^ 2) : ℝ) := by
    have := integral_cexp_quadratic (b := -b) (by simpa) (v * Complex.I) 0
    --> this : ∫ (x : ℝ), Complex.exp (-↑b * ↑x ^ 2 + ↑v * Complex.I * ↑x + 0) = (↑π / - -↑b) ^ (1 / 2) * Complex.exp (0 - (↑v * Complex.I) ^ 2 / (4 * -↑b))
    simp only [add_zero] at this
    --> this : ∫ (x : ℝ), Complex.exp (-↑b * ↑x ^ 2 + ↑v * Complex.I * ↑x) = …
    simp only [F, pow_zero, one_mul, this]
    --> ⊢ (↑π / - -↑b) ^ (1 / 2) * Complex.exp (0 - (↑v * Complex.I) ^ 2 / (4 * -↑b)) = …
    rw [Real.sqrt_eq_rpow, Complex.ofReal_mul, Complex.ofReal_cpow (by positivity)]
    --> ⊢ … = ↑(π / b) ^ ↑(1 / 2) * ↑(rexp (-(1 / (4 * b)) * v ^ 2))
    push_cast; congr 2
    --> ⊢ ↑π / - -↑b = ↑π / ↑b
    · simp
    --> ⊢ 0 - (↑v * Complex.I) ^ 2 / (4 * -↑b) = -(1 / (4 * ↑b)) * ↑v ^ 2
    · rw [mul_pow, Complex.I_sq]; field_simp; /-> ⊢ 0 * 4 * ↑b - ↑v ^ 2 = -↑v ^ 2 -/ ring
  refine ⟨hi n, ?_⟩
  --> ⊢ ∫ (x : ℝ), ↑x ^ n * Complex.exp (-↑b * ↑x ^ 2 + ↑v * Complex.I * ↑x) = herm (1 / (2 * b)) v n * ↑(√(π / b) * rexp (-(1 / (4 * b)) * v ^ 2))
  change ∫ x, F n x = _
  --> ⊢ ∫ (x : ℝ), F n x = herm (1 / (2 * b)) v n * ↑(√(π / b) * rexp (-(1 / (4 * b)) * v ^ 2))
  rw [← h0]
  --> ⊢ ∫ (x : ℝ), F n x = herm (1 / (2 * b)) v n * ∫ (x : ℝ), F 0 x
  induction n using Nat.twoStepInduction with
  --> ⊢ ∫ (x : ℝ), F 0 x = herm (1 / (2 * b)) v 0 * ∫ (x : ℝ), F 0 x
  | zero => simp [herm]
  --> ⊢ ∫ (x : ℝ), F 1 x = herm (1 / (2 * b)) v 1 * ∫ (x : ℝ), F 0 x
  | one => rw [hr, herm]; push_cast; /-> ⊢ 1 / (2 * ↑b) * ((0 * ∫ (x : ℝ), F 0 x) + ↑v * Complex.I * ∫ (x : ℝ), F 0 x) = 1 / (2 * ↑b) * ↑v * Complex.I * ∫ (x : ℝ), F 0 x -/ ring
  --> a : ∫ (x : ℝ), F n x = herm (1 / (2 * b)) v n * ∫ (x : ℝ), F 0 x
  --> c : ∫ (x : ℝ), F (n + 1) x = herm (1 / (2 * b)) v (n + 1) * ∫ (x : ℝ), F 0 x
  --> ⊢ ∫ (x : ℝ), F (n + 2) x = herm (1 / (2 * b)) v (n + 2) * ∫ (x : ℝ), F 0 x
  | more n a c => rw [hr, Nat.add_sub_cancel, a, c, herm]; push_cast; /-> ⊢ 1 / (2 * ↑b) * ((↑n + 1) * (herm (1 / (2 * b)) v n * ∫ (x : ℝ), F 0 x) + ↑v * Complex.I * (herm (1 / (2 * b)) v (n + 1) * ∫ (x : ℝ), F 0 x)) = 1 / (2 * ↑b) * ((↑n + 1) * herm (1 / (2 * b)) v n + ↑v * Complex.I * herm (1 / (2 * b)) v (n + 1)) * ∫ (x : ℝ), F 0 x -/ ring

theorem gauss2 {b : ℝ} (hb : 0 < b) (r : Pl) (m n : ℕ) :
    HasI (fun q => gw b q * (q.1 ^ m * q.2 ^ n) * cos (dot q r)) ((herm (1 / (2 * b)) r.1 m * herm (1 / (2 * b)) r.2 n).re * G b r) ∧
    HasI (fun q => gw b q * (q.1 ^ m * q.2 ^ n) * sin (dot q r)) ((herm (1 / (2 * b)) r.1 m * herm (1 / (2 * b)) r.2 n).im * G b r) := by
  obtain ⟨i1, e1⟩ := gauss1 hb r.1 m
  --> i1 : Integrable (fun x => ↑x ^ m * Complex.exp (-↑b * ↑x ^ 2 + ↑r.1 * Complex.I * ↑x)) volume
  --> e1 : ∫ (x : ℝ), ↑x ^ m * Complex.exp (-↑b * ↑x ^ 2 + ↑r.1 * Complex.I * ↑x) = herm (1 / (2 * b)) r.1 m * ↑(√(π / b) * rexp (-(1 / (4 * b)) * r.1 ^ 2))
  obtain ⟨i2, e2⟩ := gauss1 hb r.2 n
  --> i2 : Integrable (fun x => ↑x ^ n * Complex.exp (-↑b * ↑x ^ 2 + ↑r.2 * Complex.I * ↑x)) volume
  --> e2 : ∫ (x : ℝ), ↑x ^ n * Complex.exp (-↑b * ↑x ^ 2 + ↑r.2 * Complex.I * ↑x) = herm (1 / (2 * b)) r.2 n * ↑(√(π / b) * rexp (-(1 / (4 * b)) * r.2 ^ 2))
  set F := fun q : Pl => ((gw b q * (q.1 ^ m * q.2 ^ n) : ℝ) : ℂ) * Complex.exp (dot q r * Complex.I)
  have e : F = fun q : Pl => (q.1 : ℂ) ^ m * Complex.exp (-b * q.1 ^ 2 + r.1 * Complex.I * q.1) *
      ((q.2 : ℂ) ^ n * Complex.exp (-b * q.2 ^ 2 + r.2 * Complex.I * q.2)) / (4 * π ^ 2) := by
    ext q; simp only [F, gw, dot, sq2]; push_cast; simp only [mul_add, add_mul, Complex.exp_add]; /-> q : Pl  ⊢ Complex.exp (-↑b * ↑q.1 ^ 2) * Complex.exp (-↑b * ↑q.2 ^ 2) / (4 * ↑π ^ 2) * (↑q.1 ^ m * ↑q.2 ^ n) * (Complex.exp (↑q.1 * ↑r.1 * Complex.I) * Complex.exp (↑q.2 * ↑r.2 * Complex.I)) = ↑q.1 ^ m * (Complex.exp (-↑b * ↑q.1 ^ 2) * Complex.exp (↑r.1 * Complex.I * ↑q.1)) * (↑q.2 ^ n * (Complex.exp (-↑b * ↑q.2 ^ 2) * Complex.exp (↑r.2 * Complex.I * ↑q.2))) / (4 * ↑π ^ 2) -/ ring_nf
  have hi : Integrable F := by rw [e]; /-> ⊢ Integrable (fun q => ↑q.1 ^ m * Complex.exp (-↑b * ↑q.1 ^ 2 + ↑r.1 * Complex.I * ↑q.1) * (↑q.2 ^ n * Complex.exp (-↑b * ↑q.2 ^ 2 + ↑r.2 * Complex.I * ↑q.2)) / (4 * ↑π ^ 2)) volume -/ exact (i1.mul_prod i2).div_const _
  have hv : ∫ q, F q = herm (1 / (2 * b)) r.1 m * herm (1 / (2 * b)) r.2 n * (G b r : ℝ) := by
    have : G b r = √(π / b) ^ 2 * (exp (-(1 / (4 * b)) * r.1 ^ 2) * exp (-(1 / (4 * b)) * r.2 ^ 2)) / (4 * π ^ 2) := by
      rw [sq_sqrt (by positivity), G, sq2, mul_add, exp_add]; /-> ⊢ rexp (-(1 / (4 * b)) * r.1 ^ 2) * rexp (-(1 / (4 * b)) * r.2 ^ 2) / (4 * π * b) = π / b * … / (4 * π ^ 2) -/ field_simp
    rw [e, integral_div, Measure.volume_eq_prod, integral_prod_mul (fun x : ℝ => (x : ℂ) ^ m * Complex.exp (-b * x ^ 2 + r.1 * Complex.I * x))
      (fun x : ℝ => (x : ℂ) ^ n * Complex.exp (-b * x ^ 2 + r.2 * Complex.I * x)), e1, e2, this]
    --> ⊢ herm (1 / (2 * b)) r.1 m * ↑(√(π / b) * rexp (-(1 / (4 * b)) * r.1 ^ 2)) * (herm (1 / (2 * b)) r.2 n * ↑(√(π / b) * rexp (-(1 / (4 * b)) * r.2 ^ 2))) / (4 * ↑π ^ 2) = … * ↑(√(π / b) ^ 2 * (rexp (-(1 / (4 * b)) * r.1 ^ 2) * rexp (-(1 / (4 * b)) * r.2 ^ 2)) / (4 * π ^ 2))
    push_cast; /-> ⊢ herm (1 / (2 * b)) r.1 m * (↑√(π / b) * Complex.exp (-(1 / (4 * ↑b)) * ↑r.1 ^ 2)) * (herm (1 / (2 * b)) r.2 n * (↑√(π / b) * Complex.exp (-(1 / (4 * ↑b)) * ↑r.2 ^ 2))) / (4 * ↑π ^ 2) = … * (↑√(π / b) ^ 2 * (Complex.exp (-(1 / (4 * ↑b)) * ↑r.1 ^ 2) * Complex.exp (-(1 / (4 * ↑b)) * ↑r.2 ^ 2)) / (4 * ↑π ^ 2)) -/ ring
  constructor
  --> ⊢ HasI (fun q => gw b q * (q.1 ^ m * q.2 ^ n) * cos (dot q r)) ((herm (1 / (2 * b)) r.1 m * herm (1 / (2 * b)) r.2 n).re * G b r)
  · refine HasI.congr ⟨hi.re, integral_re hi⟩ (fun q => ?_) ?_
    --> q : Pl  ⊢ RCLike.re (F q) = gw b q * (q.1 ^ m * q.2 ^ n) * cos (dot q r)
    · simp only [F, RCLike.re_to_complex, Complex.re_ofReal_mul, Complex.exp_ofReal_mul_I_re]
    --> ⊢ RCLike.re (∫ (x : Pl), F x) = (herm (1 / (2 * b)) r.1 m * herm (1 / (2 * b)) r.2 n).re * G b r
    · rw [hv, RCLike.re_to_complex, Complex.re_mul_ofReal]
  --> ⊢ HasI (fun q => gw b q * (q.1 ^ m * q.2 ^ n) * sin (dot q r)) ((herm (1 / (2 * b)) r.1 m * herm (1 / (2 * b)) r.2 n).im * G b r)
  · refine HasI.congr ⟨hi.im, integral_im hi⟩ (fun q => ?_) ?_
    --> q : Pl  ⊢ RCLike.im (F q) = gw b q * (q.1 ^ m * q.2 ^ n) * sin (dot q r)
    · simp only [F, RCLike.im_to_complex, Complex.im_ofReal_mul, Complex.exp_ofReal_mul_I_im]
    --> ⊢ RCLike.im (∫ (x : Pl), F x) = (herm (1 / (2 * b)) r.1 m * herm (1 / (2 * b)) r.2 n).im * G b r
    · rw [hv, RCLike.im_to_complex, Complex.im_mul_ofReal]

section
variable {b : ℝ} (hb : 0 < b)
include hb

theorem q_cos (r : Pl) : HasI (fun q => gw b q * cos (dot q r)) (G b r) := by
  simpa [herm] using (gauss2 hb r 0 0).1
theorem q_sin0 (r : Pl) : HasI (fun q => gw b q * sin (dot q r)) 0 := by
  simpa [herm] using (gauss2 hb r 0 0).2
theorem q_sin (r : Pl) : HasI (fun q => gw b q * (dot q r * sin (dot q r))) (1 / (2 * b) * sq2 r * G b r) := by
  refine (((gauss2 hb r 1 0).2.mul r.1).add ((gauss2 hb r 0 1).2.mul r.2)).congr (fun q => ?_) ?_
  --> q : Pl
  --> ⊢ r.1 * (gw b q * (q.1 ^ 1 * q.2 ^ 0) * sin (dot q r)) + r.2 * (gw b q * (q.1 ^ 0 * q.2 ^ 1) * sin (dot q r)) = gw b q * (dot q r * sin (dot q r))
  · simp only [dot]; /-> ⊢ r.1 * (gw b q * (q.1 ^ 1 * q.2 ^ 0) * sin (q.1 * r.1 + q.2 * r.2)) + r.2 * (gw b q * (q.1 ^ 0 * q.2 ^ 1) * sin (q.1 * r.1 + q.2 * r.2)) = gw b q * ((q.1 * r.1 + q.2 * r.2) * sin (q.1 * r.1 + q.2 * r.2)) -/ ring
  --> ⊢ r.1 * ((herm (1 / (2 * b)) r.1 1 * herm (1 / (2 * b)) r.2 0).im * G b r) + r.2 * ((herm (1 / (2 * b)) r.1 0 * herm (1 / (2 * b)) r.2 1).im * G b r) = 1 / (2 * b) * sq2 r * G b r
  · generalize 1 / (2 * b) = u; simp [herm, sq2]; /-> u : ℝ  ⊢ r.1 * (u * r.1 * G b r) + r.2 * (u * r.2 * G b r) = u * (r.1 ^ 2 + r.2 ^ 2) * G b r -/ ring
theorem q_cos2 (v r : Pl) : HasI (fun q => gw b q * (dot q v ^ 2 * cos (dot q r)))
    ((1 / (2 * b) * sq2 v - (1 / (2 * b)) ^ 2 * dot v r ^ 2) * G b r) := by
  refine ((((gauss2 hb r 2 0).1.mul (v.1 ^ 2)).add ((gauss2 hb r 0 2).1.mul (v.2 ^ 2))).add
    ((gauss2 hb r 1 1).1.mul (2 * v.1 * v.2))).congr (fun q => ?_) ?_
  --> q : Pl
  --> ⊢ v.1 ^ 2 * (gw b q * (q.1 ^ 2 * q.2 ^ 0) * cos (dot q r)) + v.2 ^ 2 * (gw b q * (q.1 ^ 0 * q.2 ^ 2) * cos (dot q r)) + 2 * v.1 * v.2 * (gw b q * (q.1 ^ 1 * q.2 ^ 1) * cos (dot q r)) = …
  · simp only [dot]; /-> ⊢ v.1 ^ 2 * (gw b q * (q.1 ^ 2 * q.2 ^ 0) * cos (q.1 * r.1 + q.2 * r.2)) + v.2 ^ 2 * (gw b q * (q.1 ^ 0 * q.2 ^ 2) * cos (q.1 * r.1 + q.2 * r.2)) + 2 * v.1 * v.2 * (gw b q * (q.1 ^ 1 * q.2 ^ 1) * cos (q.1 * r.1 + q.2 * r.2)) = gw b q * ((q.1 * v.1 + q.2 * v.2) ^ 2 * cos (q.1 * r.1 + q.2 * r.2)) -/ ring
  --> ⊢ v.1 ^ 2 * ((herm (1 / (2 * b)) r.1 2 * herm (1 / (2 * b)) r.2 0).re * G b r) + v.2 ^ 2 * ((herm (1 / (2 * b)) r.1 0 * herm (1 / (2 * b)) r.2 2).re * G b r) + 2 * v.1 * v.2 * ((herm (1 / (2 * b)) r.1 1 * herm (1 / (2 * b)) r.2 1).re * G b r) = … * G b r
  · generalize 1 / (2 * b) = u; simp [herm, sq2, dot]; /-> u : ℝ  ⊢ v.1 ^ 2 * (u * (1 + -(r.1 * (u * r.1))) * G b r) + v.2 ^ 2 * (u * (1 + -(r.2 * (u * r.2))) * G b r) + -(2 * v.1 * v.2 * (u * r.1 * (u * r.2) * G b r)) = (u * (v.1 ^ 2 + v.2 ^ 2) - u ^ 2 * (v.1 * r.1 + v.2 * r.2) ^ 2) * G b r -/ ring
theorem q_tcos (r : Pl) : HasI (fun q => gw b q * (sq2 q * cos (dot q r))) ((1 / b - sq2 r / (4 * b ^ 2)) * G b r) :=
  ((q_cos2 hb (1, 0) r).add (q_cos2 hb (0, 1) r)).congr (fun q => by simp only [dot, sq2]; ring) (by simp only [dot, sq2]; /-> ⊢ (1 / (2 * b) * (1 ^ 2 + 0 ^ 2) - (1 / (2 * b)) ^ 2 * (1 * r.1 + 0 * r.2) ^ 2) * G b r + (1 / (2 * b) * (0 ^ 2 + 1 ^ 2) - (1 / (2 * b)) ^ 2 * (0 * r.1 + 1 * r.2) ^ 2) * G b r = (1 / b - (r.1 ^ 2 + r.2 ^ 2) / (4 * b ^ 2)) * G b r -/ ring)

theorem q_mono (m n : ℕ) : HasI (fun q => gw b q * (q.1 ^ m * q.2 ^ n))
    ((herm (1 / (2 * b)) 0 m * herm (1 / (2 * b)) 0 n).re * (1 / (4 * π * b))) := by
  refine (gauss2 hb 0 m n).1.congr (fun q => by simp [dot]) ?_
  --> ⊢ (herm (1 / (2 * b)) 0.1 m * herm (1 / (2 * b)) 0.2 n).re * G b 0 = … * (1 / (4 * π * b))
  congr 1; /-> ⊢ G b 0 = 1 / (4 * π * b) -/ simp [G, sq2]

/-- The moments of `gw`. -/
def mom (b : ℝ) (p : ℕ) : ℝ := p.factorial / (4 * π * b ^ (p + 1))

theorem q_poly (v : Pl) (c0 c1 c2 c3 d0 d1 : ℝ) :
    HasI (fun q => gw b q * (c0 + c1 * sq2 q + c2 * sq2 q ^ 2 + c3 * sq2 q ^ 3 + (d0 + d1 * sq2 q) * dot q v ^ 2))
      (c0 * mom b 0 + c1 * mom b 1 + c2 * mom b 2 + c3 * mom b 3 + (d0 * mom b 1 + d1 * mom b 2) * sq2 v / 2) := by
  have Q := fun m n c => (q_mono hb m n).mul c
  --> Q : ∀ (m n : ℕ) (c : ℝ), HasI (fun x => c * (gw b x * (x.1 ^ m * x.2 ^ n))) (c * ((herm (1 / (2 * b)) 0 m * herm (1 / (2 * b)) 0 n).re * (1 / (4 * π * b))))
  refine (Q 0 0 c0 |>.add (Q 2 0 (c1 + d0 * v.1 ^ 2)) |>.add (Q 0 2 (c1 + d0 * v.2 ^ 2)) |>.add (Q 1 1 (2 * d0 * v.1 * v.2))
    |>.add (Q 4 0 (c2 + d1 * v.1 ^ 2)) |>.add (Q 0 4 (c2 + d1 * v.2 ^ 2)) |>.add (Q 2 2 (2 * c2 + d1 * sq2 v))
    |>.add (Q 3 1 (2 * d1 * v.1 * v.2)) |>.add (Q 1 3 (2 * d1 * v.1 * v.2))
    |>.add (Q 6 0 c3) |>.add (Q 0 6 c3) |>.add (Q 4 2 (3 * c3)) |>.add (Q 2 4 (3 * c3))).congr (fun q => ?_) ?_
  --> q : Pl  ⊢ (long)
  · simp only [dot, sq2]; ring
  · generalize hu : 1 / (2 * b) = u
    --> u : ℝ;  hu : 1 / (2 * b) = u  ⊢ (long)
    simp [herm, sq2, mom, Nat.factorial]; subst hu; ring

omit hb in
theorem G_eq (r : Pl) : G b r = π / b * gw (1 / (4 * b)) r := by unfold G gw; /-> ⊢ rexp (-(1 / (4 * b)) * sq2 r) / (4 * π * b) = π / b * (rexp (-(1 / (4 * b)) * sq2 r) / (4 * π ^ 2)) -/ field_simp
theorem G_cos (k : Pl) (β : ℝ) : HasI (fun r => G b r * cos (dot k r + β)) (exp (-b * sq2 k) * cos β) := by
  have h : 0 < 1 / (4 * b) := by positivity
  refine ((((q_cos h k).mul (cos β)).sub ((q_sin0 h k).mul (sin β))).mul (π / b)).congr (fun r => ?_) ?_
  --> r : Pl
  --> ⊢ π / b * (cos β * (gw (1 / (4 * b)) r * cos (dot r k)) - sin β * (gw (1 / (4 * b)) r * sin (dot r k))) = G b r * cos (dot k r + β)
  · rw [G_eq, cos_add, dot_comm]; /-> ⊢ π / b * (cos β * (gw (1 / (4 * b)) r * cos (dot k r)) - sin β * (gw (1 / (4 * b)) r * sin (dot k r))) = π / b * gw (1 / (4 * b)) r * (cos (dot k r) * cos β - sin (dot k r) * sin β) -/ ring
  --> ⊢ π / b * (cos β * G (1 / (4 * b)) k - sin β * 0) = rexp (-b * sq2 k) * cos β
  · rw [G, show 1 / (4 * (1 / (4 * b))) = b by field_simp]; field_simp; /-> ⊢ b * cos β * rexp (-(b * sq2 k)) - π * sin β * 0 = b * cos β * rexp (-(b * sq2 k)) -/ ring
theorem G_int : HasI (G b) 1 := by simpa [dot, sq2] using G_cos hb 0 0
theorem G_bi : BI (G b) := by
  refine ⟨⟨by fun_prop, 1 / (4 * π * b), fun r => ?_⟩, (G_int hb).1⟩
  --> r : Pl  ⊢ |G b r| ≤ 1 / (4 * π * b)
  rw [abs_of_pos (G_pos hb r), G]; gcongr
  --> ⊢ rexp (-(1 / (4 * b)) * sq2 r) ≤ 1
  rw [exp_le_one_iff, neg_mul, neg_nonpos]; have := sq2_nonneg r; /-> this : 0 ≤ sq2 r  ⊢ 0 ≤ 1 / (4 * b) * sq2 r -/ positivity
theorem gw_int : Integrable (gw b) := by simpa using (q_mono hb 0 0).1
theorem G_mul {a : ℝ} (ha : 0 < a) (r : Pl) : G b r * G a r = 1 / (4 * π * (a + b)) * G (a * b / (a + b)) r := by
  simp only [G]
  --> ⊢ rexp (-(1 / (4 * b)) * sq2 r) / (4 * π * b) * (rexp (-(1 / (4 * a)) * sq2 r) / (4 * π * a)) = 1 / (4 * π * (a + b)) * (rexp (-(1 / (4 * (a * b / (a + b)))) * sq2 r) / (4 * π * (a * b / (a + b))))
  rw [show -(1 / (4 * (a * b / (a + b)))) * sq2 r = -(1 / (4 * b)) * sq2 r + -(1 / (4 * a)) * sq2 r by field_simp; ring, exp_add]
  --> ⊢ … = 1 / (4 * π * (a + b)) * (rexp (-(1 / (4 * b)) * sq2 r) * rexp (-(1 / (4 * a)) * sq2 r) / (4 * π * (a * b / (a + b))))
  field_simp
theorem gw_pow (n : ℕ) : Integrable fun q => gw b q * (1 + sq2 q) ^ n := by
  suffices ∀ i j : ℕ, Integrable fun q => gw b q * (1 + sq2 q) ^ n * (q.1 ^ i * q.2 ^ j) by simpa using this 0 0
  induction n with
  --> ⊢ ∀ (i j : ℕ), Integrable (fun q => gw b q * (1 + sq2 q) ^ 0 * (q.1 ^ i * q.2 ^ j)) volume
  | zero => intro i j; /-> i j : ℕ -/ simpa using (q_mono hb i j).1
  | succ n h =>
    --> h : ∀ (i j : ℕ), Integrable (fun q => gw b q * (1 + sq2 q) ^ n * (q.1 ^ i * q.2 ^ j)) volume
    --> ⊢ ∀ (i j : ℕ), Integrable (fun q => gw b q * (1 + sq2 q) ^ (n + 1) * (q.1 ^ i * q.2 ^ j)) volume
    refine fun i j => (((h i j).add (h (i + 2) j)).add (h i (j + 2))).congr (ae_of_all _ fun q => ?_)
    --> i j : ℕ;  q : Pl
    --> ⊢ (((fun q => gw b q * (1 + sq2 q) ^ n * (q.1 ^ i * q.2 ^ j)) + fun q => gw b q * (1 + sq2 q) ^ n * (q.1 ^ (i + 2) * q.2 ^ j)) + fun q => gw b q * (1 + sq2 q) ^ n * (q.1 ^ i * q.2 ^ (j + 2))) q = … q
    simp only [Pi.add_apply, sq2]; /-> ⊢ gw b q * (1 + (q.1 ^ 2 + q.2 ^ 2)) ^ n * (q.1 ^ i * q.2 ^ j) + gw b q * (1 + (q.1 ^ 2 + q.2 ^ 2)) ^ n * (q.1 ^ (i + 2) * q.2 ^ j) + gw b q * (1 + (q.1 ^ 2 + q.2 ^ 2)) ^ n * (q.1 ^ i * q.2 ^ (j + 2)) = gw b q * (1 + (q.1 ^ 2 + q.2 ^ 2)) ^ (n + 1) * (q.1 ^ i * q.2 ^ j) -/ ring
end

/-- `h` is the inverse Fourier transform of the radial function `f`. -/
def FT (h : Pl → ℝ) (f : ℝ → ℝ) : Prop := ∀ r, HasI (fun k => f (sq2 k) / (4 * π ^ 2) * cos (dot k r)) (h r)

/-- `h` is also integrable, with the Fourier transform `f`. -/
structure FT2 (h : Pl → ℝ) (f : ℝ → ℝ) : Prop where
  ft : FT h f
  bi : BI h
  inv : ∀ k β, HasI (fun r => h r * cos (dot k r + β)) (f (sq2 k) * cos β)

section
variable {h h' : Pl → ℝ} {f f' : ℝ → ℝ} {ι : Type*}
theorem FT.congr (H : FT h f) (e : ∀ r, h r = h' r) (k : ∀ t, f t = f' t) : FT h' f' := by rwa [← funext e, ← funext k]
theorem FT.add (H : FT h f) (K : FT h' f') : FT (fun r => h r + h' r) fun t => f t + f' t :=
  fun r => ((H r).add (K r)).congr (fun _ => by ring) rfl
theorem FT.mul (c : ℝ) (H : FT h f) : FT (fun r => c * h r) fun t => c * f t :=
  fun r => ((H r).mul c).congr (fun _ => by ring) rfl
theorem FT.sum (s : Finset ι) {h : ι → Pl → ℝ} {f : ι → ℝ → ℝ} (H : ∀ i ∈ s, FT (h i) (f i)) :
    FT (fun r => ∑ i ∈ s, h i r) fun t => ∑ i ∈ s, f i t :=
  fun r => (HasI.sum s fun i hi => H i hi r).congr (fun _ => by sums) rfl
theorem FT.int (H : FT h f) : HasI (fun k => f (sq2 k) / (4 * π ^ 2)) (h 0) := by simpa [dot] using H 0
theorem FT.symm (H : FT h f) (r s : Pl) : h (r - s) = h (s - r) :=
  (H _).unique (H _) fun k => by rw [dot_sub, dot_sub, ← cos_neg, neg_sub]
theorem FT.bm (H : FT h f) : BM h := by
  have hb (r k : Pl) := abs_mul_le (le_refl |f (sq2 k) / (4 * π ^ 2)|) (abs_cos_le_one (dot k r))
  --> hb : ∀ (r k : Pl), |f (sq2 k) / (4 * π ^ 2) * cos (dot k r)| ≤ |f (sq2 k) / (4 * π ^ 2)| * 1
  refine ⟨Continuous.measurable ?_, _, fun r => (H r).abs_le (hasI (H.int.1.abs.mul_const 1)) (hb r)⟩
  --> ⊢ Continuous h
  rw [← funext fun r => (H r).2]
  --> ⊢ Continuous fun r => ∫ (x : Pl), f (sq2 x) / (4 * π ^ 2) * cos (dot x r)
  exact continuous_of_dominated (fun r => (H r).1.1) (fun r => ae_of_all _ (hb r)) (H.int.1.abs.mul_const 1) (ae_of_all _ fun k => by fun_prop)
theorem FT.G {b : ℝ} (hb : 0 < b) : FT (G b) fun t => exp (-b * t) := q_cos hb
theorem FT.G1 {b : ℝ} (hb : 0 < b) : FT (fun r => (1 / b - sq2 r / (4 * b ^ 2)) * Film.G b r) fun t => t * exp (-b * t) :=
  fun r => (q_tcos hb r).congr (fun _ => by unfold gw; ring) rfl

theorem FT2.sum (s : Finset ι) (c a : ι → ℝ) (ha : ∀ i ∈ s, 0 < a i) :
    FT2 (fun r => ∑ i ∈ s, c i * G (a i) r) fun t => ∑ i ∈ s, c i * exp (-a i * t) :=
  ⟨FT.sum s fun i hi => (FT.G (ha i hi)).mul _, BI.sum s fun i hi => (G_bi (ha i hi)).mul _, fun k β =>
    (HasI.sum s fun i hi => (G_cos (ha i hi) k β).mul (c i)).congr (fun _ => by sums) (by sums)⟩

/-- The convolution theorem. -/
theorem FT.conv (H : FT h f) (K : FT2 h' f') (r s : Pl) :
    HasI (fun k => f (sq2 k) * f' (sq2 k) / (4 * π ^ 2) * cos (dot k (r - s))) (∫ R, h (r - R) * h' (s - R)) := by
  refine (fub2 K.bi.2 H.int.1 (K := fun R k => cos (dot k R + dot k (r - s))) (BM.cos (by fun_prop))).congr (fun k => ?_) ?_
  --> k : Pl  ⊢ f (sq2 k) / (4 * π ^ 2) * ∫ (a : Pl), h' a * cos (dot k a + dot k (r - s)) = …
  · rw [(K.inv k _).2]; /-> ⊢ f (sq2 k) / (4 * π ^ 2) * (f' (sq2 k) * cos (dot k (r - s))) = … -/ ring
  --> ⊢ ∫ (a : Pl), h' a * ∫ (b : Pl), f (sq2 b) / (4 * π ^ 2) * cos (dot b a + dot b (r - s)) = ∫ (R : Pl), h (r - R) * h' (s - R)
  · rw [← integral_sub_left_eq_self _ volume s]; congr 1; ext R
    --> R : Pl
    --> ⊢ h' (s - R) * ∫ (b : Pl), f (sq2 b) / (4 * π ^ 2) * cos (dot b (s - R) + dot b (r - s)) = h (r - R) * h' (s - R)
    simp only [← dot_add, (H _).2]; rw [mul_comm]; congr 2; /-> ⊢ s - R + (r - s) = r - R -/ abel
end

/-- The cross spectrum of two functions. -/
def pw (c d : Pl → ℝ) (q : Pl) : ℝ :=
  (∫ r, c r * cos (dot q r)) * (∫ r, d r * cos (dot q r)) + (∫ r, c r * sin (dot q r)) * ∫ r, d r * sin (dot q r)

section
variable {c d : Pl → ℝ} {b : ℝ}
theorem wave (hd : Integrable d) (q r : Pl) : HasI (fun s => d s * cos (dot q (r - s)))
    (cos (dot q r) * (∫ s, d s * cos (dot q s)) + sin (dot q r) * ∫ s, d s * sin (dot q s)) :=
  (((hasI ((BM.cos (by fun_prop)).int' hd)).mul _).add ((hasI ((BM.sin (by fun_prop)).int' hd)).mul _)).congr
    (fun s => by rw [dot_sub, cos_sub]; ring) rfl

theorem q_wave (hb : 0 < b) (hd : Integrable d) (r : Pl) :
    HasI (fun q => gw b q * ∫ s, d s * cos (dot q (r - s))) (∫ s, d s * G b (r - s)) := by
  simpa only [(q_cos hb _).2] using fub2 hd (gw_int hb) (K := fun s q => cos (dot q (r - s))) (BM.cos (by fun_prop))

theorem pw_eq (hc : Integrable c) (hd : Integrable d) (q : Pl) : ∫ r, c r * ∫ s, d s * cos (dot q (r - s)) = pw c d q := by
  refine (HasI.congr (((hasI ((BM.cos (f := dot q) (by fun_prop)).int' hc)).mul (∫ r, d r * cos (dot q r))).add
    ((hasI ((BM.sin (f := dot q) (by fun_prop)).int' hc)).mul (∫ r, d r * sin (dot q r)))) (fun r => ?_) ?_).2
  --> r : Pl
  --> ⊢ (∫ (r : Pl), d r * cos (dot q r)) * (c r * cos (dot q r)) + (∫ (r : Pl), d r * sin (dot q r)) * (c r * sin (dot q r)) = …
  · rw [(wave hd q r).2]; /-> ⊢ … = c r * ((cos (dot q r) * ∫ (s : Pl), d s * cos (dot q s)) + sin (dot q r) * ∫ (s : Pl), d s * sin (dot q s)) -/ ring
  --> ⊢ ((∫ (r : Pl), d r * cos (dot q r)) * ∫ (x : Pl), c x * cos (dot q x)) + (∫ (r : Pl), d r * sin (dot q r)) * ∫ (x : Pl), c x * sin (dot q x) = pw c d q
  · unfold pw; /-> ⊢ … = ((∫ (r : Pl), c r * cos (dot q r)) * ∫ (r : Pl), d r * cos (dot q r)) + (∫ (r : Pl), c r * sin (dot q r)) * ∫ (r : Pl), d r * sin (dot q r) -/ ring

theorem q_pw (hb : 0 < b) (hc : BI c) (hd : BI d) :
    HasI (fun q => gw b q * pw c d q) (∫ r, c r * ∫ s, d s * G b (r - s)) := by
  simpa only [pw_eq hc.2 hd.2, (q_wave hb hd.2 _).2] using fub2 hc.2 (gw_int hb) (K := fun r q => ∫ s, d s * cos (dot q (r - s)))
    (BM.integral hd (BM.cos (by fun_prop)))

theorem smooth_le (hb : 0 < b) (hc : BI c) : ∫ r, c r * ∫ s, c s * G b (r - s) ≤ ∫ r, c r * c r := by
  have h := fub2 hc.2 (G_int hb).1 (K := fun r s => c (r - s)) (hc.1.comp (by fun_prop))
  --> h : HasI (fun b_1 => G b b_1 * ∫ (a : Pl), c a * c (a - b_1)) (∫ (a : Pl), c a * ∫ (b_1 : Pl), G b b_1 * c (a - b_1))
  have h2 := hasI (hc.1.int hc.2)
  --> h2 : HasI (fun x => c x * c x) (∫ (x : Pl), c x * c x)
  have := h.le ((G_int hb).mul (∫ r, c r * c r)) fun s => by
    --> s : Pl  ⊢ G b s * ∫ (a : Pl), c a * c (a - s) ≤ (∫ (r : Pl), c r * c r) * G b s
    rw [mul_comm]; refine mul_le_mul_of_nonneg_right ?_ (G_pos hb s).le
    --> ⊢ ∫ (a : Pl), c a * c (a - s) ≤ ∫ (r : Pl), c r * c r
    have := ((hasI ((hc.1.comp (T := fun r => r - s) (by fun_prop)).int' hc.2)).mul 2).le
      (h2.add (h2.comp (measurePreserving_sub_right _ s))) fun r => by nlinarith [sq_nonneg (c r - c (r - s))]
    --> this : 2 * ∫ (x : Pl), c x * c (x - s) ≤ (∫ (x : Pl), c x * c x) + ∫ (x : Pl), c x * c x
    linarith
  --> this : ∫ (a : Pl), c a * ∫ (b_1 : Pl), G b b_1 * c (a - b_1) ≤ (∫ (r : Pl), c r * c r) * 1
  rw [mul_one] at this
  --> this : ∫ (a : Pl), c a * ∫ (b_1 : Pl), G b b_1 * c (a - b_1) ≤ ∫ (r : Pl), c r * c r
  refine le_of_eq_of_le ?_ this
  --> ⊢ ∫ (r : Pl), c r * ∫ (s : Pl), c s * G b (r - s) = ∫ (a : Pl), c a * ∫ (b_1 : Pl), G b b_1 * c (a - b_1)
  congr 1; ext r; rw [← integral_sub_left_eq_self _ volume r]; /-> r : Pl  ⊢ c r * ∫ (x : Pl), c (r - x) * G b (r - (r - x)) = c r * ∫ (b_1 : Pl), G b b_1 * c (r - b_1) -/ simp [mul_comm]

theorem plancherel1 (h : Continuous c) (hc : BI c) : HasI (fun q => pw c c q / (4 * π ^ 2)) (∫ r, c r * c r) := by
  obtain ⟨C, hC⟩ := hc.1.2
  --> C : ℝ;  hC : ∀ (x : Pl), |c x| ≤ C
  set I := fun u : ℝ => ∫ p : Pl × Pl, c p.1 * G 1 p.2 * c (p.1 - u • p.2)
  have hp := (hc.prod (G_bi one_pos)).2
  --> hp : Integrable (fun p => c p.1 * G 1 p.2) volume
  have hi (u : ℝ) := (hc.1.comp (T := fun p : Pl × Pl => p.1 - u • p.2) (by fun_prop)).int' hp
  --> hi : ∀ (u : ℝ), Integrable (fun x => c x.1 * G 1 x.2 * c (x.1 - u • x.2)) volume
  have hI : Continuous I := continuous_of_dominated (fun u => (hi u).1) (fun u => ae_of_all _ fun p => abs_mul_le le_rfl (hC _))
    (hp.abs.mul_const C) (ae_of_all _ fun p => by fun_prop)
  have e (u : ℝ) : I u = ∫ r, c r * ∫ s, G 1 s * c (r - u • s) := by
    simp only [I]; rw [← (hasI (hi u)).left.2]; /-> ⊢ ∫ (x : Pl) (b : Pl), c (x, b).1 * G 1 (x, b).2 * c ((x, b).1 - u • (x, b).2) = … -/ simp only [mul_assoc, integral_const_mul]
  have h0 : I 0 = ∫ r, c r * c r := by rw [e]; /-> ⊢ ∫ (r : Pl), c r * ∫ (s : Pl), G 1 s * c (r - 0 • s) = ∫ (r : Pl), c r * c r -/ simp [integral_mul_const, (G_int one_pos).2]
  have h1 (u : ℝ) (hu : 0 < u) : HasI (fun q => gw (u ^ 2) q * pw c c q) (I u) := by
    refine (q_pw (by positivity) hc hc).congr (fun _ => rfl) ?_
    --> ⊢ ∫ (r : Pl), c r * ∫ (s : Pl), c s * G (u ^ 2) (r - s) = I u
    rw [e]; congr 1; ext r; congr 1
    --> r : Pl  ⊢ ∫ (s : Pl), c s * G (u ^ 2) (r - s) = ∫ (s : Pl), G 1 s * c (r - u • s)
    rw [← integral_sub_left_eq_self _ volume r]
    --> ⊢ ∫ (x : Pl), c (r - x) * G (u ^ 2) (r - (r - x)) = ∫ (s : Pl), G 1 s * c (r - u • s)
    have := Measure.integral_comp_smul volume (fun s : Pl => u ^ 2 * (c (r - s) * G (u ^ 2) s)) u
    --> this : ∫ (x : Pl), u ^ 2 * (c (r - u • x) * G (u ^ 2) (u • x)) = |(u ^ Module.finrank ℝ Pl)⁻¹| • ∫ (x : Pl), u ^ 2 * (c (r - x) * G (u ^ 2) x)
    simp only [Module.finrank_prod, Module.finrank_self, smul_eq_mul] at this
    --> this : … = |(u ^ (1 + 1))⁻¹| * …
    rw [integral_const_mul _ fun s : Pl => c (r - s) * G (u ^ 2) s, abs_of_pos (by positivity), inv_mul_cancel_left₀ (by positivity)] at this
    --> this : ∫ (x : Pl), u ^ 2 * (c (r - u • x) * G (u ^ 2) (u • x)) = ∫ (a : Pl), c (r - a) * G (u ^ 2) a
    simp only [sub_sub_cancel, ← this]; congr 1; ext s
    --> s : Pl  ⊢ u ^ 2 * (c (r - u • s) * G (u ^ 2) (u • s)) = G 1 s * c (r - u • s)
    simp only [G]; rw [show -(1 / (4 * u ^ 2)) * sq2 (u • s) = -(1 / (4 * 1)) * sq2 s by simp [sq2]; field_simp]; /-> ⊢ u ^ 2 * (c (r - u • s) * (rexp (-(1 / (4 * 1)) * sq2 s) / (4 * π * u ^ 2))) = rexp (-(1 / (4 * 1)) * sq2 s) / (4 * π * 1) * c (r - u • s) -/ field_simp
  have hu := tendsto_one_div_add_atTop_nhds_zero_nat (𝕜 := ℝ)
  --> hu : Tendsto (fun n => 1 / (↑n + 1)) atTop (𝓝 0)
  have h2 (n : ℕ) := h1 (1 / (n + 1)) (by positivity)
  --> h2 : ∀ (n : ℕ), HasI (fun q => gw ((1 / (↑n + 1)) ^ 2) q * pw c c q) (I (1 / (↑n + 1)))
  have pn (q : Pl) : 0 ≤ pw c c q := add_nonneg (mul_self_nonneg _) (mul_self_nonneg _)
  have hl (q : Pl) : Tendsto (fun n : ℕ => gw ((1 / (n + 1)) ^ 2) q * pw c c q) atTop (𝓝 (pw c c q / (4 * π ^ 2))) :=
    ((by unfold gw; fun_prop : Continuous fun u : ℝ => gw (u ^ 2) q * pw c c q).tendsto' 0 _ (by simp [gw]; ring)).comp hu
  have hm (q : Pl) : Monotone fun n : ℕ => gw ((1 / (n + 1)) ^ 2) q * pw c c q := fun m n hmn => by
    --> q : Pl;  m n : ℕ;  hmn : m ≤ n
    --> ⊢ (fun n => gw ((1 / (↑n + 1)) ^ 2) q * pw c c q) m ≤ (fun n => gw ((1 / (↑n + 1)) ^ 2) q * pw c c q) n
    have := pn q; have := sq2_nonneg q; simp only [gw]; /-> this✝ : 0 ≤ pw c c q;  this : 0 ≤ sq2 q  ⊢ rexp (-(1 / (↑m + 1)) ^ 2 * sq2 q) / (4 * π ^ 2) * pw c c q ≤ rexp (-(1 / (↑n + 1)) ^ 2 * sq2 q) / (4 * π ^ 2) * pw c c q -/ gcongr
  have hI' := (hI.tendsto' 0 _ h0).comp hu
  --> hI' : Tendsto (I ∘ fun n => 1 / (↑n + 1)) atTop (𝓝 (∫ (r : Pl), c r * c r))
  have hint : Integrable fun q => pw c c q / (4 * π ^ 2) := by
    refine ⟨aestronglyMeasurable_of_tendsto_ae _ (fun n => (h2 n).1.1) (ae_of_all _ hl), ?_⟩
    --> ⊢ HasFiniteIntegral (fun q => pw c c q / (4 * π ^ 2)) volume
    rw [hasFiniteIntegral_iff_ofReal (ae_of_all _ fun q => div_nonneg (pn q) (by positivity))]
    --> ⊢ ∫⁻ (a : Pl), ENNReal.ofReal (pw c c a / (4 * π ^ 2)) < ⊤
    have := lintegral_tendsto_of_tendsto_of_monotone (μ := volume) (fun n => (h2 n).1.1.aemeasurable.ennreal_ofReal)
      (ae_of_all _ fun q _ _ hmn => ENNReal.ofReal_le_ofReal (hm q hmn)) (ae_of_all _ fun q => ENNReal.tendsto_ofReal (hl q))
    --> this : Tendsto (fun n => ∫⁻ (x : Pl), ENNReal.ofReal (gw ((1 / (↑n + 1)) ^ 2) x * pw c c x)) atTop (𝓝 (∫⁻ (x : Pl), ENNReal.ofReal (pw c c x / (4 * π ^ 2))))
    rw [tendsto_nhds_unique this ((ENNReal.tendsto_ofReal hI').congr fun n => ?_)]
    --> ⊢ ENNReal.ofReal (∫ (r : Pl), c r * c r) < ⊤
    · simp
    --> n : ℕ
    --> ⊢ ENNReal.ofReal ((I ∘ fun n => 1 / (↑n + 1)) n) = ∫⁻ (x : Pl), ENNReal.ofReal (gw ((1 / (↑n + 1)) ^ 2) x * pw c c x)
    · rw [← ofReal_integral_eq_lintegral_ofReal (h2 n).1 (ae_of_all _ fun q => mul_nonneg (gw_pos _ q).le (pn q)), (h2 n).2]; /-> ⊢ ENNReal.ofReal ((I ∘ fun n => 1 / (↑n + 1)) n) = ENNReal.ofReal (I (1 / (↑n + 1))) -/ rfl
  exact ⟨hint, tendsto_nhds_unique (integral_tendsto_of_tendsto_of_monotone (fun n => (h2 n).1) hint (ae_of_all _ hm) (ae_of_all _ hl))
    (hI'.congr fun n => (h2 n).2.symm)⟩

theorem plancherel (h : Continuous c) (hc : BI c) (k : Continuous d) (hd : BI d) :
    HasI (fun q => pw c d q / (4 * π ^ 2)) (∫ r, c r * d r) := by
  refine ((((plancherel1 (h.fun_add k) (hc.add hd)).sub (plancherel1 h hc)).sub (plancherel1 k hd)).mul (1 / 2)).congr (fun q => ?_) ?_
  --> q : Pl
  --> ⊢ 1 / 2 * (pw (fun i => c i + d i) (fun i => c i + d i) q / (4 * π ^ 2) - pw c c q / (4 * π ^ 2) - pw d d q / (4 * π ^ 2)) = pw c d q / (4 * π ^ 2)
  · have a := BM.cos (f := dot q) (by fun_prop); have b := BM.sin (f := dot q) (by fun_prop)
    --> a : BM fun x => cos (dot q x);  b : BM fun x => sin (dot q x)
    simp only [pw, add_mul (c _), integral_add (a.int' hc.2) (a.int' hd.2), integral_add (b.int' hc.2) (b.int' hd.2)]; ring
  --> ⊢ 1 / 2 * (((∫ (r : Pl), (c r + d r) * (c r + d r)) - ∫ (r : Pl), c r * c r) - ∫ (r : Pl), d r * d r) = ∫ (r : Pl), c r * d r
  · exact ((((hasI ((hc.add hd).1.int (hc.add hd).2)).sub (hasI (hc.1.int hc.2))).sub (hasI (hd.1.int hd.2))).mul _).unique
      (hasI (hc.1.int hd.2)) fun r => by ring
end

end Film
end

/-! ## Cosine series across the box `0 ≤ z ≤ l` -/
noncomputable section
namespace Film
open MeasureTheory Real Finset Filter Topology

def km (l : ℝ) (m : ℕ) : ℝ := m * π / l
def tb (l : ℝ) (o m : ℕ) (z : ℝ) : ℝ := cos (km l m * z + o * π / 2)
/-- The `d`-th derivative of the `m`-th cosine. -/
def dc (l : ℝ) (d : ℕ) (z : ℝ) (m : ℕ) : ℝ := km l m ^ d * tb l d m z
def wn (l : ℝ) (n : ℕ) : ℝ := (if n = 0 then 1 else 2) / l
def zn (l : ℝ) (Q v : ℕ) : ℝ := (2 * v + 1) * l / (2 * Q)
def dct (l : ℝ) (Q v n : ℕ) : ℝ := wn l n * l / Q * tb l 0 n (zn l Q v)
def z1 (l : ℝ) (M : ℕ) (A : ℕ → ℝ) (d : ℕ) (z : ℝ) : ℝ := ∑ m ∈ range M, A m * dc l d z m
def z2 (l : ℝ) (M M' : ℕ) (A : ℕ → ℕ → ℝ) (d e : ℕ) (z w : ℝ) : ℝ := z1 l M (fun m => z1 l M' (A m) e w) d z

@[fun_prop] theorem continuous_tb (l : ℝ) (o m : ℕ) : Continuous (tb l o m) := by unfold tb; /-> ⊢ Continuous fun z => cos (km l m * z + ↑o * π / 2) -/ fun_prop
@[fun_prop] theorem continuous_dc (l : ℝ) (o m : ℕ) : Continuous fun z => dc l o z m := by unfold dc; /-> ⊢ Continuous fun z => km l m ^ o * tb l o m z -/ fun_prop
theorem dc_zero (l z : ℝ) (m : ℕ) : dc l 0 z m = tb l 0 m z := by simp [dc]
theorem tb_deriv (l : ℝ) (o m : ℕ) (z : ℝ) : HasDerivAt (tb l o m) (km l m * tb l (o + 1) m z) z := by
  refine (((hasDerivAt_id' z).const_mul (km l m)).add_const (o * π / 2)).cos.congr_deriv ?_
  --> ⊢ -sin (km l m * z + ↑o * π / 2) * (km l m * 1) = km l m * tb l (o + 1) m z
  rw [tb, ← cos_add_pi_div_two]; push_cast; /-> ⊢ cos (km l m * z + ↑o * π / 2 + π / 2) * (km l m * 1) = km l m * cos (km l m * z + (↑o + 1) * π / 2) -/ ring_nf
theorem dc_deriv (l : ℝ) (d m : ℕ) (z : ℝ) : HasDerivAt (fun z => dc l d z m) (dc l (d + 1) z m) z :=
  ((tb_deriv l d m z).const_mul _).congr_deriv (by rw [dc]; /-> ⊢ km l m ^ d * (km l m * tb l (d + 1) m z) = km l m ^ (d + 1) * tb l (d + 1) m z -/ ring)
theorem z1_deriv (l : ℝ) (M : ℕ) (A : ℕ → ℝ) (d : ℕ) (z : ℝ) : HasDerivAt (z1 l M A d) (z1 l M A (d + 1) z) z :=
  HasDerivAt.fun_sum fun m _ => (dc_deriv l d m z).const_mul _
theorem tb_wall {l : ℝ} (hl : 0 < l) (m : ℕ) {z : ℝ} (h : z = 0 ∨ z = l) : tb l 1 m z = 0 := by
  rcases h with rfl | rfl <;> simp [tb, km, cos_add_pi_div_two, hl.ne']
theorem z2_eq (l : ℝ) (M M' : ℕ) (A : ℕ → ℕ → ℝ) (d e : ℕ) (z w : ℝ) :
    z2 l M M' A d e z w = ∑ m ∈ range M, ∑ n ∈ range M', A m n * dc l d z m * dc l e w n := by unfold z2 z1; /-> ⊢ ∑ m ∈ range M, (fun m => ∑ m_1 ∈ range M', A m m_1 * dc l e w m_1) m * dc l d z m = … -/ sums

/-- Cosine (`o` even) or sine (`o` odd) polynomials of degree at most `d`. -/
inductive Trig (l : ℝ) (o d : ℕ) : (ℝ → ℝ) → Prop
  | base (c : ℝ) (n : ℕ) : n ≤ d → Trig l o d fun z => c * tb l o n z
  | add {f g} : Trig l o d f → Trig l o d g → Trig l o d fun z => f z + g z

section
variable {l : ℝ} {o o' d d' : ℕ} {f g : ℝ → ℝ}
theorem Trig.congr (h : Trig l o d f) (e : ∀ z, f z = g z) : Trig l o d g := by rwa [← funext e]
theorem Trig.smul (c : ℝ) (h : Trig l o d f) : Trig l o d fun z => c * f z := by
  induction h with
  --> a : ℝ;  n : ℕ;  hn : n ≤ d  ⊢ Trig l o d fun z => c * (fun z => a * tb l o n z) z
  | base a n hn => exact (Trig.base (c * a) n hn).congr fun z => by ring
  --> a✝¹ : Trig l o d f✝;  a✝ : Trig l o d g✝;  a : Trig l o d fun z => c * f✝ z
  --> b : Trig l o d fun z => c * g✝ z  ⊢ Trig l o d fun z => c * (fun z => f✝ z + g✝ z) z
  | add _ _ a b => exact (a.add b).congr fun z => by ring
theorem Trig.sub (h : Trig l o d f) (k : Trig l o d g) : Trig l o d fun z => f z - g z :=
  (h.add (k.smul (-1))).congr fun z => by ring
theorem Trig.div (c : ℝ) (h : Trig l o d f) : Trig l o d fun z => f z / c := (h.smul c⁻¹).congr fun z => by ring
theorem Trig.const (c : ℝ) : Trig l 0 d fun _ => c := (Trig.base c 0 (Nat.zero_le _)).congr fun z => by simp [tb, km]
theorem Trig.sum {ι : Type*} (s : Finset ι) {f : ι → ℝ → ℝ} (h : ∀ i ∈ s, Trig l o d (f i)) : Trig l o d fun x => ∑ i ∈ s, f i x := by
  rw [← Finset.sum_fn]
  --> ⊢ Trig l o d (∑ c ∈ s, f c)
  exact Finset.sum_induction _ (Trig l o d) (fun _ _ => Trig.add) ((Trig.base 0 0 (Nat.zero_le _)).congr (by simp)) h
theorem Trig.int (m p : ℤ) (hm : m.natAbs ≤ d) (hp : p % 2 = o % 2) : Trig l o d fun z => cos (m * π / l * z + p * π / 2) := by
  have key (n : ℕ) (p : ℤ) (hn : n ≤ d) (hp : p % 2 = o % 2) : Trig l o d fun z => cos (n * π / l * z + p * π / 2) := by
    obtain ⟨j, rfl⟩ : ∃ j, p = o + 2 * j := ⟨(p - o) / 2, by omega⟩
    --> ⊢ Trig l o d fun z => cos (↑n * π / l * z + ↑(↑o + 2 * j) * π / 2)
    refine (Trig.base ((-1) ^ j) n hn).congr fun z => ?_
    --> z : ℝ  ⊢ (-1) ^ j * tb l o n z = cos (↑n * π / l * z + ↑(↑o + 2 * j) * π / 2)
    rw [tb, ← cos_add_int_mul_pi, km]; push_cast; /-> ⊢ cos (↑n * π / l * z + ↑o * π / 2 + ↑j * π) = cos (↑n * π / l * z + (↑o + 2 * ↑j) * π / 2) -/ ring_nf
  obtain ⟨n, rfl | rfl⟩ := Int.eq_nat_or_neg m
  --> n : ℕ;  hm : (↑n).natAbs ≤ d  ⊢ Trig l o d fun z => cos (↑↑n * π / l * z + ↑p * π / 2)
  · exact key n p (by omega) hp
  --> n : ℕ;  hm : (-↑n).natAbs ≤ d  ⊢ Trig l o d fun z => cos (↑(-↑n) * π / l * z + ↑p * π / 2)
  · exact (key n (-p) (by omega) (by omega)).congr fun z => by rw [← cos_neg]; push_cast; /-> z : ℝ  ⊢ cos (-(↑n * π / l * z + -↑p * π / 2)) = cos (-↑n * π / l * z + ↑p * π / 2) -/ ring_nf
theorem Trig.mono (h : Trig l o d f) (ho : o % 2 = o' % 2) (hd : d ≤ d') : Trig l o' d' f := by
  induction h with
  --> c : ℝ;  n : ℕ;  hn : n ≤ d  ⊢ Trig l o' d' fun z => c * tb l o n z
  | base c n hn => exact (Trig.int n o (by omega) (by omega)).smul c
  --> a✝¹ : Trig l o d f✝;  a✝ : Trig l o d g✝;  a : Trig l o' d' f✝;  b : Trig l o' d' g✝
  --> ⊢ Trig l o' d' fun z => f✝ z + g✝ z
  | add _ _ a b => exact a.add b
theorem Trig.mul {O D : ℕ} (h : Trig l o d f) (k : Trig l o' d' g) (ho : (o + o') % 2 = O % 2) (hd : d + d' ≤ D) :
    Trig l O D fun z => f z * g z := by
  induction h with
  --> a✝¹ : Trig l o d f✝;  a✝ : Trig l o d g✝;  a : Trig l O D fun z => f✝ z * g z
  --> b : Trig l O D fun z => g✝ z * g z  ⊢ Trig l O D fun z => (fun z => f✝ z + g✝ z) z * g z
  | add _ _ a b => exact (a.add b).congr fun z => by ring
  | base c n hn =>
    --> c : ℝ;  n : ℕ;  hn : n ≤ d  ⊢ Trig l O D fun z => (fun z => c * tb l o n z) z * g z
    induction k with
    --> a✝¹ : Trig l o' d' f✝;  a✝ : Trig l o' d' g✝
    --> a : Trig l O D fun z => (fun z => c * tb l o n z) z * f✝ z
    --> b : Trig l O D fun z => (fun z => c * tb l o n z) z * g✝ z
    --> ⊢ Trig l O D fun z => (fun z => c * tb l o n z) z * (fun z => f✝ z + g✝ z) z
    | add _ _ a b => exact (a.add b).congr fun z => by ring
    | base e m hm =>
      --> e : ℝ;  m : ℕ;  hm : m ≤ d'
      --> ⊢ Trig l O D fun z => (fun z => c * tb l o n z) z * (fun z => e * tb l o' m z) z
      refine (((Trig.int (n + m) (o + o') (by omega) (by omega)).add (Trig.int (n - m) (o - o') (by omega) (by omega))).smul (c * e / 2)).congr fun z => ?_
      --> z : ℝ
      --> ⊢ c * e / 2 * (cos (↑(↑n + ↑m) * π / l * z + ↑(↑o + ↑o') * π / 2) + cos (↑(↑n - ↑m) * π / l * z + ↑(↑o - ↑o') * π / 2)) = …
      simp only [cos_add_cos, tb, km]; push_cast; /-> ⊢ c * e / 2 * (2 * cos (((↑n + ↑m) * π / l * z + (↑o + ↑o') * π / 2 + ((↑n - ↑m) * π / l * z + (↑o - ↑o') * π / 2)) / 2) * cos (((↑n + ↑m) * π / l * z + (↑o + ↑o') * π / 2 - ((↑n - ↑m) * π / l * z + (↑o - ↑o') * π / 2)) / 2)) = c * cos (↑n * π / l * z + ↑o * π / 2) * (e * cos (↑m * π / l * z + ↑o' * π / 2)) -/ ring_nf
theorem Trig.tb (n : ℕ) : Trig l o n (tb l o n) := (Trig.base 1 n le_rfl).congr (by simp)
theorem Trig.dc {n : ℕ} (h : n ≤ d) : Trig l o d fun z => dc l o z n := Trig.base _ n h
theorem Trig.z1 (M : ℕ) (A : ℕ → ℝ) (o : ℕ) : Trig l o (M - 1) (z1 l M A o) :=
  Trig.sum _ fun m hm => (Trig.dc (by have := mem_range.1 hm; omega)).smul _
theorem Trig.z2r (M M' : ℕ) (A : ℕ → ℕ → ℝ) (e o : ℕ) (z : ℝ) : Trig l o (M' - 1) (z2 l M M' A e o z) :=
  Trig.sum (range M) fun m _ => ((Trig.z1 M' (A m) o).smul (Film.dc l e z m)).congr fun _ => mul_comm _ _
theorem Trig.z2d (M M' : ℕ) (A : ℕ → ℕ → ℝ) (e o : ℕ) (h : (e + o) % 2 = 0) (k : M - 1 + (M' - 1) ≤ d) :
    Trig l 0 d fun z => z2 l M M' A e o z z :=
  Trig.sum (range M) fun m hm => (Trig.z1 M' (A m) o).mul (O := 0) (D := d) (Trig.dc (l := l) (o := e) (le_refl m)) (by omega) (by have := mem_range.1 hm; /-> this : m < M  ⊢ M' - 1 + m ≤ d -/ omega)
theorem Trig.cont (h : Trig l o d f) : Continuous f := by
  induction h with
  --> c : ℝ;  n : ℕ;  hn : n ≤ d  ⊢ Continuous fun z => c * Film.tb l o n z
  | base c n hn => fun_prop
  --> a✝¹ : Trig l o d f✝;  a✝ : Trig l o d g✝;  a : Continuous f✝;  b : Continuous g✝
  --> ⊢ Continuous fun z => f✝ z + g✝ z
  | add _ _ a b => exact a.add b
theorem Trig.bm (h : Trig l o d f) : BM f := by
  induction h with
  --> c : ℝ;  n : ℕ;  hn : n ≤ d  ⊢ BM fun z => c * Film.tb l o n z
  | base c n hn => exact (BM.const c).mul (BM.cos (by fun_prop))
  --> a✝¹ : Trig l o d f✝;  a✝ : Trig l o d g✝;  a : BM f✝;  b : BM g✝  ⊢ BM fun z => f✝ z + g✝ z
  | add _ _ a b => exact a.add b

variable (hl : 0 < l)
include hl

theorem Trig.fold (h : Trig l 0 d f) (z : ℝ) : ∃ w, 0 ≤ w ∧ w ≤ l ∧ f z = f w := by
  refine ⟨arccos (cos (π / l * z)) / π * l, by have := arccos_nonneg (cos (π / l * z)); /-> this : 0 ≤ arccos (cos (π / l * z))  ⊢ 0 ≤ arccos (cos (π / l * z)) / π * l -/ positivity,
    mul_le_of_le_one_left hl.le (div_le_one_of_le₀ (arccos_le_pi _) pi_pos.le), ?_⟩
  --> ⊢ f z = f (arccos (cos (π / l * z)) / π * l)
  induction h with
  --> a✝¹ : Trig l 0 d f✝;  a✝ : Trig l 0 d g✝;  a : f✝ z = f✝ (arccos (cos (π / l * z)) / π * l)
  --> b : g✝ z = g✝ (arccos (cos (π / l * z)) / π * l)
  --> ⊢ (fun z => f✝ z + g✝ z) z = (fun z => f✝ z + g✝ z) (arccos (cos (π / l * z)) / π * l)
  | add _ _ a b => simp only [a, b]
  | base c n hn =>
    --> c : ℝ;  n : ℕ;  hn : n ≤ d
    --> ⊢ (fun z => c * Film.tb l 0 n z) z = (fun z => c * Film.tb l 0 n z) (arccos (cos (π / l * z)) / π * l)
    have (z : ℝ) : Film.tb l 0 n z = (Polynomial.Chebyshev.T ℝ n).eval (cos (π / l * z)) := by
      rw [Polynomial.Chebyshev.T_real_cos, Film.tb, km]; push_cast; /-> ⊢ cos (↑n * π / l * z + 0 * π / 2) = cos (↑n * (π / l * z)) -/ ring_nf
    simp only [this]
    --> ⊢ c * Polynomial.eval (cos (π / l * z)) (Polynomial.Chebyshev.T ℝ ↑n) = c * Polynomial.eval (cos (π / l * (arccos (cos (π / l * z)) / π * l))) (Polynomial.Chebyshev.T ℝ ↑n)
    rw [show ∀ a, π / l * (a / π * l) = a from fun a => by field_simp, cos_arccos (neg_one_le_cos _) (cos_le_one _)]

theorem wn_pos (n : ℕ) : 0 < wn l n := by unfold wn; /-> ⊢ 0 < (if n = 0 then 1 else 2) / l -/ split_ifs <;> positivity

theorem int_cos (m : ℤ) : ∫ z in 0..l, cos (m * π / l * z) = if m = 0 then l else 0 := by
  split_ifs with h
  --> h : m = 0  ⊢ ∫ (z : ℝ) in 0..l, cos (↑m * π / l * z) = l
  · simp [h]
  --> h : ¬m = 0  ⊢ ∫ (z : ℝ) in 0..l, cos (↑m * π / l * z) = 0
  · rw [intervalIntegral.integral_comp_mul_left cos (by positivity)]; /-> ⊢ (↑m * π / l)⁻¹ • ∫ (x : ℝ) in ↑m * π / l * 0..↑m * π / l * l, cos x = 0 -/ simp [hl.ne']

theorem Trig.quad {Q : ℕ} (h : Trig l 0 d f) (hQ : d < 2 * Q) : ∫ z in 0..l, f z = l / Q * ∑ v ∈ range Q, f (zn l Q v) := by
  have Q0 : (0:ℝ) < Q := by exact_mod_cast (by omega : 0 < Q)
  induction h with
  --> hQ : d✝ < 2 * Q;  a : Trig l 0 d✝ f✝;  b : Trig l 0 d✝ g✝
  --> c : ∫ (z : ℝ) in 0..l, f✝ z = l / ↑Q * ∑ v ∈ range Q, f✝ (zn l Q v)
  --> d : ∫ (z : ℝ) in 0..l, g✝ z = l / ↑Q * ∑ v ∈ range Q, g✝ (zn l Q v)
  --> ⊢ ∫ (z : ℝ) in 0..l, (fun z => f✝ z + g✝ z) z = l / ↑Q * ∑ v ∈ range Q, (fun z => f✝ z + g✝ z) (zn l Q v)
  | add a b c d => rw [intervalIntegral.integral_add (a.cont.intervalIntegrable _ _) (b.cont.intervalIntegrable _ _), c, d, sum_add_distrib, mul_add]
  | base c n hn =>
    --> c : ℝ;  n : ℕ;  hn : n ≤ d
    --> ⊢ ∫ (z : ℝ) in 0..l, (fun z => c * Film.tb l 0 n z) z = l / ↑Q * ∑ v ∈ range Q, (fun z => c * Film.tb l 0 n z) (zn l Q v)
    have := int_cos hl n
    --> this : ∫ (z : ℝ) in 0..l, cos (↑↑n * π / l * z) = if ↑n = 0 then l else 0
    simp only [Film.tb, km, Nat.cast_zero, zero_mul, zero_div, add_zero, intervalIntegral.integral_const_mul, ← mul_sum]
    --> ⊢ c * ∫ (x : ℝ) in 0..l, cos (↑n * π / l * x) = l / ↑Q * (c * ∑ i ∈ range Q, cos (↑n * π / l * zn l Q i))
    push_cast at this; rw [this]
    --> this : ∫ (z : ℝ) in 0..l, cos (↑n * π / l * z) = if ↑n = 0 then l else 0
    --> ⊢ (c * if ↑n = 0 then l else 0) = l / ↑Q * (c * ∑ i ∈ range Q, cos (↑n * π / l * zn l Q i))
    split_ifs with h
    --> h : ↑n = 0  ⊢ c * l = l / ↑Q * (c * ∑ i ∈ range Q, cos (↑n * π / l * zn l Q i))
    · obtain rfl : n = 0 := by omega
      --> ⊢ c * l = l / ↑Q * (c * ∑ i ∈ range Q, cos (↑0 * π / l * zn l Q i))
      simp; /-> ⊢ c * l = l / ↑Q * (c * ↑Q) -/ field_simp
    --> h : ¬↑n = 0  ⊢ c * 0 = l / ↑Q * (c * ∑ i ∈ range Q, cos (↑n * π / l * zn l Q i))
    have n0 : (0:ℝ) < n := by exact_mod_cast (by omega : 0 < n)
    have n1 : (n:ℝ) < 2 * Q := by exact_mod_cast (by omega : n < 2 * Q)
    set a := n * π / (2 * Q) with ha
    have s : 0 < sin a := sin_pos_of_pos_of_lt_pi (by positivity) (by rw [ha, div_lt_iff₀ (by positivity)]; /-> ⊢ ↑n * π < π * (2 * ↑Q) -/ nlinarith [pi_pos])
    have : 2 * sin a * ∑ v ∈ range Q, cos (n * π / l * zn l Q v) = 0 := by
      rw [mul_sum, sum_congr rfl (g := fun v => sin (2 * (v + 1 : ℕ) * a) - sin (2 * v * a)), sum_range_sub fun v : ℕ => sin (2 * v * a)]
      --> ⊢ sin (2 * ↑Q * a) - sin (2 * ↑0 * a) = 0
      · rw [show 2 * Q * a = n * π by rw [ha]; field_simp]; /-> ⊢ sin (↑n * π) - sin (2 * ↑0 * a) = 0 -/ simp
      --> ⊢ ∀ x ∈ range Q, 2 * sin a * cos (↑n * π / l * zn l Q x) = sin (2 * ↑(x + 1) * a) - sin (2 * ↑x * a)
      · intro v _; rw [sin_sub_sin]; push_cast; congr 2
        --> v : ℕ;  a✝ : v ∈ range Q  ⊢ sin a = sin ((2 * (↑v + 1) * a - 2 * ↑v * a) / 2)
        · ring_nf
        --> v : ℕ;  a✝ : v ∈ range Q  ⊢ ↑n * π / l * zn l Q v = (2 * (↑v + 1) * a + 2 * ↑v * a) / 2
        · rw [ha, zn]; field_simp; /-> ⊢ 2 * ↑v + 1 = ↑v + 1 + ↑v -/ ring
    rw [(mul_eq_zero.1 this).resolve_left (by positivity)]; /-> ⊢ c * 0 = l / ↑Q * (c * 0) -/ simp

/-- The `n`-th cosine or sine moment. -/
def mo (l : ℝ) (o : ℕ) (f : ℝ → ℝ) (n : ℕ) : ℝ := ∫ z in 0..l, tb l o n z * f z

theorem Trig.repr {M : ℕ} (ho : o ≤ 1) (h : Trig l o d f) (hM : d < M) (z : ℝ) :
    f z = ∑ n ∈ range M, wn l n * mo l o f n * Film.tb l o n z := by
  induction h with
  | @add f g a b c d =>
    --> hM : d✝ < M;  g : ℝ → ℝ;  a : Trig l o d✝ f;  b : Trig l o d✝ g
    --> c : f z = ∑ n ∈ range M, wn l n * mo l o f n * Film.tb l o n z
    --> d : g z = ∑ n ∈ range M, wn l n * mo l o g n * Film.tb l o n z
    --> ⊢ (fun z => f z + g z) z = ∑ n ∈ range M, wn l n * mo l o (fun z => f z + g z) n * Film.tb l o n z
    have (n : ℕ) : mo l o (fun z => f z + g z) n = mo l o f n + mo l o g n := by
      simp only [mo, mul_add]
      --> ⊢ ∫ (z : ℝ) in 0..l, Film.tb l o n z * f z + Film.tb l o n z * g z = (∫ (z : ℝ) in 0..l, Film.tb l o n z * f z) + ∫ (z : ℝ) in 0..l, Film.tb l o n z * g z
      exact intervalIntegral.integral_add (((continuous_tb _ _ _).mul a.cont).intervalIntegrable _ _) (((continuous_tb _ _ _).mul b.cont).intervalIntegrable _ _)
    simp only [this]; rw [c, d]; /-> ⊢ ∑ n ∈ range M, wn l n * mo l o f n * Film.tb l o n z + ∑ n ∈ range M, wn l n * mo l o g n * Film.tb l o n z = ∑ x ∈ range M, wn l x * (mo l o f x + mo l o g x) * Film.tb l o x z -/ sums
  | base c m hm =>
    --> c : ℝ;  m : ℕ;  hm : m ≤ d
    --> ⊢ (fun z => c * Film.tb l o m z) z = ∑ n ∈ range M, wn l n * mo l o (fun z => c * Film.tb l o m z) n * Film.tb l o n z
    have (n : ℕ) : mo l o (fun z => c * Film.tb l o m z) n =
        c / 2 * ((if (n - m : ℤ) = 0 then l else 0) + (-1) ^ o * if (n + m : ℤ) = 0 then l else 0) := by
      rw [← int_cos hl, ← int_cos hl, ← intervalIntegral.integral_const_mul, ← intervalIntegral.integral_add
        (Continuous.intervalIntegrable (by fun_prop) _ _) (Continuous.intervalIntegrable (by fun_prop) _ _), ← intervalIntegral.integral_const_mul, mo]
      --> ⊢ ∫ (z : ℝ) in 0..l, Film.tb l o n z * (c * Film.tb l o m z) = ∫ (x : ℝ) in 0..l, c / 2 * (cos (↑(↑n - ↑m) * π / l * x) + (-1) ^ o * cos (↑(↑n + ↑m) * π / l * x))
      congr 1; ext z
      --> ⊢ … = c / 2 * (cos (↑(↑n - ↑m) * π / l * z) + (-1) ^ o * cos (↑(↑n + ↑m) * π / l * z))
      rw [← cos_add_nat_mul_pi, add_comm (cos _), cos_add_cos]; simp only [Film.tb, km]; push_cast; /-> ⊢ cos (↑n * π / l * z + ↑o * π / 2) * (c * cos (↑m * π / l * z + ↑o * π / 2)) = c / 2 * (2 * cos (((↑n + ↑m) * π / l * z + ↑o * π + (↑n - ↑m) * π / l * z) / 2) * cos (((↑n + ↑m) * π / l * z + ↑o * π - (↑n - ↑m) * π / l * z) / 2)) -/ ring_nf
    rw [sum_eq_single_of_mem m (mem_range.2 (by omega)), this]
    --> ⊢ (fun z => c * Film.tb l o m z) z = wn l m * (c / 2 * ((if ↑m - ↑m = 0 then l else 0) + (-1) ^ o * if ↑m + ↑m = 0 then l else 0)) * Film.tb l o m z
    · rcases Nat.eq_zero_or_pos m with rfl | h
      --> hm : 0 ≤ d
      --> this : ∀ (n : ℕ), mo l o (fun z => c * Film.tb l o 0 z) n = c / 2 * ((if ↑n - ↑0 = 0 then l else 0) + (-1) ^ o * if ↑n + ↑0 = 0 then l else 0)
      --> ⊢ (fun z => c * Film.tb l o 0 z) z = wn l 0 * (c / 2 * ((if ↑0 - ↑0 = 0 then l else 0) + (-1) ^ o * if ↑0 + ↑0 = 0 then l else 0)) * Film.tb l o 0 z
      · interval_cases o <;> simp [Film.tb, wn, km]
        --> ho : 0 ≤ 1
        --> this : ∀ (n : ℕ), mo l 0 (fun z => c * Film.tb l 0 0 z) n = c / 2 * ((if ↑n - ↑0 = 0 then l else 0) + (-1) ^ 0 * if ↑n + ↑0 = 0 then l else 0)
        --> ⊢ c = l⁻¹ * (c / 2 * (l + l))
        field_simp; /-> ⊢ c * 2 = c * (1 + 1) -/ ring
      --> h : m > 0
      · rw [if_pos (by omega), if_neg (by omega), wn, if_neg (by omega)]; field_simp; /-> ⊢ c * Film.tb l o m z * l = c * Film.tb l o m z * (l + (-1) ^ o * 0) -/ ring
    --> ⊢ ∀ b ∈ range M, b ≠ m → wn l b * mo l o (fun z => c * Film.tb l o m z) b * Film.tb l o b z = 0
    · intro n _ hn; rw [this, if_neg (by omega), if_neg (by omega)]; /-> n : ℕ;  a✝ : n ∈ range M;  hn : n ≠ m  ⊢ wn l n * (c / 2 * (0 + (-1) ^ o * 0)) * Film.tb l o n z = 0 -/ simp

/-- A cosine polynomial is found exactly from its samples. -/
theorem Trig.expand {M Q : ℕ} (h : Trig l 0 d f) (hM : d < M) (hQ : M ≤ Q) (z : ℝ) :
    f z = Film.z1 l M (fun n => ∑ v ∈ range Q, dct l Q v n * f (zn l Q v)) 0 z := by
  rw [h.repr hl (by omega) hM z]; refine sum_congr rfl fun n hn => ?_
  --> n : ℕ;  hn : n ∈ range M  ⊢ wn l n * mo l 0 f n * Film.tb l 0 n z = … n * Film.dc l 0 z n
  have := mem_range.1 hn
  --> this : n < M
  rw [mo, ((Trig.tb (o := 0) n).mul h rfl le_rfl).quad hl (Q := Q) (by omega), dc_zero]; unfold dct; /-> ⊢ wn l n * (l / ↑Q * ∑ v ∈ range Q, Film.tb l 0 n (zn l Q v) * f (zn l Q v)) * Film.tb l 0 n z = (fun n => ∑ v ∈ range Q, wn l n * l / ↑Q * Film.tb l 0 n (zn l Q v) * f (zn l Q v)) n * Film.tb l 0 n z -/ sums

omit hl in
theorem int_lin {ι : Type*} (s : Finset ι) (c : ι → ℝ) {F : ι → ℝ → ℝ} (h : ∀ i, Continuous (F i)) :
    ∫ z in 0..l, ∑ i ∈ s, c i * F i z = ∑ i ∈ s, c i * ∫ z in 0..l, F i z := by
  rw [intervalIntegral.integral_finsetSum fun i _ => ((h i).const_mul _).intervalIntegrable _ _]; /-> ⊢ ∑ i ∈ s, ∫ (x : ℝ) in 0..l, c i * F i x = ∑ i ∈ s, c i * ∫ (z : ℝ) in 0..l, F i z -/ simp

omit hl in
theorem int_ser (M : ℕ) (c : ℕ → ℝ) (h : Continuous g) :
    ∫ z in 0..l, (∑ n ∈ range M, c n * tb l o n z) * g z = ∑ n ∈ range M, c n * mo l o g n := by
  simp only [sum_mul, mul_assoc]; /-> ⊢ ∫ (z : ℝ) in 0..l, ∑ x ∈ range M, c x * (tb l o x z * g z) = ∑ n ∈ range M, c n * mo l o g n -/ exact int_lin _ _ fun n => by fun_prop

theorem Trig.pair {M : ℕ} (ho : o ≤ 1) (h : Trig l o d f) (hM : d < M) (hg : Continuous g) :
    ∫ z in 0..l, f z * g z = ∑ n ∈ range M, wn l n * mo l o f n * mo l o g n := by
  rw [← int_ser M _ hg]; /-> ⊢ ∫ (z : ℝ) in 0..l, f z * g z = ∫ (z : ℝ) in 0..l, (∑ n ∈ range M, wn l n * mo l o f n * Film.tb l o n z) * g z -/ simp only [← h.repr hl ho hM]

theorem int_sq {w s : ℝ → ℝ} (hw : Continuous w) (h : ∀ z, 0 ≤ w z) (hs : Continuous s) (hf : Continuous f) :
    ∫ z in 0..l, w z * (f z - s z) ^ 2 = (∫ z in 0..l, w z * f z ^ 2) - 2 * (∫ z in 0..l, s z * (w z * f z)) + ∫ z in 0..l, s z * (w z * s z) := by
  rw [← intervalIntegral.integral_const_mul, ← intervalIntegral.integral_sub, ← intervalIntegral.integral_add]
  --> ⊢ … = ∫ (x : ℝ) in 0..l, w x * f x ^ 2 - 2 * (s x * (w x * f x)) + s x * (w x * s x)
  · congr 1; ext; /-> ⊢ w x✝ * (f x✝ - s x✝) ^ 2 = w x✝ * f x✝ ^ 2 - 2 * (s x✝ * (w x✝ * f x✝)) + s x✝ * (w x✝ * s x✝) -/ ring
  --> ⊢ IntervalIntegrable (fun x => w x * f x ^ 2 - 2 * (s x * (w x * f x))) volume 0 l
  all_goals exact Continuous.intervalIntegrable (by fun_prop) _ _

def tail (l : ℝ) (o M : ℕ) (f : ℝ → ℝ) : ℝ := (∫ z in 0..l, f z ^ 2) - ∑ n ∈ range M, wn l n * mo l o f n ^ 2

/-- The matrix of a weight `w ≥ w0`, less the block of high modes. -/
def Hw (l : ℝ) (Q M1 o : ℕ) (w0 : ℝ) (w : ℝ → ℝ) (n m : ℕ) : ℝ :=
  (if n = m then w0 * wn l n else 0) + if n < M1 ∨ m < M1 then
    wn l n * wn l m * l / Q * ∑ v ∈ range Q, (w (zn l Q v) - w0) * tb l o n (zn l Q v) * tb l o m (zn l Q v) else 0

theorem weighted {M M1 Q : ℕ} {w0 : ℝ} {w : ℝ → ℝ} (ho : o ≤ 1) (hw : Trig l 0 d w) (h0 : ∀ z, w0 ≤ w z) (hM : d + M1 ≤ M) (hQ : M ≤ Q)
    (hf : Continuous f) : w0 * tail l o M f + bf M M (Hw l Q M1 o w0 w) (mo l o f) (mo l o f) ≤ ∫ z in 0..l, w z * f z ^ 2 := by
  have hu := hw.sub (Trig.const w0); have cw := hw.cont
  --> hu : Trig l 0 d fun z => w z - w0;  cw : Continuous w
  set c := fun n => if n < M1 then wn l n * mo l o f n else 0 with hc
  set T := fun n m => ∫ z in 0..l, (w z - w0) * tb l o n z * tb l o m z with hT
  have Ts (n m) : T n m = T m n := by simp only [T]; congr 1; ext; /-> ⊢ (w x✝ - w0) * tb l o n x✝ * tb l o m x✝ = (w x✝ - w0) * tb l o m x✝ * tb l o n x✝ -/ ring
  have h1 := int_sq hl (s := fun z => ∑ n ∈ range M, c n * tb l o n z) hu.cont (fun z => sub_nonneg.2 (h0 z)) (by fun_prop) hf
  --> h1 : ∫ (z : ℝ) in 0..l, (w z - w0) * (f z - ∑ n ∈ range M, c n * tb l o n z) ^ 2 = ((∫ (z : ℝ) in 0..l, (w z - w0) * f z ^ 2) - 2 * ∫ (z : ℝ) in 0..l, (∑ n ∈ range M, c n * tb l o n z) * ((w z - w0) * f z)) + ∫ (z : ℝ) in 0..l, (∑ n ∈ range M, c n * tb l o n z) * ((w z - w0) * ∑ n ∈ range M, c n * tb l o n z)
  have h2 := h1 ▸ intervalIntegral.integral_nonneg (μ := volume) hl.le fun z _ => mul_nonneg (sub_nonneg.2 (h0 z)) (sq_nonneg (f z - ∑ n ∈ range M, c n * tb l o n z))
  --> h2 : 0 ≤ ((∫ (z : ℝ) in 0..l, (w z - w0) * f z ^ 2) - 2 * ∫ (z : ℝ) in 0..l, (∑ n ∈ range M, c n * tb l o n z) * ((w z - w0) * f z)) + ∫ (z : ℝ) in 0..l, (∑ n ∈ range M, c n * tb l o n z) * ((w z - w0) * ∑ n ∈ range M, c n * tb l o n z)
  rw [int_ser _ _ (by fun_prop), int_ser _ _ (by fun_prop)] at h2
  --> h2 : 0 ≤ … - 2 * ∑ n ∈ range M, c n * mo l o (fun z => (w z - w0) * f z) n + ∑ n ∈ range M, c n * mo l o (fun z => (w z - w0) * ∑ n ∈ range M, c n * tb l o n z) n
  have e1 (n : ℕ) : c n * mo l o (fun z => (w z - w0) * f z) n = ∑ m ∈ range M, c n * (wn l m * T n m * mo l o f m) := by
    by_cases h : n < M1
    --> h : n < M1
    · have := (hu.mul (Trig.tb (o := o) n) (O := o) (by simp) le_rfl).pair hl ho (M := M) (by omega) hf
      --> this : ∫ (z : ℝ) in 0..l, (w z - w0) * tb l o n z * f z = ∑ n_1 ∈ range M, wn l n_1 * mo l o (fun z => (w z - w0) * tb l o n z) n_1 * mo l o f n_1
      rw [← mul_sum]; congr 1; convert this using 1
      --> ⊢ mo l o (fun z => (w z - w0) * f z) n = ∫ (z : ℝ) in 0..l, (w z - w0) * tb l o n z * f z
      · unfold mo; congr 1; ext; /-> ⊢ tb l o n x✝ * (fun z => (w z - w0) * f z) x✝ = (w x✝ - w0) * tb l o n x✝ * f x✝ -/ ring
      --> ⊢ ∑ i ∈ range M, wn l i * T n i * mo l o f i = ∑ n_1 ∈ range M, wn l n_1 * mo l o (fun z => (w z - w0) * tb l o n z) n_1 * mo l o f n_1
      · simp only [T, mo, mul_comm (tb _ _ _ _) (_ * _)]
    --> h : ¬n < M1
    · simp [c, h]
  have e2 (n : ℕ) : mo l o (fun z => (w z - w0) * ∑ m ∈ range M, c m * tb l o m z) n = ∑ m ∈ range M, c m * T n m := by
    rw [← int_lin _ _ fun _ => by fun_prop, mo]; congr 1; ext; /-> ⊢ tb l o n x✝ * ((w x✝ - w0) * ∑ m ∈ range M, c m * tb l o m x✝) = ∑ i ∈ range M, c i * ((w x✝ - w0) * tb l o n x✝ * tb l o i x✝) -/ sums
  have e3 : ∫ z in 0..l, (w z - w0) * f z ^ 2 = (∫ z in 0..l, w z * f z ^ 2) - w0 * ∫ z in 0..l, f z ^ 2 := by
    simp only [sub_mul]; /-> ⊢ ∫ (z : ℝ) in 0..l, w z * f z ^ 2 - w0 * f z ^ 2 = … -/ rw [intervalIntegral.integral_sub, intervalIntegral.integral_const_mul] <;> exact Continuous.intervalIntegrable (by fun_prop) _ _
  simp only [e1, e2, e3] at h2
  --> h2 : 0 ≤ ((∫ (z : ℝ) in 0..l, w z * f z ^ 2) - w0 * ∫ (z : ℝ) in 0..l, f z ^ 2) - 2 * ∑ x ∈ range M, ∑ m ∈ range M, c x * (wn l m * T x m * mo l o f m) + ∑ x ∈ range M, c x * ∑ m ∈ range M, c m * T x m
  have e4 : bf M M (Hw l Q M1 o w0 w) (mo l o f) (mo l o f) = (∑ n ∈ range M, ∑ m ∈ range M, if n = m then w0 * (wn l n * mo l o f n ^ 2) else 0) +
      ((∑ n ∈ range M, ∑ m ∈ range M, c n * (wn l m * T n m * mo l o f m)) + (∑ m ∈ range M, ∑ n ∈ range M, c n * (wn l m * T n m * mo l o f m))
      - ∑ n ∈ range M, c n * ∑ m ∈ range M, c m * T n m) := by
    simp only [mul_sum, ← sum_add_distrib, ← sum_sub_distrib]
    --> ⊢ … = ∑ x ∈ range M, ∑ x_1 ∈ range M, ((if x = x_1 then w0 * (wn l x * mo l o f x ^ 2) else 0) + (c x * (wn l x_1 * T x x_1 * mo l o f x_1) + c x_1 * (wn l x * T x_1 x * mo l o f x) - c x * (c x_1 * T x x_1)))
    refine sum_congr rfl fun n hn => sum_congr rfl fun m hm => ?_
    --> n : ℕ;  hn : n ∈ range M;  m : ℕ;  hm : m ∈ range M
    --> ⊢ mo l o f n * Hw l Q M1 o w0 w n m * mo l o f m = (if n = m then w0 * (wn l n * mo l o f n ^ 2) else 0) + (c n * (wn l m * T n m * mo l o f m) + c m * (wn l n * T m n * mo l o f n) - c n * (c m * T n m))
    rw [mem_range] at hn hm
    --> hn : n < M;  hm : m < M
    rw [Hw, mul_add, add_mul]; congr 1
    --> ⊢ (mo l o f n * if n = m then w0 * wn l n else 0) * mo l o f m = if n = m then w0 * (wn l n * mo l o f n ^ 2) else 0
    · split_ifs with h
      --> h : n = m  ⊢ mo l o f n * (w0 * wn l n) * mo l o f m = w0 * (wn l n * mo l o f n ^ 2)
      · subst h; /-> hm : n < M  ⊢ mo l o f n * (w0 * wn l n) * mo l o f n = w0 * (wn l n * mo l o f n ^ 2) -/ ring
      --> h : ¬n = m  ⊢ mo l o f n * 0 * mo l o f m = 0
      · ring
    --> ⊢ (mo l o f n * if n < M1 ∨ m < M1 then wn l n * wn l m * l / ↑Q * ∑ v ∈ range Q, (w (zn l Q v) - w0) * tb l o n (zn l Q v) * tb l o m (zn l Q v) else 0) * mo l o f m = … - c n * (c m * T n m)
    · rw [Ts m n]
      --> ⊢ … = c n * (wn l m * T n m * mo l o f m) + c m * (wn l n * T n m * mo l o f n) - c n * (c m * T n m)
      split_ifs with h
      --> h : n < M1 ∨ m < M1  ⊢ mo l o f n * (wn l n * wn l m * l / ↑Q * …) * mo l o f m = …
      · have : T n m = _ := ((hu.mul (Trig.tb (o := o) n) (O := o) (by simp) le_rfl).mul (Trig.tb (o := o) m) (O := 0) (by omega) le_rfl).quad hl (Q := Q) (by omega)
        --> this : T n m = l / ↑Q * ∑ v ∈ range Q, (w (zn l Q v) - w0) * tb l o n (zn l Q v) * tb l o m (zn l Q v)
        rw [this]; simp only [c]; split_ifs <;> first | omega | ring
      --> h : ¬(n < M1 ∨ m < M1)  ⊢ mo l o f n * 0 * mo l o f m = …
      · simp [c, not_or.1 h]
  rw [e4, sum_comm (f := fun m n => c n * (wn l m * T n m * mo l o f m)), sum_congr rfl fun n hn => sum_ite_eq_of_mem _ n _ hn, ← mul_sum, tail]
  --> ⊢ w0 * ((∫ (z : ℝ) in 0..l, f z ^ 2) - ∑ n ∈ range M, wn l n * mo l o f n ^ 2) + (w0 * ∑ i ∈ range M, wn l i * mo l o f i ^ 2 + (∑ n ∈ range M, ∑ m ∈ range M, c n * (wn l m * T n m * mo l o f m) + ∑ y ∈ range M, ∑ x ∈ range M, c y * (wn l x * T y x * mo l o f x) - ∑ n ∈ range M, c n * ∑ m ∈ range M, c m * T n m)) ≤ ∫ (z : ℝ) in 0..l, w z * f z ^ 2
  linarith

theorem tail_eq {M : ℕ} (ho : o ≤ 1) (hg : Trig l o d g) (hM : d < M) (hf : Continuous f) :
    ∫ z in 0..l, (f z - g z) ^ 2 = tail l o M f + ∑ n ∈ range M, wn l n * (mo l o f n - mo l o g n) ^ 2 := by
  have := int_sq hl (w := fun _ => 1) continuous_const (by simp) hg.cont hf
  --> this : ∫ (z : ℝ) in 0..l, 1 * (f z - g z) ^ 2 = ((∫ (z : ℝ) in 0..l, 1 * f z ^ 2) - 2 * ∫ (z : ℝ) in 0..l, g z * (1 * f z)) + ∫ (z : ℝ) in 0..l, g z * (1 * g z)
  simp only [one_mul] at this
  --> this : ∫ (z : ℝ) in 0..l, (f z - g z) ^ 2 = ((∫ (z : ℝ) in 0..l, f z ^ 2) - 2 * ∫ (z : ℝ) in 0..l, g z * f z) + ∫ (z : ℝ) in 0..l, g z * g z
  rw [this, hg.pair hl ho hM hf, hg.pair hl ho hM hg.cont, tail, sub_add, sub_add]; congr 1; /-> ⊢ 2 * ∑ n ∈ range M, wn l n * mo l o g n * mo l o f n - ∑ n ∈ range M, wn l n * mo l o g n * mo l o g n = ∑ n ∈ range M, wn l n * mo l o f n ^ 2 - … -/ sums

theorem bessel (ho : o ≤ 1) (M : ℕ) (hf : Continuous f) : 0 ≤ tail l o M f := by
  set s := fun z => ∑ n ∈ range M, wn l n * mo l o f n * tb l o n z with hs
  have h := int_sq hl (w := fun _ => 1) (s := s) continuous_const (by simp) (by fun_prop) hf
  --> h : ∫ (z : ℝ) in 0..l, 1 * (f z - s z) ^ 2 = ((∫ (z : ℝ) in 0..l, 1 * f z ^ 2) - 2 * ∫ (z : ℝ) in 0..l, s z * (1 * f z)) + ∫ (z : ℝ) in 0..l, s z * (1 * s z)
  simp only [one_mul] at h
  --> h : ∫ (z : ℝ) in 0..l, (f z - s z) ^ 2 = ((∫ (z : ℝ) in 0..l, f z ^ 2) - 2 * ∫ (z : ℝ) in 0..l, s z * f z) + ∫ (z : ℝ) in 0..l, s z * s z
  have h2 := h ▸ intervalIntegral.integral_nonneg (μ := volume) hl.le fun z _ => sq_nonneg (f z - s z)
  --> h2 : 0 ≤ ((∫ (z : ℝ) in 0..l, f z ^ 2) - 2 * ∫ (z : ℝ) in 0..l, s z * f z) + ∫ (z : ℝ) in 0..l, s z * s z
  rw [int_ser M _ hf, int_ser M _ (by fun_prop : Continuous s), sum_congr rfl (f := fun n => _ * mo l o s n) (g := fun n => wn l n * mo l o f n * mo l o f n)] at h2
  --> h2 : 0 ≤ (∫ (z : ℝ) in 0..l, f z ^ 2) - 2 * ∑ n ∈ range M, wn l n * mo l o f n * mo l o f n + ∑ n ∈ range M, wn l n * mo l o f n * mo l o f n
  · simp only [tail, pow_two (mo _ _ _ _), ← mul_assoc]; /-> ⊢ 0 ≤ (∫ (z : ℝ) in 0..l, f z ^ 2) - ∑ x ∈ range M, wn l x * mo l o f x * mo l o f x -/ linarith
  --> h2 : 0 ≤ (∫ (z : ℝ) in 0..l, f z ^ 2) - 2 * ∑ n ∈ range M, wn l n * mo l o f n * mo l o f n + ∑ n ∈ range M, wn l n * mo l o f n * mo l o s n
  --> ⊢ ∀ x ∈ range M, wn l x * mo l o f x * mo l o s x = wn l x * mo l o f x * mo l o f x
  · intro n hn; congr 1
    --> n : ℕ;  hn : n ∈ range M  ⊢ mo l o s n = mo l o f n
    rw [mo, mo, (Trig.tb n).pair hl ho (mem_range.1 hn) hf]
    --> ⊢ ∫ (z : ℝ) in 0..l, tb l o n z * s z = ∑ n_1 ∈ range M, wn l n_1 * mo l o (tb l o n) n_1 * mo l o f n_1
    simp only [mul_comm _ (s _)]; rw [int_ser M _ (by fun_prop)]
    --> ⊢ ∑ n_1 ∈ range M, wn l n_1 * mo l o f n_1 * mo l o (tb l o n) n_1 = …
    refine sum_congr rfl fun m _ => by ring

theorem complete (hf : Continuous f) {ε : ℝ} (he : 0 < ε) : ∀ᶠ M in atTop, tail l 0 M f ≤ ε := by
  obtain ⟨p, hp⟩ := exists_polynomial_near_of_continuousOn (-1) 1 (fun x => f (arccos x / π * l)) (by fun_prop) √(ε / l) (by positivity)
  --> p : Polynomial ℝ;  hp : ∀ x ∈ Set.Icc (-1) 1, |Polynomial.eval x p - f (arccos x / π * l)| < √(ε / l)
  have ⟨d, hd⟩ : ∃ d, Trig l 0 d fun z => p.eval (tb l 0 1 z) := by
    clear hp
    induction p using Polynomial.induction_on with
    --> a : ℝ  ⊢ ∃ d, Trig l 0 d fun z => Polynomial.eval (tb l 0 1 z) (Polynomial.C a)
    | C a => exact ⟨0, by simpa using Trig.const a⟩
    | add p q a b =>
      --> q : Polynomial ℝ;  a : ∃ d, Trig l 0 d fun z => Polynomial.eval (tb l 0 1 z) p
      --> b : ∃ d, Trig l 0 d fun z => Polynomial.eval (tb l 0 1 z) q
      --> ⊢ ∃ d, Trig l 0 d fun z => Polynomial.eval (tb l 0 1 z) (p + q)
      obtain ⟨d, a⟩ := a; obtain ⟨e, b⟩ := b
      --> d : ℕ;  a : Trig l 0 d fun z => Polynomial.eval (tb l 0 1 z) p;  e : ℕ
      --> b : Trig l 0 e fun z => Polynomial.eval (tb l 0 1 z) q
      exact ⟨d + e, by simpa using (a.mono rfl (by omega)).add (b.mono (o' := 0) (d' := d + e) rfl (by omega))⟩
    | monomial n a h =>
      --> n : ℕ;  a : ℝ
      --> h : ∃ d, Trig l 0 d fun z => Polynomial.eval (tb l 0 1 z) (Polynomial.C a * Polynomial.X ^ n)
      --> ⊢ ∃ d, Trig l 0 d fun z => Polynomial.eval (tb l 0 1 z) (Polynomial.C a * Polynomial.X ^ (n + 1))
      obtain ⟨d, h⟩ := h
      --> d : ℕ;  h : Trig l 0 d fun z => Polynomial.eval (tb l 0 1 z) (Polynomial.C a * Polynomial.X ^ n)
      exact ⟨_, (h.mul (Trig.tb (o := 0) 1) rfl le_rfl).congr fun z => by simp; /-> z : ℝ  ⊢ a * tb l 0 1 z ^ n * tb l 0 1 z = a * tb l 0 1 z ^ (n + 1) -/ ring⟩
  filter_upwards [eventually_gt_atTop d] with M hM
  --> M : ℕ;  hM : d < M
  have h1 := tail_eq hl (by omega) hd hM hf
  --> h1 : ∫ (z : ℝ) in 0..l, (f z - Polynomial.eval (tb l 0 1 z) p) ^ 2 = tail l 0 M f + ∑ n ∈ range M, wn l n * (mo l 0 f n - mo l 0 (fun z => Polynomial.eval (tb l 0 1 z) p) n) ^ 2
  have h2 : ∫ z in 0..l, (f z - p.eval (tb l 0 1 z)) ^ 2 ≤ ∫ z in 0..l, ε / l := by
    refine intervalIntegral.integral_mono_on hl.le (Continuous.intervalIntegrable (by fun_prop) _ _) (by simp) fun z ⟨z0, z1⟩ => ?_
    --> z : ℝ;  x✝ : z ∈ Set.Icc 0 l;  z0 : 0 ≤ z;  z1 : z ≤ l
    --> ⊢ (f z - Polynomial.eval (tb l 0 1 z) p) ^ 2 ≤ ε / l
    have := hp (tb l 0 1 z) ⟨neg_one_le_cos _, cos_le_one _⟩
    --> this : |Polynomial.eval (tb l 0 1 z) p - f (arccos (tb l 0 1 z) / π * l)| < √(ε / l)
    have e : arccos (tb l 0 1 z) / π * l = z := by
      simp only [tb, km, Nat.cast_one, one_mul, Nat.cast_zero, zero_mul, zero_div, add_zero]
      --> ⊢ arccos (cos (π / l * z)) / π * l = z
      rw [arccos_cos (by positivity) (by rw [div_mul_eq_mul_div, div_le_iff₀ hl]; gcongr)]; /-> ⊢ π / l * z / π * l = z -/ field_simp
    rw [e, abs_sub_comm, lt_sqrt (abs_nonneg _), sq_abs] at this; /-> this : (f z - Polynomial.eval (tb l 0 1 z) p) ^ 2 < ε / l -/ exact this.le
  rw [h1, intervalIntegral.integral_const, sub_zero, smul_eq_mul, mul_div_cancel₀ _ hl.ne'] at h2
  --> h2 : tail l 0 M f + ∑ n ∈ range M, wn l n * (mo l 0 f n - mo l 0 (fun z => Polynomial.eval (tb l 0 1 z) p) n) ^ 2 ≤ ε
  exact le_trans (le_add_of_nonneg_right (sum_nonneg fun n _ => mul_nonneg (wn_pos hl n).le (sq_nonneg _))) h2

theorem mo_deriv (h : ∀ z, HasDerivAt f (g z) z) (hg : Continuous g) (n : ℕ) : mo l 1 g n = km l n * mo l 0 f n := by
  rw [mo, intervalIntegral.integral_mul_deriv_eq_deriv_mul (fun z _ => tb_deriv l 1 n z) (fun z _ => h z)
    (Continuous.intervalIntegrable (by fun_prop) _ _) (hg.intervalIntegrable _ _), tb_wall hl n (Or.inl rfl), tb_wall hl n (Or.inr rfl)]
  --> ⊢ 0 * f l - 0 * f 0 - ∫ (x : ℝ) in 0..l, km l n * tb l (1 + 1) n x * f x = km l n * mo l 0 f n
  simp [mo, tb, mul_assoc]

theorem poincare (h : ∀ z, HasDerivAt f (g z) z) (hg : Continuous g) (M : ℕ) : km l M ^ 2 * tail l 0 M f ≤ tail l 1 M g := by
  have hf : Continuous f := continuous_iff_continuousAt.2 fun z => (h z).continuousAt
  refine le_of_forall_pos_le_add fun ε he => ?_
  --> ε : ℝ;  he : 0 < ε  ⊢ km l M ^ 2 * tail l 0 M f ≤ tail l 1 M g + ε
  obtain ⟨K, h1, h2⟩ := ((complete hl hf (ε := ε / (km l M ^ 2 + 1)) (by positivity)).and (eventually_ge_atTop M)).exists
  --> K : ℕ;  h1 : tail l 0 K f ≤ ε / (km l M ^ 2 + 1);  h2 : M ≤ K
  have h3 := bessel hl le_rfl K hg; have h4 := bessel hl (o := 0) (by omega) K hf
  --> h3 : 0 ≤ tail l 1 K g;  h4 : 0 ≤ tail l 0 K f
  have h5 : km l M ^ 2 * (tail l 0 M f - tail l 0 K f) ≤ tail l 1 M g - tail l 1 K g := by
    simp only [tail, sub_sub_sub_cancel_left, ← sum_Ico_eq_sub _ h2, mul_sum]
    --> ⊢ ∑ i ∈ Ico M K, km l M ^ 2 * (wn l i * mo l 0 f i ^ 2) ≤ ∑ n ∈ Ico M K, wn l n * mo l 1 g n ^ 2
    refine sum_le_sum fun n hn => ?_
    --> n : ℕ;  hn : n ∈ Ico M K  ⊢ km l M ^ 2 * (wn l n * mo l 0 f n ^ 2) ≤ wn l n * mo l 1 g n ^ 2
    have := (mem_Ico.1 hn).1; have := wn_pos hl n
    --> this✝ : M ≤ n;  this : 0 < wn l n
    rw [mo_deriv hl h hg, mul_pow, mul_left_comm]; unfold km; /-> ⊢ wn l n * ((↑M * π / l) ^ 2 * mo l 0 f n ^ 2) ≤ wn l n * ((↑n * π / l) ^ 2 * mo l 0 f n ^ 2) -/ gcongr
  rw [le_div_iff₀ (by positivity)] at h1; /-> h1 : tail l 0 K f * (km l M ^ 2 + 1) ≤ ε -/ nlinarith

/-- A finite matrix below a Sturm-Liouville operator. -/
theorem zline {M M1 Q : ℕ} {w0 v0 : ℝ} {w v : ℝ → ℝ} (hw : Trig l 0 d w) (hv : Trig l 0 d v) (w1 : ∀ z, w0 ≤ w z) (v1 : ∀ z, v0 ≤ v z)
    (w2 : 0 ≤ w0) (v2 : 0 ≤ w0 * km l M ^ 2 + v0) (hM : d + M1 ≤ M) (hQ : M ≤ Q) (h : ∀ z, HasDerivAt f (g z) z) (hg : Continuous g) :
    bf M M (fun n m => km l n * km l m * Hw l Q M1 1 w0 w n m + Hw l Q M1 0 v0 v n m) (mo l 0 f) (mo l 0 f) ≤
      (∫ z in 0..l, w z * g z ^ 2) + ∫ z in 0..l, v z * f z ^ 2 := by
  have hf : Continuous f := continuous_iff_continuousAt.2 fun z => (h z).continuousAt
  have a := weighted hl le_rfl hw w1 hM hQ hg; have b := weighted hl (o := 0) (by omega) hv v1 hM hQ hf
  --> a : w0 * tail l 1 M g + bf M M (Hw l Q M1 1 w0 w) (mo l 1 g) (mo l 1 g) ≤ ∫ (z : ℝ) in 0..l, w z * g z ^ 2
  --> b : v0 * tail l 0 M f + bf M M (Hw l Q M1 0 v0 v) (mo l 0 f) (mo l 0 f) ≤ ∫ (z : ℝ) in 0..l, v z * f z ^ 2
  have e : bf M M (fun n m => km l n * km l m * Hw l Q M1 1 w0 w n m + Hw l Q M1 0 v0 v n m) (mo l 0 f) (mo l 0 f) =
      bf M M (Hw l Q M1 1 w0 w) (mo l 1 g) (mo l 1 g) + bf M M (Hw l Q M1 0 v0 v) (mo l 0 f) (mo l 0 f) := by
    simp only [bf, mo_deriv hl h hg]; /-> ⊢ ∑ x ∈ range M, ∑ x_1 ∈ range M, mo l 0 f x * (km l x * km l x_1 * Hw l Q M1 1 w0 w x x_1 + Hw l Q M1 0 v0 v x x_1) * mo l 0 f x_1 = ∑ x ∈ range M, ∑ x_1 ∈ range M, km l x * mo l 0 f x * Hw l Q M1 1 w0 w x x_1 * (km l x_1 * mo l 0 f x_1) + ∑ i ∈ range M, ∑ j ∈ range M, mo l 0 f i * Hw l Q M1 0 v0 v i j * mo l 0 f j -/ sums
  linarith [mul_le_mul_of_nonneg_left (poincare hl h hg M) w2, mul_nonneg v2 (bessel hl (o := 0) (by omega) M hf)]
end

end Film
end

/-! ## From finitely many checks to inequalities on a continuum -/
noncomputable section
namespace Film
open MeasureTheory Real Finset Filter Topology

/-- `f'' ≤ M` on `[a, b]`. -/
def C2 (f : ℝ → ℝ) (a b M : ℝ) : Prop :=
  ∃ g h : ℝ → ℝ, (∀ x, HasDerivAt f (g x) x) ∧ (∀ x, HasDerivAt g (h x) x) ∧ ∀ x, a ≤ x → x ≤ b → h x ≤ M
/-- `B d` bounds the `d`-th derivative of `f` on `[a, b]`, for `d ≤ 2`. -/
def Sm (f : ℝ → ℝ) (a b : ℝ) (B : ℕ → ℝ) : Prop :=
  ∃ g h : ℝ → ℝ, (∀ x, HasDerivAt f (g x) x) ∧ (∀ x, HasDerivAt g (h x) x) ∧ ∀ x, a ≤ x → x ≤ b → |f x| ≤ B 0 ∧ |g x| ≤ B 1 ∧ |h x| ≤ B 2
def leib (A B : ℕ → ℝ) (d : ℕ) : ℝ := ∑ e ∈ range (d + 1), (d.choose e : ℝ) * A e * B (d - e)
def timesT (b : ℝ) (B : ℕ → ℝ) (d : ℕ) : ℝ := b * B d + d * B (d - 1)

section
variable {f g : ℝ → ℝ} {a b M K : ℝ} {A B : ℕ → ℝ} {ι : Type*}
theorem C2.add (h : C2 f a b M) (k : C2 g a b K) : C2 (fun x => f x + g x) a b (M + K) := by
  obtain ⟨_, _, h1, h2, h3⟩ := h; obtain ⟨_, _, k1, k2, k3⟩ := k
  --> h1 : ∀ (x : ℝ), HasDerivAt f (w✝³ x) x;  h2 : ∀ (x : ℝ), HasDerivAt w✝³ (w✝² x) x
  --> h3 : ∀ (x : ℝ), a ≤ x → x ≤ b → w✝² x ≤ M;  k1 : ∀ (x : ℝ), HasDerivAt g (w✝¹ x) x
  --> k2 : ∀ (x : ℝ), HasDerivAt w✝¹ (w✝ x) x;  k3 : ∀ (x : ℝ), a ≤ x → x ≤ b → w✝ x ≤ K
  exact ⟨_, _, fun x => (h1 x).add (k1 x), fun x => (h2 x).add (k2 x), fun x u v => add_le_add (h3 x u v) (k3 x u v)⟩
theorem C2.sum (s : Finset ι) {f : ι → ℝ → ℝ} {M : ι → ℝ} (h : ∀ i ∈ s, C2 (f i) a b (M i)) :
    C2 (fun x => ∑ i ∈ s, f i x) a b (∑ i ∈ s, M i) := by
  choose! g k h1 h2 h3 using h
  --> g k : ι → ℝ → ℝ;  h1 : ∀ i ∈ s, ∀ (x : ℝ), HasDerivAt (f i) (g i x) x
  --> h2 : ∀ i ∈ s, ∀ (x : ℝ), HasDerivAt (g i) (k i x) x
  --> h3 : ∀ i ∈ s, ∀ (x : ℝ), a ≤ x → x ≤ b → k i x ≤ M i
  exact ⟨_, _, fun x => HasDerivAt.fun_sum fun i hi => h1 i hi x, fun x => HasDerivAt.fun_sum fun i hi => h2 i hi x,
    fun x u v => sum_le_sum fun i hi => h3 i hi x u v⟩
theorem C2.interp (h : C2 f a b M) (hM : 0 ≤ M) {u v c : ℝ} (hu : a ≤ u) (huv : u ≤ v) (hv : v ≤ b) (c0 : 0 ≤ c) (c1 : c ≤ 1) :
    (1 - c) * f u + c * f v - M * ((v - u) ^ 2 / 8) ≤ f ((1 - c) * u + c * v) := by
  obtain ⟨g, k, h1, h2, h3⟩ := h
  --> g k : ℝ → ℝ;  h1 : ∀ (x : ℝ), HasDerivAt f (g x) x;  h2 : ∀ (x : ℝ), HasDerivAt g (k x) x
  --> h3 : ∀ (x : ℝ), a ≤ x → x ≤ b → k x ≤ M
  have d1 (x : ℝ) : HasDerivAt (fun x => M / 2 * x ^ 2 - f x) (M * x - g x) x :=
    (((hasDerivAt_pow 2 x).const_mul _).fun_sub (h1 x)).congr_deriv (by simp; /-> x : ℝ  ⊢ M / 2 * (2 * x) = M * x -/ ring)
  have d2 (x : ℝ) := ((hasDerivAt_id' x).const_mul M).fun_sub (h2 x)
  --> d2 : ∀ (x : ℝ), HasDerivAt (fun i => M * i - g i) (M * 1 - k x) x
  have := (convexOn_of_hasDerivWithinAt2_nonneg (convex_Icc a b) (fun x _ => (d1 x).continuousAt.continuousWithinAt)
    (fun x _ => (d1 x).hasDerivWithinAt) (fun x _ => (d2 x).hasDerivWithinAt) fun x hx => by
      --> x : ℝ;  hx : x ∈ interior (Set.Icc a b)  ⊢ 0 ≤ M * 1 - k x
      linarith [h3 x (interior_subset hx).1 (interior_subset hx).2]).2 ⟨hu, huv.trans hv⟩ ⟨hu.trans huv, hv⟩ (sub_nonneg.2 c1) c0 (by ring)
  --> this : (fun x => M / 2 * x ^ 2 - f x) ((1 - c) • u + c • v) ≤ (1 - c) • (fun x => M / 2 * x ^ 2 - f x) u + c • (fun x => M / 2 * x ^ 2 - f x) v
  simp only [smul_eq_mul] at this
  --> this : M / 2 * ((1 - c) * u + c * v) ^ 2 - f ((1 - c) * u + c * v) ≤ (1 - c) * (M / 2 * u ^ 2 - f u) + c * (M / 2 * v ^ 2 - f v)
  nlinarith [mul_nonneg hM (sq_nonneg ((v - u) * (c - 1 / 2)))]
theorem Sm.c2 (h : Sm f a b B) : C2 f a b (B 2) := by
  obtain ⟨_, _, h1, h2, h3⟩ := h; /-> h1 : ∀ (x : ℝ), HasDerivAt f (w✝¹ x) x;  h2 : ∀ (x : ℝ), HasDerivAt w✝¹ (w✝ x) x;  h3 : ∀ (x : ℝ), a ≤ x → x ≤ b → |f x| ≤ B 0 ∧ |w✝¹ x| ≤ B 1 ∧ |w✝ x| ≤ B 2 -/ exact ⟨_, _, h1, h2, fun x u v => le_of_abs_le (h3 x u v).2.2⟩
theorem Sm.c2' (h : Sm f a b B) : C2 (fun x => -f x) a b (B 2) := by
  obtain ⟨_, _, h1, h2, h3⟩ := h
  --> h1 : ∀ (x : ℝ), HasDerivAt f (w✝¹ x) x;  h2 : ∀ (x : ℝ), HasDerivAt w✝¹ (w✝ x) x
  --> h3 : ∀ (x : ℝ), a ≤ x → x ≤ b → |f x| ≤ B 0 ∧ |w✝¹ x| ≤ B 1 ∧ |w✝ x| ≤ B 2
  exact ⟨_, _, fun x => (h1 x).neg, fun x => (h2 x).neg, fun x u v => (neg_le_abs _).trans (h3 x u v).2.2⟩
theorem Sm.nonneg (h : Sm f a b B) (k : a ≤ b) : 0 ≤ B 2 := by
  obtain ⟨_, _, h1, h2, h3⟩ := h; exact (abs_nonneg _).trans (h3 a le_rfl k).2.2
theorem Sm.add (h : Sm f a b A) (k : Sm g a b B) : Sm (fun x => f x + g x) a b fun d => A d + B d := by
  obtain ⟨_, _, h1, h2, h3⟩ := h; obtain ⟨_, _, k1, k2, k3⟩ := k
  --> h1 : ∀ (x : ℝ), HasDerivAt f (w✝³ x) x;  h2 : ∀ (x : ℝ), HasDerivAt w✝³ (w✝² x) x
  --> h3 : ∀ (x : ℝ), a ≤ x → x ≤ b → |f x| ≤ A 0 ∧ |w✝³ x| ≤ A 1 ∧ |w✝² x| ≤ A 2
  --> k1 : ∀ (x : ℝ), HasDerivAt g (w✝¹ x) x;  k2 : ∀ (x : ℝ), HasDerivAt w✝¹ (w✝ x) x
  --> k3 : ∀ (x : ℝ), a ≤ x → x ≤ b → |g x| ≤ B 0 ∧ |w✝¹ x| ≤ B 1 ∧ |w✝ x| ≤ B 2
  refine ⟨_, _, fun x => (h1 x).add (k1 x), fun x => (h2 x).add (k2 x), fun x u v => ?_⟩
  --> x : ℝ;  u : a ≤ x;  v : x ≤ b
  --> ⊢ |(fun x => f x + g x) x| ≤ (fun d => A d + B d) 0 ∧ |w✝³ x + w✝¹ x| ≤ (fun d => A d + B d) 1 ∧ |w✝² x + w✝ x| ≤ (fun d => A d + B d) 2
  have p := h3 x u v; have q := k3 x u v
  --> p : |f x| ≤ A 0 ∧ |w✝³ x| ≤ A 1 ∧ |w✝² x| ≤ A 2;  q : |g x| ≤ B 0 ∧ |w✝¹ x| ≤ B 1 ∧ |w✝ x| ≤ B 2
  exact ⟨abs_add_le' p.1 q.1, abs_add_le' p.2.1 q.2.1, abs_add_le' p.2.2 q.2.2⟩
theorem Sm.sum (s : Finset ι) {f : ι → ℝ → ℝ} {B : ι → ℕ → ℝ} (h : ∀ i ∈ s, Sm (f i) a b (B i)) :
    Sm (fun x => ∑ i ∈ s, f i x) a b fun d => ∑ i ∈ s, B i d := by
  choose! g k h1 h2 h3 using h
  --> g k : ι → ℝ → ℝ;  h1 : ∀ i ∈ s, ∀ (x : ℝ), HasDerivAt (f i) (g i x) x
  --> h2 : ∀ i ∈ s, ∀ (x : ℝ), HasDerivAt (g i) (k i x) x
  --> h3 : ∀ i ∈ s, ∀ (x : ℝ), a ≤ x → x ≤ b → |f i x| ≤ B i 0 ∧ |g i x| ≤ B i 1 ∧ |k i x| ≤ B i 2
  exact ⟨_, _, fun x => HasDerivAt.fun_sum fun i hi => h1 i hi x, fun x => HasDerivAt.fun_sum fun i hi => h2 i hi x,
    fun x u v => ⟨abs_sum_le fun i hi => (h3 i hi x u v).1, abs_sum_le fun i hi => (h3 i hi x u v).2.1, abs_sum_le fun i hi => (h3 i hi x u v).2.2⟩⟩
theorem Sm.mul (h : Sm f a b A) (k : Sm g a b B) : Sm (fun x => f x * g x) a b (leib A B) := by
  obtain ⟨_, _, h1, h2, h3⟩ := h; obtain ⟨_, _, k1, k2, k3⟩ := k
  --> h1 : ∀ (x : ℝ), HasDerivAt f (w✝³ x) x;  h2 : ∀ (x : ℝ), HasDerivAt w✝³ (w✝² x) x
  --> h3 : ∀ (x : ℝ), a ≤ x → x ≤ b → |f x| ≤ A 0 ∧ |w✝³ x| ≤ A 1 ∧ |w✝² x| ≤ A 2
  --> k1 : ∀ (x : ℝ), HasDerivAt g (w✝¹ x) x;  k2 : ∀ (x : ℝ), HasDerivAt w✝¹ (w✝ x) x
  --> k3 : ∀ (x : ℝ), a ≤ x → x ≤ b → |g x| ≤ B 0 ∧ |w✝¹ x| ≤ B 1 ∧ |w✝ x| ≤ B 2
  refine ⟨_, _, fun x => (h1 x).fun_mul (k1 x), fun x => ((h2 x).fun_mul (k1 x)).fun_add ((h1 x).fun_mul (k2 x)), fun x u v => ?_⟩
  --> x : ℝ;  u : a ≤ x;  v : x ≤ b
  --> ⊢ |(fun x => f x * g x) x| ≤ leib A B 0 ∧ |w✝³ x * g x + f x * w✝¹ x| ≤ leib A B 1 ∧ |w✝² x * g x + w✝³ x * w✝¹ x + (w✝³ x * w✝¹ x + f x * w✝ x)| ≤ leib A B 2
  obtain ⟨p0, p1, p2⟩ := h3 x u v; obtain ⟨q0, q1, q2⟩ := k3 x u v
  --> p0 : |f x| ≤ A 0;  p1 : |w✝³ x| ≤ A 1;  p2 : |w✝² x| ≤ A 2;  q0 : |g x| ≤ B 0;  q1 : |w✝¹ x| ≤ B 1
  --> q2 : |w✝ x| ≤ B 2
  refine ⟨(abs_mul_le p0 q0).trans_eq ?_, (abs_add_le' (abs_mul_le p1 q0) (abs_mul_le p0 q1)).trans_eq ?_,
    (abs_add_le' (abs_add_le' (abs_mul_le p2 q0) (abs_mul_le p1 q1)) (abs_add_le' (abs_mul_le p1 q1) (abs_mul_le p0 q2))).trans_eq ?_⟩ <;>
  simp [leib, sum_range_succ] <;> ring
theorem Sm.times (h : Sm f a b B) (ha : 0 ≤ a) : Sm (fun x => x * f x) a b (timesT b B) := by
  have : Sm (fun x => x) a b fun d => if d = 0 then b else if d = 1 then 1 else 0 :=
    ⟨_, _, hasDerivAt_id', fun x => hasDerivAt_const x _, fun x u v => by simpa [abs_of_nonneg (ha.trans u)]⟩
  obtain ⟨_, _, h1, h2, h3⟩ := this.mul h
  --> h1 : ∀ (x : ℝ), HasDerivAt (fun x => x * f x) (w✝¹ x) x;  h2 : ∀ (x : ℝ), HasDerivAt w✝¹ (w✝ x) x
  --> h3 : ∀ (x : ℝ), a ≤ x → x ≤ b → |(fun x => x * f x) x| ≤ leib (fun d => if d = 0 then b else if d = 1 then 1 else 0) B 0 ∧ |w✝¹ x| ≤ leib (fun d => if d = 0 then b else if d = 1 then 1 else 0) B 1 ∧ |w✝ x| ≤ leib (fun d => if d = 0 then b else if d = 1 then 1 else 0) B 2
  refine ⟨_, _, h1, h2, fun x u v => ?_⟩
  --> x : ℝ;  u : a ≤ x;  v : x ≤ b
  --> ⊢ |(fun x => x * f x) x| ≤ timesT b B 0 ∧ |w✝¹ x| ≤ timesT b B 1 ∧ |w✝ x| ≤ timesT b B 2
  simpa [leib, timesT, sum_range_succ] using h3 x u v
end

/-- A sum of exponentials. -/
def es (J L : ℕ) (C c : ℕ → ℕ → ℝ) (t : ℝ) : ℝ := ∑ j ∈ range J, ∑ i ∈ range L, C j i * exp (-c j i * t)
def tp (a b : ℝ) (n : ℕ) : ℝ := ((b - a) / 2) ^ n / n.factorial
def tw (a b c : ℝ) (n : ℕ) : ℝ := c ^ n * exp (-c * ((a + b) / 2))
def trem (N : ℕ) (a b c : ℝ) (d : ℕ) : ℝ := |tw a b c d| * (exp (|c| * ((b - a) / 2)) - ∑ n ∈ range N, |c| ^ n * tp a b n)
/-- A bound on its derivatives, from a Taylor series that sees the cancellation between its terms. -/
def eb (N J L : ℕ) (C c : ℕ → ℕ → ℝ) (a b : ℝ) (d : ℕ) : ℝ :=
  ∑ n ∈ range N, |∑ j ∈ range J, ∑ i ∈ range L, C j i * tw a b (c j i) (n + d)| * tp a b n +
    ∑ j ∈ range J, ∑ i ∈ range L, |C j i| * trem N a b (c j i) d
def et (J L : ℕ) (C c : ℕ → ℕ → ℝ) (t : ℝ) : ℝ := ∑ j ∈ range J, ∑ i ∈ range L, |C j i| * exp (-c j i * t)

theorem exp_rem {x y : ℝ} (h : |x| ≤ y) (N : ℕ) :
    |exp x - ∑ n ∈ range N, x ^ n / n.factorial| ≤ exp y - ∑ n ∈ range N, y ^ n / n.factorial := by
  have s (x : ℝ) := (hasSum_nat_add_iff' N).2 (Real.exp_eq_exp_ℝ ▸ NormedSpace.expSeries_div_hasSum_exp x : HasSum _ (exp x))
  --> s : ∀ (x : ℝ), HasSum (fun n => x ^ (n + N) / ↑(n + N).factorial) (rexp x - ∑ i ∈ range N, x ^ i / ↑i.factorial)
  refine (s x).norm_le_of_bounded (s y) fun n => ?_
  --> n : ℕ  ⊢ ‖x ^ (n + N) / ↑(n + N).factorial‖ ≤ y ^ (n + N) / ↑(n + N).factorial
  simp only [norm_div, norm_pow, norm_eq_abs, Nat.abs_cast]; /-> ⊢ |x| ^ (n + N) / ↑(n + N).factorial ≤ y ^ (n + N) / ↑(n + N).factorial -/ gcongr

theorem Sm.es (N J L : ℕ) (C c : ℕ → ℕ → ℝ) (a b : ℝ) : Sm (es J L C c) a b (eb N J L C c a b) := by
  set F := fun (d : ℕ) (t : ℝ) => (-1) ^ d * ∑ j ∈ range J, ∑ i ∈ range L, C j i * c j i ^ d * exp (-c j i * t) with hF
  have D (d : ℕ) (t : ℝ) : HasDerivAt (F d) (F (d + 1) t) t :=
    ((HasDerivAt.fun_sum fun j _ => HasDerivAt.fun_sum fun i _ => ((hasDerivAt_id' t).const_mul (-c j i)).exp.const_mul _).const_mul _).congr_deriv
      (by simp only [F]; /-> d : ℕ;  t : ℝ  ⊢ (-1) ^ d * ∑ i ∈ range J, ∑ i_1 ∈ range L, C i i_1 * c i i_1 ^ d * (rexp (-c i i_1 * t) * (-c i i_1 * 1)) = (-1) ^ (d + 1) * ∑ j ∈ range J, ∑ i ∈ range L, C j i * c j i ^ (d + 1) * rexp (-c j i * t) -/ sums)
  have Bd (d : ℕ) (t : ℝ) (u : a ≤ t) (v : t ≤ b) : |F d t| ≤ eb N J L C c a b d := by
    obtain ⟨s, rfl⟩ : ∃ s, t = (a + b) / 2 - s := ⟨(a + b) / 2 - t, by ring⟩
    --> ⊢ |F d ((a + b) / 2 - s)| ≤ eb N J L C c a b d
    have hs : |s| ≤ (b - a) / 2 := abs_le.2 ⟨by linarith, by linarith⟩
    have e : ∑ j ∈ range J, ∑ i ∈ range L, C j i * c j i ^ d * exp (-c j i * ((a + b) / 2 - s)) =
        ∑ n ∈ range N, (∑ j ∈ range J, ∑ i ∈ range L, C j i * tw a b (c j i) (n + d)) * (s ^ n / n.factorial) +
        ∑ j ∈ range J, ∑ i ∈ range L, C j i * (tw a b (c j i) d * (exp (c j i * s) - ∑ n ∈ range N, (c j i * s) ^ n / n.factorial)) := by
      simp only [sum_mul, sum_comm (s := range N), ← sum_add_distrib]
      --> ⊢ … = ∑ x ∈ range J, ∑ x_1 ∈ range L, (∑ x_2 ∈ range N, C x x_1 * tw a b (c x x_1) (x_2 + d) * (s ^ x_2 / ↑x_2.factorial) + C x x_1 * (tw a b (c x x_1) d * (rexp (c x x_1 * s) - ∑ n ∈ range N, (c x x_1 * s) ^ n / ↑n.factorial)))
      refine sum_congr rfl fun j _ => sum_congr rfl fun i _ => ?_
      --> j : ℕ;  x✝¹ : j ∈ range J;  i : ℕ;  x✝ : i ∈ range L
      --> ⊢ … = ∑ x ∈ range N, C j i * tw a b (c j i) (x + d) * (s ^ x / ↑x.factorial) + C j i * (tw a b (c j i) d * (rexp (c j i * s) - ∑ n ∈ range N, (c j i * s) ^ n / ↑n.factorial))
      rw [show ∑ n ∈ range N, C j i * tw a b (c j i) (n + d) * (s ^ n / n.factorial) = C j i * tw a b (c j i) d * ∑ n ∈ range N, (c j i * s) ^ n / n.factorial by unfold tw; /-> ⊢ ∑ n ∈ range N, C j i * (c j i ^ (n + d) * rexp (-c j i * ((a + b) / 2))) * (s ^ n / ↑n.factorial) = C j i * (c j i ^ d * rexp (-c j i * ((a + b) / 2))) * … -/ sums,
        show -c j i * ((a + b) / 2 - s) = -c j i * ((a + b) / 2) + c j i * s by ring, exp_add, tw]; /-> ⊢ C j i * c j i ^ d * (rexp (-c j i * ((a + b) / 2)) * rexp (c j i * s)) = C j i * (c j i ^ d * rexp (-c j i * ((a + b) / 2))) * … + C j i * (c j i ^ d * rexp (-c j i * ((a + b) / 2)) * (rexp (c j i * s) - ∑ n ∈ range N, (c j i * s) ^ n / ↑n.factorial)) -/ ring
    simp only [F]; rw [abs_mul, abs_neg_one_pow, one_mul, e]
    --> ⊢ |∑ n ∈ range N, (∑ j ∈ range J, ∑ i ∈ range L, C j i * tw a b (c j i) (n + d)) * (s ^ n / ↑n.factorial) + ∑ j ∈ range J, ∑ i ∈ range L, C j i * (tw a b (c j i) d * (rexp (c j i * s) - ∑ n ∈ range N, (c j i * s) ^ n / ↑n.factorial))| ≤ eb N J L C c a b d
    refine abs_add_le' (abs_sum_le fun n _ => abs_mul_le le_rfl ?_) (abs_sum_le fun j _ => abs_sum_le fun i _ => abs_mul_le le_rfl (abs_mul_le le_rfl ?_))
    --> n : ℕ;  x✝ : n ∈ range N  ⊢ |s ^ n / ↑n.factorial| ≤ tp a b n
    · rw [abs_div, abs_pow, Nat.abs_cast, tp]; /-> ⊢ |s| ^ n / ↑n.factorial ≤ ((b - a) / 2) ^ n / ↑n.factorial -/ gcongr
    --> j : ℕ;  x✝¹ : j ∈ range J;  i : ℕ;  x✝ : i ∈ range L
    --> ⊢ |rexp (c j i * s) - …| ≤ rexp (|c j i| * ((b - a) / 2)) - ∑ n ∈ range N, |c j i| ^ n * tp a b n
    · simpa only [tp, mul_pow, mul_div_assoc] using exp_rem (abs_mul_le (le_refl |c j i|) hs) N
  have e : Film.es J L C c = F 0 := by ext t; /-> t : ℝ  ⊢ Film.es J L C c t = F 0 t -/ simp [F, Film.es]
  rw [e]; /-> ⊢ Sm (F 0) a b (eb N J L C c a b) -/ exact ⟨_, _, D 0, D 1, fun t u v => ⟨Bd 0 t u v, Bd 1 t u v, Bd 2 t u v⟩⟩

theorem es_tail {J L : ℕ} {C c : ℕ → ℕ → ℝ} {T t : ℝ} (h : ∀ j < J, ∀ i < L, 0 ≤ c j i) (ht : T ≤ t) : |es J L C c t| ≤ et J L C c T :=
  abs_sum_le fun j hj => abs_sum_le fun i hi => abs_mul_le le_rfl (by
    --> ⊢ |rexp (-c j i * t)| ≤ rexp (-c j i * T)
    rw [abs_exp, exp_le_exp]; /-> ⊢ -c j i * t ≤ -c j i * T -/ nlinarith [h j (mem_range.1 hj) i (mem_range.1 hi)])

/-- A Taylor model on `[a, b]`: a polynomial with the coefficients `A d` for `d < P`, and an error of at most `A P`. -/
def poly (P : ℕ) (a b : ℝ) (A : ℕ → ℝ) (t : ℝ) : ℝ := ∑ d ∈ range P, A d * ((a + b - 2 * t) / (b - a)) ^ d
def Ap (P : ℕ) (a b : ℝ) (f : ℝ → ℝ) (A : ℕ → ℝ) : Prop := ∀ t, a ≤ t → t ≤ b → |f t - poly P a b A t| ≤ A P
def ptail (P : ℕ) (B : ℕ → ℝ) (i : ℕ) : ℝ := ∑ j ∈ range i, |B (P - i + j)| + B P
def pmul (P : ℕ) (A B : ℕ → ℝ) (d : ℕ) : ℝ := if d < P then ∑ i ∈ range (d + 1), A i * B (d - i) else ∑ i ∈ range (P + 1), |A i| * ptail P B i
def pid (a b : ℝ) (d : ℕ) : ℝ := if d = 0 then (a + b) / 2 else if d = 1 then (a - b) / 2 else 0
def ea (P N J L : ℕ) (C c : ℕ → ℕ → ℝ) (a b : ℝ) (d : ℕ) : ℝ :=
  if d < P then (∑ j ∈ range J, ∑ i ∈ range L, C j i * tw a b (c j i) d) * tp a b d
  else ∑ n ∈ range N, |(∑ j ∈ range J, ∑ i ∈ range L, C j i * tw a b (c j i) (P + n)) * tp a b (P + n)| +
    ∑ j ∈ range J, ∑ i ∈ range L, |C j i| * trem (P + N) a b (c j i) 0
def pb (P : ℕ) (a b : ℝ) (A : ℕ → ℝ) (e : ℕ) : ℝ := ∑ d ∈ range P, |A d| * (d * (2 / (b - a))) ^ e

section
variable {P : ℕ} {a b : ℝ} {f g : ℝ → ℝ} {A B : ℕ → ℝ}
theorem unit_le (h : a < b) {t : ℝ} (u : a ≤ t) (v : t ≤ b) (n : ℕ) : |((a + b - 2 * t) / (b - a)) ^ n| ≤ 1 := by
  rw [abs_pow, abs_div, abs_of_pos (sub_pos.2 h)]; have := sub_pos.2 h
  --> this : 0 < b - a  ⊢ (|a + b - 2 * t| / (b - a)) ^ n ≤ 1
  exact pow_le_one₀ (by positivity) (div_le_one_of_le₀ (abs_le.2 ⟨by linarith, by linarith⟩) this.le)
theorem abs_unit {x y c : ℝ} (h : |x| ≤ c) (k : |y| ≤ 1) : |x * y| ≤ c := (abs_mul_le h k).trans_eq (mul_one _)
theorem Ap.add (h : Ap P a b f A) (k : Ap P a b g B) : Ap P a b (fun t => f t + g t) fun d => A d + B d := fun t u v =>
  le_of_eq_of_le (by simp only [poly, add_mul, sum_add_distrib, add_sub_add_comm]) (abs_add_le' (h t u v) (k t u v))
theorem Ap.sum {ι : Type*} (s : Finset ι) {f : ι → ℝ → ℝ} {A : ι → ℕ → ℝ} (h : ∀ i, Ap P a b (f i) (A i)) :
    Ap P a b (fun t => ∑ i ∈ s, f i t) fun d => ∑ i ∈ s, A i d := fun t u v =>
  le_of_eq_of_le (by simp only [poly, sum_mul, sum_sub_distrib, sum_comm (s := range P) (t := s)]) (abs_sum_le fun i _ => h i t u v)
theorem Ap.mul (ab : a < b) (h : Ap P a b f A) (k : Ap P a b g B) : Ap P a b (fun t => f t * g t) (pmul P A B) := fun t u v => by
  --> ⊢ |(fun t => f t * g t) t - poly P a b (pmul P A B) t| ≤ pmul P A B P
  have h := h t u v; have k := k t u v; have X := unit_le ab u v
  --> h : |f t - poly P a b A t| ≤ A P;  k : |g t - poly P a b B t| ≤ B P
  --> X : ∀ (n : ℕ), |((a + b - 2 * t) / (b - a)) ^ n| ≤ 1
  unfold poly at *; generalize (a + b - 2 * t) / (b - a) = x at *
  --> x : ℝ;  h : |f t - ∑ d ∈ range P, A d * x ^ d| ≤ A P;  k : |g t - ∑ d ∈ range P, B d * x ^ d| ≤ B P
  --> X : ∀ (n : ℕ), |x ^ n| ≤ 1
  --> ⊢ |(fun t => f t * g t) t - ∑ d ∈ range P, pmul P A B d * x ^ d| ≤ pmul P A B P
  have T (i) (hi : i ≤ P) : |g t - ∑ j ∈ range (P - i), B j * x ^ j| ≤ ptail P B i := by
    refine le_of_eq_of_le (congrArg _ ?_) (abs_add_le' (abs_sum_le fun j _ => abs_unit le_rfl (X (P - i + j))) k)
    --> ⊢ … = ∑ i_1 ∈ range i, B (P - i + i_1) * x ^ (P - i + i_1) + (g t - ∑ d ∈ range P, B d * x ^ d)
    have := sum_range_add (fun j => B j * x ^ j) (P - i) i; rw [Nat.sub_add_cancel hi] at this; /-> this : ∑ x_1 ∈ range P, B x_1 * x ^ x_1 = ∑ x_1 ∈ range (P - i), B x_1 * x ^ x_1 + ∑ x_1 ∈ range i, B (P - i + x_1) * x ^ (P - i + x_1) -/ linarith
  have e : ∑ d ∈ range P, pmul P A B d * x ^ d = ∑ i ∈ range P, A i * x ^ i * ∑ j ∈ range (P - i), B j * x ^ j := by
    simp only [mul_sum]; rw [← sum_range_diag_flip]; refine sum_congr rfl fun d hd => ?_
    --> d : ℕ;  hd : d ∈ range P
    --> ⊢ pmul P A B d * x ^ d = ∑ k ∈ range (d + 1), A k * x ^ k * (B (d - k) * x ^ (d - k))
    rw [pmul, if_pos (mem_range.1 hd), sum_mul]; refine sum_congr rfl fun i hi => ?_
    --> i : ℕ;  hi : i ∈ range (d + 1)  ⊢ A i * B (d - i) * x ^ d = A i * x ^ i * (B (d - i) * x ^ (d - i))
    rw [← pow_mul_pow_sub x (mem_range_succ_iff.1 hi)]; /-> ⊢ A i * B (d - i) * (x ^ i * x ^ (d - i)) = A i * x ^ i * (B (d - i) * x ^ (d - i)) -/ ring
  rw [e, pmul, if_neg (lt_irrefl _), sum_range_succ]
  --> ⊢ |(fun t => f t * g t) t - ∑ i ∈ range P, A i * x ^ i * ∑ j ∈ range (P - i), B j * x ^ j| ≤ ∑ x ∈ range P, |A x| * ptail P B x + |A P| * ptail P B P
  refine le_of_eq_of_le (congrArg _ ?_) (abs_add_le' (abs_sum_le fun i hi => abs_mul_le (abs_unit le_rfl (X i)) (T i (mem_range.1 hi).le)) (abs_mul_le (h.trans (le_abs_self _)) (T P le_rfl)))
  --> ⊢ … = ∑ i ∈ range P, A i * x ^ i * (g t - ∑ j ∈ range (P - i), B j * x ^ j) + (f t - ∑ d ∈ range P, A d * x ^ d) * (g t - ∑ j ∈ range (P - P), B j * x ^ j)
  simp only [Nat.sub_self, sum_range_zero, mul_sub, sum_sub_distrib, ← sum_mul]; /-> ⊢ f t * g t - … = (∑ i ∈ range P, A i * x ^ i) * g t - ∑ x_1 ∈ range P, A x_1 * x ^ x_1 * ∑ j ∈ range (P - x_1), B j * x ^ j + ((f t - ∑ i ∈ range P, A i * x ^ i) * g t - (f t - ∑ i ∈ range P, A i * x ^ i) * 0) -/ ring
theorem Ap.id (ab : a < b) (h : 2 ≤ P) : Ap P a b (fun t => t) (pid a b) := fun t _ _ => by
  --> ⊢ |(fun t => t) t - poly P a b (pid a b) t| ≤ pid a b P
  obtain ⟨P, rfl⟩ := Nat.exists_eq_add_of_le' h; have := sub_pos.2 ab
  --> h : 2 ≤ P + 2;  this : 0 < b - a  ⊢ |(fun t => t) t - poly (P + 2) a b (pid a b) t| ≤ pid a b (P + 2)
  simp [poly, sum_range_succ', pid, -ite_mul]; field_simp; /-> ⊢ t * 2 * (b - a) - ((a - b) * (a + b - t * 2) + (a + b) * (b - a)) = 2 * (b - a) * 0 -/ ring
theorem Ap.es (ab : a < b) (N J L : ℕ) (C c : ℕ → ℕ → ℝ) : Ap P a b (es J L C c) (ea P N J L C c a b) := fun t u v => by
  --> ⊢ |Film.es J L C c t - poly P a b (ea P N J L C c a b) t| ≤ ea P N J L C c a b P
  have X := unit_le ab u v; have ba := sub_pos.2 ab
  --> X : ∀ (n : ℕ), |((a + b - 2 * t) / (b - a)) ^ n| ≤ 1;  ba : 0 < b - a
  obtain ⟨x, rfl⟩ : ∃ x, t = (a + b) / 2 - (b - a) / 2 * x := ⟨(a + b - 2 * t) / (b - a), by field_simp; /-> ⊢ t * 2 = a + b - (a + b - t * 2) -/ ring⟩
  --> ⊢ |Film.es J L C c ((a + b) / 2 - (b - a) / 2 * x) - poly P a b (ea P N J L C c a b) ((a + b) / 2 - (b - a) / 2 * x)| ≤ ea P N J L C c a b P
  rw [poly]; rw [show (a + b - 2 * ((a + b) / 2 - (b - a) / 2 * x)) / (b - a) = x by field_simp; ring] at X ⊢
  --> X : ∀ (n : ℕ), |x ^ n| ≤ 1
  --> ⊢ |… - ∑ d ∈ range P, ea P N J L C c a b d * x ^ d| ≤ ea P N J L C c a b P
  have e : Film.es J L C c ((a + b) / 2 - (b - a) / 2 * x) = ∑ n ∈ range (P + N), (∑ j ∈ range J, ∑ i ∈ range L, C j i * tw a b (c j i) n) * tp a b n * x ^ n +
      ∑ j ∈ range J, ∑ i ∈ range L, C j i * (tw a b (c j i) 0 * (exp (c j i * ((b - a) / 2 * x)) - ∑ n ∈ range (P + N), (c j i * ((b - a) / 2 * x)) ^ n / n.factorial)) := by
    simp only [sum_mul, sum_comm (s := range (P + N)), ← sum_add_distrib]
    --> ⊢ … = ∑ x_1 ∈ range J, ∑ x_2 ∈ range L, (∑ x_3 ∈ range (P + N), C x_1 x_2 * tw a b (c x_1 x_2) x_3 * tp a b x_3 * x ^ x_3 + C x_1 x_2 * (tw a b (c x_1 x_2) 0 * (rexp (c x_1 x_2 * ((b - a) / 2 * x)) - ∑ n ∈ range (P + N), (c x_1 x_2 * ((b - a) / 2 * x)) ^ n / ↑n.factorial)))
    refine sum_congr rfl fun j _ => sum_congr rfl fun i _ => ?_
    --> j : ℕ;  x✝¹ : j ∈ range J;  i : ℕ;  x✝ : i ∈ range L
    --> ⊢ C j i * rexp (-c j i * ((a + b) / 2 - (b - a) / 2 * x)) = ∑ x_1 ∈ range (P + N), C j i * tw a b (c j i) x_1 * tp a b x_1 * x ^ x_1 + C j i * (tw a b (c j i) 0 * (rexp (c j i * ((b - a) / 2 * x)) - ∑ n ∈ range (P + N), (c j i * ((b - a) / 2 * x)) ^ n / ↑n.factorial))
    rw [show ∑ n ∈ range (P + N), C j i * tw a b (c j i) n * tp a b n * x ^ n = C j i * tw a b (c j i) 0 * ∑ n ∈ range (P + N), (c j i * ((b - a) / 2 * x)) ^ n / n.factorial by
      simp only [tw, tp, mul_pow]; sums, show -c j i * ((a + b) / 2 - (b - a) / 2 * x) = -c j i * ((a + b) / 2) + c j i * ((b - a) / 2 * x) by ring, exp_add, tw]; /-> ⊢ C j i * (rexp (-c j i * ((a + b) / 2)) * rexp (c j i * ((b - a) / 2 * x))) = C j i * (c j i ^ 0 * rexp (-c j i * ((a + b) / 2))) * … + C j i * (c j i ^ 0 * rexp (-c j i * ((a + b) / 2)) * (rexp (c j i * ((b - a) / 2 * x)) - ∑ n ∈ range (P + N), (c j i * ((b - a) / 2 * x)) ^ n / ↑n.factorial)) -/ ring
  rw [e, sum_congr rfl (f := fun d => ea P N J L C c a b d * x ^ d) fun d hd => by rw [ea, if_pos (mem_range.1 hd)], sum_range_add, add_assoc, add_sub_cancel_left, ea, if_neg (lt_irrefl _)]
  refine abs_add_le' (abs_sum_le fun n _ => abs_unit le_rfl (X _)) (abs_sum_le fun j _ => abs_sum_le fun i _ => abs_mul_le le_rfl (abs_mul_le le_rfl ?_))
  --> j : ℕ;  x✝¹ : j ∈ range J;  i : ℕ;  x✝ : i ∈ range L
  --> ⊢ |rexp (c j i * ((b - a) / 2 * x)) - ∑ n ∈ range (P + N), (c j i * ((b - a) / 2 * x)) ^ n / ↑n.factorial| ≤ rexp (|c j i| * ((b - a) / 2)) - ∑ n ∈ range (P + N), |c j i| ^ n * tp a b n
  simpa only [tp, mul_pow |c j i|, mul_div_assoc] using exp_rem (abs_mul_le (le_refl |c j i|) (abs_unit (abs_of_pos (half_pos ba)).le (pow_one x ▸ X 1))) (P + N)
theorem Sm.poly (ab : a < b) (P : ℕ) (A : ℕ → ℝ) : Sm (poly P a b A) a b (pb P a b A) := by
  have ba := sub_pos.2 ab
  --> ba : 0 < b - a
  refine Sm.sum (range P) (B := fun d e => |A d| * (d * (2 / (b - a))) ^ e) fun d _ => ?_
  --> d : ℕ;  x✝ : d ∈ range P
  --> ⊢ Sm (fun x => A d * ((a + b - 2 * x) / (b - a)) ^ d) a b fun e => |A d| * (↑d * (2 / (b - a))) ^ e
  have D (n : ℕ) (t : ℝ) : HasDerivAt (fun t => ((a + b - 2 * t) / (b - a)) ^ n) (-(n * (2 / (b - a))) * ((a + b - 2 * t) / (b - a)) ^ (n - 1)) t :=
    (((((hasDerivAt_id' t).const_mul 2).const_sub _).div_const _).fun_pow n).congr_deriv (by ring)
  have k {n : ℕ} (h : n ≤ d) : |-(n * (2 / (b - a)))| ≤ d * (2 / (b - a)) := by rw [abs_neg, abs_of_nonneg (by positivity)]; /-> ⊢ ↑n * (2 / (b - a)) ≤ ↑d * (2 / (b - a)) -/ gcongr
  refine ⟨_, _, fun t => (D d t).const_mul _, fun t => ((D (d - 1) t).const_mul _).const_mul _, fun t u v => ?_⟩
  --> t : ℝ;  u : a ≤ t;  v : t ≤ b
  --> ⊢ |… t| ≤ (fun e => |A d| * (↑d * (2 / (b - a))) ^ e) 0 ∧ |A d * (-(↑d * (2 / (b - a))) * ((a + b - 2 * t) / (b - a)) ^ (d - 1))| ≤ (fun e => |A d| * (↑d * (2 / (b - a))) ^ e) 1 ∧ |A d * (-(↑d * (2 / (b - a))) * (-(↑(d - 1) * (2 / (b - a))) * ((a + b - 2 * t) / (b - a)) ^ (d - 1 - 1)))| ≤ (fun e => |A d| * (↑d * (2 / (b - a))) ^ e) 2
  have X := unit_le ab u v; simp only [pow_zero, pow_one, pow_two]
  --> X : ∀ (n : ℕ), |((a + b - 2 * t) / (b - a)) ^ n| ≤ 1
  --> ⊢ |A d * ((a + b - 2 * t) / (b - a)) ^ d| ≤ |A d| * 1 ∧ … ≤ |A d| * (↑d * (2 / (b - a))) ∧ … ≤ |A d| * (↑d * (2 / (b - a)) * (↑d * (2 / (b - a))))
  exact ⟨abs_mul_le le_rfl (X _), abs_mul_le le_rfl (abs_unit (k le_rfl) (X _)), abs_mul_le le_rfl (abs_mul_le (k le_rfl) (abs_unit (k (by omega)) (X _)))⟩
end

/-- `n` intervals from 0 upwards, each cut into `K` cells. -/
def Grid (n K : ℕ) (g : ℕ → ℝ) : Prop := 0 < n ∧ 0 < K ∧ g 0 = 0 ∧ ∀ I < n, 0 ≤ g I ∧ g I < g (I + 1)
def node (K : ℕ) (g : ℕ → ℝ) (I k : ℕ) : ℝ := g I + k * ((g (I + 1) - g I) / K)
def cell (K : ℕ) (g : ℕ → ℝ) (I : ℕ) : ℝ := ((g (I + 1) - g I) / K) ^ 2 / 8

theorem cover1 {n : ℕ} (g : ℕ → ℝ) {t : ℝ} (hn : 0 < n) (h0 : g 0 ≤ t) (h1 : t ≤ g n) : ∃ I < n, g I ≤ t ∧ t ≤ g (I + 1) := by
  induction n, hn using Nat.le_induction with
  --> h1 : t ≤ g (Nat.succ 0)  ⊢ ∃ I < Nat.succ 0, g I ≤ t ∧ t ≤ g (I + 1)
  | base => exact ⟨0, by omega, h0, h1⟩
  | succ n _ ih =>
    --> hmn✝ : Nat.succ 0 ≤ n;  ih : t ≤ g n → ∃ I < n, g I ≤ t ∧ t ≤ g (I + 1);  h1 : t ≤ g (n + 1)
    --> ⊢ ∃ I < n + 1, g I ≤ t ∧ t ≤ g (I + 1)
    rcases le_total t (g n) with h | h
    --> h : t ≤ g n
    · obtain ⟨I, a, b⟩ := ih h; /-> I : ℕ;  a : I < n;  b : g I ≤ t ∧ t ≤ g (I + 1) -/ exact ⟨I, by omega, b⟩
    --> h : g n ≤ t
    · exact ⟨n, by omega, h, h1⟩

theorem between {u v t : ℝ} (h : u ≤ t) (k : t ≤ v) : ∃ c, 0 ≤ c ∧ c ≤ 1 ∧ (1 - c) * u + c * v = t := by
  obtain ⟨a, b, a0, b0, e, f⟩ := Icc_subset_segment (𝕜 := ℝ) ⟨h, k⟩
  --> a b : ℝ;  a0 : 0 ≤ a;  b0 : 0 ≤ b;  e : a + b = 1;  f : a • u + b • v = t
  exact ⟨b, b0, by linarith, by rw [← f, ← e]; /-> ⊢ (a + b - b) * u + b * v = a • u + b • v -/ simp⟩

theorem Grid.cover {n K : ℕ} {g : ℕ → ℝ} (h : Grid n K g) {t : ℝ} (h0 : 0 ≤ t) (h1 : t ≤ g n) :
    ∃ I < n, ∃ k < K, node K g I k ≤ t ∧ t ≤ node K g I (k + 1) ∧ ∃ c, 0 ≤ c ∧ c ≤ 1 ∧
      ∀ f M, C2 f (g I) (g (I + 1)) M → 0 ≤ M → (1 - c) * f (node K g I k) + c * f (node K g I (k + 1)) - M * cell K g I ≤ f t := by
  obtain ⟨n0, K0, g0, hg⟩ := h
  --> n0 : 0 < n;  K0 : 0 < K;  g0 : g 0 = 0;  hg : ∀ I < n, 0 ≤ g I ∧ g I < g (I + 1)
  obtain ⟨I, hI, a, b⟩ := cover1 g n0 (g0 ▸ h0) h1
  --> I : ℕ;  hI : I < n;  a : g I ≤ t;  b : t ≤ g (I + 1)
  have e0 : node K g I 0 = g I := by simp [node]
  have e1 : node K g I K = g (I + 1) := by rw [node, mul_div_cancel₀ _ (by positivity)]; /-> ⊢ g I + (g (I + 1) - g I) = g (I + 1) -/ ring
  have mono : Monotone (node K g I) := fun i j hij => by have := sub_pos.2 (hg I hI).2; unfold node; /-> i j : ℕ;  hij : i ≤ j;  this : 0 < g (I + 1) - g I  ⊢ g I + ↑i * ((g (I + 1) - g I) / ↑K) ≤ g I + ↑j * ((g (I + 1) - g I) / ↑K) -/ gcongr
  obtain ⟨k, hk, u, v⟩ := cover1 (node K g I) K0 (e0 ▸ a) (e1 ▸ b)
  --> k : ℕ;  hk : k < K;  u : node K g I k ≤ t;  v : t ≤ node K g I (k + 1)
  obtain ⟨c, c0, c1, e⟩ := between u v
  --> c : ℝ;  c0 : 0 ≤ c;  c1 : c ≤ 1;  e : (1 - c) * node K g I k + c * node K g I (k + 1) = t
  refine ⟨I, hI, k, hk, u, v, c, c0, c1, fun f M hf hM => ?_⟩
  --> f : ℝ → ℝ;  M : ℝ;  hf : C2 f (g I) (g (I + 1)) M;  hM : 0 ≤ M
  have := hf.interp hM (e0 ▸ mono (Nat.zero_le k)) (u.trans v) (e1 ▸ mono hk) c0 c1
  --> this : (1 - c) * f (node K g I k) + c * f (node K g I (k + 1)) - M * ((node K g I (k + 1) - node K g I k) ^ 2 / 8) ≤ f ((1 - c) * node K g I k + c * node K g I (k + 1))
  rw [e] at this; convert this using 3; simp only [cell, node]; push_cast; /-> this : (1 - c) * f (node K g I k) + c * f (node K g I (k + 1)) - M * ((node K g I (k + 1) - node K g I k) ^ 2 / 8) ≤ f t  ⊢ ((g (I + 1) - g I) / ↑K) ^ 2 / 8 = (g I + (↑k + 1) * ((g (I + 1) - g I) / ↑K) - (g I + ↑k * ((g (I + 1) - g I) / ↑K))) ^ 2 / 8 -/ ring

def Psd (n : ℕ) (A : ℕ → ℕ → ℝ) : Prop := ∀ x, 0 ≤ bf n n A x x
def rowsum (n : ℕ) (E : ℕ → ℕ → ℝ) (i : ℕ) : ℝ := ∑ j ∈ range n, (E i j + E j i) / 2

theorem dominate {n : ℕ} {A E : ℕ → ℕ → ℝ} {c : ℝ} (h : ∀ i < n, ∀ j < n, |A i j| ≤ E i j * c) (x : ℕ → ℝ) :
    0 ≤ bf n n (fun i j => A i j + if i = j then rowsum n E i * c else 0) x x := by
  have e : bf n n (fun i j => A i j + if i = j then rowsum n E i * c else 0) x x = bf n n A x x +
      ((∑ i ∈ range n, ∑ j ∈ range n, x i ^ 2 * E i j * c / 2) + ∑ j ∈ range n, ∑ i ∈ range n, x j ^ 2 * E i j * c / 2) := by
    simp only [bf, mul_add, add_mul, sum_add_distrib, mul_ite, ite_mul, mul_zero, zero_mul]; congr 1
    --> ⊢ (∑ x_1 ∈ range n, ∑ x_2 ∈ range n, if x_1 = x_2 then x x_1 * (rowsum n E x_1 * c) * x x_2 else 0) = … + …
    rw [sum_congr rfl fun i hi => sum_ite_eq_of_mem _ i _ hi]; unfold rowsum; /-> ⊢ ∑ i ∈ range n, x i * ((∑ j ∈ range n, (E i j + E j i) / 2) * c) * x i = … -/ sums
  rw [e, sum_comm (f := fun j i => x j ^ 2 * E i j * c / 2)]; simp only [bf, ← sum_add_distrib]
  --> ⊢ 0 ≤ ∑ x_1 ∈ range n, ∑ x_2 ∈ range n, (x x_1 * A x_1 x_2 * x x_2 + (x x_1 ^ 2 * E x_1 x_2 * c / 2 + x x_2 ^ 2 * E x_1 x_2 * c / 2))
  refine sum_nonneg fun i hi => sum_nonneg fun j hj => ?_
  --> i : ℕ;  hi : i ∈ range n;  j : ℕ;  hj : j ∈ range n
  --> ⊢ 0 ≤ x i * A i j * x j + (x i ^ 2 * E i j * c / 2 + x j ^ 2 * E i j * c / 2)
  obtain ⟨a, b⟩ := abs_le.1 (h i (mem_range.1 hi) j (mem_range.1 hj))
  --> a : -(E i j * c) ≤ A i j;  b : A i j ≤ E i j * c
  nlinarith [mul_nonneg (sub_nonneg.2 a) (sq_nonneg (x i + x j)), mul_nonneg (sub_nonneg.2 b) (sq_nonneg (x i - x j))]

/-- A matrix function is positive if it is positive by enough at the ends of each cell. -/
theorem psd_grid {n K m : ℕ} {g : ℕ → ℝ} (hg : Grid n K g) {F : ℕ → ℝ → ℕ → ℕ → ℝ} {B : ℕ → ℕ → ℕ → ℕ → ℝ} (H : ℕ → ℕ → ℝ)
    (P : ℕ → ℕ → ℕ → ℕ → ℝ) (hF : ∀ I < n, ∀ i j, Sm (F I · i j) (g I) (g (I + 1)) (B I i j))
    (h : ∀ I < n, ∀ k < K, ∀ e < 2, Psd m fun i j => F I (node K g I (k + e)) i j + node K g I (k + e) * H i j + P I k i j -
      if i = j then rowsum m (B I · · 2) i * cell K g I else 0) {t : ℝ} (h0 : 0 ≤ t) (h1 : t ≤ g n) :
    ∃ I < n, ∃ k < K, node K g I k ≤ t ∧ t ≤ node K g I (k + 1) ∧ Psd m fun i j => F I t i j + t * H i j + P I k i j := by
  obtain ⟨I, hI, k, hk, u, v, c, c0, c1, hc⟩ := hg.cover h0 h1
  --> I : ℕ;  hI : I < n;  k : ℕ;  hk : k < K;  u : node K g I k ≤ t;  v : t ≤ node K g I (k + 1);  c : ℝ
  --> c0 : 0 ≤ c;  c1 : c ≤ 1
  --> hc : ∀ (f : ℝ → ℝ) (M : ℝ), C2 f (g I) (g (I + 1)) M → 0 ≤ M → (1 - c) * f (node K g I k) + c * f (node K g I (k + 1)) - M * cell K g I ≤ f t
  refine ⟨I, hI, k, hk, u, v, fun x => ?_⟩
  --> x : ℕ → ℝ  ⊢ 0 ≤ bf m m (fun i j => F I t i j + t * H i j + P I k i j) x x
  have lin (a : ℝ) := hc (fun x => a * x) 0 ⟨_, _, fun x => (hasDerivAt_id' x).const_mul a, fun x => hasDerivAt_const x _, by simp⟩ le_rfl
  --> lin : ∀ (a : ℝ), (1 - c) * (a * node K g I k) + c * (a * node K g I (k + 1)) - 0 * cell K g I ≤ a * t
  have et : t = (1 - c) * node K g I k + c * node K g I (k + 1) := by linarith [lin 1, lin (-1)]
  have := dominate (n := m) (A := fun i j => F I t i j - ((1 - c) * F I (node K g I k) i j + c * F I (node K g I (k + 1)) i j))
    (E := (B I · · 2)) (c := cell K g I) (fun i _ j _ => by
      --> i : ℕ;  x✝¹ : i < m;  j : ℕ;  x✝ : j < m
      --> ⊢ |F I t i j - ((1 - c) * F I (node K g I k) i j + c * F I (node K g I (k + 1)) i j)| ≤ B I i j 2 * cell K g I
      have s := hF I hI i j; have p := s.nonneg (hg.2.2.2 I hI).2.le
      --> s : Sm (fun x => F I x i j) (g I) (g (I + 1)) (B I i j);  p : 0 ≤ B I i j 2
      exact abs_le.2 ⟨by linarith [hc _ _ s.c2 p], by linarith [hc _ _ s.c2' p]⟩) x
  --> this : 0 ≤ bf m m (fun i j => F I t i j - ((1 - c) * F I (node K g I k) i j + c * F I (node K g I (k + 1)) i j) + if i = j then rowsum m (fun x1 x2 => B I x1 x2 2) i * cell K g I else 0) x x
  refine (add_nonneg this (add_nonneg (mul_nonneg (sub_nonneg.2 c1) (h I hI k hk 0 (by omega) x)) (mul_nonneg c0 (h I hI k hk 1 (by omega) x)))).trans_eq ?_
  simp only [bf, add_zero]; generalize F I t = Z; rw [et]; /-> Z : ℕ → ℕ → ℝ  ⊢ (long) -/ sums

/-- Points `h * p i` that cover the box, where `w i` bounds an eighth of the squares of the cells next to each. -/
def ZGrid (l h : ℝ) (n : ℕ) (p : ℕ → ℕ) (w : ℕ → ℝ) : Prop :=
  0 < n ∧ p 0 = 0 ∧ l ≤ h * p n ∧ ∀ i < n, ∀ e < 2, (h * p (i + 1) - h * p i) ^ 2 / 8 ≤ w (i + e)

theorem ZGrid.cover {l h : ℝ} {n : ℕ} {p : ℕ → ℕ} {w : ℕ → ℝ} (H : ZGrid l h n p w) {f : ℝ → ℝ} {M : ℝ} (hf : ∀ a b, C2 f a b M) (hM : 0 ≤ M)
    {z : ℝ} (h0 : 0 ≤ z) (h1 : z ≤ l) : ∃ i < n + 1, f (h * p i) - M * w i ≤ f z := by
  obtain ⟨n0, p0, pn, hw⟩ := H
  --> n0 : 0 < n;  p0 : p 0 = 0;  pn : l ≤ h * ↑(p n)
  --> hw : ∀ i < n, ∀ e < 2, (h * ↑(p (i + 1)) - h * ↑(p i)) ^ 2 / 8 ≤ w (i + e)
  obtain ⟨i, hi, u, v⟩ := cover1 (fun i => h * p i) n0 (by simpa [p0]) (h1.trans pn)
  --> i : ℕ;  hi : i < n;  u : h * ↑(p i) ≤ z;  v : z ≤ h * ↑(p (i + 1))
  obtain ⟨c, c0, c1, e⟩ := between u v
  --> c : ℝ;  c0 : 0 ≤ c;  c1 : c ≤ 1;  e : (1 - c) * (h * ↑(p i)) + c * (h * ↑(p (i + 1))) = z
  have := (hf _ _).interp hM le_rfl (u.trans v) le_rfl c0 c1
  --> this : (1 - c) * f (h * ↑(p i)) + c * f (h * ↑(p (i + 1))) - M * ((h * ↑(p (i + 1)) - h * ↑(p i)) ^ 2 / 8) ≤ f ((1 - c) * (h * ↑(p i)) + c * (h * ↑(p (i + 1))))
  rw [e] at this
  --> this : (1 - c) * f (h * ↑(p i)) + c * f (h * ↑(p (i + 1))) - M * ((h * ↑(p (i + 1)) - h * ↑(p i)) ^ 2 / 8) ≤ f z
  have a := mul_le_mul_of_nonneg_left (hw i hi 0 (by omega)) hM; have b := mul_le_mul_of_nonneg_left (hw i hi 1 (by omega)) hM
  --> a : M * ((h * ↑(p (i + 1)) - h * ↑(p i)) ^ 2 / 8) ≤ M * w (i + 0)
  --> b : M * ((h * ↑(p (i + 1)) - h * ↑(p i)) ^ 2 / 8) ≤ M * w (i + 1)
  rcases le_total (f (h * p i)) (f (h * p (i + 1))) with k | k
  --> k : f (h * ↑(p i)) ≤ f (h * ↑(p (i + 1)))
  · exact ⟨i, by omega, by rw [add_zero] at a; /-> a : M * ((h * ↑(p (i + 1)) - h * ↑(p i)) ^ 2 / 8) ≤ M * w i -/ nlinarith⟩
  --> k : f (h * ↑(p (i + 1))) ≤ f (h * ↑(p i))
  · exact ⟨i + 1, by omega, by nlinarith⟩

theorem abs_dc (l z : ℝ) (m : ℕ) : |dc l 0 z m| ≤ 1 ∧ |dc l 2 z m| ≤ km l m ^ 2 :=
  ⟨by rw [dc_zero]; exact abs_cos_le_one _, (abs_mul_le (abs_sq _).le (abs_cos_le_one _)).trans_eq (mul_one _)⟩
theorem C2.z1 (l : ℝ) (M : ℕ) {A B : ℕ → ℝ} (h : ∀ m, |A m| ≤ B m) (a b : ℝ) : C2 (z1 l M A 0) a b (∑ m ∈ range M, B m * km l m ^ 2) :=
  ⟨_, _, z1_deriv l M A 0, z1_deriv l M A 1, fun z _ _ => le_of_abs_le (abs_sum_le fun m _ => abs_mul_le (h m) (abs_dc l z m).2)⟩
theorem abs_z1 (l z : ℝ) (M : ℕ) (A : ℕ → ℝ) : |z1 l M A 0 z| ≤ ∑ m ∈ range M, |A m| :=
  abs_sum_le fun m _ => (abs_mul_le le_rfl (abs_dc l z m).1).trans_eq (mul_one _)
theorem z2_swap (l : ℝ) (M M' : ℕ) (A : ℕ → ℕ → ℝ) (d e : ℕ) (z w : ℝ) : z2 l M M' A d e z w = z2 l M' M (fun m n => A n m) e d w z := by
  rw [z2_eq, z2_eq, sum_comm]; /-> ⊢ ∑ y ∈ range M', ∑ x ∈ range M, A x y * dc l d z x * dc l e w y = ∑ m ∈ range M', ∑ n ∈ range M, A n m * dc l e w m * dc l d z n -/ sums

/-- The check that a cosine polynomial is nonnegative. -/
def Check1 (l : ℝ) (M Q n : ℕ) (f : ℝ → ℝ) : Prop := ∀ i < n + 1,
  (∑ m ∈ range M, |∑ v ∈ range Q, dct l Q v m * f (zn l Q v)| * km l m ^ 2) * ((l / n) ^ 2 / 8) ≤
    z1 l M (fun m => ∑ v ∈ range Q, dct l Q v m * f (zn l Q v)) 0 (l / n * i)

theorem Check1.sound {l : ℝ} {M Q n d : ℕ} {f : ℝ → ℝ} (h : Check1 l M Q n f) (hl : 0 < l) (hf : Trig l 0 d f) (hM : d < M) (hQ : M ≤ Q)
    (hn : 0 < n) (z : ℝ) : 0 ≤ f z := by
  obtain ⟨w, w0, w1, e⟩ := hf.fold hl z
  --> w : ℝ;  w0 : 0 ≤ w;  w1 : w ≤ l;  e : f z = f w
  have Z : ZGrid l (l / n) n (fun i => i) fun _ => (l / n) ^ 2 / 8 :=
    ⟨hn, rfl, (div_mul_cancel₀ _ (by positivity)).ge, fun i _ _ _ => le_of_eq (by push_cast; /-> i : ℕ;  x✝² : i < n;  x✝ : x✝¹ < 2  ⊢ (l / ↑n * (↑i + 1) - l / ↑n * ↑i) ^ 2 / 8 = (l / ↑n) ^ 2 / 8 -/ ring)⟩
  --> Z : ZGrid l (l / ↑n) n (fun i => i) fun x => (l / ↑n) ^ 2 / 8
  obtain ⟨i, hi, k⟩ := Z.cover (C2.z1 l M fun m => le_refl |∑ v ∈ range Q, dct l Q v m * f (zn l Q v)|) (by positivity) w0 w1
  --> i : ℕ;  hi : i < n + 1
  --> k : z1 l M (fun m => ∑ v ∈ range Q, dct l Q v m * f (zn l Q v)) 0 (l / ↑n * ↑i) - (∑ m ∈ range M, |∑ v ∈ range Q, dct l Q v m * f (zn l Q v)| * km l m ^ 2) * ((l / ↑n) ^ 2 / 8) ≤ z1 l M (fun m => ∑ v ∈ range Q, dct l Q v m * f (zn l Q v)) 0 w
  rw [e, hf.expand hl hM hQ w]; /-> ⊢ 0 ≤ z1 l M (fun n => ∑ v ∈ range Q, dct l Q v n * f (zn l Q v)) 0 w -/ linarith [h i hi]

/-- `g` is the second derivative of `f`. -/
def D2 (f g : ℝ → ℝ) : Prop := ∃ h : ℝ → ℝ, (∀ x, HasDerivAt f (h x) x) ∧ ∀ x, HasDerivAt h (g x) x
section
variable {f g f' g' : ℝ → ℝ}
theorem D2.add (h : D2 f g) (k : D2 f' g') : D2 (fun x => f x + f' x) fun x => g x + g' x := by
  obtain ⟨_, a, b⟩ := h; obtain ⟨_, c, d⟩ := k; /-> a : ∀ (x : ℝ), HasDerivAt f (w✝¹ x) x;  b : ∀ (x : ℝ), HasDerivAt w✝¹ (g x) x;  c : ∀ (x : ℝ), HasDerivAt f' (w✝ x) x;  d : ∀ (x : ℝ), HasDerivAt w✝ (g' x) x -/ exact ⟨_, fun x => (a x).add (c x), fun x => (b x).add (d x)⟩
theorem D2.mul (c : ℝ) (h : D2 f g) : D2 (fun x => c * f x) fun x => c * g x := by
  obtain ⟨_, a, b⟩ := h; /-> a : ∀ (x : ℝ), HasDerivAt f (w✝ x) x;  b : ∀ (x : ℝ), HasDerivAt w✝ (g x) x -/ exact ⟨_, fun x => (a x).const_mul c, fun x => (b x).const_mul c⟩
theorem D2.shift (c : ℝ) (h : D2 f g) : D2 (fun x => f (x - c)) fun x => g (x - c) := by
  obtain ⟨_, a, b⟩ := h; exact ⟨_, fun x => (a _).comp_sub_const x c, fun x => (b _).comp_sub_const x c⟩
theorem D2.sum {ι : Type*} (s : Finset ι) {f g : ι → ℝ → ℝ} (h : ∀ i, D2 (f i) (g i)) : D2 (fun x => ∑ i ∈ s, f i x) fun x => ∑ i ∈ s, g i x := by
  choose k a b using h; /-> k : ι → ℝ → ℝ;  a : ∀ (i : ι) (x : ℝ), HasDerivAt (f i) (k i x) x;  b : ∀ (i : ι) (x : ℝ), HasDerivAt (k i) (g i x) x -/ exact ⟨_, fun x => HasDerivAt.fun_sum fun i _ => a i x, fun x => HasDerivAt.fun_sum fun i _ => b i x⟩
theorem D2.congr (h : D2 f g) (a : ∀ x, f x = f' x) (b : ∀ x, g x = g' x) : D2 f' g' := by rwa [← funext a, ← funext b]

/-- A lower bound in a cell, from the values and second derivatives at its ends, and a bound on the fourth derivative. -/
theorem D2.spline (h : D2 f g) {a b M x : ℝ} (k : C2 (fun x => -g x) a b M) (hM : 0 ≤ M) (z w : ℕ → ℝ) (ha : a ≤ z 0) (h0 : z 0 ≤ x) (h1 : x ≤ z 1) (hb : z 1 ≤ b)
    (hw : ∀ e < 2, (z 1 - z 0) ^ 2 / 8 ≤ w e) : ∃ e < 2, ∃ c : ℕ, c < 2 ∧ f (z e) - c * (4 / 3 * w e) * g (z e) - M * w e ^ 2 ≤ f x := by
  rcases (h0.trans h1).eq_or_lt with e | lt
  --> e : z 0 = z 1
  · exact ⟨0, by omega, 0, by omega, by rw [le_antisymm h0 (e ▸ h1)]; simp; /-> ⊢ 0 ≤ M * w 0 ^ 2 -/ positivity⟩
  --> lt : z 0 < z 1
  obtain ⟨s, hs⟩ : ∃ s, g (z 1) = g (z 0) + s * (z 1 - z 0) := ⟨(g (z 1) - g (z 0)) / (z 1 - z 0), by rw [div_mul_cancel₀ _ (sub_pos.2 lt).ne']; /-> ⊢ g (z 1) = g (z 0) + (g (z 1) - g (z 0)) -/ ring⟩
  obtain ⟨_, d1, d2⟩ := h; obtain ⟨c, c0, c1, ex⟩ := between h0 h1
  --> d1 : ∀ (x : ℝ), HasDerivAt f (w✝ x) x;  d2 : ∀ (x : ℝ), HasDerivAt w✝ (g x) x;  c : ℝ;  c0 : 0 ≤ c
  --> c1 : c ≤ 1;  ex : (1 - c) * z 0 + c * z 1 = x
  have i (x) := (hasDerivAt_id' x).sub_const (z 0)
  --> i : ∀ (x : ℝ), HasDerivAt (fun x => x - z 0) 1 x
  have C : C2 (fun x => f x - (g (z 0) / 2 * (x - z 0) ^ 2 + s / 6 * (x - z 0) ^ 3)) (z 0) (z 1) (M * ((z 1 - z 0) ^ 2 / 8)) := by
    refine ⟨_, _, fun x => ((d1 x).fun_sub ((((i x).fun_pow 2).const_mul _).fun_add (((i x).fun_pow 3).const_mul _))).congr_deriv ?_,
      fun x => (d2 x).fun_sub (((i x).const_mul (g (z 0))).fun_add (((i x).fun_pow 2).const_mul (s / 2))), fun y u v => ?_⟩
    --> h0 : z 0 ≤ x✝;  h1 : x✝ ≤ z 1;  ex : (1 - c) * z 0 + c * z 1 = x✝
    --> ⊢ w✝ x - (g (z 0) / 2 * (↑2 * (x - z 0) ^ (2 - 1) * 1) + s / 6 * (↑3 * (x - z 0) ^ (3 - 1) * 1)) = w✝ x - (g (z 0) * (x - z 0) + s / 2 * (x - z 0) ^ 2)
    · norm_num; /-> ⊢ g (z 0) / 2 * (2 * (x - z 0)) + s / 6 * (3 * (x - z 0) ^ 2) = g (z 0) * (x - z 0) + s / 2 * (x - z 0) ^ 2 -/ ring
    --> y : ℝ;  u : z 0 ≤ y;  v : y ≤ z 1
    --> ⊢ g y - (g (z 0) * 1 + s / 2 * (↑2 * (y - z 0) ^ (2 - 1) * 1)) ≤ M * ((z 1 - z 0) ^ 2 / 8)
    obtain ⟨c, c0, c1, rfl⟩ := between u v
    --> c0✝ : 0 ≤ c✝;  c1✝ : c✝ ≤ 1;  ex : (1 - c✝) * z 0 + c✝ * z 1 = x;  u : z 0 ≤ (1 - c) * z 0 + c * z 1
    --> v : (1 - c) * z 0 + c * z 1 ≤ z 1
    --> ⊢ g ((1 - c) * z 0 + c * z 1) - (g (z 0) * 1 + s / 2 * (↑2 * ((1 - c) * z 0 + c * z 1 - z 0) ^ (2 - 1) * 1)) ≤ M * ((z 1 - z 0) ^ 2 / 8)
    have := k.interp hM ha lt.le hb c0 c1; simp only [hs] at this; norm_num; /-> this : (1 - c) * -g (z 0) + c * -(g (z 0) + s * (z 1 - z 0)) - M * ((z 1 - z 0) ^ 2 / 8) ≤ -g ((1 - c) * z 0 + c * z 1)  ⊢ g ((1 - c) * z 0 + c * z 1) ≤ M * ((z 1 - z 0) ^ 2 / 8) + (g (z 0) + s / 2 * (2 * ((1 - c) * z 0 + c * z 1 - z 0))) -/ linarith
  have I := C.interp (by positivity) le_rfl lt.le le_rfl c0 c1
  --> I : (1 - c) * (f (z 0) - (g (z 0) / 2 * (z 0 - z 0) ^ 2 + s / 6 * (z 0 - z 0) ^ 3)) + c * (f (z 1) - (g (z 0) / 2 * (z 1 - z 0) ^ 2 + s / 6 * (z 1 - z 0) ^ 3)) - M * ((z 1 - z 0) ^ 2 / 8) * ((z 1 - z 0) ^ 2 / 8) ≤ f ((1 - c) * z 0 + c * z 1) - (g (z 0) / 2 * ((1 - c) * z 0 + c * z 1 - z 0) ^ 2 + s / 6 * ((1 - c) * z 0 + c * z 1 - z 0) ^ 3)
  have one (e) (he : e < 2) (y : ℝ) (y0 : 0 ≤ y) (y1 : y ≤ 1) : ∃ c : ℕ, c < 2 ∧ f (z e) - c * (4 / 3 * w e) * g (z e) - M * w e ^ 2 ≤
      f (z e) - y * ((z 1 - z 0) ^ 2 / 6) * g (z e) - M * ((z 1 - z 0) ^ 2 / 8) ^ 2 := by
    have a := hw e he; have : M * ((z 1 - z 0) ^ 2 / 8) ^ 2 ≤ M * w e ^ 2 := by gcongr
    --> k : C2 (fun x => -g x) a✝ b M;  ha : a✝ ≤ z 0;  a : (z 1 - z 0) ^ 2 / 8 ≤ w e
    rcases le_total 0 (g (z e)) with p | p
    --> p : 0 ≤ g (z e)
    · exact ⟨1, by omega, by push_cast; /-> ⊢ f (z e) - 1 * (4 / 3 * w e) * g (z e) - M * w e ^ 2 ≤ … -/ linear_combination this + 4 / 3 * g (z e) * a + (z 1 - z 0) ^ 2 / 6 * g (z e) * y1⟩
    --> p : g (z e) ≤ 0
    · exact ⟨0, by omega, by push_cast; /-> ⊢ f (z e) - 0 * (4 / 3 * w e) * g (z e) - M * w e ^ 2 ≤ … -/ linear_combination this + y * ((z 1 - z 0) ^ 2 / 6) * p⟩
  obtain ⟨m, m2, p⟩ := one 0 (by omega) (c * (2 - c)) (by nlinarith) (by nlinarith)
  --> m : ℕ;  m2 : m < 2
  --> p : f (z 0) - ↑m * (4 / 3 * w 0) * g (z 0) - M * w 0 ^ 2 ≤ f (z 0) - c * (2 - c) * ((z 1 - z 0) ^ 2 / 6) * g (z 0) - M * ((z 1 - z 0) ^ 2 / 8) ^ 2
  obtain ⟨n, n2, q⟩ := one 1 (by omega) (1 - c ^ 2) (by nlinarith) (by nlinarith)
  --> n : ℕ;  n2 : n < 2
  --> q : f (z 1) - ↑n * (4 / 3 * w 1) * g (z 1) - M * w 1 ^ 2 ≤ f (z 1) - (1 - c ^ 2) * ((z 1 - z 0) ^ 2 / 6) * g (z 1) - M * ((z 1 - z 0) ^ 2 / 8) ^ 2
  by_contra! no
  --> no : ∀ e < 2, ∀ c < 2, f x < f (z e) - ↑c * (4 / 3 * w e) * g (z e) - M * w e ^ 2  ⊢ False
  have := (convex_Ioi (f x)) ((no 0 (by omega) m m2).trans_le p) ((no 1 (by omega) n n2).trans_le q) (sub_nonneg.2 c1) c0 (by ring)
  --> this : (1 - c) • (f (z 0) - c * (2 - c) * ((z 1 - z 0) ^ 2 / 6) * g (z 0) - M * ((z 1 - z 0) ^ 2 / 8) ^ 2) + c • (f (z 1) - (1 - c ^ 2) * ((z 1 - z 0) ^ 2 / 6) * g (z 1) - M * ((z 1 - z 0) ^ 2 / 8) ^ 2) ∈ Set.Ioi (f x)
  simp only [Set.mem_Ioi, smul_eq_mul, hs, ← ex] at this; /-> this : f ((1 - c) * z 0 + c * z 1) < (1 - c) * … + c * (f (z 1) - (1 - c ^ 2) * ((z 1 - z 0) ^ 2 / 6) * (g (z 0) + s * (z 1 - z 0)) - M * ((z 1 - z 0) ^ 2 / 8) ^ 2) -/ linarith
end

/-- The derivative of order `2 k` of a Gaussian. -/
def hp (k : ℕ) (y : ℝ) : ℝ := if k = 0 then 1 else if k = 1 then 4 * y - 2 else if k = 2 then 16 * y ^ 2 - 48 * y + 12 else 64 * y ^ 3 - 480 * y ^ 2 + 720 * y - 120
def gd (k : ℕ) (a x : ℝ) : ℝ := a ^ k * (hp k (a * x ^ 2) * exp (-(a * x ^ 2)))
open Polynomial in
theorem gd_D2 (a : ℝ) (k : ℕ) (hk : k < 3) : D2 (gd k a) (gd (k + 1) a) := by
  have d (p : ℝ[X]) (x : ℝ) : HasDerivAt (fun x => p.eval x * exp (-(a * x ^ 2))) ((derivative p - C (2 * a) * X * p).eval x * exp (-(a * x ^ 2))) x :=
    ((p.hasDerivAt x).fun_mul ((hasDerivAt_pow 2 x).const_mul a).fun_neg.exp).congr_deriv (by simp; /-> p : ℝ[X];  x : ℝ  ⊢ eval x (derivative p) * rexp (-(a * x ^ 2)) + -(eval x p * (rexp (-(a * x ^ 2)) * (a * (2 * x)))) = (eval x (derivative p) - 2 * a * x * eval x p) * rexp (-(a * x ^ 2)) -/ ring)
  have D (u v w : ℝ) : D2 _ _ := ⟨_, d (C u + C v * (X * X) + C w * (X * X * X * X)), d _⟩
  --> D : ∀ (u v w : ℝ), D2 (fun x => eval x (C u + C v * (X * X) + C w * (X * X * X * X)) * rexp (-(a * x ^ 2))) fun x => eval x (derivative (derivative (C u + C v * (X * X) + C w * (X * X * X * X)) - C (2 * a) * X * (C u + C v * (X * X) + C w * (X * X * X * X))) - C (2 * a) * X * (derivative (C u + C v * (X * X) + C w * (X * X * X * X)) - C (2 * a) * X * (C u + C v * (X * X) + C w * (X * X * X * X)))) * rexp (-(a * x ^ 2))
  interval_cases k
  --> hk : 0 < 3  ⊢ D2 (gd 0 a) (gd (0 + 1) a)
  · refine (D 1 0 0).congr (fun x => ?_) fun x => ?_ <;> simp [gd, hp, -mul_eq_mul_right_iff] <;> ring
  --> hk : 1 < 3  ⊢ D2 (gd 1 a) (gd (1 + 1) a)
  · refine (D (-2 * a) (4 * a * a) 0).congr (fun x => ?_) fun x => ?_ <;> simp [gd, hp, -mul_eq_mul_right_iff] <;> ring
  --> hk : 2 < 3  ⊢ D2 (gd 2 a) (gd (2 + 1) a)
  · refine (D (12 * a * a) (-48 * a * a * a) (16 * a * a * a * a)).congr (fun x => ?_) fun x => ?_ <;> simp [gd, hp, -mul_eq_mul_right_iff] <;> ring
theorem gd_le {a : ℝ} (ha : 0 ≤ a) (x : ℝ) : |gd 2 a x| ≤ a ^ 2 * 12 ∧ |gd 3 a x| ≤ a ^ 3 * 400 := by
  have y0 : 0 ≤ a * x ^ 2 := by positivity
  constructor <;> refine abs_mul_le (abs_of_nonneg (by positivity)).le ?_ <;> generalize a * x ^ 2 = y at y0 <;> have := sum_le_exp_of_nonneg y0 4 <;>
    rw [abs_mul, abs_exp, exp_neg, mul_inv_le_iff₀ (exp_pos _), abs_le] <;> norm_num [sum_range_succ, Nat.factorial, hp] at this ⊢ <;> constructor <;>
    nlinarith [sq_nonneg (y - 1), sq_nonneg y, pow_nonneg y0 3, mul_nonneg y0 (sq_nonneg (y - 2))]

/-- Gaussians of `z - w`, plus a double cosine series. -/
structure Slice where
  (l : ℝ) (M nl : ℕ) (a E : ℕ → ℝ) (F : ℕ → ℕ → ℝ)
namespace Slice
variable (S : Slice)
def swap : Slice := { S with F := fun m n => S.F n m }
def gs (k : ℕ) (x : ℝ) : ℝ := ∑ i ∈ range S.nl, S.E i * gd k (S.a i) x
/-- Its value after `1 - u ∂²` in `z` and `1 - v ∂²` in `w`. -/
def val (u v x z w : ℝ) : ℝ := S.gs 0 x - (u + v) * S.gs 1 x + u * v * S.gs 2 x +
  ∑ m ∈ range S.M, (∑ n ∈ range S.M, S.F m n * ((1 + v * km S.l n ^ 2) * dc S.l 0 w n)) * ((1 + u * km S.l m ^ 2) * dc S.l 0 z m)
def M4 (k : ℕ) (c : ℝ) : ℝ := ∑ i ∈ range S.nl, |S.E i| * (S.a i ^ (2 + k) * c) + ∑ m ∈ range S.M, (∑ n ∈ range S.M, |S.F m n| * (km S.l n ^ 2) ^ k) * km S.l m ^ 4
theorem gs_abs (k x) : S.gs k |x| = S.gs k x := by simp only [gs, gd, sq_abs]
theorem val_swap (u v z w) : S.swap.val v u (w - z) w z = S.val u v (z - w) z w := by
  simp only [val, swap, gs, gd, sub_sq_comm w, add_comm v, mul_comm v u, sum_mul]; rw [sum_comm]; congr 1; /-> ⊢ ∑ y ∈ range S.M, ∑ x ∈ range S.M, S.F y x * ((1 + u * km S.l y ^ 2) * dc S.l 0 z y) * ((1 + v * km S.l x ^ 2) * dc S.l 0 w x) = ∑ x ∈ range S.M, ∑ i ∈ range S.M, S.F x i * ((1 + v * km S.l i ^ 2) * dc S.l 0 w i) * ((1 + u * km S.l x ^ 2) * dc S.l 0 z x) -/ sums

theorem cover (ha : ∀ i < S.nl, 0 ≤ S.a i) {h v z : ℝ} {n : ℕ} {p : ℕ → ℕ} {w : ℕ → ℝ} (H : ZGrid S.l h n p w) (hv : 0 ≤ v) (h0 : 0 ≤ z) (h1 : z ≤ S.l) (y : ℝ) :
    ∃ i < n + 1, ∃ c : ℕ, c < 2 ∧ 0 ≤ w i ∧ S.val (c * (4 / 3 * w i)) v (h * p i - y) (h * p i) y - (S.M4 0 12 + v * S.M4 1 400) * w i ^ 2 ≤ S.val 0 v (z - y) z y := by
  obtain ⟨n0, p0, pn, hw⟩ := H
  --> n0 : 0 < n;  p0 : p 0 = 0;  pn : S.l ≤ h * ↑(p n)
  --> hw : ∀ i < n, ∀ e < 2, (h * ↑(p (i + 1)) - h * ↑(p i)) ^ 2 / 8 ≤ w (i + e)
  obtain ⟨i, hi, a, b⟩ := cover1 (fun i => h * p i) n0 (by simpa [p0]) (h1.trans pn)
  --> i : ℕ;  hi : i < n;  a : h * ↑(p i) ≤ z;  b : z ≤ h * ↑(p (i + 1))
  let f (k : ℕ) (z : ℝ) := ∑ i ∈ range S.nl, S.E i * (gd k (S.a i) (z - y) + -v * gd (k + 1) (S.a i) (z - y)) +
    z1 S.l S.M (fun m => ∑ n ∈ range S.M, S.F m n * ((1 + v * km S.l n ^ 2) * dc S.l 0 y n)) (2 * k) z
  have D (k) (hk : k < 2) : D2 (f k) (f (k + 1)) :=
    (D2.sum _ fun i => (((gd_D2 _ k (by omega)).add ((gd_D2 _ (k + 1) (by omega)).mul (-v))).mul _).shift y).add ⟨_, z1_deriv _ _ _ _, z1_deriv _ _ _ _⟩
  have B (z) : |f 2 z| ≤ S.M4 0 12 + v * S.M4 1 400 := by
    refine (abs_add_le' (abs_sum_le fun i hi => abs_mul_le le_rfl (abs_add_le' (gd_le (ha i (mem_range.1 hi)) _).1
      (abs_mul_le ((abs_neg v).trans (abs_of_nonneg hv)).le (gd_le (ha i (mem_range.1 hi)) _).2)))
      (abs_sum_le fun m _ => abs_mul_le (abs_sum_le fun n _ => abs_mul_le le_rfl (abs_mul_le (abs_of_nonneg (by positivity)).le (abs_dc ..).1))
        (abs_mul_le (abs_of_nonneg (by positivity : 0 ≤ km S.l m ^ 4)).le (abs_cos_le_one _)))).trans_eq ?_
    --> ⊢ ∑ i ∈ range S.nl, |S.E i| * (S.a i ^ 2 * 12 + v * (S.a i ^ 3 * 400)) + ∑ i ∈ range S.M, (∑ i_1 ∈ range S.M, |S.F i i_1| * ((1 + v * km S.l i_1 ^ 2) * 1)) * (km S.l i ^ 4 * 1) = S.M4 0 12 + v * S.M4 1 400
    rw [M4, M4, mul_add v, add_add_add_comm]; /-> ⊢ … = ∑ i ∈ range S.nl, |S.E i| * (S.a i ^ (2 + 0) * 12) + v * ∑ i ∈ range S.nl, |S.E i| * (S.a i ^ (2 + 1) * 400) + (∑ m ∈ range S.M, (∑ n ∈ range S.M, |S.F m n| * (km S.l n ^ 2) ^ 0) * km S.l m ^ 4 + v * ∑ m ∈ range S.M, (∑ n ∈ range S.M, |S.F m n| * (km S.l n ^ 2) ^ 1) * km S.l m ^ 4) -/ congr 1 <;> sums
  obtain ⟨_, d1, d2⟩ := D 1 (by omega)
  --> w✝ : ℝ → ℝ;  d1 : ∀ (x : ℝ), HasDerivAt (f 1) (w✝ x) x;  d2 : ∀ (x : ℝ), HasDerivAt w✝ (f (1 + 1) x) x
  obtain ⟨e, he, c, hc, k⟩ := (D 0 (by omega)).spline ⟨_, _, fun x => (d1 x).neg, fun x => (d2 x).neg, fun x _ _ => (neg_le_abs _).trans (B x)⟩
    ((abs_nonneg _).trans (B 0)) (fun e => h * p (i + e)) (fun e => w (i + e)) le_rfl a b le_rfl (hw i hi)
  --> e : ℕ;  he : e < 2;  c : ℕ;  hc : c < 2
  --> k : f 0 (h * ↑(p (i + e))) - ↑c * (4 / 3 * w (i + e)) * f (0 + 1) (h * ↑(p (i + e))) - (S.M4 0 12 + v * S.M4 1 400) * w (i + e) ^ 2 ≤ f 0 z
  have V (u z) : S.val u v (z - y) z y = f 0 z - u * f 1 z := by
    have this (m : ℕ) : dc S.l 2 z m = -km S.l m ^ 2 * dc S.l 0 z m := by simp [dc, tb]
    simp only [f, val, mul_add u, add_sub_add_comm]; congr 1
    --> ⊢ S.gs 0 (z - y) - (u + v) * S.gs 1 (z - y) + u * v * S.gs 2 (z - y) = ∑ i ∈ range S.nl, S.E i * (gd 0 (S.a i) (z - y) + -v * gd (0 + 1) (S.a i) (z - y)) - u * ∑ i ∈ range S.nl, S.E i * (gd 1 (S.a i) (z - y) + -v * gd (1 + 1) (S.a i) (z - y))
    · unfold gs; /-> ⊢ ∑ i ∈ range S.nl, S.E i * gd 0 (S.a i) (z - y) - (u + v) * ∑ i ∈ range S.nl, S.E i * gd 1 (S.a i) (z - y) + u * v * ∑ i ∈ range S.nl, S.E i * gd 2 (S.a i) (z - y) = … -/ sums
    --> ⊢ ∑ m ∈ range S.M, (∑ n ∈ range S.M, S.F m n * ((1 + v * km S.l n ^ 2) * dc S.l 0 y n)) * ((1 + u * km S.l m ^ 2) * dc S.l 0 z m) = z1 S.l S.M (fun m => ∑ n ∈ range S.M, S.F m n * ((1 + v * km S.l n ^ 2) * dc S.l 0 y n)) (2 * 0) z - u * z1 S.l S.M (fun m => ∑ n ∈ range S.M, S.F m n * ((1 + v * km S.l n ^ 2) * dc S.l 0 y n)) (2 * 1) z
    · simp only [z1, mul_zero, mul_one, this]; /-> ⊢ … = ∑ x ∈ range S.M, (∑ n ∈ range S.M, S.F x n * …) * dc S.l 0 z x - u * ∑ x ∈ range S.M, (∑ n ∈ range S.M, S.F x n * …) * (-km S.l x ^ 2 * dc S.l 0 z x) -/ sums
  exact ⟨i + e, by omega, c, hc, le_trans (by positivity) (hw i hi e he), by simpa only [V, zero_mul, sub_zero] using k⟩
end Slice

/-- A function of two points: Gaussians of their distance, and a double cosine series whose
coefficients are exponentials times quadratics in the square `t` of the distance along the film. -/
structure PairFn where
  (l : ℝ) (M J L nl : ℕ) (A a : ℕ → ℝ) (c : ℕ → ℕ → ℝ) (C : ℕ → ℕ → ℕ → ℕ → ℕ → ℝ)

namespace PairFn
variable (P : PairFn)
def F (t : ℝ) (m n : ℕ) : ℝ := es P.J P.L (P.C 0 m n) P.c t + t * (es P.J P.L (P.C 1 m n) P.c t + t * es P.J P.L (P.C 2 m n) P.c t)
def gs (t x : ℝ) : ℝ := ∑ i ∈ range P.nl, P.A i * exp (-P.a i * t) * exp (-P.a i * x ^ 2)
def val (t z w : ℝ) : ℝ := P.gs t (z - w) + z2 P.l P.M P.M (P.F t) 0 0 z w
def FB (N : ℕ) (a b : ℝ) (m n d : ℕ) : ℝ :=
  eb N P.J P.L (P.C 0 m n) P.c a b d + timesT b (fun d => eb N P.J P.L (P.C 1 m n) P.c a b d + timesT b (eb N P.J P.L (P.C 2 m n) P.c a b) d) d
/-- The coefficients of the second derivative by `t`. -/
def dd : PairFn := ⟨P.l, P.M, P.J, P.L, P.nl, P.A, P.a, P.c, fun p m n j i => P.c j i ^ 2 * P.C p m n j i +
  if p = 0 then 2 * P.C 2 m n j i - 2 * P.c j i * P.C 1 m n j i else if p = 1 then -4 * P.c j i * P.C 2 m n j i else 0⟩
def Mt (N : ℕ) (a b : ℝ) : ℝ := ∑ m ∈ range P.M, ∑ n ∈ range P.M, P.dd.FB N a b m n 2
/-- The function of `z` and `w` after `1 - u ∂²` in `t`. -/
def slice (t u : ℝ) : Slice := ⟨P.l, P.M, P.nl, P.a, fun i => P.A i * exp (-P.a i * t) * (1 - u * P.a i ^ 2), fun m n => P.F t m n - u * P.dd.F t m n⟩
def at' (K : ℕ) (g : ℕ → ℝ) (I k c : ℕ) : Slice := P.slice (node K g I k) (c * (4 / 3 * cell K g I))

def Near (N n K nz : ℕ) (g w : ℕ → ℝ) (h : ℝ) (p : ℕ → ℕ) : Prop :=
  ∀ I < n, ∀ k < K + 1, ∀ c < 2, ∀ i < nz + 1, ∀ d : ℕ, d < 2 → ∀ j < nz + 1, ∀ e : ℕ, e < 2 →
  P.Mt N (g I) (g (I + 1)) * cell K g I ^ 2 + (P.at' K g I k c).M4 0 12 * w i ^ 2 +
    ((P.at' K g I k c).swap.M4 0 12 + d * (4 / 3 * w i) * (P.at' K g I k c).swap.M4 1 400) * w j ^ 2 ≤
  (P.at' K g I k c).val (d * (4 / 3 * w i)) (e * (4 / 3 * w j)) (h * ((p i - p j + (p j - p i) : ℕ) : ℝ)) (h * p i) (h * p j)

def Far (T : ℝ) (j0 i0 : ℕ) : Prop :=
  (∀ m < P.M, ∀ n < P.M, ∀ j < P.J, ∀ i < P.L, ∀ p < 3, (p = 0 ∧ j = j0 ∧ i = i0) ∨ 2 ≤ (P.c j i - P.c j0 i0) * T ∨ P.C p m n j i = 0) ∧
  0 ≤ ∑ m ∈ range P.M, ∑ n ∈ range P.M, ∑ j ∈ range P.J, ∑ i ∈ range P.L, ∑ p ∈ range 3,
    if m = 0 ∧ n = 0 ∧ p = 0 ∧ j = j0 ∧ i = i0 then P.C p m n j i else -|P.C p m n j i| * (T ^ p * exp (-(P.c j i - P.c j0 i0) * T))

theorem F_D2 (m n : ℕ) : D2 (P.F · m n) (P.dd.F · m n) := by
  have d (c u v w t : ℝ) : HasDerivAt (fun t => (u + t * (v + t * w)) * exp (-c * t)) ((v - c * u + t * (2 * w - c * v + t * (-c * w))) * exp (-c * t)) t := by
    have i := hasDerivAt_id' t
    --> i : HasDerivAt (fun x => x) 1 t
    exact (((i.fun_mul ((i.mul_const w).const_add v)).const_add u).fun_mul (i.const_mul (-c)).exp).congr_deriv (by ring)
  refine (D2.sum (range P.J) fun j => D2.sum (range P.L) fun i => ⟨_, d (P.c j i) (P.C 0 m n j i) (P.C 1 m n j i) (P.C 2 m n j i), d _ _ _ _⟩).congr (fun t => ?_) fun t => ?_ <;>
    simp only [F, es, dd, if_true, if_false, one_ne_zero, two_ne_zero, OfNat.ofNat_ne_one] <;> sums

theorem sound {N n K nz j0 i0 : ℕ} {g w : ℕ → ℝ} {h : ℝ} {p : ℕ → ℕ} (hg : Grid n K g) (hz : ZGrid P.l h nz p w)
    (hA : ∀ i < P.nl, 0 ≤ P.A i ∧ 0 ≤ P.a i) (near : P.Near N n K nz g w h p) (far : P.Far (g n) j0 i0)
    {t x y : ℝ} (ht : 0 ≤ t) (x0 : 0 ≤ x) (x1 : x ≤ P.l) (y0 : 0 ≤ y) (y1 : y ≤ P.l) : 0 ≤ P.val t x y := by
  have pos (t : ℝ) (f : ℕ → ℝ) (hf : ∀ i, 0 ≤ P.a i → 0 ≤ f i) : 0 ≤ ∑ i ∈ range P.nl, P.A i * exp (-P.a i * t) * f i :=
    sum_nonneg fun i hi => by obtain ⟨a, b⟩ := hA i (mem_range.1 hi); have := hf i b; /-> ht : 0 ≤ t✝;  f : ℕ → ℝ;  hf : ∀ (i : ℕ), 0 ≤ P.a i → 0 ≤ f i;  i : ℕ;  hi : i ∈ range P.nl;  a : 0 ≤ P.A i;  b : 0 ≤ P.a i;  this : 0 ≤ f i  ⊢ 0 ≤ P.A i * rexp (-P.a i * t) * f i -/ positivity
  have cc (m n : ℕ) : |dc P.l 0 x m * dc P.l 0 y n| ≤ 1 := (abs_mul_le (abs_dc _ _ _).1 (abs_dc _ _ _).1).trans_eq (mul_one _)
  rcases le_total t (g n) with h1 | h1
  --> h1 : t ≤ g n
  · obtain ⟨n0, K0, g0, hg⟩ := hg
    --> n0 : 0 < n;  K0 : 0 < K;  g0 : g 0 = 0;  hg : ∀ I < n, 0 ≤ g I ∧ g I < g (I + 1)
    obtain ⟨I, hI, a, b⟩ := cover1 g n0 (g0 ▸ ht) h1
    --> I : ℕ;  hI : I < n;  a : g I ≤ t;  b : t ≤ g (I + 1)
    obtain ⟨g0, g1⟩ := hg I hI
    --> g0 : 0 ≤ g I;  g1 : g I < g (I + 1)
    have e0 : node K g I 0 = g I := by simp [node]
    have e1 : node K g I K = g (I + 1) := by rw [node, mul_div_cancel₀ _ (by positivity)]; ring
    have mono : Monotone (node K g I) := fun i j hij => by have := sub_pos.2 g1; unfold node; gcongr
    obtain ⟨k, hk, u, v⟩ := cover1 (node K g I) K0 (e0 ▸ a) (e1 ▸ b)
    --> k : ℕ;  hk : k < K;  u : node K g I k ≤ t;  v : t ≤ node K g I (k + 1)
    have sm (m n : ℕ) : Sm (P.dd.F · m n) (g I) (g (I + 1)) (P.dd.FB N (g I) (g (I + 1)) m n) :=
      (Sm.es ..).add (((Sm.es ..).add ((Sm.es ..).times g0)).times g0)
    have d (a t : ℝ) := ((hasDerivAt_id' t).const_mul (-a)).exp
    --> d : ∀ (a t : ℝ), HasDerivAt (fun x => rexp (-a * x)) (rexp (-a * t) * (-a * 1)) t
    have D (a : ℝ) : D2 (fun t => exp (-a * t)) fun t => a ^ 2 * exp (-a * t) := ⟨_, d a, fun t => ((d a t).mul_const _).congr_deriv (by ring)⟩
    obtain ⟨e, he, c, hc, low⟩ := ((D2.sum (range P.nl) fun i => (D (P.a i)).mul (P.A i * exp (-P.a i * (x - y) ^ 2))).add
      (D2.sum (range P.M) fun m => D2.sum (range P.M) fun n => (P.F_D2 m n).mul (dc P.l 0 x m * dc P.l 0 y n))).spline
      (a := g I) (b := g (I + 1)) (M := ∑ i ∈ range P.nl, 0 + P.Mt N (g I) (g (I + 1))) (by
        --> ⊢ C2 (fun x_1 => -(∑ i ∈ range P.nl, P.A i * rexp (-P.a i * (x - y) ^ 2) * (P.a i ^ 2 * rexp (-P.a i * x_1)) + ∑ i ∈ range P.M, ∑ i_1 ∈ range P.M, dc P.l 0 x i * dc P.l 0 y i_1 * P.dd.F x_1 i i_1)) (g I) (g (I + 1)) (∑ i ∈ range P.nl, 0 + P.Mt N (g I) (g (I + 1)))
        simp only [neg_add, ← sum_neg_distrib]; refine C2.add (C2.sum _ fun i hi => ?_) (C2.sum _ fun m _ => C2.sum _ fun n _ => ?_)
        --> i : ℕ;  hi : i ∈ range P.nl
        --> ⊢ C2 (fun x_1 => -(P.A i * rexp (-P.a i * (x - y) ^ 2) * (P.a i ^ 2 * rexp (-P.a i * x_1)))) (g I) (g (I + 1)) 0
        · obtain ⟨_, a, b⟩ := ((D (P.a i)).mul (P.a i ^ 2)).mul (P.A i * exp (-P.a i * (x - y) ^ 2)); have := (hA i (mem_range.1 hi)).1
          --> w✝ : ℝ → ℝ
          --> a : ∀ (x_1 : ℝ), HasDerivAt (fun x_2 => P.A i * rexp (-P.a i * (x - y) ^ 2) * (P.a i ^ 2 * rexp (-P.a i * x_2))) (w✝ x_1) x_1
          --> b : ∀ (x_1 : ℝ), HasDerivAt w✝ ((fun x_2 => P.A i * rexp (-P.a i * (x - y) ^ 2) * (P.a i ^ 2 * (P.a i ^ 2 * rexp (-P.a i * x_2)))) x_1) x_1
          --> this : 0 ≤ P.A i
          exact ⟨_, _, fun t => (a t).neg, fun t => (b t).neg, fun t _ _ => neg_nonpos.2 (by positivity)⟩
        --> near : P.Near N n✝ K nz g w h p;  far : P.Far (g n✝) j0 i0;  h1 : t ≤ g n✝;  n0 : 0 < n✝
        --> hg : ∀ I < n✝, 0 ≤ g I ∧ g I < g (I + 1);  hI : I < n✝;  m : ℕ;  x✝¹ : m ∈ range P.M
        --> x✝ : n ∈ range P.M
        --> ⊢ C2 (fun x_1 => -(dc P.l 0 x m * dc P.l 0 y n * P.dd.F x_1 m n)) (g I) (g (I + 1)) (P.dd.FB N (g I) (g (I + 1)) m n 2)
        · obtain ⟨_, _, h1, h2, h3⟩ := sm m n
          --> w✝¹ w✝ : ℝ → ℝ;  h1 : ∀ (x : ℝ), HasDerivAt (fun x => P.dd.F x m n) (w✝¹ x) x
          --> h2 : ∀ (x : ℝ), HasDerivAt w✝¹ (w✝ x) x
          --> h3 : ∀ (x : ℝ), g I ≤ x → x ≤ g (I + 1) → |(fun x => P.dd.F x m n) x| ≤ P.dd.FB N (g I) (g (I + 1)) m n 0 ∧ |w✝¹ x| ≤ P.dd.FB N (g I) (g (I + 1)) m n 1 ∧ |w✝ x| ≤ P.dd.FB N (g I) (g (I + 1)) m n 2
          exact ⟨_, _, fun t => ((h1 t).const_mul _).neg, fun t => ((h2 t).const_mul _).neg,
            fun t u v => (neg_le_abs _).trans ((abs_mul_le (cc m n) (h3 t u v).2.2).trans_eq (one_mul _))⟩)
      (add_nonneg (by simp) (sum_nonneg fun m _ => sum_nonneg fun n _ => (sm m n).nonneg g1.le)) (fun e => node K g I (k + e)) (fun _ => cell K g I)
      (e0 ▸ mono (Nat.zero_le k)) u v (e1 ▸ mono hk) fun _ _ => le_of_eq (by simp only [cell, node]; push_cast; /-> x✝ : x✝¹ < 2  ⊢ (g I + (↑k + 1) * ((g (I + 1) - g I) / ↑K) - (g I + (↑k + 0) * ((g (I + 1) - g I) / ↑K))) ^ 2 / 8 = ((g (I + 1) - g I) / ↑K) ^ 2 / 8 -/ ring)
    --> e : ℕ;  he : e < 2;  c : ℕ;  hc : c < 2
    let S := P.at' K g I (k + e) c
    obtain ⟨i, hi, c1, h1, w0, l1⟩ := S.cover (fun i hi => (hA i hi).2) hz le_rfl x0 x1 y
    --> i : ℕ;  hi : i < nz + 1;  c1 : ℕ;  h1 : c1 < 2;  w0 : 0 ≤ w i
    --> l1 : S.val (↑c1 * (4 / 3 * w i)) 0 (h * ↑(p i) - y) (h * ↑(p i)) y - (S.M4 0 12 + 0 * S.M4 1 400) * w i ^ 2 ≤ S.val 0 0 (x - y) x y
    obtain ⟨j, hj, c2, h2, -, l2⟩ := S.swap.cover (fun i hi => (hA i hi).2) hz (v := c1 * (4 / 3 * w i)) (by positivity) y0 y1 (h * p i)
    --> j : ℕ;  hj : j < nz + 1;  c2 : ℕ;  h2 : c2 < 2
    --> l2 : S.swap.val (↑c2 * (4 / 3 * w j)) (↑c1 * (4 / 3 * w i)) (h * ↑(p j) - h * ↑(p i)) (h * ↑(p j)) (h * ↑(p i)) - (S.swap.M4 0 12 + ↑c1 * (4 / 3 * w i) * S.swap.M4 1 400) * w j ^ 2 ≤ S.swap.val 0 (↑c1 * (4 / 3 * w i)) (y - h * ↑(p i)) y (h * ↑(p i))
    have nr := near I hI (k + e) (by omega) c hc i hi c1 h1 j hj c2 h2
    --> nr : P.Mt N (g I) (g (I + 1)) * cell K g I ^ 2 + (P.at' K g I (k + e) c).M4 0 12 * w i ^ 2 + ((P.at' K g I (k + e) c).swap.M4 0 12 + ↑c1 * (4 / 3 * w i) * (P.at' K g I (k + e) c).swap.M4 1 400) * w j ^ 2 ≤ (P.at' K g I (k + e) c).val (↑c1 * (4 / 3 * w i)) (↑c2 * (4 / 3 * w j)) (h * ↑(p i - p j + (p j - p i))) (h * ↑(p i)) (h * ↑(p j))
    have e2 : (h * ((p i - p j + (p j - p i) : ℕ) : ℝ)) ^ 2 = (h * p i - h * p j) ^ 2 := by
      rcases le_total (p i) (p j) with o | o <;> simp only [Nat.sub_eq_zero_of_le o, Nat.cast_add, Nat.cast_sub o, Nat.cast_zero] <;> ring
    rw [show ∀ u v z w, S.val u v (h * ((p i - p j + (p j - p i) : ℕ) : ℝ)) z w = S.val u v (h * p i - h * p j) z w by simp only [Slice.val, Slice.gs, gd, e2, implies_true]] at nr
    --> nr : … ≤ S.val (↑c1 * (4 / 3 * w i)) (↑c2 * (4 / 3 * w j)) (h * ↑(p i) - h * ↑(p j)) (h * ↑(p i)) (h * ↑(p j))
    rw [S.val_swap, S.val_swap] at l2
    --> l2 : S.val (↑c1 * (4 / 3 * w i)) (↑c2 * (4 / 3 * w j)) (h * ↑(p i) - h * ↑(p j)) (h * ↑(p i)) (h * ↑(p j)) - … ≤ S.val (↑c1 * (4 / 3 * w i)) 0 (h * ↑(p i) - y) (h * ↑(p i)) y
    refine le_trans ?_ (low.trans_eq (by rw [val, gs, z2_eq]; congr 1 <;> sums)); rw [sum_const_zero, zero_add, sub_nonneg]
    refine le_of_le_of_eq (b := S.val 0 0 (x - y) x y) (by linarith) ?_
    rw [mul_add (c * _ : ℝ), add_sub_add_comm]; simp only [Slice.val, add_zero, zero_mul, sub_zero]; simp only [S, at', slice, Slice.gs, gd, hp, if_true, neg_mul]; congr 1 <;> sums
  --> h1 : g n ≤ t
  · have T0 : 0 < g n := by have := hg.2.2.2 (n - 1) (by have := hg.1; omega); rw [Nat.sub_add_cancel hg.1] at this; /-> this : 0 ≤ g (n - 1) ∧ g (n - 1) < g n -/ linarith
    generalize g n = T at *
    --> T : ℝ;  far : P.Far T j0 i0;  h1 : T ≤ t;  T0 : 0 < T
    refine add_nonneg (pos _ _ fun _ _ => (exp_pos _).le) ((mul_nonneg far.2 (exp_pos (-P.c j0 i0 * t)).le).trans ?_)
    --> ⊢ (∑ m ∈ range P.M, ∑ n ∈ range P.M, ∑ j ∈ range P.J, ∑ i ∈ range P.L, ∑ p ∈ range 3, if m = 0 ∧ n = 0 ∧ p = 0 ∧ j = j0 ∧ i = i0 then P.C p m n j i else -|P.C p m n j i| * (T ^ p * rexp (-(P.c j i - P.c j0 i0) * T))) * rexp (-P.c j0 i0 * t) ≤ z2 P.l P.M P.M (P.F t) 0 0 x y
    have e : z2 P.l P.M P.M (P.F t) 0 0 x y = ∑ m ∈ range P.M, ∑ n ∈ range P.M, ∑ j ∈ range P.J, ∑ i ∈ range P.L, ∑ p ∈ range 3,
        P.C p m n j i * (t ^ p * exp (-P.c j i * t)) * (dc P.l 0 x m * dc P.l 0 y n) := by
      simp only [z2_eq, F, es, sum_range_succ, range_zero, sum_empty, zero_add]; sums
    rw [e]; simp only [sum_mul]
    refine sum_le_sum fun m hm => sum_le_sum fun n hn => sum_le_sum fun j hj => sum_le_sum fun i hi => sum_le_sum fun p hp => ?_
    --> hg : Grid n✝ K g;  hz : ZGrid P.l h nz p✝ w;  near : P.Near N n✝ K nz g w h p✝;  m : ℕ
    --> hm : m ∈ range P.M;  hn : n ∈ range P.M;  j : ℕ;  hj : j ∈ range P.J;  i : ℕ;  hi : i ∈ range P.L
    --> p : ℕ;  hp : p ∈ range 3
    --> ⊢ (if … then P.C p m n j i else …) * rexp (-P.c j0 i0 * t) ≤ P.C p m n j i * (t ^ p * rexp (-P.c j i * t)) * (dc P.l 0 x m * dc P.l 0 y n)
    rw [mem_range] at hm hn hj hi hp
    --> hm : m < P.M;  hn : n < P.M;  hj : j < P.J;  hi : i < P.L;  hp : p < 3
    split_ifs with h
    --> hz : ZGrid P.l h✝ nz p✝ w;  near : P.Near N n✝ K nz g w h✝ p✝
    --> h : m = 0 ∧ n = 0 ∧ p = 0 ∧ j = j0 ∧ i = i0  ⊢ P.C p m n j i * rexp (-P.c j0 i0 * t) ≤ …
    · obtain ⟨rfl, rfl, rfl, rfl, rfl⟩ := h; /-> h : ℝ;  p : ℕ → ℕ;  hg : Grid n K g;  hz : ZGrid P.l h nz p w;  near : P.Near N n K nz g w h p;  hm hn : 0 < P.M;  hp : 0 < 3;  far : P.Far T j i  ⊢ P.C 0 0 0 j i * rexp (-P.c j i * t) ≤ P.C 0 0 0 j i * (t ^ 0 * rexp (-P.c j i * t)) * (dc P.l 0 x 0 * dc P.l 0 y 0) -/ simp [dc, tb, km]
    --> hz : ZGrid P.l h✝ nz p✝ w;  near : P.Near N n✝ K nz g w h✝ p✝
    --> h : ¬(m = 0 ∧ n = 0 ∧ p = 0 ∧ j = j0 ∧ i = i0)  ⊢ … * rexp (-P.c j0 i0 * t) ≤ …
    have key (h : t ^ p * exp (-P.c j i * t) ≤ T ^ p * exp (-(P.c j i - P.c j0 i0) * T) * exp (-P.c j0 i0 * t)) :=
      neg_le_of_abs_le (abs_mul_le (abs_mul_le (le_refl |P.C p m n j i|) ((abs_of_nonneg (by positivity)).trans_le h)) (cc m n))
    --> key : t ^ p * rexp (-P.c j i * t) ≤ T ^ p * rexp (-(P.c j i - P.c j0 i0) * T) * rexp (-P.c j0 i0 * t) → -(|P.C p m n j i| * (T ^ p * rexp (-(P.c j i - P.c j0 i0) * T) * rexp (-P.c j0 i0 * t)) * 1) ≤ P.C p m n j i * (t ^ p * rexp (-P.c j i * t)) * (dc P.l 0 x m * dc P.l 0 y n)
    rcases far.1 m hm n hn j hj i hi p hp with ⟨rfl, rfl, rfl⟩ | h | h
    --> p : ℕ → ℕ;  hz : ZGrid P.l h✝ nz p w;  near : P.Near N n✝ K nz g w h✝ p;  hp : 0 < 3
    --> far : P.Far T j i;  h : ¬(m = 0 ∧ n = 0 ∧ 0 = 0 ∧ j = j ∧ i = i)
    --> key : t ^ 0 * rexp (-P.c j i * t) ≤ T ^ 0 * rexp (-(P.c j i - P.c j i) * T) * rexp (-P.c j i * t) → -(|P.C 0 m n j i| * (T ^ 0 * rexp (-(P.c j i - P.c j i) * T) * rexp (-P.c j i * t)) * 1) ≤ P.C 0 m n j i * (t ^ 0 * rexp (-P.c j i * t)) * (dc P.l 0 x m * dc P.l 0 y n)
    --> ⊢ -|P.C 0 m n j i| * (T ^ 0 * rexp (-(P.c j i - P.c j i) * T)) * rexp (-P.c j i * t) ≤ P.C 0 m n j i * (t ^ 0 * rexp (-P.c j i * t)) * (dc P.l 0 x m * dc P.l 0 y n)
    · linarith [key (by simp)]
    --> hz : ZGrid P.l h✝¹ nz p✝ w;  near : P.Near N n✝ K nz g w h✝¹ p✝;  h : 2 ≤ (P.c j i - P.c j0 i0) * T
    · refine le_of_eq_of_le (by ring) (key ?_)
      --> ⊢ t ^ p * rexp (-P.c j i * t) ≤ T ^ p * rexp (-(P.c j i - P.c j0 i0) * T) * rexp (-P.c j0 i0 * t)
      obtain ⟨s, rfl⟩ : ∃ s, t = T * (s + 1) := ⟨t / T - 1, by field_simp; /-> ⊢ t = t - T + T -/ ring⟩
      --> ⊢ (T * (s + 1)) ^ p * rexp (-P.c j i * (T * (s + 1))) ≤ … * rexp (-P.c j0 i0 * (T * (s + 1)))
      have s0 : 0 ≤ s := by nlinarith
      have p2 : (p : ℝ) ≤ 2 := by exact_mod_cast (by omega : p ≤ 2)
      calc _ ≤ (T * exp s) ^ p * exp (-P.c j i * (T * (s + 1))) := by gcongr; /-> ⊢ s + 1 ≤ rexp s -/ exact add_one_le_exp s
        _ ≤ _ := by
          rw [mul_pow, ← exp_nat_mul, mul_assoc, mul_assoc, ← exp_add, ← exp_add]; gcongr _ * exp ?_
          --> ⊢ ↑p * s + -P.c j i * (T * (s + 1)) ≤ -(P.c j i - P.c j0 i0) * T + -P.c j0 i0 * (T * (s + 1))
          nlinarith [mul_nonneg s0 (sub_nonneg.2 (p2.trans h))]
    --> hz : ZGrid P.l h✝¹ nz p✝ w;  near : P.Near N n✝ K nz g w h✝¹ p✝;  h : P.C p m n j i = 0
    · simp [h]
end PairFn

end Film
end

/-! ## Smooth functions of all the electrons, and integration by parts -/
noncomputable section
namespace Film
open MeasureTheory Real Finset Filter Topology
variable {N : ℕ}

def ofS (y : Space) : P3 := ((y 0, y 1), y 2)
def toS (y : P3) : Space := !₂[y.1.1, y.1.2, y.2]
/-- Moves electron `i` to `y`. -/
def up (i : Fin N) (x : Cf N) (y : P3) : Cf N := Function.update x i (toS y)
@[simp] theorem ofS_toS (y : P3) : ofS (toS y) = y := by simp [ofS, toS]
@[simp] theorem toS_ofS (y : Space) : toS (ofS y) = y := by ext k; /-> k : Fin 3  ⊢ (toS (ofS y)).ofLp k = y.ofLp k -/ fin_cases k <;> simp [ofS, toS]
@[fun_prop] theorem smooth_ofS : ContDiff ℝ (⊤ : ℕ∞) ofS := by unfold ofS; /-> ⊢ ContDiff ℝ ↑⊤ fun y => ((y.ofLp 0, y.ofLp 1), y.ofLp 2) -/ fun_prop
@[fun_prop] theorem smooth_toS : ContDiff ℝ (⊤ : ℕ∞) toS := by
  rw [contDiff_euclidean]; intro k; /-> k : Fin 3  ⊢ ContDiff ℝ ↑⊤ fun x => (toS x).ofLp k -/ fin_cases k <;> simp [toS] <;> fun_prop
@[fun_prop] theorem continuous_ofS : Continuous ofS := smooth_ofS.continuous
@[fun_prop] theorem continuous_toS : Continuous toS := smooth_toS.continuous
@[fun_prop] theorem continuous_up {A : Type*} [TopologicalSpace A] (i : Fin N) {f : A → Cf N} {g : A → P3} (h : Continuous f) (k : Continuous g) :
    Continuous fun a => up i (f a) (g a) := h.update i (by fun_prop)
@[simp] theorem up_self (i : Fin N) (x : Cf N) (y : P3) : up i x y i = toS y := by simp [up]
theorem up_ne {i j : Fin N} (h : j ≠ i) (x : Cf N) (y : P3) : up i x y j = x j := by simp [up, h]
@[simp] theorem up_up (i : Fin N) (x : Cf N) (y z : P3) : up i (up i x y) z = up i x z := by simp [up]
@[simp] theorem up_same (i : Fin N) (x : Cf N) : up i x (ofS (x i)) = x := by simp [up]
theorem up_eq (i : Fin N) (x : Cf N) (y : P3) : up i x y = x + Pi.single i (toS (y - ofS (x i))) := by
  ext j k; by_cases h : j = i
  --> j : Fin N;  k : Fin 3;  h : j = i
  --> ⊢ (up i x y j).ofLp k = ((x + Pi.single i (toS (y - ofS (x i)))) j).ofLp k
  · subst h; /-> ⊢ (up j x y j).ofLp k = ((x + Pi.single j (toS (y - ofS (x j)))) j).ofLp k -/ fin_cases k <;> simp [toS, ofS]
  --> j : Fin N;  k : Fin 3;  h : ¬j = i
  --> ⊢ (up i x y j).ofLp k = ((x + Pi.single i (toS (y - ofS (x i)))) j).ofLp k
  · simp [up, h]

theorem sw_mp (i : Fin N) : MeasurePreserving fun p : Cf N × P3 => (up i p.1 p.2, ofS (p.1 i)) := by
  simp only [up_eq]
  --> ⊢ MeasurePreserving (fun p => (p.1 + Pi.single i (toS (p.2 - ofS (p.1 i))), ofS (p.1 i))) volume volume
  exact swap_mp (ι := fun y => (Pi.single i (toS y) : Cf N)) (L := fun x => ofS (x i)) ((continuous_single (A := fun _ => Space) i).comp continuous_toS) (by fun_prop) fun x w => by
    --> x : Fin N → Space;  w : P3  ⊢ ofS ((x + Pi.single i (toS w)) i) = ofS (x i) + w
    ext <;> simp [ofS, toS]

theorem line_zero {F : Cf N → ℝ} (hF : Integrable F) (v : Cf N) {L : Cf N → ℝ} (hL : Continuous L) (e : ∀ x (t : ℝ), L (x + t • v) = L x + t)
    (h : ∀ x, L x = 0 → ∫ t : ℝ, F (x + t • v) = 0) : HasI F 0 := by
  have k : HasI ((Set.Icc (0:ℝ) 1).indicator fun _ => (1:ℝ)) 1 :=
    ⟨(integrable_indicator_iff measurableSet_Icc).2 (by simp), by simp⟩
  --> k : HasI ((Set.Icc 0 1).indicator fun x => 1) 1
  have := (((hasI hF).prod k).comp (swap_mp (ι := fun t : ℝ => t • v) (by fun_prop) hL e)).left.unique HasI.zero fun x => by
    --> x : Cf N
    --> ⊢ ∫ (b : ℝ), F ((x, b).1 + ((x, b).2 - L (x, b).1) • v, L (x, b).1).1 * (Set.Icc 0 1).indicator (fun x => 1) ((x, b).1 + ((x, b).2 - L (x, b).1) • v, L (x, b).1).2 = 0
    simp only [integral_mul_const, show ∀ t : ℝ, x + (t - L x) • v = x + (-L x) • v + t • v from fun t => by module]
    --> ⊢ (∫ (a : ℝ), F (x + -L x • v + a • v)) * (Set.Icc 0 1).indicator (fun x => 1) (L x) = 0
    rw [h _ (by rw [e]; ring), zero_mul]
  --> this : (∫ (x : Cf N), F x) * 1 = 0
  exact ⟨hF, by simpa using this⟩

def SMa (N : ℕ) : Subalgebra ℝ (Cf N → ℝ) where
  carrier := {f | ContDiff ℝ (⊤ : ℕ∞) f}
  mul_mem' {f g} a b := by rw [Set.mem_setOf_eq] at *; /-> a : ContDiff ℝ (↑⊤) f;  b : ContDiff ℝ (↑⊤) g  ⊢ ContDiff ℝ (↑⊤) (f * g) -/ exact a.mul b
  add_mem' {f g} a b := by rw [Set.mem_setOf_eq] at *; /-> a : ContDiff ℝ (↑⊤) f;  b : ContDiff ℝ (↑⊤) g  ⊢ ContDiff ℝ (↑⊤) (f + g) -/ exact a.add b
  algebraMap_mem' _ := by rw [Set.mem_setOf_eq]; /-> ⊢ ContDiff ℝ (↑⊤) ((algebraMap ℝ (Cf N → ℝ)) x✝) -/ exact contDiff_const
/-- The algebra of smooth functions. -/
def SM (N : ℕ) := ↥(SMa N)
instance : CommRing (SM N) := inferInstanceAs (CommRing (SMa N))
instance : Algebra ℝ (SM N) := inferInstanceAs (Algebra ℝ (SMa N))
def SM.mk (f : Cf N → ℝ) (h : ContDiff ℝ (⊤ : ℕ∞) f) : SM N := (⟨f, h⟩ : SMa N)
def SM.ev (f : SM N) : Cf N → ℝ := (show SMa N from f).1
instance : CoeFun (SM N) fun _ => Cf N → ℝ := ⟨SM.ev⟩

section
variable (f g : SM N) (x : Cf N)
@[fun_prop] theorem SM.smooth : ContDiff ℝ (⊤ : ℕ∞) f.ev := (show SMa N from f).2
@[fun_prop] theorem SM.cont : Continuous f.ev := f.smooth.continuous
@[ext] theorem SM.ext {f g : SM N} (h : ∀ x, f x = g x) : f = g := Subtype.ext (funext h)
@[simp] theorem ev_mk (f : Cf N → ℝ) (h) : (SM.mk f h) x = f x := rfl
@[simp] theorem ev_add : (f + g) x = f x + g x := rfl
@[simp] theorem ev_sub : (f - g) x = f x - g x := rfl
@[simp] theorem ev_neg : (-f) x = -f x := rfl
@[simp] theorem ev_mul : (f * g) x = f x * g x := rfl
@[simp] theorem ev_smul (c : ℝ) : (c • f) x = c * f x := rfl
@[simp] theorem ev_zero : (0 : SM N) x = 0 := rfl
@[simp] theorem ev_one : (1 : SM N) x = 1 := rfl
@[simp] theorem ev_sum {ι : Type*} (s : Finset ι) (f : ι → SM N) : (∑ i ∈ s, f i) x = ∑ i ∈ s, f i x :=
  map_sum (⟨⟨fun f : SM N => f x, rfl⟩, fun _ _ => rfl⟩ : SM N →+ ℝ) f s
end

def dir (i : Fin N) (k : Fin 3) : Cf N := Pi.single i (EuclideanSpace.single k 1)
theorem dir_apply (i j : Fin N) (k m : Fin 3) : dir i k j m = if j = i ∧ m = k then 1 else 0 := by
  by_cases h : j = i <;> simp [dir, h]
def pd (i : Fin N) (k : Fin 3) (f : SM N) : SM N :=
  SM.mk (fun x => fderiv ℝ f.ev x (dir i k)) ((f.smooth.fderiv_right (m := (⊤ : ℕ∞)) (by simp)).clm_apply contDiff_const)

section
variable (i j : Fin N) (k m : Fin 3) (f g : SM N) (x : Cf N)
theorem pd_line (t : ℝ) : HasDerivAt (fun t : ℝ => f (x + t • dir i k)) (pd i k f (x + t • dir i k)) t := by
  have := (f.smooth.differentiable (by simp) _).hasFDerivAt.comp_hasDerivAt t (((hasDerivAt_id' t).smul_const (dir i k)).const_add x)
  --> this : HasDerivAt (f.ev ∘ fun x_1 => x + x_1 • dir i k) ((fderiv ℝ f.ev (x + t • dir i k)) (1 • dir i k)) t
  rw [one_smul] at this; /-> this : HasDerivAt (f.ev ∘ fun x_1 => x + x_1 • dir i k) ((fderiv ℝ f.ev (x + t • dir i k)) (dir i k)) t -/ exact this
theorem pd_line0 : HasDerivAt (fun t : ℝ => f (x + t • dir i k)) (pd i k f x) 0 := by simpa using pd_line i k f x 0
theorem pd_of {i : Fin N} {k : Fin 3} {f : SM N} {x : Cf N} {v : ℝ} (h : HasDerivAt (fun t : ℝ => f (x + t • dir i k)) v 0) : pd i k f x = v :=
  (pd_line0 i k f x).unique h
@[simp] theorem pd_add : pd i k (f + g) = pd i k f + pd i k g := SM.ext fun x => pd_of ((pd_line0 i k f x).add (pd_line0 i k g x))
@[simp] theorem pd_sub : pd i k (f - g) = pd i k f - pd i k g := SM.ext fun x => pd_of ((pd_line0 i k f x).sub (pd_line0 i k g x))
@[simp] theorem pd_smul (c : ℝ) : pd i k (c • f) = c • pd i k f := SM.ext fun x => pd_of ((pd_line0 i k f x).const_mul c)
@[simp] theorem pd_zero : pd i k (0 : SM N) = 0 := SM.ext fun x => pd_of (hasDerivAt_const _ _)
@[simp] theorem pd_one : pd i k (1 : SM N) = 0 := SM.ext fun x => pd_of (hasDerivAt_const _ _)
@[simp] theorem pd_mul : pd i k (f * g) = pd i k f * g + f * pd i k g :=
  SM.ext fun x => pd_of (by simpa using (pd_line0 i k f x).fun_mul (pd_line0 i k g x))
@[simp] theorem pd_sum {ι : Type*} (s : Finset ι) (f : ι → SM N) : pd i k (∑ a ∈ s, f a) = ∑ a ∈ s, pd i k (f a) :=
  map_sum (⟨⟨pd i k, pd_zero i k⟩, pd_add i k⟩ : SM N →+ SM N) f s
theorem pd_comm : pd i k (pd j m f) = pd j m (pd i k f) := by
  ext x
  --> x : Cf N  ⊢ (pd i k (pd j m f)).ev x = (pd j m (pd i k f)).ev x
  have d := (f.smooth.fderiv_right (m := (⊤ : ℕ∞)) (by simp)).differentiable (by simp) x
  --> d : DifferentiableAt ℝ (fderiv ℝ f.ev) x
  change fderiv ℝ (fun x => fderiv ℝ f.ev x _) x _ = fderiv ℝ (fun x => fderiv ℝ f.ev x _) x _
  --> ⊢ (fderiv ℝ (fun x => (fderiv ℝ f.ev x) (dir j m)) x) (dir i k) = (fderiv ℝ (fun x => (fderiv ℝ f.ev x) (dir i k)) x) (dir j m)
  simp only [fderiv_clm_apply d (differentiableAt_const _)]
  --> ⊢ (fderiv ℝ f.ev x ∘SL fderiv ℝ (fun x => dir j m) x + (fderiv ℝ (fderiv ℝ f.ev) x).flip (dir j m)) (dir i k) = (fderiv ℝ f.ev x ∘SL fderiv ℝ (fun x => dir i k) x + (fderiv ℝ (fderiv ℝ f.ev) x).flip (dir i k)) (dir j m)
  simpa using (f.smooth.contDiffAt (x := x)).isSymmSndFDerivAt (by simpa using WithTop.coe_le_coe.2 (le_top (a := (2 : ℕ∞)))) (dir i k) (dir j m)
end

def CS (f : SM N) : Prop := HasCompactSupport f.ev
section
variable {f g : SM N}
theorem CS.add (h : CS f) (k : CS g) : CS (f + g) := HasCompactSupport.add h k
theorem CS.sub (h : CS f) (k : CS g) : CS (f - g) := HasCompactSupport.sub h k
theorem CS.mul (g : SM N) (h : CS f) : CS (g * f) := HasCompactSupport.mul_left h
theorem CS.mul' (g : SM N) (h : CS f) : CS (f * g) := HasCompactSupport.mul_right h
theorem CS.smul (c : ℝ) (h : CS f) : CS (c • f) := HasCompactSupport.mul_left (f := fun _ => c) h
theorem CS.zero : CS (0 : SM N) := HasCompactSupport.zero
theorem CS.sum {ι : Type*} (s : Finset ι) {f : ι → SM N} (h : ∀ i, CS (f i)) : CS (∑ i ∈ s, f i) :=
  Finset.sum_induction _ CS (fun _ _ => CS.add) CS.zero fun i _ => h i
theorem CS.pd (i : Fin N) (k : Fin 3) (h : CS f) : CS (pd i k f) := HasCompactSupport.fderiv_apply ℝ h _
theorem CS.bi (h : CS f) : BI f.ev := BI.of_compact f.cont h
end

/-- The inner product, and the same with a weight. -/
def ip (f g : SM N) : ℝ := ∫ x, f x * g x
def ipw (V : Cf N → ℝ) (f g : SM N) : ℝ := ∫ x, V x * (f x * g x)
theorem CS.ip {g : SM N} (f : SM N) (h : CS g) : HasI (fun x => f x * g x) (ip f g) := hasI (h.mul f).bi.2
theorem CS.ipw {g : SM N} {V : Cf N → ℝ} (hV : BM V) (f : SM N) (h : CS g) : HasI (fun x => V x * (f x * g x)) (ipw V f g) := hasI (hV.int (h.mul f).bi.2)
theorem ip_comm (f g : SM N) : ip f g = ip g f := by simp only [ip, mul_comm]
theorem ip_nonneg (f : SM N) : 0 ≤ ip f f := integral_nonneg fun _ => mul_self_nonneg _
def kin (f g : SM N) : ℝ := 1 / 2 * ∑ i, ∑ k, ip (pd i k f) (pd i k g)
/-- The quadratic form of the Hamiltonian with the potential `V`. -/
def Qf (V : Cf N → ℝ) (f g : SM N) : ℝ := kin f g + ipw V f g
theorem CS.kin {g : SM N} (f : SM N) (h : CS g) : HasI (fun x => 1 / 2 * ∑ i, ∑ k, Film.pd i k f x * Film.pd i k g x) (kin f g) :=
  (HasI.sum _ fun i _ => HasI.sum _ fun k _ => (h.pd i k).ip _).mul _
theorem CS.Qf {g : SM N} {V : Cf N → ℝ} (hV : BM V) (f : SM N) (h : CS g) :
    HasI (fun x => 1 / 2 * (∑ i, ∑ k, Film.pd i k f x * Film.pd i k g x) + V x * (f x * g x)) (Qf V f g) := (h.kin f).add (h.ipw hV f)
theorem Qf_comm (V : Cf N → ℝ) (f g : SM N) : Qf V f g = Qf V g f := by simp only [Qf, kin, ip, ipw, mul_comm]

def box (l z : ℝ) : ℝ := (Set.Ioc 0 l).indicator (fun _ => 1) z
theorem box_cases (l z : ℝ) : (box l z = 1 ∧ 0 ≤ z ∧ z ≤ l) ∨ (box l z = 0 ∧ (z ≤ 0 ∨ l ≤ z)) := by
  by_cases h : z ∈ Set.Ioc 0 l
  --> h : z ∈ Set.Ioc 0 l
  · exact .inl ⟨by simp [box, h], h.1.le, h.2⟩
  --> h : z ∉ Set.Ioc 0 l
  · exact .inr ⟨by simp [box, h], by contrapose! h; /-> h : 0 < z ∧ z < l  ⊢ z ∈ Set.Ioc 0 l -/ exact ⟨h.1, h.2.le⟩⟩
theorem box_bm (l : ℝ) : BM (box l) :=
  ⟨measurable_const.indicator measurableSet_Ioc, 1, fun z => by rcases box_cases l z with h | h <;> simp [h.1]⟩
theorem box_int {l : ℝ} (hl : 0 < l) {f : ℝ → ℝ} (h : Continuous f) : HasI (fun z => box l z * f z) (∫ z in 0..l, f z) :=
  HasI.congr (f := (Set.Ioc 0 l).indicator f) ⟨(integrable_indicator_iff measurableSet_Ioc).2 h.integrableOn_Ioc, integral_indicator measurableSet_Ioc⟩
    (fun z => by simp [box, Set.indicator]) (intervalIntegral.integral_of_le hl.le).symm

theorem line_int {f : SM N} (h : CS f) (i : Fin N) (k : Fin 3) (x : Cf N) : HasI (fun t : ℝ => pd i k f (x + t • dir i k)) 0 := by
  have e : IsClosedEmbedding fun t : ℝ => x + t • dir i k :=
    Function.LeftInverse.isClosedEmbedding (f := fun y : Cf N => y i k - x i k) (fun t => by simp [dir_apply]) (by fun_prop) (by fun_prop)
  have I {f : SM N} (h : CS f) : Integrable fun t : ℝ => f (x + t • dir i k) :=
    Continuous.integrable_of_hasCompactSupport (by fun_prop) (HasCompactSupport.comp_isClosedEmbedding h e)
  exact ⟨I (h.pd i k), integral_eq_zero_of_hasDerivAt_of_integrable (pd_line i k f x) (I (h.pd i k)) (I h)⟩

theorem CS.null {f : SM N} (h : CS f) (i : Fin N) (k : Fin 3) : HasI (Film.pd i k f).ev 0 :=
  line_zero (h.pd i k).bi.2 (dir i k) (L := fun x => x i k) (by fun_prop) (by simp [dir_apply]) fun x _ => (line_int h i k x).2

/-- A weight that is constant except for jumps where an electron crosses a wall of the box. -/
structure Wall (l : ℝ) (Θ : Cf N → ℝ) : Prop where
  bm : BM Θ
  null : ∀ i k (f : SM N), CS f → (k = 2 → ∀ x : Cf N, x i 2 = 0 ∨ x i 2 = l → f x = 0) → HasI (fun x => Θ x * pd i k f x) 0

theorem Wall.one (l : ℝ) : Wall l fun _ : Cf N => 1 := ⟨BM.const 1, fun i k f h _ => by simpa using h.null i k⟩

theorem Wall.two {l : ℝ} (hl : 0 < l) (a b : Fin N) : Wall l fun x : Cf N => box l (x a 2) * box l (x b 2) := by
  have bm : BM fun x : Cf N => box l (x a 2) * box l (x b 2) := ((box_bm l).comp (by fun_prop)).mul ((box_bm l).comp (by fun_prop))
  refine ⟨bm, fun i k f h w => line_zero (bm.int (h.pd i k).bi.2) (dir i k) (L := fun x => x i k) (by fun_prop) (by simp [dir_apply]) fun x hx => ?_⟩
  --> i : Fin N;  k : Fin 3;  f : SM N;  h : CS f
  --> w : k = 2 → ∀ (x : Cf N), (x i).ofLp 2 = 0 ∨ (x i).ofLp 2 = l → f.ev x = 0;  x : Cf N
  --> hx : (x i).ofLp k = 0
  --> ⊢ ∫ (t : ℝ), box l (((x + t • dir i k) a).ofLp 2) * box l (((x + t • dir i k) b).ofLp 2) * (pd i k f).ev (x + t • dir i k) = 0
  by_cases hk : k = 2
  --> hk : k = 2
  · subst hk
    --> w : 2 = 2 → ∀ (x : Cf N), (x i).ofLp 2 = 0 ∨ (x i).ofLp 2 = l → f.ev x = 0;  hx : (x i).ofLp 2 = 0
    --> ⊢ ∫ (t : ℝ), box l (((x + t • dir i 2) a).ofLp 2) * box l (((x + t • dir i 2) b).ofLp 2) * (pd i 2 f).ev (x + t • dir i 2) = 0
    have e (a : Fin N) : ∃ A B, ∀ t : ℝ, box l ((x + t • dir i 2) a 2) = A + B * box l t := by
      by_cases h : a = i
      --> h : a = i
      · exact ⟨0, 1, by simp [dir_apply, h, hx]⟩
      --> h : ¬a = i
      · exact ⟨box l (x a 2), 0, by simp [dir_apply, h]⟩
    obtain ⟨A, B, e1⟩ := e a; obtain ⟨C, D, e2⟩ := e b
    --> A B : ℝ;  e1 : ∀ (t : ℝ), box l (((x + t • dir i 2) a).ofLp 2) = A + B * box l t;  C D : ℝ
    --> e2 : ∀ (t : ℝ), box l (((x + t • dir i 2) b).ofLp 2) = C + D * box l t
    have c : Continuous fun t : ℝ => pd i 2 f (x + t • dir i 2) := by fun_prop
    refine ((((line_int h i 2 x).mul (A * C)).add ((box_int hl c).mul (A * D + B * C + B * D))).congr (fun t => ?_) ?_).2
    --> t : ℝ
    --> ⊢ A * C * (pd i 2 f).ev (x + t • dir i 2) + (A * D + B * C + B * D) * (box l t * (pd i 2 f).ev (x + t • dir i 2)) = …
    · simp only [e1, e2]; /-> ⊢ … = (A + B * box l t) * (C + D * box l t) * (pd i 2 f).ev (x + t • dir i 2) -/ rcases box_cases l t with h | h <;> rw [h.1] <;> ring
    --> ⊢ A * C * 0 + (A * D + B * C + B * D) * ∫ (z : ℝ) in 0..l, (pd i 2 f).ev (x + z • dir i 2) = 0
    · rw [intervalIntegral.integral_eq_sub_of_hasDerivAt (fun t _ => pd_line i 2 f x t) (c.intervalIntegrable _ _),
        w rfl _ (by simp [dir_apply, hx]), w rfl _ (by simp [hx])]; /-> ⊢ A * C * 0 + (A * D + B * C + B * D) * (0 - 0) = 0 -/ ring
  --> hk : ¬k = 2
  · exact (((line_int h i k x).mul (box l (x a 2) * box l (x b 2))).congr (fun t => by simp [dir_apply, Ne.symm hk]) (mul_zero _)).2

theorem Wall.box {l : ℝ} (hl : 0 < l) (a : Fin N) : Wall l fun x : Cf N => box l (x a 2) := by
  convert Wall.two hl a a using 2 with x; /-> x : Cf N  ⊢ Film.box l ((x a).ofLp 2) = Film.box l ((x a).ofLp 2) * Film.box l ((x a).ofLp 2) -/ rcases box_cases l (x a 2) with h | h <;> simp [h.1]

theorem ip_pd {g : SM N} (f : SM N) (h : CS g) (i : Fin N) (k : Fin 3) : ip f (pd i k g) = -ip (pd i k f) g := by
  linarith [((h.mul f).null i k).unique ((h.ip (pd i k f)).add ((h.pd i k).ip f)) (by simp)]

def lap (f : SM N) : SM N := ∑ i, ∑ k, pd i k (pd i k f)
theorem CS.lap {f : SM N} (h : CS f) : CS (lap f) := CS.sum _ fun i => CS.sum _ fun k => (h.pd i k).pd i k
theorem ip_lap0 {g : SM N} (f : SM N) (h : CS g) : ip f (lap g) = ∑ i, ∑ k, ip f (pd i k (pd i k g)) :=
  (h.lap.ip f).unique (HasI.sum _ fun i _ => HasI.sum _ fun k _ => ((h.pd i k).pd i k).ip f) fun x => by simp [lap, mul_sum]
theorem ip_lap {g : SM N} (f : SM N) (h : CS g) : ip f (lap g) = -2 * kin f g := by
  simp only [ip_lap0 f h, ip_pd f (h.pd _ _), kin]; /-> ⊢ ∑ x, ∑ x_1, -ip (pd x x_1 f) (pd x x_1 g) = -2 * (1 / 2 * ∑ i, ∑ k, ip (pd i k f) (pd i k g)) -/ sums

/-- Exchanging two electrons of the same spin multiplies `f` by `s`. -/
def Par (u : ℕ) (s : ℝ) (f : Cf N → ℝ) : Prop := ∀ i j : Fin N, i ≠ j → (i.val < u ↔ j.val < u) → ∀ x, f (x ∘ Equiv.swap i j) = s * f x

def Test (N u : ℕ) : Submodule ℝ (SM N) where
  carrier := {f | CS f ∧ Par u (-1) f.ev}
  add_mem' a b := ⟨a.1.add b.1, fun i j h k x => by simp only [ev_add, a.2 i j h k, b.2 i j h k]; /-> ⊢ -1 * a✝.ev x + -1 * b✝.ev x = -1 * (a✝.ev x + b✝.ev x) -/ ring⟩
  zero_mem' := ⟨CS.zero, fun i j h k x => by simp⟩
  smul_mem' c _ a := ⟨a.1.smul c, fun i j h k x => by simp [a.2 i j h k]⟩

theorem test_mul {u : ℕ} {f g : SM N} (a : Par u 1 g.ev) (b : f ∈ Test N u) : g * f ∈ Test N u :=
  ⟨b.1.mul g, fun i j h k x => by simp [a i j h k, b.2 i j h k]⟩

theorem test_lap {u : ℕ} {f : SM N} (b : f ∈ Test N u) : lap f ∈ Test N u := by
  refine ⟨b.1.lap, fun i j h k x => ?_⟩
  --> i j : Fin N;  h : i ≠ j;  k : ↑i < u ↔ ↑j < u;  x : Fin N → Space
  --> ⊢ (lap f).ev (x ∘ ⇑(Equiv.swap i j)) = -1 * (lap f).ev x
  have b := b.2 i j h k; generalize Equiv.swap i j = σ at b
  --> σ : Equiv.Perm (Fin N);  b : ∀ (x : Fin N → Space), f.ev (x ∘ ⇑σ) = -1 * f.ev x
  --> ⊢ (lap f).ev (x ∘ ⇑σ) = -1 * (lap f).ev x
  have key (f g : SM N) (h : ∀ x, f (x ∘ σ) = -1 * g x) (i : Fin N) (k : Fin 3) (x : Cf N) : pd i k f (x ∘ σ) = -1 * pd (σ i) k g x := by
    refine pd_of (((pd_line0 (σ i) k g x).const_mul (-1)).congr_of_eventuallyEq (.of_forall fun t => ?_))
    --> t : ℝ  ⊢ (fun t => f.ev (x ∘ ⇑σ + t • dir i k)) t = (fun y => -1 * g.ev (x + y • dir (σ i) k)) t
    simp only [← h]; congr 1; ext a m; /-> a : Fin N;  m : Fin 3  ⊢ ((x ∘ ⇑σ + t • dir i k) a).ofLp m = (((x + t • dir (σ i) k) ∘ ⇑σ) a).ofLp m -/ simp [dir_apply]
  simp only [lap, ev_sum, key _ _ (key _ _ b _ _), ← mul_sum]
  --> ⊢ -1 * ∑ i, ∑ i_1, (pd (σ i) i_1 (pd (σ i) i_1 f)).ev x = -1 * ∑ x_1, ∑ i, (pd x_1 i (pd x_1 i f)).ev x
  rw [Equiv.sum_comp σ fun i => ∑ k, pd i k (pd i k f) x]

end Film
end

/-! ## Approximate ground states: a Weyl sequence at the bottom of the spectrum, for any bounded potential -/
noncomputable section
namespace Film
open MeasureTheory Real Finset Filter Topology

section
variable {H T : Type*} [NormedAddCommGroup H] [InnerProductSpace ℝ H] [CompleteSpace H] [AddCommGroup T] [Module ℝ T]

theorem dense_range (ι : T →ₗ[ℝ] H) (P : T →ₗ[ℝ] T)
    (mol : ∀ u, ∀ ε > 0, ∃ C, ∀ φ, ∃ χ w, ‖ι (P χ)‖ ≤ C * ‖ι φ‖ ∧ ‖ι w‖ ^ 2 ≤ inner ℝ (ι φ) (ι (P χ)) ∧
      ‖ι u‖ ^ 2 - ε - ‖ι u‖ * ‖ι φ - ι u‖ ≤ inner ℝ (ι u) (ι w)) (f : H) {δ : ℝ} (hδ : 0 < δ) :
    ∃ u, ∀ φ, |inner ℝ (ι φ) f - inner ℝ (ι φ) (ι (P u))| ≤ ‖ι φ‖ * δ := by
  set K := (LinearMap.range (ι ∘ₗ P)).topologicalClosure
  have mem (φ : T) : ι φ ∈ K := by
    have o := K.sub_starProjection_mem_orthogonal (ι φ)
    --> o : ι φ - K.starProjection (ι φ) ∈ Kᗮ
    have m : ι φ - K.starProjection (ι φ) ∈ (LinearMap.range ι).topologicalClosure :=
      sub_mem (subset_closure ⟨φ, rfl⟩) (Submodule.topologicalClosure_mono (LinearMap.range_comp_le_range P ι) (K.starProjection_apply_mem _))
    suffices ι φ - K.starProjection (ι φ) = 0 by rw [sub_eq_zero.1 this]; /-> this : ι φ - K.starProjection (ι φ) = 0  ⊢ K.starProjection (ι φ) ∈ K -/ exact K.starProjection_apply_mem _
    generalize ι φ - K.starProjection (ι φ) = g at o m
    --> g : H;  o : g ∈ Kᗮ;  m : g ∈ ι.range.topologicalClosure  ⊢ g = 0
    have lim (a b : H → ℝ) (ha : Continuous a) (hb : Continuous b) (h : ∀ φ, a (ι φ) ≤ b (ι φ)) : a g ≤ b g :=
      closure_minimal (by rintro _ ⟨φ, rfl⟩; exact h φ) (isClosed_le ha hb) m
    suffices ‖g‖ ^ 2 ≤ ‖g‖ * ‖g - g‖ by rw [sub_self, norm_zero, mul_zero] at this; /-> this : ‖g‖ ^ 2 ≤ 0 -/ exact norm_eq_zero.1 (by nlinarith)
    exact lim (fun v => ‖v‖ ^ 2) (fun v => ‖v‖ * ‖g - v‖) (by fun_prop) (by fun_prop) fun u => le_of_forall_pos_le_add fun ε he => by
      --> u : T;  ε : ℝ;  he : 0 < ε  ⊢ ‖ι u‖ ^ 2 ≤ ‖ι u‖ * ‖g - ι u‖ + ε
      obtain ⟨C, hC⟩ := mol u ε he
      --> C : ℝ
      --> hC : ∀ (φ : T), ∃ χ w, ‖ι (P χ)‖ ≤ C * ‖ι φ‖ ∧ ‖ι w‖ ^ 2 ≤ inner ℝ (ι φ) (ι (P χ)) ∧ ‖ι u‖ ^ 2 - ε - ‖ι u‖ * ‖ι φ - ι u‖ ≤ inner ℝ (ι u) (ι w)
      have := lim (fun v => ‖ι u‖ ^ 2 - ε - ‖ι u‖ * ‖v - ι u‖) (fun v => ‖ι u‖ * √(‖v - g‖ * (C * ‖v‖))) (by fun_prop) (by fun_prop) fun φ => by
        --> ⊢ ‖ι u‖ ^ 2 - ε - ‖ι u‖ * ‖ι φ - ι u‖ ≤ ‖ι u‖ * √(‖ι φ - g‖ * (C * ‖ι φ‖))
        obtain ⟨χ, w, a, b, c⟩ := hC φ
        --> χ w : T;  a : ‖ι (P χ)‖ ≤ C * ‖ι φ‖;  b : ‖ι w‖ ^ 2 ≤ inner ℝ (ι φ) (ι (P χ))
        --> c : ‖ι u‖ ^ 2 - ε - ‖ι u‖ * ‖ι φ - ι u‖ ≤ inner ℝ (ι u) (ι w)
        refine c.trans ((real_inner_le_norm _ _).trans (mul_le_mul_of_nonneg_left (le_sqrt_of_sq_le (b.trans ?_)) (norm_nonneg _)))
        --> ⊢ inner ℝ (ι φ) (ι (P χ)) ≤ ‖ι φ - g‖ * (C * ‖ι φ‖)
        have := real_inner_le_norm (ι φ - g) (ι (P χ))
        --> this : inner ℝ (ι φ - g) (ι (P χ)) ≤ ‖ι φ - g‖ * ‖ι (P χ)‖
        rw [inner_sub_left, Submodule.inner_left_of_mem_orthogonal (subset_closure ⟨χ, rfl⟩ : ι (P χ) ∈ K) o, sub_zero] at this
        --> this : inner ℝ (ι φ) (ι (P χ)) ≤ ‖ι φ - g‖ * ‖ι (P χ)‖
        exact this.trans (by gcongr)
      --> this : ‖ι u‖ ^ 2 - ε - ‖ι u‖ * ‖g - ι u‖ ≤ ‖ι u‖ * √(‖g - g‖ * (C * ‖g‖))
      simp at this; /-> this : ‖ι u‖ ^ 2 ≤ ‖ι u‖ * ‖g - ι u‖ + ε -/ linarith
  obtain ⟨_, ⟨u, rfl⟩, hu⟩ := Metric.mem_closure_iff.1 (K.starProjection_apply_mem f) δ hδ
  --> u : T;  hu : dist (K.starProjection f) ((ι ∘ₗ P) u) < δ
  refine ⟨u, fun φ => ?_⟩
  --> φ : T
  have := K.sub_starProjection_mem_orthogonal f _ (mem φ)
  --> this : inner ℝ (ι φ) (f - K.starProjection f) = 0
  rw [inner_sub_right, sub_eq_zero] at this
  --> this : inner ℝ (ι φ) f = inner ℝ (ι φ) (K.starProjection f)
  rw [this, ← inner_sub_right]
  --> ⊢ |inner ℝ (ι φ) (K.starProjection f - ι (P u))| ≤ ‖ι φ‖ * δ
  exact (abs_real_inner_le_norm _ _).trans (by gcongr; rw [← dist_eq_norm]; /-> ⊢ dist (K.starProjection f) (ι (P u)) ≤ δ -/ exact hu.le)

theorem weyl_abstract (ι P W : T →ₗ[ℝ] H) (Q : T → T → ℝ) {K : ℝ} (K0 : 0 ≤ K) (hW : ∀ φ, ‖W φ‖ ≤ K * ‖ι φ‖)
    (hQ : ∀ φ χ, Q φ χ = inner ℝ (ι φ) (P χ) + inner ℝ (ι φ) (W χ)) (sym : ∀ φ χ, Q φ χ = Q χ φ) (pos : ∀ φ, 0 ≤ Q φ φ)
    (hP : ∀ φ, ‖ι φ‖ ^ 2 ≤ inner ℝ (ι φ) (P φ)) (low : ∀ ε > 0, ∃ ψ, ‖ι ψ‖ = 1 ∧ Q ψ ψ ≤ ε)
    (den : ∀ f, ∀ δ > 0, ∃ u, ∀ φ, |inner ℝ (ι φ) f - inner ℝ (ι φ) (P u)| ≤ ‖ι φ‖ * δ) {ε : ℝ} (he : 0 < ε) :
    ∃ ψ, ‖ι ψ‖ = 1 ∧ ∀ φ, |Q φ ψ| ≤ ε * ‖ι φ‖ := by
  obtain ⟨δ, d0, d1, d2⟩ : ∃ δ, 0 < δ ∧ δ ≤ 1 / 6 ∧ δ * (2 + 6 * K) ≤ ε :=
    ⟨min (1 / 6) (ε / (2 + 6 * K)), by positivity, min_le_left _ _, (le_div_iff₀ (by positivity)).1 (min_le_right _ _)⟩
  obtain ⟨ψ, n1, q1⟩ := low (δ ^ 2 / (1 + K)) (by positivity)
  --> ψ : T;  n1 : ‖ι ψ‖ = 1;  q1 : Q ψ ψ ≤ δ ^ 2 / (1 + K)
  obtain ⟨u, hu⟩ := den (P ψ + W ψ) δ d0
  --> u : T;  hu : ∀ (φ : T), |inner ℝ (ι φ) (P ψ + W ψ) - inner ℝ (ι φ) (P u)| ≤ ‖ι φ‖ * δ
  simp only [inner_add_right, ← hQ] at hu
  --> hu : ∀ (φ : T), |Q φ ψ - inner ℝ (ι φ) (P u)| ≤ ‖ι φ‖ * δ
  have wb (φ : T) : |inner ℝ (ι φ) (W u)| ≤ ‖ι φ‖ * (K * ‖ι u‖) := (abs_real_inner_le_norm _ _).trans (by gcongr; /-> φ : T  ⊢ ‖W u‖ ≤ K * ‖ι u‖ -/ exact hW u)
  have small : ‖ι u‖ ≤ 3 * δ := by
    have e : Q (u - (1 + K) • ψ) (u - (1 + K) • ψ) = Q u u - (1 + K) * (Q u ψ + Q ψ u) + (1 + K) ^ 2 * Q ψ ψ := by
      simp only [hQ, map_sub, map_smul, inner_sub_left, inner_sub_right, real_inner_smul_left, real_inner_smul_right]; ring
    have a := e ▸ pos (u - (1 + K) • ψ); rw [sym ψ u, hQ u u] at a
    --> a : 0 ≤ inner ℝ (ι u) (P u) + inner ℝ (ι u) (W u) - (1 + K) * (Q u ψ + Q u ψ) + (1 + K) ^ 2 * Q ψ ψ
    rw [le_div_iff₀ (by positivity)] at q1
    --> q1 : Q ψ ψ * (1 + K) ≤ δ ^ 2
    have b : 0 ≤ (1 + K) * (inner ℝ (ι u) (P u) - 2 * Q u ψ + Q ψ ψ * (1 + K)) := by
      linarith [le_of_abs_le (wb u), mul_le_mul_of_nonneg_left (hP u) K0]
    have c := nonneg_of_mul_nonneg_right b (by positivity)
    --> c : 0 ≤ inner ℝ (ι u) (P u) - 2 * Q u ψ + Q ψ ψ * (1 + K)
    have d := neg_le_of_abs_le (hu u); have := hP u
    --> d : -(‖ι u‖ * δ) ≤ Q u ψ - inner ℝ (ι u) (P u);  this : ‖ι u‖ ^ 2 ≤ inner ℝ (ι u) (P u)
    by_contra! h; /-> h : 3 * δ < ‖ι u‖  ⊢ False -/ nlinarith
  have big : 1 / 2 ≤ ‖ι (ψ - u)‖ := by rw [map_sub]; /-> ⊢ 1 / 2 ≤ ‖ι ψ - ι u‖ -/ linarith [norm_sub_norm_le (ι ψ) (ι u)]
  refine ⟨‖ι (ψ - u)‖⁻¹ • (ψ - u), by rw [map_smul, norm_smul, norm_inv, norm_norm, inv_mul_cancel₀ (by positivity)], fun φ => ?_⟩
  --> φ : T  ⊢ |Q φ (‖ι (ψ - u)‖⁻¹ • (ψ - u))| ≤ ε * ‖ι φ‖
  generalize ‖ι (ψ - u)‖ = n at big
  --> n : ℝ;  big : 1 / 2 ≤ n  ⊢ |Q φ (n⁻¹ • (ψ - u))| ≤ ε * ‖ι φ‖
  have e : Q φ (n⁻¹ • (ψ - u)) = (Q φ ψ - inner ℝ (ι φ) (P u) - inner ℝ (ι φ) (W u)) / n := by
    simp only [hQ, map_sub, map_smul, inner_sub_right, real_inner_smul_right]; /-> ⊢ n⁻¹ * (inner ℝ (ι φ) (P ψ) - inner ℝ (ι φ) (P u)) + n⁻¹ * (inner ℝ (ι φ) (W ψ) - inner ℝ (ι φ) (W u)) = (inner ℝ (ι φ) (P ψ) + inner ℝ (ι φ) (W ψ) - inner ℝ (ι φ) (P u) - inner ℝ (ι φ) (W u)) / n -/ ring
  rw [e, abs_div, abs_of_pos (a := n) (by positivity), div_le_iff₀ (by positivity)]
  --> ⊢ |Q φ ψ - inner ℝ (ι φ) (P u) - inner ℝ (ι φ) (W u)| ≤ ε * ‖ι φ‖ * n
  calc _ ≤ ‖ι φ‖ * δ + ‖ι φ‖ * (K * (3 * δ)) := (abs_sub _ _).trans (add_le_add (hu φ) ((wb φ).trans (by gcongr)))
    _ = δ * (2 + 6 * K) * ‖ι φ‖ * (1 / 2) := by ring
    _ ≤ _ := by gcongr
end

variable {N : ℕ}
instance haarCf : (volume : Measure (Cf N)).IsAddHaarMeasure := Measure.pi.isAddHaarMeasure _
instance negCf : (volume : Measure (Cf N)).IsNegInvariant := Measure.pi.isNegInvariant _
theorem BI.l2 {f : Cf N → ℝ} (h : BI f) : MemLp f 2 := (memLp_two_iff_integrable_sq h.2.1).2 (by simpa [pow_two] using h.1.int h.2)
theorem BI.inner {f g : Cf N → ℝ} (h : BI f) (k : BI g) : inner ℝ (h.l2.toLp f) (k.l2.toLp g) = ∫ x, f x * g x := by
  rw [L2.inner_def]; refine integral_congr_ae ?_
  --> ⊢ (fun a => Inner.inner ℝ (↑↑(MemLp.toLp f ⋯) a) (↑↑(MemLp.toLp g ⋯) a)) =ᵐ[volume] fun x => f x * g x
  filter_upwards [h.l2.coeFn_toLp, k.l2.coeFn_toLp] with x a b; /-> x : Cf N;  a : ↑↑(MemLp.toLp f ⋯) x = f x;  b : ↑↑(MemLp.toLp g ⋯) x = g x  ⊢ Inner.inner ℝ (↑↑(MemLp.toLp f ⋯) x) (↑↑(MemLp.toLp g ⋯) x) = f x * g x -/ simp [a, b, mul_comm]
theorem BI.norm {f : Cf N → ℝ} (h : BI f) : ‖h.l2.toLp f‖ = √(∫ x, f x * f x) := by rw [norm_eq_sqrt_real_inner, h.inner h]
def nm (f : SM N) : ℝ := √(ip f f)
theorem nm_nonneg (f : SM N) : 0 ≤ nm f := sqrt_nonneg _
theorem nm_sq (f : SM N) : nm f ^ 2 = ip f f := sq_sqrt (ip_nonneg f)
theorem nm_le {f : SM N} {C : ℝ} (h0 : 0 ≤ C) (h : ip f f ≤ nm f * C) : nm f ≤ C := by rw [← nm_sq] at h; by_contra! k; /-> h : nm f ^ 2 ≤ nm f * C;  k : C < nm f  ⊢ False -/ nlinarith

/-- Convolution. -/
def cv (k f : SM N) (h : CS f) : SM N := SM.mk (convolution k.ev f.ev (ContinuousLinearMap.mul ℝ ℝ))
  (HasCompactSupport.contDiff_convolution_right _ h k.cont.locallyIntegrable f.smooth)

section
variable {k f u : SM N}
theorem cv_apply (h : CS f) (x : Cf N) : cv k f h x = ∫ y, k y * f (x - y) := rfl
theorem cv_comm (hk : CS k) (h : CS f) : cv k f h = cv f k hk := by
  ext x; rw [cv_apply, cv_apply, ← integral_sub_left_eq_self _ volume x]; /-> x : Cf N  ⊢ ∫ (x_1 : Cf N), k.ev (x - x_1) * f.ev (x - (x - x_1)) = ∫ (y : Cf N), f.ev y * k.ev (x - y) -/ simp [mul_comm]
theorem CS.cv (hk : CS k) (h : CS f) : CS (cv k f h) := HasCompactSupport.convolution _ hk h
theorem pd_cv (h : CS f) (i : Fin N) (m : Fin 3) : pd i m (cv k f h) = cv k (pd i m f) (h.pd i m) := by
  ext x
  --> x : Cf N  ⊢ (pd i m (cv k f h)).ev x = (cv k (pd i m f) ⋯).ev x
  have := (HasCompactSupport.hasFDerivAt_convolution_right (μ := volume) (ContinuousLinearMap.mul ℝ ℝ) h k.cont.locallyIntegrable (f.smooth.of_le (by simp)) x).fderiv
  --> this : fderiv ℝ (MeasureTheory.convolution k.ev f.ev (ContinuousLinearMap.mul ℝ ℝ) volume) x = MeasureTheory.convolution k.ev (fderiv ℝ f.ev) (ContinuousLinearMap.precompR (Cf N) (ContinuousLinearMap.mul ℝ ℝ)) volume x
  exact (congrArg (· (dir i m)) this).trans (convolution_precompR_apply _ k.cont.locallyIntegrable (HasCompactSupport.fderiv ℝ h) (f.smooth.continuous_fderiv (by simp)) _ _)
theorem ip_cv (hu : CS u) (hk : CS k) (h : CS f) : HasI (fun y => k y * ∫ x, u x * f (x - y)) (ip u (cv k f h)) :=
  fub2 hu.bi.2 hk.bi.2 (K := fun x y => f (x - y)) (h.bi.1.comp (by fun_prop))
theorem young (hu : CS u) (hk : CS k) (h : CS f) : |ip u (cv k f h)| ≤ nm u * nm f * ∫ y, |k y| := by
  refine (ip_cv hu hk h).abs_le ((hasI hk.bi.2.abs).mul _) fun y => ?_
  --> y : Cf N  ⊢ |k.ev y * ∫ (x : Cf N), u.ev x * f.ev (x - y)| ≤ nm u * nm f * |k.ev y|
  rw [mul_comm]; refine abs_mul_le ?_ le_rfl
  --> ⊢ |∫ (x : Cf N), u.ev x * f.ev (x - y)| ≤ nm u * nm f
  have b := h.bi.comp (measurePreserving_sub_right _ y)
  --> b : BI fun x => f.ev (x - y)
  rw [← hu.bi.inner b]; refine (abs_real_inner_le_norm _ _).trans_eq ?_
  --> ⊢ ‖MemLp.toLp u.ev ⋯‖ * ‖MemLp.toLp (fun x => f.ev (x - y)) ⋯‖ = nm u * nm f
  rw [hu.bi.norm, b.norm, integral_sub_right_eq_self (fun x => f x * f x)]; /-> ⊢ √(∫ (x : Cf N), u.ev x * u.ev x) * √(∫ (x : Cf N), f.ev x * f.ev x ∂volume) = nm u * nm f -/ rfl
end

theorem mollifier {u : SM N} (hu : CS u) {ε : ℝ} (he : 0 < ε) : ∃ k : SM N, CS k ∧ (∫ y, |k y| = 1) ∧ (∀ y, k (-y) = k y) ∧
    (∀ (σ : Equiv.Perm (Fin N)) y, k (y ∘ σ) = k y) ∧ ip u u - ε ≤ ip u (cv k u hu) := by
  obtain ⟨C, hC⟩ := hu.bi.1.2
  --> C : ℝ;  hC : ∀ (x : Cf N), |u.ev x| ≤ C
  have c : Continuous fun y => ∫ x, u x * u (x - y) := continuous_of_dominated (fun y => Continuous.aestronglyMeasurable (by fun_prop))
    (fun y => ae_of_all _ fun x => abs_mul_le le_rfl (hC _)) (hu.bi.2.abs.mul_const C) (ae_of_all _ fun x => by fun_prop)
  obtain ⟨r, r0, hr⟩ := Metric.eventually_nhds_iff.1 ((c.tendsto 0).eventually (lt_mem_nhds (sub_lt_self _ he)))
  --> r : ℝ;  r0 : r > 0
  --> hr : ∀ ⦃y : Cf N⦄, dist y 0 < r → (∫ (x : Cf N), u.ev x * u.ev (x - 0)) - ε < ∫ (x : Cf N), u.ev x * u.ev (x - y)
  let b : ContDiffBump (0 : Space) := ⟨r / 2, r, by positivity, by linarith⟩
  let p : SM N := SM.mk (fun y => ∏ i, b (y i)) (contDiff_prod fun i _ => b.contDiff.comp (by fun_prop))
  have p0 (y) : 0 ≤ p y := prod_nonneg (s := univ) fun i _ => b.nonneg' (y i)
  have ps (y) (h : p y ≠ 0) : dist y 0 < r := (dist_pi_lt_iff r0).2 fun i => by
    --> y : Cf N;  h : p.ev y ≠ 0;  i : Fin N  ⊢ dist (y i) (0 i) < r
    by_contra! k; /-> k : r ≤ dist (y i) (0 i)  ⊢ False -/ exact h (prod_eq_zero (mem_univ i) (b.zero_of_le_dist k))
  have pc : CS p := HasCompactSupport.of_support_subset_isCompact (isCompact_closedBall 0 r) fun y h => (ps y h).le
  have pp : 0 < ∫ y, p y := p.cont.integral_pos_of_hasCompactSupport_nonneg_nonzero (x := 0) pc p0 (by
    --> ⊢ p.ev 0 ≠ 0
    simp [p, b.one_of_mem_closedBall (Metric.mem_closedBall_self b.rIn_pos.le)])
  have k1 : HasI ((∫ y, p y)⁻¹ • p).ev 1 := ((hasI pc.bi.2).mul _).congr (fun _ => rfl) (inv_mul_cancel₀ pp.ne')
  have k0 (y) : 0 ≤ ((∫ y, p y)⁻¹ • p) y := mul_nonneg (by positivity) (p0 y)
  refine ⟨(∫ y, p y)⁻¹ • p, pc.smul _, by simp only [abs_of_nonneg (k0 _), k1.2], fun y => by simp [p, b.neg], fun σ y => ?_, ?_⟩
  --> σ : Equiv.Perm (Fin N);  y : Fin N → Space
  --> ⊢ ((∫ (y : Cf N), p.ev y)⁻¹ • p).ev (y ∘ ⇑σ) = ((∫ (y : Cf N), p.ev y)⁻¹ • p).ev y
  · simp only [ev_smul, p, ev_mk, Function.comp, Equiv.prod_comp σ fun i => b (y i)]
  --> ⊢ ip u u - ε ≤ ip u (cv ((∫ (y : Cf N), p.ev y)⁻¹ • p) u hu)
  · refine le_of_eq_of_le (mul_one _).symm ((k1.mul _).le (ip_cv hu (pc.smul _) hu) fun y => ?_)
    --> y : Cf N
    --> ⊢ (ip u u - ε) * ((∫ (y : Cf N), p.ev y)⁻¹ • p).ev y ≤ ((∫ (y : Cf N), p.ev y)⁻¹ • p).ev y * ∫ (x : Cf N), u.ev x * u.ev (x - y)
    by_cases h : p y = 0
    --> h : p.ev y = 0
    · simp [h]
    --> h : ¬p.ev y = 0
    · rw [mul_comm]; /-> ⊢ ((∫ (y : Cf N), p.ev y)⁻¹ • p).ev y * (ip u u - ε) ≤ … -/ exact mul_le_mul_of_nonneg_left (by simpa [ip] using (hr (ps y h)).le) (k0 y)

theorem weyl {u : ℕ} {V : Cf N → ℝ} (hV : BM V) (pos : ∀ φ ∈ Test N u, 0 ≤ Qf V φ φ)
    (low : ∀ ε > 0, ∃ ψ ∈ Test N u, ip ψ ψ = 1 ∧ Qf V ψ ψ ≤ ε) {ε : ℝ} (he : 0 < ε) :
    ∃ ψ ∈ Test N u, ip ψ ψ = 1 ∧ ∀ φ ∈ Test N u, |Qf V φ ψ| ≤ ε * nm φ := by
  have hU := hV.sub (BM.const 1); obtain ⟨K, hK⟩ := hU.2; have K0 := (abs_nonneg _).trans (hK 0)
  --> hU : BM fun x => V x - 1;  K : ℝ;  hK : ∀ (x : Cf N), |V x - 1| ≤ K;  K0 : 0 ≤ K
  let ι : Test N u →ₗ[ℝ] Lp ℝ 2 (volume : Measure (Cf N)) := ⟨⟨fun f => f.2.1.bi.l2.toLp _, fun _ _ => rfl⟩, fun _ _ => rfl⟩
  let W : Test N u →ₗ[ℝ] Lp ℝ 2 (volume : Measure (Cf N)) := ⟨⟨fun f => (hU.bi f.2.1.bi).l2.toLp _,
    fun _ _ => by rw [← MemLp.toLp_add]; congr 1; ext; simp; ring⟩, fun c _ => by
      --> c : ℝ;  x✝ : ↥(Test N u)
      --> ⊢ { toFun := fun f => MemLp.toLp (fun x => (V x - 1) * (↑f).ev x) ⋯, map_add' := ⋯ }.toFun (c • x✝) = (RingHom.id ℝ) c • { toFun := fun f => MemLp.toLp (fun x => (V x - 1) * (↑f).ev x) ⋯, map_add' := ⋯ }.toFun x✝
      simp only [RingHom.id_apply]; rw [← MemLp.toLp_const_smul]; congr 1; ext; simp; /-> x✝ : Cf N  ⊢ (V x✝ - 1) * (c * (↑x✝¹).ev x✝) = c * ((V x✝ - 1) * (↑x✝¹).ev x✝) -/ ring⟩
  let P : Test N u →ₗ[ℝ] Test N u := LinearMap.id - (1 / 2 : ℝ) • ⟨⟨fun f => ⟨lap f.1, test_lap f.2⟩,
    fun _ _ => Subtype.ext (by simp [lap, sum_add_distrib])⟩, fun _ _ => Subtype.ext (by simp [lap, smul_sum])⟩
  have i1 (f g) : inner ℝ (ι f) (ι g) = ip f.1 g.1 := f.2.1.bi.inner g.2.1.bi
  have i2 (f) : ‖ι f‖ = nm f.1 := f.2.1.bi.norm
  have i3 (f g) : inner ℝ (ι f) (ι (P g)) = ip f.1 g.1 - ip f.1 (lap g.1) / 2 := by
    rw [show P g = g - (1 / 2 : ℝ) • ⟨lap g.1, test_lap g.2⟩ from rfl, map_sub, map_smul, inner_sub_right, real_inner_smul_right, i1, i1]; /-> ⊢ ip ↑f ↑g - 1 / 2 * ip ↑f ↑⟨lap ↑g, ⋯⟩ = ip ↑f ↑g - ip (↑f) (lap ↑g) / 2 -/ ring
  have k0 (f : SM N) : 0 ≤ kin f f := mul_nonneg (by norm_num) (sum_nonneg fun _ _ => sum_nonneg fun _ _ => ip_nonneg _)
  have := weyl_abstract ι (ι ∘ₗ P) W (fun f g => Qf V f.1 g.1) K0 (fun f => ?_) (fun f g => ?_) (fun _ _ => Qf_comm ..) (fun f => pos f.1 f.2)
    (fun f => ?_) (fun ε he => ?_) (fun f δ hδ => dense_range ι P (fun v ε he => ?_) f hδ) he
  --> this : ∃ ψ, ‖ι ψ‖ = 1 ∧ ∀ (φ : ↥(Test N u)), |Qf V ↑φ ↑ψ| ≤ ε * ‖ι φ‖
  · obtain ⟨ψ, a, b⟩ := this
    --> ψ : ↥(Test N u);  a : ‖ι ψ‖ = 1;  b : ∀ (φ : ↥(Test N u)), |Qf V ↑φ ↑ψ| ≤ ε * ‖ι φ‖
    exact ⟨ψ.1, ψ.2, by rw [← nm_sq, ← i2, a, one_pow], fun φ h => i2 ⟨φ, h⟩ ▸ b ⟨φ, h⟩⟩
  --> f : ↥(Test N u)  ⊢ ‖W f‖ ≤ K * ‖ι f‖
  · refine Lp.norm_le_mul_norm_of_ae_le_mul ?_
    --> ⊢ ∀ᵐ (x : Cf N), ‖↑↑(W f) x‖ ≤ K * ‖↑↑(ι f) x‖
    filter_upwards [(hU.bi f.2.1.bi).l2.coeFn_toLp, f.2.1.bi.l2.coeFn_toLp] with x a b
    --> x : Cf N;  a : ↑↑(MemLp.toLp (fun x => (V x - 1) * (↑f).ev x) ⋯) x = (V x - 1) * (↑f).ev x
    --> b : ↑↑(MemLp.toLp (↑f).ev ⋯) x = (↑f).ev x
    erw [a, b]; /-> ⊢ ‖(V x - 1) * (↑f).ev x‖ ≤ K * ‖(↑f).ev x‖ -/ exact abs_mul_le (hK x) le_rfl
  --> f g : ↥(Test N u)  ⊢ Qf V ↑f ↑g = inner ℝ (ι f) ((ι ∘ₗ P) g) + inner ℝ (ι f) (W g)
  · have : inner ℝ (ι f) (W g) = ipw V f.1 g.1 - ip f.1 g.1 := (f.2.1.bi.inner (hU.bi g.2.1.bi)).trans
      (((g.2.1.ipw hV f.1).sub (g.2.1.ip f.1)).congr (fun x => by ring) rfl).2
    rw [this, LinearMap.comp_apply, i3, ip_lap _ g.2.1, Qf]; /-> ⊢ kin ↑f ↑g + ipw V ↑f ↑g = ip ↑f ↑g - -2 * kin ↑f ↑g / 2 + (ipw V ↑f ↑g - ip ↑f ↑g) -/ ring
  --> f : ↥(Test N u)  ⊢ ‖ι f‖ ^ 2 ≤ inner ℝ (ι f) ((ι ∘ₗ P) f)
  · rw [LinearMap.comp_apply, i3, ip_lap _ f.2.1, i2, nm_sq]; /-> ⊢ ip ↑f ↑f ≤ ip ↑f ↑f - -2 * kin ↑f ↑f / 2 -/ linarith [k0 f.1]
  --> he✝ : 0 < ε✝;  he : ε > 0  ⊢ ∃ ψ, ‖ι ψ‖ = 1 ∧ Qf V ↑ψ ↑ψ ≤ ε
  · obtain ⟨ψ, a, b, c⟩ := low ε he
    --> ψ : SM N;  a : ψ ∈ Test N u;  b : ip ψ ψ = 1;  c : Qf V ψ ψ ≤ ε
    exact ⟨⟨ψ, a⟩, by rw [i2, nm, b, sqrt_one], c⟩
  --> he✝ : 0 < ε✝;  f : ↥(Lp ℝ 2 volume);  δ : ℝ;  hδ : δ > 0;  v : ↥(Test N u);  he : ε > 0
  --> ⊢ ∃ C, ∀ (φ : ↥(Test N u)), ∃ χ w, ‖ι (P χ)‖ ≤ C * ‖ι φ‖ ∧ ‖ι w‖ ^ 2 ≤ inner ℝ (ι φ) (ι (P χ)) ∧ ‖ι v‖ ^ 2 - ε - ‖ι v‖ * ‖ι φ - ι v‖ ≤ inner ℝ (ι v) (ι w)
  obtain ⟨k, kc, k1, ke, ks, ka⟩ := mollifier v.2.1 he
  --> k : SM N;  kc : CS k;  k1 : ∫ (y : Cf N), |k.ev y| = 1;  ke : ∀ (y : Cf N), k.ev (-y) = k.ev y
  --> ks : ∀ (σ : Equiv.Perm (Fin N)) (y : Fin N → Space), k.ev (y ∘ ⇑σ) = k.ev y
  --> ka : ip ↑v ↑v - ε ≤ ip (↑v) (cv k ↑v ⋯)
  let M (f : Test N u) : Test N u := ⟨cv k f.1 f.2.1, kc.cv _, fun i j a b x => by
    --> f : ↥(Test N u);  i j : Fin N;  a : i ≠ j;  b : ↑i < u ↔ ↑j < u;  x : Fin N → Space
    --> ⊢ (cv k ↑f ⋯).ev (x ∘ ⇑(Equiv.swap i j)) = -1 * (cv k ↑f ⋯).ev x
    have := ((volume_measurePreserving_piCongrLeft (fun _ : Fin N => Space) (Equiv.swap i j)).symm).integral_comp'
      fun y => k y * f.1 (x ∘ Equiv.swap i j - y)
    --> this : ∫ (x_1 : Fin N → Space), k.ev ((MeasurableEquiv.piCongrLeft (fun x => Space) (Equiv.swap i j)).symm x_1) * (↑f).ev (x ∘ ⇑(Equiv.swap i j) - (MeasurableEquiv.piCongrLeft (fun x => Space) (Equiv.swap i j)).symm x_1) = ∫ (y : Fin N → Space), k.ev y * (↑f).ev (x ∘ ⇑(Equiv.swap i j) - y)
    rw [cv_apply, cv_apply, ← this, ← integral_const_mul]; congr 1; ext y
    --> y : Fin N → Space
    --> ⊢ k.ev ((MeasurableEquiv.piCongrLeft (fun x => Space) (Equiv.swap i j)).symm y) * (↑f).ev (x ∘ ⇑(Equiv.swap i j) - (MeasurableEquiv.piCongrLeft (fun x => Space) (Equiv.swap i j)).symm y) = -1 * (k.ev y * (↑f).ev (x - y))
    change k (y ∘ Equiv.swap i j) * f.1 ((x - y) ∘ Equiv.swap i j) = _
    --> ⊢ k.ev (y ∘ ⇑(Equiv.swap i j)) * (↑f).ev ((x - y) ∘ ⇑(Equiv.swap i j)) = -1 * (k.ev y * (↑f).ev (x - y))
    rw [ks, f.2.2 i j a b]; /-> ⊢ k.ev y * (-1 * (↑f).ev (x - y)) = -1 * (k.ev y * (↑f).ev (x - y)) -/ ring⟩
  have adj {f g : SM N} (hf : CS f) (hg : CS g) : ip f (cv k g hg) = ip g (cv k f hf) :=
    ((ip_cv hf kc hg).comp (Measure.measurePreserving_neg _)).unique (ip_cv hg kc hf) fun y => by
      --> f g : SM N;  hf : CS f;  hg : CS g;  y : Cf N
      --> ⊢ k.ev (-y) * ∫ (x : Cf N), f.ev x * g.ev (x - -y) = k.ev y * ∫ (x : Cf N), g.ev x * f.ev (x - y)
      rw [ke, ← integral_sub_right_eq_self _ y]; /-> ⊢ k.ev y * ∫ (x : Cf N), f.ev (x - y) * g.ev (x - y - -y) ∂volume = k.ev y * ∫ (x : Cf N), g.ev x * f.ev (x - y) -/ simp [mul_comm]
  have yo (f g) : |inner ℝ (ι f) (ι (M g))| ≤ nm f.1 * nm g.1 := by simpa only [i1, k1, mul_one] using young f.2.1 kc g.2.1
  have con (f) : nm (M f).1 ≤ nm f.1 := nm_le (nm_nonneg _) (i1 _ _ ▸ le_of_abs_le (yo _ _))
  refine ⟨1 + (∑ i, ∑ m, ∫ y, |pd i m (pd i m k) y|) / 2, fun f => ⟨M (M f), M f, ?_, ?_, ?_⟩⟩
  --> f : ↥(Test N u)
  --> ⊢ ‖ι (P (M (M f)))‖ ≤ (1 + (∑ i, ∑ m, ∫ (y : Cf N), |(pd i m (pd i m k)).ev y|) / 2) * ‖ι f‖
  · rw [i2, i2]; refine le_trans ?_ (mul_le_mul_of_nonneg_left (con f) (by positivity)); generalize M f = g
    --> g : ↥(Test N u)
    --> ⊢ nm ↑(P (M g)) ≤ (1 + (∑ i, ∑ m, ∫ (y : Cf N), |(pd i m (pd i m k)).ev y|) / 2) * nm ↑g
    refine nm_le (mul_nonneg (by positivity) (nm_nonneg _)) ?_
    --> ⊢ ip ↑(P (M g)) ↑(P (M g)) ≤ nm ↑(P (M g)) * (… * nm ↑g)
    rw [← i1, i3]; generalize P (M g) = w
    --> w : ↥(Test N u)  ⊢ ip ↑w ↑(M g) - ip (↑w) (lap ↑(M g)) / 2 ≤ nm ↑w * …
    have : |ip w.1 (lap (M g).1)| ≤ ∑ i, ∑ m, nm w.1 * nm g.1 * ∫ y, |pd i m (pd i m k) y| := by
      rw [ip_lap0 _ (M g).2.1]; refine abs_sum_le fun i _ => abs_sum_le fun m _ => ?_
      --> i : Fin N;  x✝¹ : i ∈ univ;  m : Fin 3;  x✝ : m ∈ univ
      --> ⊢ |ip (↑w) (pd i m (pd i m ↑(M g)))| ≤ nm ↑w * nm ↑g * ∫ (y : Cf N), |(pd i m (pd i m k)).ev y|
      simp only [M]; rw [cv_comm kc, pd_cv, pd_cv, cv_comm g.2.1]; /-> ⊢ |ip (↑w) (cv (pd i m (pd i m k)) ↑g ⋯)| ≤ nm ↑w * nm ↑g * ∫ (y : Cf N), |(pd i m (pd i m k)).ev y| -/ exact young w.2.1 ((kc.pd _ _).pd _ _) _
    simp only [← mul_sum] at this; /-> this : |ip (↑w) (lap ↑(M g))| ≤ nm ↑w * nm ↑g * ∑ i, ∑ i_1, ∫ (y : Cf N), |(pd i i_1 (pd i i_1 k)).ev y| -/ linarith [neg_le_of_abs_le this, i1 _ _ ▸ le_of_abs_le (yo w g)]
  --> f : ↥(Test N u)  ⊢ ‖ι (M f)‖ ^ 2 ≤ inner ℝ (ι f) (ι (P (M (M f))))
  · have : kin f.1 (M (M f)).1 = kin (M f).1 (M f).1 := by
      simp only [kin, M, pd_cv, adj (f.2.1.pd _ _)]
    rw [i3, ip_lap _ (M (M f)).2.1, this, i2, nm_sq, adj f.2.1 (M f).2.1]; /-> ⊢ ip ↑(M f) ↑(M f) ≤ ip (↑(M f)) (cv k ↑f ⋯) - -2 * kin ↑(M f) ↑(M f) / 2 -/ linarith [k0 (M f).1]
  --> f : ↥(Test N u)  ⊢ ‖ι v‖ ^ 2 - ε - ‖ι v‖ * ‖ι f - ι v‖ ≤ inner ℝ (ι v) (ι (M f))
  · have := neg_le_of_abs_le (yo (f - v) v)
    --> this : -(nm ↑(f - v) * nm ↑v) ≤ inner ℝ (ι (f - v)) (ι (M v))
    rw [← i2, map_sub, inner_sub_left, i1, i1, adj f.2.1 v.2.1] at this
    --> this : -(‖ι f - ι v‖ * nm ↑v) ≤ ip (↑v) (cv k ↑f ⋯) - ip ↑v ↑(M v)
    rw [i1, i2, nm_sq]; /-> ⊢ ip ↑v ↑v - ε - nm ↑v * ‖ι f - ι v‖ ≤ ip ↑v ↑(M f) -/ linarith

/-- A bound on the derivatives of `ψ` up to the second. -/
def H2 (C : ℝ) (ψ : SM N) : Prop := CS ψ ∧ ip ψ ψ = 1 ∧ ∀ i k, ip (pd i k ψ) (pd i k ψ) ≤ C ∧ ∀ j m, ip (pd j m (pd i k ψ)) (pd j m (pd i k ψ)) ≤ C

theorem Qf_shift {V : Cf N → ℝ} (hV : BM V) (E : ℝ) {f : SM N} (h : CS f) : Qf (fun x => V x - E) f f = Qf V f f - E * ip f f :=
  (h.Qf (hV.sub (BM.const E)) f).unique ((h.Qf hV f).sub ((h.ip f).mul E)) fun x => by ring

theorem ground {u : ℕ} {V : Cf N → ℝ} (hV : BM V) {f : SM N} (hf : f ∈ Test N u) (f1 : ip f f = 1) :
    ∃ E ≤ Qf V f f, (∀ φ ∈ Test N u, 0 ≤ Qf (fun x => V x - E) φ φ) ∧ ∃ C, ∀ ε > 0, ∃ ψ ∈ Test N u, H2 C ψ ∧
      ∀ φ ∈ Test N u, |Qf (fun x => V x - E) φ ψ| ≤ ε * (1 + ip φ φ) := by
  have one (F : Fin N → Fin 3 → SM N) (i k) : ip (F i k) (F i k) ≤ ∑ i, ∑ k, ip (F i k) (F i k) :=
    (single_le_sum (f := fun k => ip (F i k) (F i k)) (fun _ _ => ip_nonneg _) (mem_univ k)).trans
      (single_le_sum (f := fun i => ∑ k, ip (F i k) (F i k)) (fun _ _ => sum_nonneg fun _ _ => ip_nonneg _) (mem_univ i))
  set S := {e | ∃ g ∈ Test N u, ip g g = 1 ∧ Qf V g g = e}
  have bd : BddBelow S := by
    obtain ⟨K, hK⟩ := hV.2
    --> K : ℝ;  hK : ∀ (x : Cf N), |V x| ≤ K
    refine ⟨-K * 1, ?_⟩; rintro _ ⟨g, a, b, rfl⟩
    --> g : SM N;  a : g ∈ Test N u;  b : ip g g = 1  ⊢ -K * 1 ≤ Qf V g g
    refine b ▸ ((a.1.ip g).mul (-K)).le (a.1.Qf hV g) fun x => ?_
    --> x : Cf N
    --> ⊢ -K * (g.ev x * g.ev x) ≤ 1 / 2 * ∑ i, ∑ k, (pd i k g).ev x * (pd i k g).ev x + V x * (g.ev x * g.ev x)
    have : 0 ≤ ∑ i, ∑ k, pd i k g x * pd i k g x := sum_nonneg fun _ _ => sum_nonneg fun _ _ => mul_self_nonneg _
    nlinarith [neg_le_of_abs_le (hK x), mul_self_nonneg (g x)]
  have hU := hV.sub (BM.const (sInf S))
  --> hU : BM fun x => V x - sInf S
  have pos (φ) (h : φ ∈ Test N u) : 0 ≤ Qf (fun x => V x - sInf S) φ φ := by
    rcases (ip_nonneg φ).eq_or_lt with z | z
    --> z : 0 = ip φ φ
    · obtain rfl : φ = 0 := SM.ext fun x => by
        --> x : Cf N  ⊢ φ.ev x = SM.ev 0 x
        by_contra k
        --> k : ¬φ.ev x = SM.ev 0 x  ⊢ False
        exact ((φ * φ).cont.integral_pos_of_hasCompactSupport_nonneg_nonzero (μ := volume) (h.1.mul φ) (fun _ => mul_self_nonneg _) (mul_ne_zero k k)).ne z
      --> ⊢ 0 ≤ Qf (fun x => V x - sInf S) 0 0
      simp [Qf, kin, ip, ipw]
    --> z : 0 < ip φ φ
    obtain ⟨c, hc⟩ : ∃ c, c ^ 2 * ip φ φ = 1 := ⟨(nm φ)⁻¹, by rw [inv_pow, nm_sq, inv_mul_cancel₀ z.ne']⟩
    have : sInf S ≤ c ^ 2 * Qf V φ φ := csInf_le bd ⟨c • φ, Submodule.smul_mem _ _ h,
      hc ▸ ((h.1.smul c).ip _).unique ((h.1.ip φ).mul _) fun x => by simp; /-> x : Cf N  ⊢ c * φ.ev x * (c * φ.ev x) = c ^ 2 * (φ.ev x * φ.ev x) -/ ring,
      ((h.1.smul c).Qf hV _).unique ((h.1.Qf hV φ).mul _) fun x => by
        --> x : Cf N
        --> ⊢ 1 / 2 * ∑ i, ∑ k, (pd i k (c • φ)).ev x * (pd i k (c • φ)).ev x + V x * ((c • φ).ev x * (c • φ).ev x) = c ^ 2 * (1 / 2 * ∑ i, ∑ k, (pd i k φ).ev x * (pd i k φ).ev x + V x * (φ.ev x * φ.ev x))
        simp only [pd_smul, ev_smul, mul_mul_mul_comm c, ← mul_sum]; /-> ⊢ 1 / 2 * (c * c * ∑ i, ∑ i_1, (pd i i_1 φ).ev x * (pd i i_1 φ).ev x) + V x * (c * c * (φ.ev x * φ.ev x)) = … -/ ring⟩
    rw [Qf_shift hV _ h.1]; /-> ⊢ 0 ≤ Qf V φ φ - sInf S * ip φ φ -/ linear_combination ip φ φ * this + Qf V φ φ * hc
  obtain ⟨K, hK⟩ := hU.2
  --> K : ℝ;  hK : ∀ (x : Cf N), |V x - sInf S| ≤ K
  refine ⟨sInf S, csInf_le bd ⟨f, hf, f1, rfl⟩, pos, 8 * K ^ 2 + 8, fun ε he => ?_⟩
  --> ε : ℝ;  he : ε > 0
  --> ⊢ ∃ ψ ∈ Test N u, H2 (8 * K ^ 2 + 8) ψ ∧ ∀ φ ∈ Test N u, |Qf (fun x => V x - sInf S) φ ψ| ≤ ε * (1 + ip φ φ)
  obtain ⟨ψ, h, n1, hq⟩ := weyl hU pos (fun ε he => by
    --> he✝ : ε✝ > 0  ⊢ ∃ ψ ∈ Test N u, ip ψ ψ = 1 ∧ Qf (fun x => V x - sInf S) ψ ψ ≤ ε
    obtain ⟨_, ⟨g, a, b, rfl⟩, c⟩ := exists_lt_of_csInf_lt (s := S) ⟨_, f, hf, f1, rfl⟩ (lt_add_of_pos_right _ he)
    --> g : SM N;  a : g ∈ Test N u;  b : ip g g = 1;  c : Qf V g g < sInf S + ε
    exact ⟨g, a, b, by rw [Qf_shift hV _ a.1, b]; linarith⟩) (lt_min he one_pos)
  --> ψ : SM N;  h : ψ ∈ Test N u;  n1 : ip ψ ψ = 1
  --> hq : ∀ φ ∈ Test N u, |Qf (fun x => V x - sInf S) φ ψ| ≤ min ε 1 * nm φ
  have L : ip (lap ψ) (lap ψ) ≤ 8 * K ^ 2 + 8 := by
    have a := neg_le_of_abs_le ((hq _ (test_lap h)).trans (mul_le_of_le_one_left (nm_nonneg _) (min_le_right _ _)))
    --> a : -nm (lap ψ) ≤ Qf (fun x => V x - sInf S) (lap ψ) ψ
    have b := (h.1.ipw hU (lap ψ)).le (((h.1.lap.ip (lap ψ)).mul (1 / 8)).add ((h.1.ip ψ).mul (2 * K ^ 2))) fun x => by
      --> x : Cf N
      --> ⊢ (V x - sInf S) * ((lap ψ).ev x * ψ.ev x) ≤ 1 / 8 * ((lap ψ).ev x * (lap ψ).ev x) + 2 * K ^ 2 * (ψ.ev x * ψ.ev x)
      have := mul_le_mul_of_nonneg_right (sq_le_sq' (neg_le_of_abs_le (hK x)) (le_of_abs_le (hK x))) (mul_self_nonneg (ψ x))
      --> this : (V x - sInf S) ^ 2 * (ψ.ev x * ψ.ev x) ≤ K ^ 2 * (ψ.ev x * ψ.ev x)
      linarith [sq_nonneg (lap ψ x - 4 * (V x - sInf S) * ψ x)]
    --> b : ipw (fun x => V x - sInf S) (lap ψ) ψ ≤ 1 / 8 * ip (lap ψ) (lap ψ) + 2 * K ^ 2 * ip ψ ψ
    rw [n1] at b; rw [Qf] at a
    --> a : -nm (lap ψ) ≤ kin (lap ψ) ψ + ipw (fun x => V x - sInf S) (lap ψ) ψ
    --> b : ipw (fun x => V x - sInf S) (lap ψ) ψ ≤ 1 / 8 * ip (lap ψ) (lap ψ) + 2 * K ^ 2 * 1
    linarith [ip_lap (lap ψ) h.1, nm_sq (lap ψ), sq_nonneg (nm (lap ψ) - 4)]
  refine ⟨ψ, h, ⟨h.1, n1, fun i k => ⟨(one (fun i k => pd i k ψ) i k).trans ?_, fun j m => le_trans ?_ L⟩⟩, fun φ hφ => (hq φ hφ).trans ?_⟩
  --> i : Fin N;  k : Fin 3  ⊢ ∑ i, ∑ k, ip (pd i k ψ) (pd i k ψ) ≤ 8 * K ^ 2 + 8
  · have a := (((h.1.lap.ip (lap ψ)).add (h.1.ip ψ)).add ((h.1.lap.ip ψ).mul 2)).nonneg fun x => by linarith [sq_nonneg (ψ x + lap ψ x)]
    --> a : 0 ≤ ip (lap ψ) (lap ψ) + ip ψ ψ + 2 * ip ψ (lap ψ)
    rw [ip_lap ψ h.1, kin] at a; /-> a : 0 ≤ ip (lap ψ) (lap ψ) + ip ψ ψ + 2 * (-2 * (1 / 2 * ∑ i, ∑ k, ip (pd i k ψ) (pd i k ψ))) -/ linarith [sq_nonneg K]
  --> i : Fin N;  k : Fin 3;  j : Fin N;  m : Fin 3
  --> ⊢ ip (pd j m (pd i k ψ)) (pd j m (pd i k ψ)) ≤ ip (lap ψ) (lap ψ)
  · have e (i k) : ip (lap ψ) (pd i k (pd i k ψ)) = ∑ j, ∑ m, ip (pd j m (pd i k ψ)) (pd j m (pd i k ψ)) := by
      rw [ip_pd _ (h.1.pd _ _), show pd i k (lap ψ) = lap (pd i k ψ) by
        simp only [lap, pd_sum]; /-> ⊢ ∑ x, ∑ a, pd i k (pd x a (pd x a ψ)) = ∑ i_1, ∑ k_1, pd i_1 k_1 (pd i_1 k_1 (pd i k ψ)) -/ exact sum_congr rfl fun j _ => sum_congr rfl fun m _ => by rw [pd_comm i j, pd_comm i j],
        ip_comm, ip_lap _ (h.1.pd _ _), kin]; /-> ⊢ -(-2 * (1 / 2 * ∑ i_1, ∑ k_1, ip (pd i_1 k_1 (pd i k ψ)) (pd i_1 k_1 (pd i k ψ)))) = … -/ ring
    have p (i k) : 0 ≤ ip (lap ψ) (pd i k (pd i k ψ)) := e i k ▸ sum_nonneg fun _ _ => sum_nonneg fun _ _ => ip_nonneg _
    refine (one (fun j m => pd j m (pd i k ψ)) j m).trans ?_
    --> ⊢ ∑ i_1, ∑ k_1, ip (pd i_1 k_1 (pd i k ψ)) (pd i_1 k_1 (pd i k ψ)) ≤ ip (lap ψ) (lap ψ)
    rw [← e, ip_lap0 _ h.1]
    --> ⊢ ip (lap ψ) (pd i k (pd i k ψ)) ≤ ∑ i, ∑ k, ip (lap ψ) (pd i k (pd i k ψ))
    exact (single_le_sum (fun k _ => p i k) (mem_univ k)).trans (single_le_sum (fun i _ => sum_nonneg fun k _ => p i k) (mem_univ i))
  --> φ : SM N;  hφ : φ ∈ Test N u  ⊢ min ε 1 * nm φ ≤ ε * (1 + ip φ φ)
  · exact mul_le_mul (min_le_left _ _) (by nlinarith [nm_sq φ, sq_nonneg (nm φ - 1), nm_nonneg φ]) (nm_nonneg _) he.le

end Film
end

/-! ## The Pauli principle, and the inequality for one particle-hole mode -/
noncomputable section
namespace Film
open MeasureTheory Real Finset Filter Topology

/-- The operators `|a⟩⟨b|` on each of several particles. -/
structure Ops (ι O V : Type*) [AddCommGroup V] [Module ℝ V] where
  B : V →ₗ[ℝ] V →ₗ[ℝ] ℝ
  ov : O → O → ℝ
  E : ι → O → O → V →ₗ[ℝ] V
  symm : ∀ x y, B x y = B y x
  pos : ∀ x, 0 ≤ B x x
  ovs : ∀ a b, ov a b = ov b a
  adj : ∀ i a b x y, B (E i a b x) y = B x (E i b a y)
  mul : ∀ i a b c d x, E i a b (E i c d x) = ov b c • E i a d x
  comm : ∀ i j, i ≠ j → ∀ a b c d x, E i a b (E j c d x) = E j c d (E i a b x)
  lin : ∀ f g (c : ℝ), ∃ e, (∀ a, ov a e = ov a f - c * ov a g) ∧ (∀ i a x, E i a e x = E i a f x - c • E i a g x) ∧ ∀ i a x, E i e a x = E i f a x - c • E i g a x

namespace Ops
variable {ι O V : Type*} [AddCommGroup V] [Module ℝ V] (A : Ops ι O V) (s : Finset ι)
def T (a b : O) : V →ₗ[ℝ] V := ∑ i ∈ s, A.E i a b
theorem T_adj (a b x y) : A.B (A.T s a b x) y = A.B x (A.T s b a y) := by simp [T, A.adj]
theorem T_T (a b c d x) : A.T s a b (A.T s c d x) = ∑ i ∈ s, ∑ j ∈ s, A.E i a b (A.E j c d x) := by simp [T]; /-> ⊢ ∑ x_1 ∈ s, ∑ c_1 ∈ s, (A.E c_1 a b) ((A.E x_1 c d) x) = ∑ i ∈ s, ∑ j ∈ s, (A.E i a b) ((A.E j c d) x) -/ exact sum_comm
theorem T_comm (a b c d x) : A.T s a b (A.T s c d x) - A.T s c d (A.T s a b x) = A.ov b c • A.T s a d x - A.ov d a • A.T s c b x := by
  rw [T_T, T_T, sum_comm (f := fun i j => A.E i c d _)]
  --> ⊢ ∑ i ∈ s, ∑ j ∈ s, (A.E i a b) ((A.E j c d) x) - ∑ y ∈ s, ∑ x_1 ∈ s, (A.E x_1 c d) ((A.E y a b) x) = …
  simp only [T, LinearMap.sum_apply, smul_sum, ← sum_sub_distrib]
  --> ⊢ ∑ x_1 ∈ s, ∑ x_2 ∈ s, ((A.E x_1 a b) ((A.E x_2 c d) x) - (A.E x_2 c d) ((A.E x_1 a b) x)) = ∑ x_1 ∈ s, (A.ov b c • (A.E x_1 a d) x - A.ov d a • (A.E x_1 c b) x)
  refine sum_congr rfl fun i hi => ?_
  --> i : ι;  hi : i ∈ s
  --> ⊢ ∑ x_1 ∈ s, ((A.E i a b) ((A.E x_1 c d) x) - (A.E x_1 c d) ((A.E i a b) x)) = A.ov b c • (A.E i a d) x - A.ov d a • (A.E i c b) x
  rw [sum_eq_single_of_mem i hi fun j _ h => by rw [A.comm j i h, sub_self], A.mul, A.mul]

theorem SN (a b c d x) : A.B (A.T s a b x + A.T s b a x) (A.T s c d x - A.T s d c x) =
    A.ov b c * A.B x (A.T s a d x) - A.ov b d * A.B x (A.T s a c x) + A.ov a c * A.B x (A.T s b d x) - A.ov a d * A.B x (A.T s b c x) := by
  have h1 := congrArg (A.B x) (A.T_comm s a b c d x); have h2 := congrArg (A.B x) (A.T_comm s b a c d x)
  --> h1 : (A.B x) ((A.T s a b) ((A.T s c d) x) - (A.T s c d) ((A.T s a b) x)) = (A.B x) (A.ov b c • (A.T s a d) x - A.ov d a • (A.T s c b) x)
  --> h2 : (A.B x) ((A.T s b a) ((A.T s c d) x) - (A.T s c d) ((A.T s b a) x)) = (A.B x) (A.ov a c • (A.T s b d) x - A.ov d b • (A.T s c a) x)
  have e (a b) : A.B x (A.T s a b x) = A.B x (A.T s b a x) := by rw [A.symm, T_adj]
  simp only [map_sub, map_smul, smul_eq_mul, ← A.T_adj s _ _ x (A.T s _ _ x), e c, A.ovs d, A.symm (A.T s d c x)] at h1 h2
  --> h1 : (A.B ((A.T s b a) x)) ((A.T s c d) x) - (A.B ((A.T s a b) x)) ((A.T s d c) x) = A.ov b c * (A.B x) ((A.T s a d) x) - A.ov a d * (A.B x) ((A.T s b c) x)
  --> h2 : (A.B ((A.T s a b) x)) ((A.T s c d) x) - (A.B ((A.T s b a) x)) ((A.T s d c) x) = A.ov a c * (A.B x) ((A.T s b d) x) - A.ov b d * (A.B x) ((A.T s a c) x)
  simp only [map_add, map_sub, LinearMap.add_apply]; /-> ⊢ (A.B ((A.T s a b) x)) ((A.T s c d) x) + (A.B ((A.T s b a) x)) ((A.T s c d) x) - ((A.B ((A.T s a b) x)) ((A.T s d c) x) + (A.B ((A.T s b a) x)) ((A.T s d c) x)) = … -/ linarith

def Anti (x : V) : Prop := ∀ i ∈ s, ∀ j ∈ s, i ≠ j → ∀ a b c d, A.E i a b (A.E j c d x) + A.E i a d (A.E j c b x) = 0
variable {A s} {x : V} (h : A.Anti s x)
include h
theorem Anti.exch (a b c d) : A.T s a b (A.T s c d x) + A.T s a d (A.T s c b x) = A.ov b c • A.T s a d x + A.ov d c • A.T s a b x := by
  rw [T_T, T_T]; simp only [T, LinearMap.sum_apply, smul_sum, ← sum_add_distrib]
  --> ⊢ ∑ x_1 ∈ s, ∑ x_2 ∈ s, ((A.E x_1 a b) ((A.E x_2 c d) x) + (A.E x_1 a d) ((A.E x_2 c b) x)) = ∑ x_1 ∈ s, (A.ov b c • (A.E x_1 a d) x + A.ov d c • (A.E x_1 a b) x)
  refine sum_congr rfl fun i hi => ?_
  --> i : ι;  hi : i ∈ s
  --> ⊢ ∑ x_1 ∈ s, ((A.E i a b) ((A.E x_1 c d) x) + (A.E i a d) ((A.E x_1 c b) x)) = A.ov b c • (A.E i a d) x + A.ov d c • (A.E i a b) x
  rw [sum_eq_single_of_mem i hi fun j hj k => h i hi j hj k.symm a b c d, A.mul, A.mul]
theorem Anti.same (a b c) : A.T s a b (A.T s c b x) = A.ov b c • A.T s a b x := by
  linear_combination (norm := module) (1 / 2 : ℝ) • h.exch a b c b
theorem Anti.pauli (n : A.B x x = 1) (a : O) (h0 : 0 ≤ A.ov a a) : A.B x (A.T s a a x) ≤ A.ov a a := by
  have := A.pos (A.B x (A.T s a a x) • x - A.T s a a x)
  --> this : 0 ≤ (A.B ((A.B x) ((A.T s a a) x) • x - (A.T s a a) x)) ((A.B x) ((A.T s a a) x) • x - (A.T s a a) x)
  simp [T_adj, h.same, n] at this
  --> this : (A.B x) ((A.T s a a) x) * (A.B x) ((A.T s a a) x) ≤ A.ov a a * (A.B x) ((A.T s a a) x)
  by_contra! k; /-> k : A.ov a a < (A.B x) ((A.T s a a) x)  ⊢ False -/ nlinarith

theorem Anti.mode (n : A.B x x = 1) {g f : O} (o : A.ov g f = 0) (g0 : 0 < A.ov g g) (f0 : 0 < A.ov f f) {c : ℝ} (c0 : 0 ≤ c) (c1 : c ≤ 1) :
    A.B (A.T s g f x) (A.T s f g x) = 0 ∧ A.B (A.T s g f x) (A.T s g f x) + A.B (A.T s f g x) (A.T s f g x) ≤
      (1 - 2 * c) * (A.ov f f * A.B x (A.T s g g x) + A.ov g g * A.B x (A.T s f f x)) + 2 * c * (A.ov g g * A.ov f f) := by
  have o' := (A.ovs f g).trans o
  --> o' : A.ov f g = 0
  have cm (y) : A.T s g g (A.T s f f y) = A.T s f f (A.T s g g y) := by simpa [o, o', sub_eq_zero] using A.T_comm s g g f f y
  have e1 := congrArg (A.B x) (h.exch f g g f); have e2 := congrArg (A.B x) (h.exch g f f g)
  --> e1 : (A.B x) ((A.T s f g) ((A.T s g f) x) + (A.T s f f) ((A.T s g g) x)) = (A.B x) (A.ov g g • (A.T s f f) x + A.ov f g • (A.T s f g) x)
  --> e2 : (A.B x) ((A.T s g f) ((A.T s f g) x) + (A.T s g g) ((A.T s f f) x)) = (A.B x) (A.ov f f • (A.T s g g) x + A.ov g f • (A.T s g f) x)
  have p1 := A.pos (A.T s f f (A.T s g g x))
  --> p1 : 0 ≤ (A.B ((A.T s f f) ((A.T s g g) x))) ((A.T s f f) ((A.T s g g) x))
  have p2 := A.pos (A.T s f f (A.T s g g x) - A.ov f f • A.T s g g x - A.ov g g • A.T s f f x + (A.ov g g * A.ov f f) • x)
  --> p2 : 0 ≤ (A.B ((A.T s f f) ((A.T s g g) x) - A.ov f f • (A.T s g g) x - A.ov g g • (A.T s f f) x + (A.ov g g * A.ov f f) • x)) ((A.T s f f) ((A.T s g g) x) - A.ov f f • (A.T s g g) x - A.ov g g • (A.T s f f) x + (A.ov g g * A.ov f f) • x)
  simp only [map_add, map_sub, map_smul, LinearMap.add_apply, LinearMap.sub_apply, LinearMap.smul_apply, smul_eq_mul, T_adj, cm, h.same, n, o, o', zero_mul, true_and] at e1 e2 p1 p2 ⊢
  --> e1 : (A.B x) ((A.T s f g) ((A.T s g f) x)) + (A.B x) ((A.T s f f) ((A.T s g g) x)) = A.ov g g * (A.B x) ((A.T s f f) x) + 0
  --> e2 : (A.B x) ((A.T s g f) ((A.T s f g) x)) + (A.B x) ((A.T s f f) ((A.T s g g) x)) = A.ov f f * (A.B x) ((A.T s g g) x) + 0
  --> p1 : 0 ≤ A.ov g g * (A.B x) ((A.T s f f) ((A.T s f f) ((A.T s g g) x)))
  --> ⊢ (A.B x) ((A.T s f g) ((A.T s g f) x)) + (A.B x) ((A.T s g f) ((A.T s f g) x)) ≤ …
  have e3 : A.T s f f (A.T s f f (A.T s g g x)) = A.ov f f • A.T s f f (A.T s g g x) := by simp only [← cm, h.same, map_smul]
  simp only [e3, map_smul, smul_eq_mul] at p1 p2
  --> p1 : 0 ≤ A.ov g g * (A.ov f f * (A.B x) ((A.T s f f) ((A.T s g g) x)))
  generalize A.B x (A.T s f f (A.T s g g x)) = P at *
  --> P : ℝ;  e1 : (A.B x) ((A.T s f g) ((A.T s g f) x)) + P = A.ov g g * (A.B x) ((A.T s f f) x) + 0
  --> e2 : (A.B x) ((A.T s g f) ((A.T s f g) x)) + P = A.ov f f * (A.B x) ((A.T s g g) x) + 0
  --> p1 : 0 ≤ A.ov g g * (A.ov f f * P)
  have q1 : 0 ≤ P := nonneg_of_mul_nonneg_right (by linarith) (mul_pos g0 f0)
  have q2 : 0 ≤ P - A.ov f f * A.B x (A.T s g g x) - A.ov g g * A.B x (A.T s f f x) + A.ov g g * A.ov f f :=
    nonneg_of_mul_nonneg_right (by linarith) (mul_pos g0 f0)
  linarith [mul_nonneg c0 q2, mul_nonneg (sub_nonneg.2 c1) q1]

/-- The same for orbitals that overlap a little, as they do after rounding. -/
theorem Anti.skew (n : A.B x x = 1) {g f : O} (g0 : 0 < A.ov g g) (f0 : A.ov g f ^ 2 < A.ov g g * A.ov f f) {c : ℝ} (c0 : 0 ≤ c) (c1 : c ≤ 1) :
    |2 * A.B (A.T s g f x) (A.T s f g x)| ≤ |A.ov g f| * (A.B x (A.T s g g x) + A.B x (A.T s f f x)) ∧ A.B (A.T s g f x) (A.T s g f x) + A.B (A.T s f g x) (A.T s f g x) ≤
      (1 - 2 * c) * (A.ov f f * A.B x (A.T s g g x) + A.ov g g * A.B x (A.T s f f x)) + 2 * c * (A.ov g g * A.ov f f) +
        2 * (|A.ov g f| * (A.B x (A.T s g g x) + A.B x (A.T s f f x))) := by
  have L (k : ℝ) : ∃ e, A.ov g e = A.ov g f - k * A.ov g g ∧ A.ov e e = A.ov f f - 2 * k * A.ov g f + k ^ 2 * A.ov g g ∧
      (∀ a, A.T s a e x = A.T s a f x - k • A.T s a g x) ∧ ∀ a, A.T s e a x = A.T s f a x - k • A.T s g a x := by
    obtain ⟨e, a, b, c⟩ := A.lin f g k
    --> c0 : 0 ≤ c✝;  c1 : c✝ ≤ 1;  e : O;  a : ∀ (a : O), A.ov a e = A.ov a f - k * A.ov a g
    --> b : ∀ (i : ι) (a : O) (x : V), (A.E i a e) x = (A.E i a f) x - k • (A.E i a g) x
    --> c : ∀ (i : ι) (a : O) (x : V), (A.E i e a) x = (A.E i f a) x - k • (A.E i g a) x
    exact ⟨e, a g, by rw [a, A.ovs e, A.ovs e, a, a, A.ovs f g]; ring, fun _ => by simp [T, b, smul_sum], fun _ => by simp [T, c, smul_sum]⟩
  have sy : A.B x (A.T s f g x) = A.B x (A.T s g f x) := by rw [A.symm, T_adj]
  have p (k : ℝ) : 0 ≤ A.B x (A.T s f f x) - 2 * k * A.B x (A.T s g f x) + k ^ 2 * A.B x (A.T s g g x) := by
    obtain ⟨e, -, a, b, c⟩ := L k
    --> c0 : 0 ≤ c✝;  c1 : c✝ ≤ 1;  e : O;  a : A.ov e e = A.ov f f - 2 * k * A.ov g f + k ^ 2 * A.ov g g
    --> b : ∀ (a : O), (A.T s a e) x = (A.T s a f) x - k • (A.T s a g) x
    --> c : ∀ (a : O), (A.T s e a) x = (A.T s f a) x - k • (A.T s g a) x
    have := A.pos (A.T s e e x); rw [T_adj, h.same, map_smul, smul_eq_mul] at this
    --> this : 0 ≤ A.ov e e * (A.B x) ((A.T s e e) x)
    have := nonneg_of_mul_nonneg_right this (by rw [a]; /-> ⊢ 0 < A.ov f f - 2 * k * A.ov g f + k ^ 2 * A.ov g g -/ exact pos_of_mul_pos_right (by linarith [sq_nonneg (k * A.ov g g - A.ov g f)]) g0.le)
    --> this : 0 ≤ (A.B x) ((A.T s e e) x)
    simp only [b, c, map_sub, map_smul, smul_eq_mul, sy] at this; /-> this : 0 ≤ (A.B x) ((A.T s f f) x) - k * (A.B x) ((A.T s g f) x) - k * ((A.B x) ((A.T s g f) x) - k * (A.B x) ((A.T s g g) x)) -/ linarith
  have small := abs_mul_le (le_refl |A.ov g f|) (abs_le.2 ⟨by linarith [p (-1)], by linarith [p 1]⟩ : |2 * A.B x (A.T s g f x)| ≤ A.B x (A.T s g g x) + A.B x (A.T s f f x))
  --> small : |A.ov g f * (2 * (A.B x) ((A.T s g f) x))| ≤ |A.ov g f| * ((A.B x) ((A.T s g g) x) + (A.B x) ((A.T s f f) x))
  refine ⟨by rwa [T_adj, h.same, map_smul, smul_eq_mul, sy, mul_left_comm], ?_⟩
  --> ⊢ (A.B ((A.T s g f) x)) ((A.T s g f) x) + (A.B ((A.T s f g) x)) ((A.T s f g) x) ≤ (1 - 2 * c) * (A.ov f f * (A.B x) ((A.T s g g) x) + A.ov g g * (A.B x) ((A.T s f f) x)) + 2 * c * (A.ov g g * A.ov f f) + 2 * (|A.ov g f| * ((A.B x) ((A.T s g g) x) + (A.B x) ((A.T s f f) x)))
  obtain ⟨k, hk⟩ : ∃ k, A.ov g f = k * A.ov g g := ⟨A.ov g f / A.ov g g, by field_simp⟩
  obtain ⟨e, o, a, b, d⟩ := L k
  --> e : O;  o : A.ov g e = A.ov g f - k * A.ov g g
  --> a : A.ov e e = A.ov f f - 2 * k * A.ov g f + k ^ 2 * A.ov g g
  --> b : ∀ (a : O), (A.T s a e) x = (A.T s a f) x - k • (A.T s a g) x
  --> d : ∀ (a : O), (A.T s e a) x = (A.T s f a) x - k • (A.T s g a) x
  have m := (h.mode n (g := g) (f := e) (by linarith) g0 (by rw [a]; exact pos_of_mul_pos_right (by linarith [sq_nonneg (k * A.ov g g - A.ov g f)]) g0.le) c0 c1).2
  --> m : (A.B ((A.T s g e) x)) ((A.T s g e) x) + (A.B ((A.T s e g) x)) ((A.T s e g) x) ≤ (1 - 2 * c) * (A.ov e e * (A.B x) ((A.T s g g) x) + A.ov g g * (A.B x) ((A.T s e e) x)) + 2 * c * (A.ov g g * A.ov e e)
  have e1 : A.B (A.T s g f x) (A.T s g g x) = A.ov g g * A.B x (A.T s g f x) := by rw [T_adj, h.same, map_smul, smul_eq_mul, sy]
  have e2 (a) : A.B (A.T s g g x) (A.T s a g x) = A.ov g a * A.B x (A.T s g g x) := by rw [T_adj, h.same, map_smul, smul_eq_mul]
  simp only [a, b, d, map_sub, map_smul, LinearMap.sub_apply, LinearMap.smul_apply, smul_eq_mul, A.symm (A.T s g g x) (A.T s g f x), A.symm (A.T s f g x) (A.T s g g x), e1, e2, sy] at m
  have s0 := (abs_nonneg _).trans small; have s1 := le_of_abs_le small
  --> s0 : 0 ≤ |A.ov g f| * ((A.B x) ((A.T s g g) x) + (A.B x) ((A.T s f f) x))
  --> s1 : A.ov g f * (2 * (A.B x) ((A.T s g f) x)) ≤ |A.ov g f| * ((A.B x) ((A.T s g g) x) + (A.B x) ((A.T s f f) x))
  generalize |A.ov g f| * _ = Z at s0 s1 ⊢; rw [hk] at m s1
  --> Z : ℝ;  s0 : 0 ≤ Z;  s1 : k * A.ov g g * (2 * (A.B x) ((A.T s g f) x)) ≤ Z
  --> ⊢ (A.B ((A.T s g f) x)) ((A.T s g f) x) + (A.B ((A.T s f g) x)) ((A.T s f g) x) ≤ (1 - 2 * c) * (A.ov f f * (A.B x) ((A.T s g g) x) + A.ov g g * (A.B x) ((A.T s f f) x)) + 2 * c * (A.ov g g * A.ov f f) + 2 * Z
  linear_combination m + 2 * c * s1 + 2 * Z * c1 + 2 * mul_nonneg c0 (sq_nonneg (k * A.ov g g))
end Ops

def BIs (A : Type*) [MeasureSpace A] : Submodule ℝ (A → ℝ) where
  carrier := {f | BI f}
  add_mem' := BI.add
  zero_mem' := BI.zero
  smul_mem' c _ := BI.mul c

variable {N : ℕ}
def Ei (i : Fin N) (a b : P3 → ℝ) (φ : Cf N → ℝ) (x : Cf N) : ℝ := a (ofS (x i)) * ∫ y, b y * φ (up i x y)
def EE (a b : P3 → ℝ) (φ : Cf N → ℝ) (x : Cf N) : ℝ := ∑ i, Ei i a b φ x
def ov (a b : P3 → ℝ) : ℝ := ∫ y, a y * b y
/-- The one-body density matrix between two orbitals. -/
def occ (ψ : Cf N → ℝ) (a b : P3 → ℝ) : ℝ := ∫ x, ψ x * EE a b ψ x

section
variable {a b c d : P3 → ℝ} {φ χ : Cf N → ℝ}
theorem sw_int (i : Fin N) (ha : Integrable a) (h : Integrable φ) : Integrable fun p : Cf N × P3 => φ (up i p.1 p.2) * a (ofS (p.1 i)) :=
  (((hasI h).prod (hasI ha)).comp (sw_mp i)).1
theorem Ei_pair (i : Fin N) (ha : BI a) (hb : BI b) (h : BI φ) (k : BM χ) :
    HasI (fun p : Cf N × P3 => χ p.1 * (a (ofS (p.1 i)) * (b p.2 * φ (up i p.1 p.2)))) (∫ x, χ x * Ei i a b φ x) := by
  have I : Integrable fun p : Cf N × P3 => χ p.1 * (a (ofS (p.1 i)) * (b p.2 * φ (up i p.1 p.2))) :=
    ((hasI (((k.comp measurable_fst).mul (hb.1.comp measurable_snd)).int (sw_int i ha.2 h.2))).congr (fun _ => by ring) rfl).1
  exact ⟨I, by rw [← (hasI I).left.2]; /-> ⊢ ∫ (x : Cf N) (b_1 : P3), χ (x, b_1).1 * (a (ofS ((x, b_1).1 i)) * (b (x, b_1).2 * φ (up i (x, b_1).1 (x, b_1).2))) = ∫ (x : Cf N), χ x * Ei i a b φ x -/ simp only [integral_const_mul, Ei]⟩
theorem BI.Ei (i : Fin N) (ha : BI a) (hb : BI b) (h : BI φ) : BI (Ei i a b φ) :=
  ⟨(ha.1.comp (by fun_prop)).mul (BM.integral hb (h.1.comp (Continuous.measurable (by fun_prop)))),
    ((Ei_pair i ha hb h (BM.const 1)).left.congr (fun _ => by simp only [integral_const_mul, Film.Ei, one_mul]) rfl).1⟩
theorem BI.EE (ha : BI a) (hb : BI b) (h : BI φ) : BI (EE a b φ) := BI.sum _ fun i _ => BI.Ei i ha hb h
theorem Ei_Ej {i j : Fin N} (h : i ≠ j) (x : Cf N) :
    Ei i a b (Ei j c d φ) x = a (ofS (x i)) * c (ofS (x j)) * ∫ y, b y * ∫ z, d z * φ (up j (up i x y) z) := by
  simp only [Ei, up_ne h.symm, mul_left_comm (b _), integral_const_mul, mul_assoc]
theorem up_comm {i j : Fin N} (h : i ≠ j) (x : Cf N) (y z : P3) : up j (up i x y) z = up i (up j x z) y := Function.update_comm h _ _ _

def ops (N : ℕ) : Ops (Fin N) (BIs P3) (BIs (Cf N)) where
  B := LinearMap.mk₂ ℝ (fun f g => ∫ x, f.1 x * g.1 x)
    (fun f g h => by simpa [add_mul] using integral_add (f.2.1.int h.2.2) (g.2.1.int h.2.2)) (fun c f g => by simp [mul_assoc, integral_const_mul])
    (fun f g h => by simpa [mul_add] using integral_add (f.2.1.int g.2.2) (f.2.1.int h.2.2)) (fun c f g => by simp [mul_left_comm _ c, integral_const_mul])
  ov a b := ov a.1 b.1
  E i a b := ⟨⟨fun f => ⟨Ei i a.1 b.1 f.1, BI.Ei i a.2 b.2 f.2⟩, fun f g => by
    --> ⊢ ⟨Ei i ↑a ↑b ↑(f + g), ⋯⟩ = ⟨Ei i ↑a ↑b ↑f, ⋯⟩ + ⟨Ei i ↑a ↑b ↑g, ⋯⟩
    ext x; have m : Measurable (up i x) := Continuous.measurable (by fun_prop)
    --> x : Cf N  ⊢ ↑⟨Ei i ↑a ↑b ↑(f + g), ⋯⟩ x = ↑(⟨Ei i ↑a ↑b ↑f, ⋯⟩ + ⟨Ei i ↑a ↑b ↑g, ⋯⟩) x
    simp [Ei, mul_add, integral_add ((f.2.1.comp m).int' b.2.2) ((g.2.1.comp m).int' b.2.2)]⟩, fun c f => by
    --> ⊢ { toFun := fun f => ⟨Ei i ↑a ↑b ↑f, ⋯⟩, map_add' := ⋯ }.toFun (c • f) = (RingHom.id ℝ) c • { toFun := fun f => ⟨Ei i ↑a ↑b ↑f, ⋯⟩, map_add' := ⋯ }.toFun f
    ext x; /-> x : Cf N  ⊢ ↑(… (c • f)) x = ↑((RingHom.id ℝ) c • …) x -/ simp [Ei, mul_left_comm _ c, integral_const_mul]⟩
  symm f g := by simp [mul_comm]
  pos f := integral_nonneg fun _ => mul_self_nonneg _
  ovs a b := by simp [ov, mul_comm]
  adj i a b f g := by
    --> ⊢ ((LinearMap.mk₂ ℝ (fun f g => ∫ (x : Cf N), ↑f x * ↑g x) ⋯ ⋯ ⋯ ⋯) ({ toFun := fun f => ⟨Ei i ↑a ↑b ↑f, ⋯⟩, map_add' := ⋯, map_smul' := ⋯ } f)) g = ((LinearMap.mk₂ ℝ (fun f g => ∫ (x : Cf N), ↑f x * ↑g x) ⋯ ⋯ ⋯ ⋯) f) ({ toFun := fun f => ⟨Ei i ↑b ↑a ↑f, ⋯⟩, map_add' := ⋯, map_smul' := ⋯ } g)
    change ∫ x, Ei i a.1 b.1 f.1 x * g.1 x = _
    --> ⊢ ∫ (x : Cf N), Ei i (↑a) (↑b) (↑f) x * ↑g x = …
    simp only [mul_comm _ (g.1 _)]
    --> ⊢ ∫ (x : Cf N), ↑g x * Ei i (↑a) (↑b) (↑f) x = …
    exact ((Ei_pair i a.2 b.2 f.2 g.2.1).comp (sw_mp i)).unique (Ei_pair i b.2 a.2 g.2 f.2.1) fun p => by simp; /-> p : Cf N × P3  ⊢ ↑g (up i p.1 p.2) * (↑a p.2 * (↑b (ofS (p.1 i)) * ↑f p.1)) = ↑f p.1 * (↑b (ofS (p.1 i)) * (↑a p.2 * ↑g (up i p.1 p.2))) -/ ring
  mul i a b c d f := by
    --> ⊢ { toFun := fun f => ⟨Ei i ↑a ↑b ↑f, ⋯⟩, map_add' := ⋯, map_smul' := ⋯ } ({ toFun := fun f => ⟨Ei i ↑c ↑d ↑f, ⋯⟩, map_add' := ⋯, map_smul' := ⋯ } f) = ov ↑b ↑c • { toFun := fun f => ⟨Ei i ↑a ↑d ↑f, ⋯⟩, map_add' := ⋯, map_smul' := ⋯ } f
    ext x; change Ei i a.1 b.1 (Ei i c.1 d.1 f.1) x = ov b.1 c.1 * Ei i a.1 d.1 f.1 x
    --> x : Cf N
    simp only [Ei, up_self, ofS_toS, up_up, ← mul_assoc, integral_mul_const, ov]; /-> ⊢ (↑a (ofS (x i)) * ∫ (a : P3), ↑b a * ↑c a) * ∫ (y : P3), ↑d y * ↑f (up i x y) = (∫ (y : P3), ↑b y * ↑c y) * ↑a (ofS (x i)) * ∫ (y : P3), ↑d y * ↑f (up i x y) -/ ring
  comm i j h a b c d f := by
    --> ⊢ { toFun := fun f => ⟨Ei i ↑a ↑b ↑f, ⋯⟩, map_add' := ⋯, map_smul' := ⋯ } ({ toFun := fun f => ⟨Ei j ↑c ↑d ↑f, ⋯⟩, map_add' := ⋯, map_smul' := ⋯ } f) = { toFun := fun f => ⟨Ei j ↑c ↑d ↑f, ⋯⟩, map_add' := ⋯, map_smul' := ⋯ } ({ toFun := fun f => ⟨Ei i ↑a ↑b ↑f, ⋯⟩, map_add' := ⋯, map_smul' := ⋯ } f)
    ext x; change Ei i a.1 b.1 (Ei j c.1 d.1 f.1) x = Ei j c.1 d.1 (Ei i a.1 b.1 f.1) x
    --> x : Cf N
    rw [Ei_Ej h, Ei_Ej h.symm, (fub2 d.2.2 b.2.2 (K := fun z y => f.1 (up j (up i x y) z)) (f.2.1.comp (Continuous.measurable (by fun_prop)))).2]
    --> ⊢ ↑a (ofS (x i)) * ↑c (ofS (x j)) * ∫ (a : P3), ↑d a * ∫ (b_1 : P3), ↑b b_1 * ↑f (up j (up i x b_1) a) = ↑c (ofS (x j)) * ↑a (ofS (x i)) * ∫ (y : P3), ↑d y * ∫ (z : P3), ↑b z * ↑f (up i (up j x y) z)
    simp only [up_comm h]; /-> ⊢ ↑a (ofS (x i)) * ↑c (ofS (x j)) * ∫ (a : P3), ↑d a * ∫ (b_1 : P3), ↑b b_1 * ↑f (up i (up j x a) b_1) = ↑c (ofS (x j)) * ↑a (ofS (x i)) * ∫ (a : P3), ↑d a * ∫ (b_1 : P3), ↑b b_1 * ↑f (up i (up j x a) b_1) -/ ring
  lin f g c := by
    have e {w : P3 → ℝ} (h : BM w) : ∫ y, (f - c • g).1 y * w y = (∫ y, f.1 y * w y) - c * ∫ y, g.1 y * w y :=
      (((hasI (h.int' f.2.2)).sub ((hasI (h.int' g.2.2)).mul c)).congr (fun y => by simp; ring) rfl).2
    refine ⟨f - c • g, fun a => by simpa only [ov, mul_comm (a.1 _)] using e a.2.1, fun i a φ => ?_, fun i a φ => ?_⟩ <;> ext x
    --> i : Fin N;  a : ↥(BIs P3);  φ : ↥(BIs (Cf N));  x : Cf N
    --> ⊢ ↑({ toFun := fun f_1 => ⟨Ei i ↑a ↑(f - c • g) ↑f_1, ⋯⟩, map_add' := ⋯, map_smul' := ⋯ } φ) x = ↑({ toFun := fun f_1 => ⟨Ei i ↑a ↑f ↑f_1, ⋯⟩, map_add' := ⋯, map_smul' := ⋯ } φ - c • { toFun := fun f => ⟨Ei i ↑a ↑g ↑f, ⋯⟩, map_add' := ⋯, map_smul' := ⋯ } φ) x
    · change Ei i a.1 (f - c • g).1 φ.1 x = Ei i a.1 f.1 φ.1 x - c * Ei i a.1 g.1 φ.1 x
      simp only [Ei, e (φ.2.1.comp (T := up i x) (Continuous.measurable (by fun_prop)))]; /-> ⊢ ↑a (ofS (x i)) * ((∫ (y : P3), ↑f y * ↑φ (up i x y)) - c * ∫ (y : P3), ↑g y * ↑φ (up i x y)) = (↑a (ofS (x i)) * ∫ (y : P3), ↑f y * ↑φ (up i x y)) - c * (↑a (ofS (x i)) * ∫ (y : P3), ↑g y * ↑φ (up i x y)) -/ ring
    --> i : Fin N;  a : ↥(BIs P3);  φ : ↥(BIs (Cf N));  x : Cf N
    --> ⊢ ↑({ toFun := fun f_1 => ⟨Ei i ↑(f - c • g) ↑a ↑f_1, ⋯⟩, map_add' := ⋯, map_smul' := ⋯ } φ) x = ↑({ toFun := fun f_1 => ⟨Ei i ↑f ↑a ↑f_1, ⋯⟩, map_add' := ⋯, map_smul' := ⋯ } φ - c • { toFun := fun f => ⟨Ei i ↑g ↑a ↑f, ⋯⟩, map_add' := ⋯, map_smul' := ⋯ } φ) x
    · simp [Ei]; /-> ⊢ (↑f (ofS (x i)) - c * ↑g (ofS (x i))) * ∫ (y : P3), ↑a y * ↑φ (up i x y) = (↑f (ofS (x i)) * ∫ (y : P3), ↑a y * ↑φ (up i x y)) - c * (↑g (ofS (x i)) * ∫ (y : P3), ↑a y * ↑φ (up i x y)) -/ ring

theorem ops_T (a b : BIs P3) (f : BIs (Cf N)) : ((ops N).T univ a b f).1 = EE a.1 b.1 f.1 := by
  ext x; /-> x : Cf N  ⊢ ↑(((ops N).T univ a b) f) x = EE (↑a) (↑b) (↑f) x -/ simp [Ops.T, ops, EE]
theorem ops_B (f g : BIs (Cf N)) : (ops N).B f g = ∫ x, f.1 x * g.1 x := rfl
theorem ops_occ (ha : BI a) (hb : BI b) (h : BI φ) : occ φ a b = (ops N).B ⟨φ, h⟩ ((ops N).T univ ⟨a, ha⟩ ⟨b, hb⟩ ⟨φ, h⟩) := by rw [ops_B, ops_T]; /-> ⊢ occ φ a b = ∫ (x : Cf N), ↑⟨φ, h⟩ x * EE (↑⟨a, ha⟩) (↑⟨b, hb⟩) (↑⟨φ, h⟩) x -/ rfl
theorem Ei_adj (i : Fin N) (ha : BI a) (hb : BI b) (h : BI φ) (k : BI χ) : ∫ x, χ x * Ei i a b φ x = ∫ x, φ x * Ei i b a χ x :=
  ((ops N).symm ⟨χ, k⟩ _).trans ((ops N).adj i ⟨a, ha⟩ ⟨b, hb⟩ ⟨φ, h⟩ ⟨χ, k⟩)
theorem hasI_EE (ha : BI a) (hb : BI b) (h : BI φ) (k : BM χ) : HasI (fun x => χ x * EE a b φ x) (∑ i, ∫ x, χ x * Ei i a b φ x) :=
  (HasI.sum _ fun i _ => hasI (k.int (BI.Ei i ha hb h).2)).congr (fun _ => (mul_sum ..).symm) rfl

theorem comm_SN (ha : BI a) (hb : BI b) (hc : BI c) (hd : BI d) (h : BI φ) :
    ∫ x, (EE a b φ x + EE b a φ x) * (EE c d φ x - EE d c φ x) =
      ov b c * occ φ a d - ov b d * occ φ a c + ov a c * occ φ b d - ov a d * occ φ b c := by
  have := (ops N).SN univ ⟨a, ha⟩ ⟨b, hb⟩ ⟨c, hc⟩ ⟨d, hd⟩ ⟨φ, h⟩
  simp only [ops_B, Submodule.coe_add, Submodule.coe_sub, ops_T] at this; /-> this : ∫ (x : Cf N), (EE a b φ + EE b a φ) x * (EE c d φ - EE d c φ) x = ((((ops N).ov ⟨b, hb⟩ ⟨c, hc⟩ * ∫ (x : Cf N), φ x * EE a d φ x) - (ops N).ov ⟨b, hb⟩ ⟨d, hd⟩ * ∫ (x : Cf N), φ x * EE a c φ x) + (ops N).ov ⟨a, ha⟩ ⟨c, hc⟩ * ∫ (x : Cf N), φ x * EE b d φ x) - (ops N).ov ⟨a, ha⟩ ⟨d, hd⟩ * ∫ (x : Cf N), φ x * EE b c φ x -/ exact this

theorem comm_XN (ha : BI a) (hb : BI b) (hc : BM c) (h : BI φ) :
    ∫ x, (∑ i, c (ofS (x i)) * φ x) * (EE a b φ x - EE b a φ x) = occ φ (fun y => c y * a y) b - occ φ (fun y => c y * b y) a := by
  have m (i : Fin N) := (hc.comp (T := fun x : Cf N => ofS (x i)) (by fun_prop)).bi h
  --> m : ∀ (i : Fin N), BI fun x => c (ofS (x i)) * φ x
  refine ((HasI.sum univ fun i _ => (hasI_EE ha hb h (m i).1).sub (hasI_EE hb ha h (m i).1)).congr (fun x => by sums) ?_).2
  --> ⊢ ∑ i, ((∑ i_1, ∫ (x : Cf N), c (ofS (x i)) * φ x * Ei i_1 a b φ x) - ∑ i_1, ∫ (x : Cf N), c (ofS (x i)) * φ x * Ei i_1 b a φ x) = …
  rw [occ, occ, (hasI_EE (hc.bi ha) hb h h.1).2, (hasI_EE (hc.bi hb) ha h h.1).2]; simp only [← sum_sub_distrib]
  --> ⊢ ∑ x, ∑ x_1, ((∫ (x_2 : Cf N), c (ofS (x_2 x)) * φ x_2 * Ei x_1 a b φ x_2) - ∫ (x_2 : Cf N), c (ofS (x_2 x)) * φ x_2 * Ei x_1 b a φ x_2) = ∑ x, ((∫ (x_1 : Cf N), φ x_1 * Ei x (fun x => c x * a x) b φ x_1) - ∫ (x_1 : Cf N), φ x_1 * Ei x (fun x => c x * b x) a φ x_1)
  refine sum_congr rfl fun i _ => ?_
  --> i : Fin N;  x✝ : i ∈ univ
  --> ⊢ ∑ x, ((∫ (x_1 : Cf N), c (ofS (x_1 i)) * φ x_1 * Ei x a b φ x_1) - ∫ (x_1 : Cf N), c (ofS (x_1 i)) * φ x_1 * Ei x b a φ x_1) = (∫ (x : Cf N), φ x * Ei i (fun x => c x * a x) b φ x) - ∫ (x : Cf N), φ x * Ei i (fun x => c x * b x) a φ x
  rw [sum_eq_single_of_mem i (mem_univ i)]
  --> ⊢ (∫ (x : Cf N), c (ofS (x i)) * φ x * Ei i a b φ x) - ∫ (x : Cf N), c (ofS (x i)) * φ x * Ei i b a φ x = …
  · congr 2 <;> ext <;> unfold Ei <;> ring
  --> ⊢ ∀ b_1 ∈ univ, b_1 ≠ i → (∫ (x : Cf N), c (ofS (x i)) * φ x * Ei b_1 a b φ x) - ∫ (x : Cf N), c (ofS (x i)) * φ x * Ei b_1 b a φ x = 0
  · intro j _ k; rw [Ei_adj j ha hb h (m i), sub_eq_zero]; congr 1; ext x
    --> j : Fin N;  a✝ : j ∈ univ;  k : j ≠ i;  x : Cf N
    --> ⊢ φ x * Ei j b a (fun x => c (ofS (x i)) * φ x) x = c (ofS (x i)) * φ x * Ei j b a φ x
    simp only [Ei, up_ne k.symm, mul_left_comm (a _), integral_const_mul]; /-> ⊢ φ x * (b (ofS (x j)) * (c (ofS (x i)) * ∫ (a_1 : P3), a a_1 * φ (up j x a_1))) = c (ofS (x i)) * φ x * (b (ofS (x j)) * ∫ (y : P3), a y * φ (up j x y)) -/ ring

theorem anti_of {u : ℕ} (h : BI φ) (p : Par u (-1) φ) {s : Finset (Fin N)} (hs : ∀ i ∈ s, ∀ j ∈ s, i.val < u ↔ j.val < u) : (ops N).Anti s ⟨φ, h⟩ := by
  intro i hi j hj k a b c d; ext x
  --> i : Fin N;  hi : i ∈ s;  j : Fin N;  hj : j ∈ s;  k : i ≠ j;  a b c d : ↥(BIs P3);  x : Cf N
  --> ⊢ ↑(((ops N).E i a b) (((ops N).E j c d) ⟨φ, h⟩) + ((ops N).E i a d) (((ops N).E j c b) ⟨φ, h⟩)) x = ↑0 x
  change Ei i a.1 b.1 (Ei j c.1 d.1 φ) x + Ei i a.1 d.1 (Ei j c.1 b.1 φ) x = 0
  have e (y z) : φ (up j (up i x y) z) = -φ (up j (up i x z) y) := by
    rw [← neg_one_mul, ← p i j k (hs i hi j hj)]; congr 1; funext m
    --> m : Fin N  ⊢ up j (up i x y) z m = (up j (up i x z) y ∘ ⇑(Equiv.swap i j)) m
    simp only [up, Function.comp, Function.update_apply, Equiv.swap_apply_def]; /-> ⊢ (if m = j then toS z else if m = i then toS y else x m) = if (if m = i then j else if m = j then i else m) = j then toS y else if (if m = i then j else if m = j then i else m) = i then toS z else x (if m = i then j else if m = j then i else m) -/ grind
  rw [Ei_Ej k, Ei_Ej k, (fub2 d.2.2 b.2.2 (K := fun z y => φ (up j (up i x y) z)) (h.1.comp (Continuous.measurable (by fun_prop)))).2]
  --> ⊢ (↑a (ofS (x i)) * ↑c (ofS (x j)) * ∫ (a : P3), ↑d a * ∫ (b_1 : P3), ↑b b_1 * φ (up j (up i x b_1) a)) + ↑a (ofS (x i)) * ↑c (ofS (x j)) * ∫ (y : P3), ↑d y * ∫ (z : P3), ↑b z * φ (up j (up i x y) z) = 0
  conv_lhs => enter [1, 2, 2, z, 2, 2, y]; rw [e]
  --> ⊢ (↑a (ofS (x i)) * ↑c (ofS (x j)) * ∫ (z : P3), ↑d z * ∫ (y : P3), ↑b y * -φ (up j (up i x z) y)) + … = 0
  simp [integral_neg]

theorem spins {u : ℕ} (h : BI φ) (p : Par u (-1) φ) : ∃ s : Finset (Fin N), (ops N).Anti s ⟨φ, h⟩ ∧ (ops N).Anti sᶜ ⟨φ, h⟩ :=
  ⟨univ.filter fun i : Fin N => i.val < u, anti_of h p (by grind), anti_of h p (by simp; /-> ⊢ ∀ (i : Fin N), u ≤ ↑i → ∀ (j : Fin N), u ≤ ↑j → (↑i < u ↔ ↑j < u) -/ grind)⟩

theorem Ops.split {ι O V : Type*} [AddCommGroup V] [Module ℝ V] [Fintype ι] [DecidableEq ι] (A : Ops ι O V) (s : Finset ι) (a b x) :
    A.T univ a b x = A.T s a b x + A.T sᶜ a b x := by simp [Ops.T, sum_add_sum_compl]

theorem pauli {u : ℕ} (h : BI φ) (p : Par u (-1) φ) (n : ∫ x, φ x * φ x = 1) (ha : BI a) : occ φ a a ≤ 2 * ov a a := by
  obtain ⟨s, h1, h2⟩ := spins h p
  --> s : Finset (Fin N);  h1 : (ops N).Anti s ⟨φ, h⟩;  h2 : (ops N).Anti sᶜ ⟨φ, h⟩
  have z : 0 ≤ ov a a := integral_nonneg fun _ => mul_self_nonneg _
  rw [ops_occ ha ha h, Ops.split _ s, map_add, two_mul]
  --> ⊢ ((ops N).B ⟨φ, h⟩) (((ops N).T s ⟨a, ha⟩ ⟨a, ha⟩) ⟨φ, h⟩) + ((ops N).B ⟨φ, h⟩) (((ops N).T sᶜ ⟨a, ha⟩ ⟨a, ha⟩) ⟨φ, h⟩) ≤ ov a a + ov a a
  exact add_le_add (h1.pauli n ⟨a, ha⟩ z) (h2.pauli n ⟨a, ha⟩ z)

theorem Ops.mode {ι O V : Type*} [AddCommGroup V] [Module ℝ V] [Fintype ι] [DecidableEq ι] {A : Ops ι O V} {s : Finset ι} {x : V}
    (h1 : A.Anti s x) (h2 : A.Anti sᶜ x) (n : A.B x x = 1) {g f : O} (g0 : 0 < A.ov g g) (f0 : A.ov g f ^ 2 < A.ov g g * A.ov f f)
    {c : ℝ} (c0 : 0 ≤ c) (c1 : c ≤ 1) (v w : ℝ) :
    v ^ 2 * A.B (A.T univ g f x + A.T univ f g x) (A.T univ g f x + A.T univ f g x) +
    w ^ 2 * A.B (A.T univ g f x - A.T univ f g x) (A.T univ g f x - A.T univ f g x) ≤
      ((2 * (v ^ 2 + w ^ 2) * (1 - 2 * c) - 2 * v * w) * A.ov f f + 6 * (v ^ 2 + w ^ 2) * |A.ov g f|) * A.B x (A.T univ g g x) +
      ((2 * (v ^ 2 + w ^ 2) * (1 - 2 * c) + 2 * v * w) * A.ov g g + 6 * (v ^ 2 + w ^ 2) * |A.ov g f|) * A.B x (A.T univ f f x) + 8 * (v ^ 2 + w ^ 2) * c * (A.ov g g * A.ov f f) := by
  obtain ⟨a1, a2⟩ := h1.skew n g0 f0 c0 c1; obtain ⟨b1, b2⟩ := h2.skew n g0 f0 c0 c1
  --> a1 : |2 * (A.B ((A.T s g f) x)) ((A.T s f g) x)| ≤ |A.ov g f| * ((A.B x) ((A.T s g g) x) + (A.B x) ((A.T s f f) x))
  --> a2 : (A.B ((A.T s g f) x)) ((A.T s g f) x) + (A.B ((A.T s f g) x)) ((A.T s f g) x) ≤ (1 - 2 * c) * (A.ov f f * (A.B x) ((A.T s g g) x) + A.ov g g * (A.B x) ((A.T s f f) x)) + 2 * c * (A.ov g g * A.ov f f) + 2 * (|A.ov g f| * ((A.B x) ((A.T s g g) x) + (A.B x) ((A.T s f f) x)))
  --> b1 : |2 * (A.B ((A.T sᶜ g f) x)) ((A.T sᶜ f g) x)| ≤ |A.ov g f| * ((A.B x) ((A.T sᶜ g g) x) + (A.B x) ((A.T sᶜ f f) x))
  --> b2 : (A.B ((A.T sᶜ g f) x)) ((A.T sᶜ g f) x) + (A.B ((A.T sᶜ f g) x)) ((A.T sᶜ f g) x) ≤ (1 - 2 * c) * (A.ov f f * (A.B x) ((A.T sᶜ g g) x) + A.ov g g * (A.B x) ((A.T sᶜ f f) x)) + 2 * c * (A.ov g g * A.ov f f) + 2 * (|A.ov g f| * ((A.B x) ((A.T sᶜ g g) x) + (A.B x) ((A.T sᶜ f f) x)))
  have k1 := A.SN s g f g f x; have k2 := A.SN sᶜ g f g f x; have k := A.SN univ g f g f x
  --> k1 : (A.B ((A.T s g f) x + (A.T s f g) x)) ((A.T s g f) x - (A.T s f g) x) = A.ov f g * (A.B x) ((A.T s g f) x) - A.ov f f * (A.B x) ((A.T s g g) x) + A.ov g g * (A.B x) ((A.T s f f) x) - A.ov g f * (A.B x) ((A.T s f g) x)
  --> k2 : (A.B ((A.T sᶜ g f) x + (A.T sᶜ f g) x)) ((A.T sᶜ g f) x - (A.T sᶜ f g) x) = A.ov f g * (A.B x) ((A.T sᶜ g f) x) - A.ov f f * (A.B x) ((A.T sᶜ g g) x) + A.ov g g * (A.B x) ((A.T sᶜ f f) x) - A.ov g f * (A.B x) ((A.T sᶜ f g) x)
  --> k : (A.B ((A.T univ g f) x + (A.T univ f g) x)) ((A.T univ g f) x - (A.T univ f g) x) = A.ov f g * (A.B x) ((A.T univ g f) x) - A.ov f f * (A.B x) ((A.T univ g g) x) + A.ov g g * (A.B x) ((A.T univ f f) x) - A.ov g f * (A.B x) ((A.T univ f g) x)
  have sy (s) : A.B x (A.T s f g x) = A.B x (A.T s g f x) := by rw [A.symm, Ops.T_adj]
  simp only [sy, A.ovs f g] at k1 k2 k; simp only [A.split s] at k ⊢
  --> k1 : … = A.ov g f * (A.B x) ((A.T s g f) x) - A.ov f f * (A.B x) ((A.T s g g) x) + A.ov g g * (A.B x) ((A.T s f f) x) - A.ov g f * (A.B x) ((A.T s g f) x)
  --> k2 : … = A.ov g f * (A.B x) ((A.T sᶜ g f) x) - A.ov f f * (A.B x) ((A.T sᶜ g g) x) + A.ov g g * (A.B x) ((A.T sᶜ f f) x) - A.ov g f * (A.B x) ((A.T sᶜ g f) x)
  --> k : (A.B ((A.T s g f) x + (A.T sᶜ g f) x + ((A.T s f g) x + (A.T sᶜ f g) x))) ((A.T s g f) x + (A.T sᶜ g f) x - ((A.T s f g) x + (A.T sᶜ f g) x)) = A.ov g f * (A.B x) ((A.T s g f) x + (A.T sᶜ g f) x) - A.ov f f * (A.B x) ((A.T s g g) x + (A.T sᶜ g g) x) + A.ov g g * (A.B x) ((A.T s f f) x + (A.T sᶜ f f) x) - A.ov g f * (A.B x) ((A.T s g f) x + (A.T sᶜ g f) x)
  --> ⊢ v ^ 2 * (A.B ((A.T s g f) x + (A.T sᶜ g f) x + ((A.T s f g) x + (A.T sᶜ f g) x))) ((A.T s g f) x + (A.T sᶜ g f) x + ((A.T s f g) x + (A.T sᶜ f g) x)) + w ^ 2 * (A.B ((A.T s g f) x + (A.T sᶜ g f) x - ((A.T s f g) x + (A.T sᶜ f g) x))) ((A.T s g f) x + (A.T sᶜ g f) x - ((A.T s f g) x + (A.T sᶜ f g) x)) ≤ … * (A.B x) ((A.T s g g) x + (A.T sᶜ g g) x) + … * (A.B x) ((A.T s f f) x + (A.T sᶜ f f) x) + …
  generalize A.T s g f x = p, A.T s f g x = q, A.T sᶜ g f x = p', A.T sᶜ f g x = q' at *
  --> p q p' q' : V
  --> a1 : |2 * (A.B p) q| ≤ |A.ov g f| * ((A.B x) ((A.T s g g) x) + (A.B x) ((A.T s f f) x))
  --> a2 : (A.B p) p + (A.B q) q ≤ …
  --> b1 : |2 * (A.B p') q'| ≤ |A.ov g f| * ((A.B x) ((A.T sᶜ g g) x) + (A.B x) ((A.T sᶜ f f) x))
  --> b2 : (A.B p') p' + (A.B q') q' ≤ …
  --> k1 : (A.B (p + q)) (p - q) = A.ov g f * (A.B x) p - A.ov f f * (A.B x) ((A.T s g g) x) + A.ov g g * (A.B x) ((A.T s f f) x) - A.ov g f * (A.B x) p
  --> k2 : (A.B (p' + q')) (p' - q') = A.ov g f * (A.B x) p' - A.ov f f * (A.B x) ((A.T sᶜ g g) x) + A.ov g g * (A.B x) ((A.T sᶜ f f) x) - A.ov g f * (A.B x) p'
  --> k : (A.B (p + p' + (q + q'))) (p + p' - (q + q')) = A.ov g f * (A.B x) (p + p') - … + … - A.ov g f * (A.B x) (p + p')
  --> ⊢ v ^ 2 * (A.B (p + p' + (q + q'))) (p + p' + (q + q')) + w ^ 2 * (A.B (p + p' - (q + q'))) (p + p' - (q + q')) ≤ …
  have t := A.pos (v • (p + q - p' - q') + w • (p - q - p' + q'))
  --> t : 0 ≤ (A.B (v • (p + q - p' - q') + w • (p - q - p' + q'))) (v • (p + q - p' - q') + w • (p - q - p' + q'))
  simp only [map_add, map_sub, map_smul, LinearMap.add_apply, LinearMap.sub_apply, LinearMap.smul_apply, smul_eq_mul,
    A.symm q p, A.symm p' p, A.symm q' p, A.symm p' q, A.symm q' q, A.symm q' p'] at k1 k2 k t ⊢
  --> k1 : (A.B p) p + (A.B p) q - ((A.B p) q + (A.B q) q) = …
  --> k2 : (A.B p') p' + (A.B p') q' - ((A.B p') q' + (A.B q') q') = …  ⊢ (long)
  linear_combination t + 2 * (v ^ 2 + w ^ 2) * (a2 + b2) - 2 * v * w * k + 4 * v * w * (k1 + k2) +
    2 * v ^ 2 * (le_of_abs_le a1 + le_of_abs_le b1) + 2 * w ^ 2 * (neg_le_of_abs_le a1 + neg_le_of_abs_le b1)

theorem mode {u : ℕ} (h : BI φ) (p : Par u (-1) φ) (n : ∫ x, φ x * φ x = 1) (ha : BI a) (hb : BI b) (a0 : 0 < ov a a) (b0 : ov a b ^ 2 < ov a a * ov b b)
    {c : ℝ} (c0 : 0 ≤ c) (c1 : c ≤ 1) (v w : ℝ) :
    v ^ 2 * (∫ x, (EE a b φ x + EE b a φ x) * (EE a b φ x + EE b a φ x)) + w ^ 2 * (∫ x, (EE a b φ x - EE b a φ x) * (EE a b φ x - EE b a φ x)) ≤
      ((2 * (v ^ 2 + w ^ 2) * (1 - 2 * c) - 2 * v * w) * ov b b + 6 * (v ^ 2 + w ^ 2) * |ov a b|) * occ φ a a +
      ((2 * (v ^ 2 + w ^ 2) * (1 - 2 * c) + 2 * v * w) * ov a a + 6 * (v ^ 2 + w ^ 2) * |ov a b|) * occ φ b b + 8 * (v ^ 2 + w ^ 2) * c * (ov a a * ov b b) := by
  obtain ⟨s, h1, h2⟩ := spins h p
  --> s : Finset (Fin N);  h1 : (ops N).Anti s ⟨φ, h⟩;  h2 : (ops N).Anti sᶜ ⟨φ, h⟩
  have := Ops.mode h1 h2 n (g := ⟨a, ha⟩) (f := ⟨b, hb⟩) a0 b0 c0 c1 v w
  simp only [ops_B, Submodule.coe_add, Submodule.coe_sub, ops_T] at this; exact this

/-- An orbital is empty if no electron is near it. -/
theorem occ_le (h : BI φ) (ha : BI a) (hb : BI b) (k : ∀ y, |a y| ≤ b y) : occ φ a a ≤ (∫ y, b y) * ∑ i, ∫ x, φ x * φ x * b (ofS (x i)) := by
  rw [occ, (hasI_EE ha ha h h.1).2, mul_sum]; refine sum_le_sum fun i _ => ?_
  --> i : Fin N;  x✝ : i ∈ univ
  --> ⊢ ∫ (x : Cf N), φ x * Ei i a a φ x ≤ (∫ (y : P3), b y) * ∫ (x : Cf N), φ x * φ x * b (ofS (x i))
  have I := (hasI ((hb.1.comp (T := fun x : Cf N => ofS (x i)) (by fun_prop)).int' (h.1.int h.2))).prod (hasI hb.2)
  --> I : HasI (fun p => φ p.1 * φ p.1 * b (ofS (p.1 i)) * b p.2) ((∫ (x : Cf N), φ x * φ x * b (ofS (x i))) * ∫ (x : P3), b x)
  refine ((Ei_pair i ha ha h h.1).le ((I.add (I.comp (sw_mp i))).mul (1 / 2)) fun p => ?_).trans_eq (by ring)
  --> p : Cf N × P3
  --> ⊢ φ p.1 * (a (ofS (p.1 i)) * (a p.2 * φ (up i p.1 p.2))) ≤ 1 / 2 * (φ p.1 * φ p.1 * b (ofS (p.1 i)) * b p.2 + φ (up i p.1 p.2, ofS (p.1 i)).1 * φ (up i p.1 p.2, ofS (p.1 i)).1 * b (ofS ((up i p.1 p.2, ofS (p.1 i)).1 i)) * b (up i p.1 p.2, ofS (p.1 i)).2)
  obtain ⟨l, r⟩ := abs_le.1 (abs_mul_le (k (ofS (p.1 i))) (k p.2))
  --> l : -(b (ofS (p.1 i)) * b p.2) ≤ a (ofS (p.1 i)) * a p.2
  --> r : a (ofS (p.1 i)) * a p.2 ≤ b (ofS (p.1 i)) * b p.2
  simp only [up_self, ofS_toS]
  --> ⊢ … ≤ 1 / 2 * (… + φ (up i p.1 p.2) * φ (up i p.1 p.2) * b p.2 * b (ofS (p.1 i)))
  linarith [mul_nonneg (sub_nonneg.2 l) (sq_nonneg (φ p.1 - φ (up i p.1 p.2))), mul_nonneg (sub_nonneg.2 r) (sq_nonneg (φ p.1 + φ (up i p.1 p.2)))]
end

end Film
end

/-! ## Density waves, their currents, and the first and third moments of the density response -/
noncomputable section
namespace Film
open MeasureTheory Real Finset Filter Topology
variable {N : ℕ}

/-- `F` depends on electron `i` only. -/
def One (i : Fin N) (F : SM N) : Prop := ∀ j, j ≠ i → ∀ k, pd j k F = 0
theorem One.pd {i : Fin N} {F : SM N} (h : One i F) (k : Fin 3) : One i (Film.pd i k F) := fun j e m => by rw [pd_comm, h j e, pd_zero]

section
variable (f g : Fin N → SM N) (i : Fin N) (F φ : SM N)
def dl : SM N := ∑ k, pd i k (f i) * pd i k φ
def hdiv : SM N := (1 / 2 : ℝ) • ∑ k, pd i k (pd i k (f i))
def Di : SM N := dl f i φ + hdiv f i * φ
/-- The commutator of `∑ i, f i` with the Hamiltonian. -/
def DD : SM N := ∑ i, Di f i φ
def del : SM N := ∑ i, dl f i φ
def Lop (a : Fin 3) : SM N := ∑ k, pd i a (pd i k (f i)) * pd i k φ + pd i a (hdiv f i) * φ
def Com (a : Fin 3) : SM N := ∑ k, (pd i a (pd i k (g i)) * Lop f i φ k - dl f i (pd i a (pd i k (g i))) * pd i k φ) - dl f i (pd i a (hdiv g i)) * φ
theorem del_add : del f (F + φ) = del f F + del f φ := by simp only [del, dl, pd_add]; /-> ⊢ ∑ i, ∑ x, pd i x (f i) * (pd i x F + pd i x φ) = ∑ i, ∑ k, pd i k (f i) * pd i k F + ∑ i, ∑ k, pd i k (f i) * pd i k φ -/ sums
theorem del_sub : del f (F - φ) = del f F - del f φ := by simp only [del, dl, pd_sub]; /-> ⊢ ∑ i, ∑ x, pd i x (f i) * (pd i x F - pd i x φ) = ∑ i, ∑ k, pd i k (f i) * pd i k F - ∑ i, ∑ k, pd i k (f i) * pd i k φ -/ sums
theorem del_mul : del f (F * φ) = del f F * φ + F * del f φ := by simp only [del, dl, pd_mul]; /-> ⊢ ∑ i, ∑ x, pd i x (f i) * (pd i x F * φ + F * pd i x φ) = (∑ i, ∑ k, pd i k (f i) * pd i k F) * φ + F * ∑ i, ∑ k, pd i k (f i) * pd i k φ -/ sums
theorem del_smul (c : ℝ) : del f (c • φ) = c • del f φ := by simp [del, dl, smul_sum]
theorem DD_add : DD f (F + φ) = DD f F + DD f φ := by simp only [DD, Di, dl, pd_add, Fin.sum_univ_three]; /-> ⊢ ∑ i, (pd i 0 (f i) * (pd i 0 F + pd i 0 φ) + pd i 1 (f i) * (pd i 1 F + pd i 1 φ) + pd i 2 (f i) * (pd i 2 F + pd i 2 φ) + hdiv f i * (F + φ)) = ∑ i, (pd i 0 (f i) * pd i 0 F + pd i 1 (f i) * pd i 1 F + pd i 2 (f i) * pd i 2 F + hdiv f i * F) + ∑ i, (pd i 0 (f i) * pd i 0 φ + pd i 1 (f i) * pd i 1 φ + pd i 2 (f i) * pd i 2 φ + hdiv f i * φ) -/ sums
theorem DD_mul : DD f (F * φ) = del f F * φ + F * DD f φ := by simp only [DD, Di, del, dl, pd_mul, Fin.sum_univ_three]; /-> ⊢ ∑ i, (pd i 0 (f i) * (pd i 0 F * φ + F * pd i 0 φ) + pd i 1 (f i) * (pd i 1 F * φ + F * pd i 1 φ) + pd i 2 (f i) * (pd i 2 F * φ + F * pd i 2 φ) + hdiv f i * (F * φ)) = (∑ i, (pd i 0 (f i) * pd i 0 F + pd i 1 (f i) * pd i 1 F + pd i 2 (f i) * pd i 2 F)) * φ + F * ∑ i, (pd i 0 (f i) * pd i 0 φ + pd i 1 (f i) * pd i 1 φ + pd i 2 (f i) * pd i 2 φ + hdiv f i * φ) -/ sums
theorem One.del {i : Fin N} {F : SM N} (h : One i F) : del f F = dl f i F := Fintype.sum_eq_single i fun j e => by simp [dl, h j e]

/-- One-body functions whose gradients run along the walls. -/
structure Flow (l : ℝ) : Prop where
  one : ∀ i, One i (f i)
  wall : ∀ i (x : Cf N), x i 2 = 0 ∨ x i 2 = l → pd i 2 (f i) x = 0

variable {f g} {l : ℝ} {Θ : Cf N → ℝ} {ψ : SM N}
theorem Flow.hdiv (h : Flow f l) : One i (hdiv f i) := fun j e m => by simp [Film.hdiv, ((h.one i).pd _).pd _ j e]
theorem Flow.null_i (h : Flow f l) (w : Wall l Θ) (c : CS ψ) : HasI (fun x => Θ x * (Di f i F x * ψ x + F x * Di f i ψ x)) 0 :=
  (HasI.sum univ fun k _ => w.null i k (pd i k (f i) * (F * ψ)) ((c.mul _).mul _) (by rintro rfl x hx; simp [h.wall i x hx])).congr
    (fun x => by simp [Di, dl, Film.hdiv, Fin.sum_univ_three]; ring) (by simp)
theorem Flow.null (h : Flow f l) (w : Wall l Θ) (c : CS ψ) : HasI (fun x => Θ x * (DD f F x * ψ x + F x * DD f ψ x)) 0 :=
  (HasI.sum univ fun i _ => h.null_i i F w c).congr (fun x => by simp only [DD, ev_sum]; sums) (by simp)
theorem CS.Di (c : CS ψ) (f : Fin N → SM N) (i) : CS (Di f i ψ) := (CS.sum _ fun k => (c.pd i k).mul _).add (c.mul _)
theorem CS.DD (c : CS ψ) (f : Fin N → SM N) : CS (DD f ψ) := CS.sum _ (c.Di f)
theorem Flow.pd_sum (h : Flow f l) (k) : pd i k (∑ j, f j) = pd i k (f i) := by
  rw [Film.pd_sum]; /-> ⊢ ∑ a, pd i k (f a) = pd i k (f i) -/ exact Fintype.sum_eq_single i fun j e => h.one j i e.symm k

theorem Flow.pd_DD (h : Flow f l) (a) : pd i a (DD f φ) = DD f (pd i a φ) + Lop f i φ a := by
  rw [← sub_eq_iff_eq_add', DD, DD, Film.pd_sum, ← sum_sub_distrib, Fintype.sum_eq_single i]
  --> ⊢ pd i a (Di f i φ) - Di f i (pd i a φ) = Lop f i φ a
  · simp only [Di, dl, Lop, Fin.sum_univ_three, pd_add, pd_mul, pd_comm i i a _ φ]; ring
  --> ⊢ ∀ (x : Fin N), x ≠ i → pd i a (Di f x φ) - Di f x (pd i a φ) = 0
  · intro j e
    --> j : Fin N;  e : j ≠ i  ⊢ pd i a (Di f j φ) - Di f j (pd i a φ) = 0
    simp only [Di, dl, Fin.sum_univ_three, pd_add, pd_mul, pd_comm i j a _ φ, (h.one j).pd _ i e.symm, h.hdiv j i e.symm]; /-> ⊢ 0 * pd j 0 φ + pd j 0 (f j) * pd j 0 (pd i a φ) + (0 * pd j 1 φ + pd j 1 (f j) * pd j 1 (pd i a φ)) + (0 * pd j 2 φ + pd j 2 (f j) * pd j 2 (pd i a φ)) + (0 * φ + Film.hdiv f j * pd i a φ) - (pd j 0 (f j) * pd j 0 (pd i a φ) + pd j 1 (f j) * pd j 1 (pd i a φ) + pd j 2 (f j) * pd j 2 (pd i a φ) + Film.hdiv f j * pd i a φ) = 0 -/ ring

theorem kin_third (hf : Flow f l) (hg : Flow g l) (c : CS ψ) :
    HasI (fun x => 1 / 2 * ∑ i, ∑ a, (Lop f i ψ a * Lop g i ψ a + Com f g i ψ a * pd i a ψ) x) (kin (DD f ψ) (DD g ψ) + kin (DD g (DD f ψ)) ψ) := by
  refine ((((c.DD g).kin (DD f ψ)).add (c.kin (DD g (DD f ψ)))).sub ((HasI.sum univ fun i _ => HasI.sum univ fun a _ =>
    (hg.null (pd i a (DD f ψ)) (Wall.one l) (c.pd i a)).add (hf.null (Lop g i ψ a) (Wall.one l) (c.pd i a))).mul (1 / 2))).congr (fun x => ?_) (by simp)
  --> x : Cf N
  --> ⊢ 1 / 2 * ∑ i, ∑ k, (pd i k (DD f ψ)).ev x * (pd i k (DD g ψ)).ev x + 1 / 2 * ∑ i, ∑ k, (pd i k (DD g (DD f ψ))).ev x * (pd i k ψ).ev x - 1 / 2 * ∑ i, ∑ i_1, (1 * ((DD g (pd i i_1 (DD f ψ))).ev x * (pd i i_1 ψ).ev x + (pd i i_1 (DD f ψ)).ev x * (DD g (pd i i_1 ψ)).ev x) + 1 * ((DD f (Lop g i ψ i_1)).ev x * (pd i i_1 ψ).ev x + (Lop g i ψ i_1).ev x * (DD f (pd i i_1 ψ)).ev x)) = …
  simp only [← mul_add (1 / 2 : ℝ), ← mul_sub, ← sum_add_distrib, ← sum_sub_distrib]
  --> ⊢ 1 / 2 * ∑ x_1, ∑ x_2, ((pd x_1 x_2 (DD f ψ)).ev x * (pd x_1 x_2 (DD g ψ)).ev x + (pd x_1 x_2 (DD g (DD f ψ))).ev x * (pd x_1 x_2 ψ).ev x - (1 * ((DD g (pd x_1 x_2 (DD f ψ))).ev x * (pd x_1 x_2 ψ).ev x + (pd x_1 x_2 (DD f ψ)).ev x * (DD g (pd x_1 x_2 ψ)).ev x) + 1 * ((DD f (Lop g x_1 ψ x_2)).ev x * (pd x_1 x_2 ψ).ev x + (Lop g x_1 ψ x_2).ev x * (DD f (pd x_1 x_2 ψ)).ev x))) = …
  refine congrArg _ (sum_congr rfl fun i _ => sum_congr rfl fun a _ => ?_)
  --> i : Fin N;  x✝¹ : i ∈ univ;  a : Fin 3;  x✝ : a ∈ univ
  --> ⊢ (pd i a (DD f ψ)).ev x * (pd i a (DD g ψ)).ev x + (pd i a (DD g (DD f ψ))).ev x * (pd i a ψ).ev x - (1 * ((DD g (pd i a (DD f ψ))).ev x * (pd i a ψ).ev x + (pd i a (DD f ψ)).ev x * (DD g (pd i a ψ)).ev x) + 1 * ((DD f (Lop g i ψ a)).ev x * (pd i a ψ).ev x + (Lop g i ψ a).ev x * (DD f (pd i a ψ)).ev x)) = …
  simp only [Com, Lop.eq_1 g, hg.pd_DD, hf.pd_DD, Fin.sum_univ_three, DD_add, DD_mul, (((hg.one i).pd _).pd _).del, ((hg.hdiv i).pd _).del, ev_add, ev_mul, ev_sub]
  ring

theorem pot_third (hf : Flow f l) (hg : Flow g l) (c : CS ψ) (w : Wall l Θ) :
    HasI (fun x => Θ x * (ψ x * ψ x) * del f (del g F) x / 2)
      (ipw (fun x => Θ x * F x) (DD f ψ) (DD g ψ) + ipw (fun x => Θ x * F x) (DD g (DD f ψ)) ψ) := by
  have I (a : SM N) {b : SM N} (h : CS b) : HasI (fun x => Θ x * F x * (a x * b x)) (ipw (fun x => Θ x * F x) a b) :=
    hasI (by simpa [mul_assoc] using w.bm.int ((h.mul a).mul F).bi.2)
  exact ((((I _ (c.DD g)).add (I _ c)).sub (hg.null (F * DD f ψ) w c)).add ((hf.null (del g F * ψ) w c).mul (1 / 2))).congr
    (g := fun x => Θ x * (ψ x * ψ x) * del f (del g F) x / 2) (u := ipw _ (DD f ψ) _ + ipw _ (DD g (DD f ψ)) _ - _ + _)
    (fun x => by simp only [DD_mul, ev_add, ev_mul]; ring) (by ring)

theorem Flow.DD_eq (h : Flow f l) : DD f φ = (1 / 2 : ℝ) • (lap ((∑ j, f j) * φ) - (∑ j, f j) * lap φ) := by
  ext x; simp only [lap, pd_mul, pd_add, h.pd_sum]; generalize ∑ j, f j = X
  --> x : Cf N;  X : SM N
  --> ⊢ (DD f φ).ev x = ((1 / 2) • (∑ x, ∑ x_1, (pd x x_1 (pd x x_1 (f x)) * φ + pd x x_1 (f x) * pd x x_1 φ + (pd x x_1 (f x) * pd x x_1 φ + X * pd x x_1 (pd x x_1 φ))) - X * ∑ i, ∑ k, pd i k (pd i k φ))).ev x
  simp only [DD, Di, dl, Film.hdiv, Fin.sum_univ_three, ev_sum, ev_add, ev_mul, ev_sub, ev_smul]; sums

theorem Qf_XX {V : Cf N → ℝ} (hV : BM V) (hf : Flow f l) (hg : Flow g l) (c : CS ψ) :
    HasI (fun x => ∑ i, dl g i (f i) x / 2 * (ψ x * ψ x)) (Qf V ((∑ j, f j) * ψ) ((∑ j, g j) * ψ) - Qf V ((∑ j, f j) * ((∑ j, g j) * ψ)) ψ) := by
  refine (((c.mul _).Qf hV _).sub (c.Qf hV _)).congr (fun x => ?_) rfl
  --> x : Cf N
  --> ⊢ 1 / 2 * ∑ i, ∑ k, (pd i k ((∑ j, f j) * ψ)).ev x * (pd i k ((∑ j, g j) * ψ)).ev x + V x * (((∑ j, f j) * ψ).ev x * ((∑ j, g j) * ψ).ev x) - (1 / 2 * ∑ i, ∑ k, (pd i k ((∑ j, f j) * ((∑ j, g j) * ψ))).ev x * (pd i k ψ).ev x + V x * (((∑ j, f j) * ((∑ j, g j) * ψ)).ev x * ψ.ev x)) = …
  simp only [pd_mul, hf.pd_sum, hg.pd_sum]; generalize ∑ j, f j = X, ∑ j, g j = Y
  --> X Y : SM N
  --> ⊢ 1 / 2 * ∑ x_1, ∑ x_2, (pd x_1 x_2 (f x_1) * ψ + X * pd x_1 x_2 ψ).ev x * (pd x_1 x_2 (g x_1) * ψ + Y * pd x_1 x_2 ψ).ev x + V x * ((X * ψ).ev x * (Y * ψ).ev x) - (1 / 2 * ∑ x_1, ∑ x_2, (pd x_1 x_2 (f x_1) * (Y * ψ) + X * (pd x_1 x_2 (g x_1) * ψ + Y * pd x_1 x_2 ψ)).ev x * (pd x_1 x_2 ψ).ev x + V x * ((X * (Y * ψ)).ev x * ψ.ev x)) = …
  rw [add_sub_add_comm, show V x * _ - _ = 0 by simp only [ev_mul]; ring, add_zero]
  --> ⊢ 1 / 2 * ∑ x_1, ∑ x_2, (pd x_1 x_2 (f x_1) * ψ + X * pd x_1 x_2 ψ).ev x * (pd x_1 x_2 (g x_1) * ψ + Y * pd x_1 x_2 ψ).ev x - 1 / 2 * ∑ x_1, ∑ x_2, (pd x_1 x_2 (f x_1) * (Y * ψ) + X * (pd x_1 x_2 (g x_1) * ψ + Y * pd x_1 x_2 ψ)).ev x * (pd x_1 x_2 ψ).ev x = ∑ i, (dl g i (f i)).ev x / 2 * (ψ.ev x * ψ.ev x)
  simp only [dl, Fin.sum_univ_three, ev_add, ev_mul]; sums

theorem Qf_X {V : Cf N → ℝ} (hV : BM V) (hf : Flow f l) (c : CS ψ) : Qf V ((∑ j, f j) * ψ) φ = Qf V ((∑ j, f j) * φ) ψ - ip (DD f ψ) φ := by
  rw [Qf_comm, ip_comm]
  --> ⊢ Qf V φ ((∑ j, f j) * ψ) = Qf V ((∑ j, f j) * φ) ψ - ip φ (DD f ψ)
  refine (((c.mul _).Qf hV φ).unique (((c.Qf hV ((∑ j, f j) * φ)).sub ((c.DD f).ip φ)).add ((hf.null φ (Wall.one l) c).mul (1 / 2))) fun x => ?_).trans (by ring)
  --> x : Cf N
  --> ⊢ 1 / 2 * ∑ i, ∑ k, (pd i k φ).ev x * (pd i k ((∑ j, f j) * ψ)).ev x + V x * (φ.ev x * ((∑ j, f j) * ψ).ev x) = 1 / 2 * ∑ i, ∑ k, (pd i k ((∑ j, f j) * φ)).ev x * (pd i k ψ).ev x + V x * (((∑ j, f j) * φ).ev x * ψ.ev x) - φ.ev x * (DD f ψ).ev x + 1 / 2 * (1 * ((DD f φ).ev x * ψ.ev x + φ.ev x * (DD f ψ).ev x))
  simp only [pd_mul, hf.pd_sum]; generalize ∑ j, f j = X
  --> X : SM N
  --> ⊢ 1 / 2 * ∑ x_1, ∑ x_2, (pd x_1 x_2 φ).ev x * (pd x_1 x_2 (f x_1) * ψ + X * pd x_1 x_2 ψ).ev x + V x * (φ.ev x * (X * ψ).ev x) = 1 / 2 * ∑ x_1, ∑ x_2, (pd x_1 x_2 (f x_1) * φ + X * pd x_1 x_2 φ).ev x * (pd x_1 x_2 ψ).ev x + V x * ((X * φ).ev x * ψ.ev x) - φ.ev x * (DD f ψ).ev x + …
  have : (∑ i, ∑ k, pd i k φ x * (pd i k (f i) * ψ + X * pd i k ψ) x) - ∑ i, ∑ k, (pd i k (f i) * φ + X * pd i k φ) x * pd i k ψ x =
      DD f φ x * ψ x - φ x * DD f ψ x := by simp only [DD, Di, dl, Fin.sum_univ_three, ev_sum, ev_add, ev_mul]; sums
  simp only [ev_mul]; /-> ⊢ … + V x * (φ.ev x * (X.ev x * ψ.ev x)) = … + V x * (X.ev x * φ.ev x * ψ.ev x) - φ.ev x * (DD f ψ).ev x + … -/ linarith

theorem ip_XD (hl : 0 < l) (hf : Flow f l) (hg : Flow g l) (c : CS ψ) :
    HasI (fun x => ∑ i, box l (x i 2) * (dl g i (f i) x / 2 * (ψ x * ψ x))) (-∫ x, (∑ i, box l (x i 2) * f i x * ψ x) * DD g ψ x) := by
  have I : HasI (fun x => (∑ i, box l (x i 2) * f i x * ψ x) * DD g ψ x) _ := hasI
    ((HasI.sum univ fun i _ => (c.DD g).ipw (Wall.box hl i).bm (f i * ψ)).congr (fun x => by simp only [ev_mul]; sums) rfl).1
  --> I : HasI (fun x => (∑ i, box l ((x i).ofLp 2) * (f i).ev x * ψ.ev x) * (DD g ψ).ev x) (∫ (x : Cf N), (∑ i, box l ((x i).ofLp 2) * (f i).ev x * ψ.ev x) * (DD g ψ).ev x)
  exact (((HasI.sum univ fun i _ => hg.null (f i * ψ) (Wall.box hl i) c).mul (1 / 2)).sub I).congr
    (fun x => by simp only [DD_mul, (hf.one _).del, ev_add, ev_mul]; sums) (by simp)
end

/-- A smooth function of one variable, with its derivatives. -/
structure Jet where
  f : ℕ → ℝ → ℝ
  der : ∀ d x, HasDerivAt (f d) (f (d + 1) x) x
theorem Jet.smooth (J : Jet) (d : ℕ) : ContDiff ℝ (⊤ : ℕ∞) (J.f d) := by
  have (n : ℕ) : iteratedDeriv n (J.f d) = J.f (d + n) := by
    induction n with
    --> ⊢ iteratedDeriv 0 (J.f d) = J.f (d + 0)
    | zero => simp
    --> h : iteratedDeriv n (J.f d) = J.f (d + n)  ⊢ iteratedDeriv (n + 1) (J.f d) = J.f (d + (n + 1))
    | succ n h => rw [iteratedDeriv_succ, h]; /-> ⊢ deriv (J.f (d + n)) = J.f (d + (n + 1)) -/ exact funext fun x => (J.der _ x).deriv
  exact contDiff_of_differentiable_iteratedDeriv fun n _ x => this n ▸ (J.der _ x).differentiableAt
@[fun_prop] theorem Jet.cont (J : Jet) (d : ℕ) : Continuous (J.f d) := (J.smooth d).continuous
def Jet.ap (J : Jet) (d : ℕ) (u : SM N) : SM N := SM.mk (fun x => J.f d (u x)) ((J.smooth d).comp u.smooth)
def co (i : Fin N) (k : Fin 3) : SM N := SM.mk (fun x => x i k) (by fun_prop)
@[simp] theorem ev_ap (J : Jet) (d : ℕ) (u : SM N) (x) : J.ap d u x = J.f d (u x) := rfl
@[simp] theorem ev_co (i : Fin N) (k x) : co i k x = x i k := rfl
theorem pd_ap (J : Jet) (d : ℕ) (u : SM N) (i k) : pd i k (J.ap d u) = J.ap (d + 1) u * pd i k u :=
  SM.ext fun x => pd_of (((J.der d _).comp 0 (pd_line0 i k u x)).congr_deriv (by simp))
theorem pd_co (i j : Fin N) (k m) : pd i k (co j m) = if j = i ∧ m = k then 1 else 0 :=
  SM.ext fun x => pd_of ((((hasDerivAt_id' 0).mul_const (dir i k j m)).const_add (x j m)).congr_deriv (by rw [dir_apply]; /-> ⊢ (1 * if j = i ∧ m = k then 1 else 0) = (if j = i ∧ m = k then 1 else 0).ev x -/ split_ifs <;> simp))
theorem del_ap (f : Fin N → SM N) (J : Jet) (d : ℕ) (u : SM N) : del f (J.ap d u) = J.ap (d + 1) u * del f u := by simp only [del, dl, pd_ap]; /-> ⊢ ∑ i, ∑ x, pd i x (f i) * (J.ap (d + 1) u * pd i x u) = J.ap (d + 1) u * ∑ i, ∑ k, pd i k (f i) * pd i k u -/ sums
theorem del_co (f : Fin N → SM N) (i k) : del f (co i k) = pd i k (f i) := by simp [del, dl, pd_co, ite_and]

def cosJ (β : ℝ) : Jet := ⟨fun d x => cos (x - β + d * π / 2), fun d x =>
  (((hasDerivAt_id' x).sub_const β).add_const _).cos.congr_deriv (by rw [← cos_add_pi_div_two]; push_cast; /-> ⊢ cos (x - β + ↑d * π / 2 + π / 2) * 1 = cos (x - β + (↑d + 1) * π / 2) -/ ring_nf)⟩
def dcJ (l : ℝ) (m : ℕ) : Jet := ⟨fun d z => dc l d z m, fun d => dc_deriv l d m⟩
def expJ : Jet := ⟨fun _ => exp, fun _ => hasDerivAt_exp⟩
theorem cosJ0 (β x : ℝ) : (cosJ β).f 0 x = cos (x - β) := by simp [cosJ]
theorem cosJ1 (β x : ℝ) : (cosJ β).f 1 x = -sin (x - β) := by simp [cosJ, cos_add_pi_div_two]
theorem cosJ2 (β x : ℝ) (d : ℕ) : (cosJ β).f (d + 2) x = -(cosJ β).f d x := by simp only [cosJ]; rw [← cos_add_pi]; push_cast; /-> ⊢ cos (x - β + (↑d + 2) * π / 2) = cos (x - β + ↑d * π / 2 + π) -/ ring_nf
theorem dcJ_f (l : ℝ) (m d z) : (dcJ l m).f d z = dc l d z m := rfl

def pl (y : Space) : Pl := (y 0, y 1)
@[fun_prop] theorem continuous_pl : Continuous pl := by unfold pl; /-> ⊢ Continuous fun y => (y.ofLp 0, y.ofLp 1) -/ fun_prop
/-- The derivatives of the density wave `cos (q·r - β) cos (m π z / l)`. -/
def Xw (l : ℝ) (q : Pl) (β : ℝ) (m e d : ℕ) (i : Fin N) : SM N := (cosJ β).ap e (q.1 • co i 0 + q.2 • co i 1) * (dcJ l m).ap d (co i 2)

section
variable (l : ℝ) (q : Pl) (β : ℝ) (m e d : ℕ) (i : Fin N)
theorem ev_Xw (x) : Xw l q β m e d i x = (cosJ β).f e (dot q (pl (x i))) * dc l d (x i 2) m := rfl
theorem Xw_0 : pd i 0 (Xw l q β m e d i) = q.1 • Xw l q β m (e + 1) d i := by simp [Xw, pd_ap, pd_co]
theorem Xw_1 : pd i 1 (Xw l q β m e d i) = q.2 • Xw l q β m (e + 1) d i := by simp [Xw, pd_ap, pd_co]
theorem Xw_2 : pd i 2 (Xw l q β m e d i) = Xw l q β m e (d + 1) i := by simp [Xw, pd_ap, pd_co]
theorem Xw_one : One i (Xw l q β m e d i) := fun j h k => by simp [Xw, pd_ap, pd_co, h.symm]
theorem del_Xw (f : Fin N → SM N) : del f (Xw l q β m e d i) = dl f i (Xw l q β m e d i) := One.del f (Xw_one l q β m e d i)
theorem flow {l : ℝ} (hl : 0 < l) (q β m) : Flow (N := N) (Xw l q β m 0 0) l :=
  ⟨Xw_one l q β m 0 0, fun i x h => by simp [Xw_2, ev_Xw, dc, tb_wall hl m h]⟩
end

/-- Evaluates derivatives of density waves at a point. -/
macro "waves" : tactic => `(tactic| simp only [Com, Lop, dl, hdiv, Fin.sum_univ_three, pd_add, pd_smul, Xw_0, Xw_1, Xw_2, del_add, del_sub, del_mul,
  del_smul, del_ap, del_co, del_Xw, ev_add, ev_sub, ev_mul, ev_smul, ev_Xw, ev_ap, ev_co, Nat.reduceAdd, cosJ2, cosJ1, cosJ0, sub_zero,
  cos_sub_pi_div_two, sin_sub_pi_div_two])

/-- The integral of `F` over wave vectors is that of `f` over configurations. -/
def Red (F : Pl → ℝ) (f : Cf N → ℝ) : Prop := ∃ v, HasI F v ∧ HasI f v
/-- Polynomially bounded in `q`, locally uniformly in `x`. -/
structure PB (f : Pl → Cf N → ℝ) : Prop where
  meas : Measurable fun p : Pl × Cf N => f p.1 p.2
  bdd : ∃ (n : ℕ) (g : Cf N → ℝ), Continuous g ∧ ∀ q x, |f q x| ≤ (1 + sq2 q) ^ n * g x

section
variable {F K : Pl → ℝ} {f g : Cf N → ℝ} {p r : Pl → Cf N → ℝ}
theorem Red.add (h : Red F f) (k : Red K g) : Red (fun q => F q + K q) fun x => f x + g x :=
  h.elim fun _ a => k.elim fun _ b => ⟨_, a.1.add b.1, a.2.add b.2⟩
theorem Red.mul (c : ℝ) (h : Red F f) : Red (fun q => c * F q) fun x => c * f x := h.elim fun _ a => ⟨_, a.1.mul c, a.2.mul c⟩
theorem Red.sum {ι : Type*} (s : Finset ι) {F : ι → Pl → ℝ} {f : ι → Cf N → ℝ} (h : ∀ i ∈ s, Red (F i) (f i)) :
    Red (fun q => ∑ i ∈ s, F i q) fun x => ∑ i ∈ s, f i x := by choose! v a b using h; /-> v : ι → ℝ;  a : ∀ i ∈ s, HasI (F i) (v i);  b : ∀ i ∈ s, HasI (f i) (v i) -/ exact ⟨_, HasI.sum s a, HasI.sum s b⟩
theorem Red.congr (h : Red F f) (a : ∀ q, F q = K q) (b : ∀ x, f x = g x) : Red K g := by rwa [← funext a, ← funext b]
theorem one_le_sq2 (q : Pl) : 1 ≤ 1 + sq2 q := by linarith [sq2_nonneg q]
theorem PB.x (h : Continuous f) : PB fun _ x => f x := ⟨by fun_prop, 0, _, h.abs, by simp⟩
theorem PB.bm (h : BM fun z : Pl × Cf N => p z.1 z.2) : PB p := h.2.elim fun C k => ⟨h.1, 0, fun _ => C, by fun_prop, fun q x => by simpa using k (q, x)⟩
theorem PB.bx (h : BM f) : PB fun _ x => f x := PB.bm (h.comp measurable_snd)
theorem PB.q1 : PB fun q (_ : Cf N) => q.1 := ⟨by fun_prop, 1, fun _ => 1, by fun_prop, fun q _ => by
  --> ⊢ |q.1| ≤ (1 + sq2 q) ^ 1 * (fun x => 1) x✝
  unfold sq2; /-> ⊢ |q.1| ≤ (1 + (q.1 ^ 2 + q.2 ^ 2)) ^ 1 * (fun x => 1) x✝ -/ nlinarith [sq_abs q.1, sq_nonneg q.2, sq_nonneg (|q.1| - 1)]⟩
theorem PB.q2 : PB fun q (_ : Cf N) => q.2 := …  -- left out, as it's much like another proof
theorem PB.mul (h : PB p) (k : PB r) : PB fun q x => p q x * r q x := by
  obtain ⟨h, m, f, a, b⟩ := h; obtain ⟨k, n, g, c, d⟩ := k
  --> h : Measurable fun p_1 => p p_1.1 p_1.2;  m : ℕ;  f : Cf N → ℝ;  a : Continuous f
  --> b : ∀ (q : Pl) (x : Cf N), |p q x| ≤ (1 + sq2 q) ^ m * f x;  k : Measurable fun p => r p.1 p.2;  n : ℕ
  --> g : Cf N → ℝ;  c : Continuous g;  d : ∀ (q : Pl) (x : Cf N), |r q x| ≤ (1 + sq2 q) ^ n * g x
  exact ⟨h.mul k, m + n, _, a.fun_mul c, fun q x => (abs_mul_le (b q x) (d q x)).trans_eq (by ring)⟩
theorem PB.add (h : PB p) (k : PB r) : PB fun q x => p q x + r q x := by
  obtain ⟨h, m, f, a, b⟩ := h; obtain ⟨k, n, g, c, d⟩ := k
  --> h : Measurable fun p_1 => p p_1.1 p_1.2;  m : ℕ;  f : Cf N → ℝ;  a : Continuous f
  --> b : ∀ (q : Pl) (x : Cf N), |p q x| ≤ (1 + sq2 q) ^ m * f x;  k : Measurable fun p => r p.1 p.2;  n : ℕ
  --> g : Cf N → ℝ;  c : Continuous g;  d : ∀ (q : Pl) (x : Cf N), |r q x| ≤ (1 + sq2 q) ^ n * g x
  refine ⟨h.add k, m + n, _, a.abs.fun_add c.abs, fun q x => (abs_add_le' (b q x) (d q x)).trans ?_⟩
  --> q : Pl;  x : Cf N
  --> ⊢ (1 + sq2 q) ^ m * f x + (1 + sq2 q) ^ n * g x ≤ (1 + sq2 q) ^ (m + n) * (|f x| + |g x|)
  have := one_le_sq2 q
  --> this : 1 ≤ 1 + sq2 q
  calc _ ≤ (1 + sq2 q) ^ m * |f x| + (1 + sq2 q) ^ n * |g x| := by gcongr <;> exact le_abs_self _
    _ ≤ _ := by rw [mul_add]; /-> ⊢ … ≤ (1 + sq2 q) ^ (m + n) * |f x| + (1 + sq2 q) ^ (m + n) * |g x| -/ gcongr <;> omega
theorem PB.sub (h : PB p) (k : PB r) : PB fun q x => p q x - r q x := by simpa [sub_eq_add_neg] using h.add ((PB.x (continuous_const (y := -1))).mul k)
theorem PB.div (c : ℝ) (h : PB p) : PB fun q x => p q x / c := h.mul (PB.x continuous_const)
theorem PB.pow (n : ℕ) (h : PB p) : PB fun q x => p q x ^ n := by
  induction n with
  --> ⊢ PB fun q x => p q x ^ 0
  | zero => simpa using PB.x (continuous_const (y := 1))
  --> k : PB fun q x => p q x ^ n  ⊢ PB fun q x => p q x ^ (n + 1)
  | succ n k => simpa only [pow_succ] using k.mul h
theorem PB.sq2 : PB fun q (_ : Cf N) => sq2 q := (PB.q1.pow 2).add (PB.q2.pow 2)
theorem PB.dot {v : Cf N → Pl} (h : Continuous v) : PB fun q x => dot q (v x) := (PB.q1.mul (PB.x h.fst)).add (PB.q2.mul (PB.x h.snd))
theorem PB.cos (h : PB p) : PB fun q x => cos (p q x) := PB.bm (BM.cos h.1)
theorem PB.sin (h : PB p) : PB fun q x => sin (p q x) := PB.bm (BM.sin h.1)
macro "polybound" : tactic => `(tactic| repeat' first
  | with_reducible exact PB.sq2 | with_reducible exact PB.q1 | with_reducible exact PB.q2
  | with_reducible apply PB.add | with_reducible apply PB.sub | with_reducible apply PB.mul | with_reducible apply PB.div
  | with_reducible apply PB.pow | with_reducible apply PB.cos | with_reducible apply PB.sin
  | ((with_reducible apply PB.dot); fun_prop) | exact PB.bx (by assumption) | exact PB.x (by fun_prop))

theorem red {ψ : SM N} {b : ℝ} (hb : 0 < b) (c : CS ψ) (h1 : ∀ q, HasI (p q) (F q)) (h2 : ∀ x, HasI (fun q => gw b q * p q x) (f x))
    (h : PB p) (z : ∀ q x, ψ x = 0 → (∀ i k, pd i k ψ x = 0) → p q x = 0) : Red (fun q => gw b q * F q) f := by
  obtain ⟨m, n, g, cg, k⟩ := h
  --> m : Measurable fun p_1 => p p_1.1 p_1.2;  n : ℕ;  g : Cf N → ℝ;  cg : Continuous g
  --> k : ∀ (q : Pl) (x : Cf N), |p q x| ≤ (1 + sq2 q) ^ n * g x
  have I := hasI ((integrable_indicator_iff (isClosed_tsupport ψ.ev).measurableSet).2 (cg.continuousOn.integrableOn_compact (μ := volume) c))
  --> I : HasI ((tsupport ψ.ev).indicator g) (∫ (x : Cf N), (tsupport ψ.ev).indicator g x)
  have := hasI (int_prod (F := fun z : Pl × Cf N => gw b z.1 * p z.1 z.2) (Measurable.aestronglyMeasurable (Measurable.mul (by fun_prop) m))
    (fun q => I.mul (gw b q * (1 + sq2 q) ^ n)) ((gw_pow hb n).mul_const _) fun q x => by
      --> q : Pl;  x : Cf N
      --> ⊢ |gw b (q, x).1 * p (q, x).1 (q, x).2| ≤ gw b q * (1 + sq2 q) ^ n * (tsupport ψ.ev).indicator g x
      by_cases hx : x ∈ tsupport ψ.ev
      --> hx : x ∈ tsupport ψ.ev
      · rw [Set.indicator_of_mem hx, mul_assoc]; /-> ⊢ |gw b (q, x).1 * p (q, x).1 (q, x).2| ≤ gw b q * ((1 + sq2 q) ^ n * g x) -/ exact abs_mul_le (abs_of_pos (gw_pos b q)).le (k q x)
      --> hx : x ∉ tsupport ψ.ev
      · simp [hx, z q x (image_eq_zero_of_notMem_tsupport hx) fun i k => by simp [pd, fderiv_of_notMem_tsupport ℝ hx]])
  --> this : HasI (fun z => gw b z.1 * p z.1 z.2) (∫ (x : Pl × Cf N), gw b x.1 * p x.1 x.2)
  exact ⟨_, this.left.congr (fun q => by simp only [integral_const_mul, (h1 q).2]) rfl, this.right.congr (fun x => (h2 x).2) rfl⟩
end

/-- The box, and the Gaussians in which all functions of the wave vector are expanded. -/
structure Waves where
  (l : ℝ) (nb : ℕ) (b : ℕ → ℝ)
structure Waves.Ok (S : Waves) : Prop where
  l : 0 < S.l
  b : ∀ j ∈ range S.nb, 0 < S.b j

def both (F : ℝ → ℝ) : ℝ := F 0 + F (π / 2)
def third (l : ℝ) (B : SM N → SM N → ℝ) (ψ : SM N) (q : Pl) (m n : ℕ) : ℝ := both fun β =>
  B (DD (Xw l q β m 0 0) ψ) (DD (Xw l q β n 0 0) ψ) + B (DD (Xw l q β n 0 0) (DD (Xw l q β m 0 0) ψ)) ψ

namespace Waves
variable (S : Waves) (M M' : ℕ) (c : ℕ → ℕ → ℕ → ℝ)
def Sg (F : Pl → ℕ → ℕ → ℝ) (q : Pl) : ℝ := ∑ j ∈ range S.nb, ∑ m ∈ range M, ∑ n ∈ range M', c j m n * (gw (S.b j) q * F q m n)
def zc (p d e : ℕ) (z : ℝ) : ℝ := ∑ j ∈ range S.nb, mom (S.b j) p * z2 S.l M M' (c j) d e z z
/-- The densities of the first moment, and of the parts of the third that multiply `ψ²`, `(∂ψ/∂z)²` and `|∂ψ/∂r|²`. -/
def m1 (z : ℝ) : ℝ := (S.zc M M' c 1 0 0 z + S.zc M M' c 0 1 1 z) / 2
def m3v (z : ℝ) : ℝ := (S.zc M M c 0 1 5 z - 2 * S.zc M M c 0 4 2 z - 2 * S.zc M M c 0 3 3 z + S.zc M M c 1 0 4 z - 2 * S.zc M M c 1 3 1 z +
  3 * S.zc M M c 2 1 1 z + S.zc M M c 3 0 0 z) / 8
def m3z (z : ℝ) : ℝ := S.zc M M c 1 1 1 z + S.zc M M c 0 2 2 z - (S.zc M M c 1 0 2 z + S.zc M M c 0 1 3 z) / 2
def m3r (z : ℝ) : ℝ := 3 / 4 * (S.zc M M c 2 0 0 z + S.zc M M c 1 1 1 z)
def m3u (z U1 U2 : ℝ) : ℝ := ((S.zc M M c 1 0 1 z + S.zc M M c 0 1 2 z) * U1 + S.zc M M c 0 1 1 z * U2) / 2
/-- The third moment of a pair potential `exp (-a t) Z z w`, where `Z d e` are the derivatives of `Z`: the coefficients of `t ^ p`. -/
def pself (a z w : ℝ) (Z : ℕ → ℕ → ℝ) (p : ℕ) : ℝ :=
  if p = 0 then S.m3u M c z (Z 1 0) (Z 2 0) + S.m3u M c w (Z 0 1) (Z 0 2) - a * (S.zc M M c 1 0 0 z + S.zc M M c 1 0 0 w) * Z 0 0
  else if p = 1 then a ^ 2 * (S.zc M M c 1 0 0 z + S.zc M M c 1 0 0 w) * Z 0 0 else 0
def csym (j d e : ℕ) (z w : ℝ) : ℝ := (z2 S.l M M (c j) d e z w + z2 S.l M M (c j) e d w z) / (8 * π * S.b j)
def pcross (a z w : ℝ) (Z : ℕ → ℕ → ℝ) (j p : ℕ) : ℝ :=
  if p = 0 then 2 * a / S.b j * S.csym M c j 0 0 z w * Z 0 0 + S.csym M c j 1 1 z w * Z 1 1
  else if p = 1 then a / S.b j * (S.csym M c j 1 0 z w * Z 1 0 + S.csym M c j 0 1 z w * Z 0 1 - 2 * (a + 1 / (4 * S.b j)) * S.csym M c j 0 0 z w * Z 0 0)
  else (a / S.b j) ^ 2 * S.csym M c j 0 0 z w * Z 0 0
def quadr (F : ℕ → ℝ) (t : ℝ) : ℝ := F 0 + t * (F 1 + t * F 2)
def pair3 (a t z w : ℝ) (Z : ℕ → ℕ → ℝ) : ℝ :=
  exp (-a * t) * (quadr (S.pself M c a z w Z) t + ∑ j ∈ range S.nb, exp (-(1 / (4 * S.b j)) * t) * quadr (S.pcross M c a z w Z j) t)

variable {S} (ok : S.Ok) {ψ : SM N} (cs : CS ψ)
include ok
theorem Sg_red {F : Pl → ℕ → ℕ → ℝ} {f : ℝ → ℕ → ℕ → Cf N → ℝ} (h : ∀ b m n, 0 < b → Red (fun q => gw b q * F q m n) (f b m n)) :
    Red (S.Sg M M' c F) fun x => ∑ j ∈ range S.nb, ∑ m ∈ range M, ∑ n ∈ range M', c j m n * f (S.b j) m n x :=
  Red.sum _ fun j hj => Red.sum _ fun m _ => Red.sum _ fun n _ => (h _ m n (ok.b j hj)).mul _

include cs
theorem m1_red {Θ : Fin N → Cf N → ℝ} (bm : ∀ i, BM (Θ i)) {F : ℝ → Pl → ℕ → ℕ → ℝ}
    (h : ∀ β q m n, HasI (fun x => ∑ i, Θ i x * (dl (Xw S.l q β n 0 0) i (Xw S.l q β m 0 0 i) x / 2 * (ψ x * ψ x))) (F β q m n)) :
    Red (S.Sg M M' c fun q m n => both (F · q m n)) fun x => ∑ i, Θ i x * S.m1 M M' c (x i 2) * (ψ x * ψ x) := by
  refine (Sg_red M M' c ok (f := fun b m n x => ∑ i, Θ i x * (mom b 1 * (dc S.l 0 (x i 2) m * dc S.l 0 (x i 2) n) +
    mom b 0 * (dc S.l 1 (x i 2) m * dc S.l 1 (x i 2) n)) / 2 * (ψ x * ψ x)) fun b m n hb => ?_).congr (fun _ => rfl) fun x => ?_
  --> b : ℝ;  m n : ℕ;  hb : 0 < b
  --> ⊢ Red (fun q => gw b q * both fun x => F x q m n) fun x => ∑ i, Θ i x * (mom b 1 * (dc S.l 0 ((x i).ofLp 2) m * dc S.l 0 ((x i).ofLp 2) n) + mom b 0 * (dc S.l 1 ((x i).ofLp 2) m * dc S.l 1 ((x i).ofLp 2) n)) / 2 * (ψ.ev x * ψ.ev x)
  · have I (d : ℕ) := (HasI.sum univ fun i _ => cs.ipw (bm i) ((dcJ S.l m).ap d (co i 2) * (dcJ S.l n).ap d (co i 2) * ψ)).mul (1 / 2)
    --> I : ∀ (d : ℕ), HasI (fun x => 1 / 2 * ∑ i, Θ i x * (((dcJ S.l m).ap d (co i 2) * (dcJ S.l n).ap d (co i 2) * ψ).ev x * ψ.ev x)) (1 / 2 * ∑ i, ipw (Θ i) ((dcJ S.l m).ap d (co i 2) * (dcJ S.l n).ap d (co i 2) * ψ) ψ)
    obtain ⟨u, I0⟩ : ∃ u, HasI _ u := ⟨_, I 0⟩; obtain ⟨v, I1⟩ : ∃ u, HasI _ u := ⟨_, I 1⟩
    --> u : ℝ
    --> I0 : HasI (fun x => 1 / 2 * ∑ i, Θ i x * (((dcJ S.l m).ap 0 (co i 2) * (dcJ S.l n).ap 0 (co i 2) * ψ).ev x * ψ.ev x)) u
    --> v : ℝ
    --> I1 : HasI (fun x => 1 / 2 * ∑ i, Θ i x * (((dcJ S.l m).ap 1 (co i 2) * (dcJ S.l n).ap 1 (co i 2) * ψ).ev x * ψ.ev x)) v
    simp only [ev_mul, ev_ap, ev_co, dcJ_f] at I0 I1
    --> I0 : HasI (fun x => 1 / 2 * ∑ i, Θ i x * (dc S.l 0 ((x i).ofLp 2) m * dc S.l 0 ((x i).ofLp 2) n * ψ.ev x * ψ.ev x)) u
    --> I1 : HasI (fun x => 1 / 2 * ∑ i, Θ i x * (dc S.l 1 ((x i).ofLp 2) m * dc S.l 1 ((x i).ofLp 2) n * ψ.ev x * ψ.ev x)) v
    refine ⟨mom b 1 * u + mom b 0 * v, (q_poly hb 0 v u 0 0 0 0).congr (fun q => ?_) (by ring), ((I0.mul _).add (I1.mul _)).congr (fun x => by sums) rfl⟩
    --> q : Pl
    --> ⊢ gw b q * (v + u * sq2 q + 0 * sq2 q ^ 2 + 0 * sq2 q ^ 3 + (0 + 0 * sq2 q) * dot q 0 ^ 2) = gw b q * both fun x => F x q m n
    rw [both, ((h 0 q m n).add (h (π / 2) q m n)).unique ((I0.mul (sq2 q)).add I1) fun x => ?_]; /-> ⊢ … = gw b q * (sq2 q * u + v) -/ · ring
    --> x : Cf N
    --> ⊢ ∑ i, Θ i x * ((dl (Xw S.l q 0 n 0 0) i (Xw S.l q 0 m 0 0 i)).ev x / 2 * (ψ.ev x * ψ.ev x)) + ∑ i, Θ i x * ((dl (Xw S.l q (π / 2) n 0 0) i (Xw S.l q (π / 2) m 0 0 i)).ev x / 2 * (ψ.ev x * ψ.ev x)) = sq2 q * (1 / 2 * ∑ i, Θ i x * (dc S.l 0 ((x i).ofLp 2) m * dc S.l 0 ((x i).ofLp 2) n * ψ.ev x * ψ.ev x)) + 1 / 2 * ∑ i, Θ i x * (dc S.l 1 ((x i).ofLp 2) m * dc S.l 1 ((x i).ofLp 2) n * ψ.ev x * ψ.ev x)
    simp only [mul_sum, ← sum_add_distrib]; refine sum_congr rfl fun i _ => ?_
    --> i : Fin N;  x✝ : i ∈ univ  ⊢ … + … = sq2 q * (1 / 2 * (Θ i x * …)) + 1 / 2 * (Θ i x * …)
    refine Eq.trans ?_ (one_mul _); rw [← sin_sq_add_cos_sq (dot q (pl (x i)))]; nth_rw 2 [sin_sq_add_cos_sq]; nth_rw 2 [sin_sq_add_cos_sq]
    --> ⊢ … = (sin (dot q (pl (x i))) ^ 2 + cos (dot q (pl (x i))) ^ 2) * (… + …)
    waves; unfold sq2; ring
  --> x : Cf N
  --> ⊢ ∑ j ∈ range S.nb, ∑ m ∈ range M, ∑ n ∈ range M', c j m n * ∑ i, Θ i x * (mom (S.b j) 1 * (dc S.l 0 ((x i).ofLp 2) m * dc S.l 0 ((x i).ofLp 2) n) + mom (S.b j) 0 * (dc S.l 1 ((x i).ofLp 2) m * dc S.l 1 ((x i).ofLp 2) n)) / 2 * (ψ.ev x * ψ.ev x) = …
  · simp only [mul_sum, sum_comm (t := (univ : Finset (Fin N)))]; simp only [m1, zc, z2_eq]; sums

theorem kin_red : Red (S.Sg M M c (third S.l kin ψ)) fun x => ∑ i, (S.m3v M c (x i 2) * ψ x ^ 2 + S.m3z M c (x i 2) * pd i 2 ψ x ^ 2 +
    S.m3r M c (x i 2) * (pd i 0 ψ x ^ 2 + pd i 1 ψ x ^ 2)) := by
  let Y (m n : ℕ) (i : Fin N) (d e : ℕ) := (dcJ S.l m).ap d (co i 2) * (dcJ S.l n).ap e (co i 2)
  let c0 m n i x := (Y m n i 1 5 x - 2 * Y m n i 4 2 x - 2 * Y m n i 3 3 x) / 8 * ψ x ^ 2 + (Y m n i 2 2 x - Y m n i 1 3 x / 2) * pd i 2 ψ x ^ 2
  let c1 m n i x := (Y m n i 0 4 x - 2 * Y m n i 3 1 x) / 8 * ψ x ^ 2 + (Y m n i 1 1 x - Y m n i 0 2 x / 2) * pd i 2 ψ x ^ 2
  let P m n i q x := c0 m n i x + c1 m n i x * sq2 q + 3 / 8 * Y m n i 1 1 x * ψ x ^ 2 * sq2 q ^ 2 + Y m n i 0 0 x / 8 * ψ x ^ 2 * sq2 q ^ 3 +
    (3 / 2 * Y m n i 1 1 x + 3 / 2 * Y m n i 0 0 x * sq2 q) * dot q (pd i 0 ψ x, pd i 1 ψ x) ^ 2
  have key (m n q) : HasI (fun x => ∑ i, P m n i q x) (third S.l kin ψ q m n) := by
    have K (β) := kin_third (flow ok.l q β m) (flow ok.l q β n) cs
    --> K : ∀ (β : ℝ), HasI (fun x => 1 / 2 * ∑ i, ∑ a, (Lop (Xw S.l q β m 0 0) i ψ a * Lop (Xw S.l q β n 0 0) i ψ a + Com (Xw S.l q β m 0 0) (Xw S.l q β n 0 0) i ψ a * pd i a ψ).ev x) (kin (DD (Xw S.l q β m 0 0) ψ) (DD (Xw S.l q β n 0 0) ψ) + kin (DD (Xw S.l q β n 0 0) (DD (Xw S.l q β m 0 0) ψ)) ψ)
    refine (((K 0).add (K (π / 2))).sub (HasI.sum univ fun i _ => (((cs.mul ψ).mul ((2 : ℝ) • Y m n i 3 2 + Y m n i 2 3 - Y m n i 1 4 +
      sq2 q • (Y m n i 2 1 - Y m n i 0 3) - sq2 q ^ 2 • (Y m n i 0 1 + Y m n i 1 0))).null i 2).mul (1 / 8))).congr (fun x => ?_) (by simp [third, both])
    --> x : Cf N  ⊢ (long)
    simp only [mul_sum (univ : Finset (Fin N)), ← sum_add_distrib, ← sum_sub_distrib]; refine sum_congr rfl fun i _ => ?_
    --> i : Fin N;  x✝ : i ∈ univ  ⊢ (long)
    rw [sub_eq_iff_eq_add]; refine Eq.trans ?_ ((congrArg (· * _) (sin_sq_add_cos_sq (dot q (pl (x i))))).trans (one_mul _))
    simp only [P, c0, c1, Y, pd_mul, pd_add, pd_sub, pd_smul, pd_ap, pd_co, and_self, if_true, mul_one]
    waves; generalize dot q (pl (x i)) = θ; simp only [dcJ_f, sq2, dot]; /-> θ : ℝ  ⊢ (long) -/ ring
  refine (Sg_red M M c ok fun b m n hb => red (p := fun q x => ∑ i, P m n i q x) hb cs (key m n)
    (fun x => (HasI.sum univ fun i _ => (q_poly hb _ _ _ _ _ _ _ : HasI (fun q => gw b q * P m n i q x) _)).congr (fun _ => (mul_sum ..).symm) rfl) ?_ ?_).congr (fun _ => rfl) fun x => ?_
  --> b : ℝ;  m n : ℕ;  hb : 0 < b  ⊢ PB fun q x => ∑ i, P m n i q x
  · induction (univ : Finset (Fin N)) using Finset.induction_on with
    --> ⊢ PB fun q x => ∑ i ∈ ∅, P m n i q x
    | empty => exact PB.x (by fun_prop)
    --> i : Fin N;  s : Finset (Fin N);  hi : i ∉ s;  h : PB fun q x => ∑ i ∈ s, P m n i q x
    --> ⊢ PB fun q x => ∑ i ∈ insert i s, P m n i q x
    | insert i s hi h => simp only [sum_insert hi]; refine PB.add ?_ h; simp only [P, c0, c1]; polybound
  --> b : ℝ;  m n : ℕ;  hb : 0 < b
  --> ⊢ ∀ (q : Pl) (x : Cf N), ψ.ev x = 0 → (∀ (i : Fin N) (k : Fin 3), (pd i k ψ).ev x = 0) → ∑ i, P m n i q x = 0
  · intro q x a b; /-> hb : 0 < b✝;  q : Pl;  x : Cf N;  a : ψ.ev x = 0;  b : ∀ (i : Fin N) (k : Fin 3), (pd i k ψ).ev x = 0 -/ simp [P, c0, c1, a, b, dot]
  --> x : Cf N
  --> ⊢ ∑ j ∈ range S.nb, ∑ m ∈ range M, ∑ n ∈ range M, c j m n * ∑ i, (c0 m n i x * mom (S.b j) 0 + c1 m n i x * mom (S.b j) 1 + 3 / 8 * (Y m n i 1 1).ev x * ψ.ev x ^ 2 * mom (S.b j) 2 + (Y m n i 0 0).ev x / 8 * ψ.ev x ^ 2 * mom (S.b j) 3 + (3 / 2 * (Y m n i 1 1).ev x * mom (S.b j) 1 + 3 / 2 * (Y m n i 0 0).ev x * mom (S.b j) 2) * sq2 ((pd i 0 ψ).ev x, (pd i 1 ψ).ev x) / 2) = …
  · simp only [mul_sum, sum_comm (t := (univ : Finset (Fin N)))]
    simp only [m3v, m3z, m3r, zc, z2_eq, c0, c1, Y, ev_mul, ev_ap, ev_co, dcJ_f, sq2]; sums

omit ok cs in
/-- `V3` is the contribution of the potential `V` to the weighted third moments. -/
def Pot (S : Waves) (M : ℕ) (c : ℕ → ℕ → ℕ → ℝ) (ψ : SM N) (V V3 : Cf N → ℝ) : Prop :=
  BM V ∧ Red (S.Sg M M c (third S.l (ipw V) ψ)) fun x => V3 x * (ψ x * ψ x)

variable {M c} {V V3 W W3 Θ : Cf N → ℝ}
omit ok cs in
theorem Pot.congr (h : Pot S M c ψ V V3) (a : ∀ x, V x = W x) (b : ∀ x, V3 x = W3 x) : Pot S M c ψ W W3 := by rwa [← funext a, ← funext b]
omit ok in
theorem Pot.add (h : Pot S M c ψ V V3) (k : Pot S M c ψ W W3) : Pot S M c ψ (fun x => V x + W x) fun x => V3 x + W3 x := by
  have e {g : SM N} (c : CS g) (f) : ipw (fun x => V x + W x) f g = ipw V f g + ipw W f g :=
    (((c.ipw h.1 f).add (c.ipw k.1 f)).congr (fun _ => by ring) rfl).2
  exact ⟨h.1.add k.1, (h.2.add k.2).congr (fun q => by simp only [Sg, third, both, e cs, e (cs.DD _)]; sums) fun _ => by ring⟩
omit ok cs in
theorem Pot.mul (a : ℝ) (h : Pot S M c ψ V V3) : Pot S M c ψ (fun x => a * V x) fun x => a * V3 x := by
  have e (f g : SM N) : ipw (fun x => a * V x) f g = a * ipw V f g := by simp only [ipw, mul_assoc, integral_const_mul]
  exact ⟨(BM.const a).mul h.1, (h.2.mul a).congr (fun q => by simp only [Sg, third, both, e]; sums) fun _ => by ring⟩
omit ok in
theorem Pot.sum {ι : Type*} (s : Finset ι) {V V3 : ι → Cf N → ℝ} (h : ∀ i ∈ s, Pot S M c ψ (V i) (V3 i)) :
    Pot S M c ψ (fun x => ∑ i ∈ s, V i x) fun x => ∑ i ∈ s, V3 i x := by
  induction s using Finset.cons_induction with
  --> h : ∀ i ∈ ∅, S.Pot M c ψ (V i) (V3 i)
  --> ⊢ S.Pot M c ψ (fun x => ∑ i ∈ ∅, V i x) fun x => ∑ i ∈ ∅, V3 i x
  | empty => exact ⟨BM.const 0, 0, HasI.zero.congr (by simp [Sg, third, both, ipw]) rfl, by simpa using HasI.zero⟩
  --> i : ι;  hi : i ∉ s
  --> k : (∀ i ∈ s, S.Pot M c ψ (V i) (V3 i)) → S.Pot M c ψ (fun x => ∑ i ∈ s, V i x) fun x => ∑ i ∈ s, V3 i x
  --> h : ∀ i_1 ∈ cons i s hi, S.Pot M c ψ (V i_1) (V3 i_1)
  --> ⊢ S.Pot M c ψ (fun x => ∑ i ∈ cons i s hi, V i x) fun x => ∑ i ∈ cons i s hi, V3 i x
  | cons i s hi k => simp only [sum_cons]; /-> ⊢ S.Pot M c ψ (fun x => V i x + ∑ i ∈ s, V i x) fun x => V3 i x + ∑ i ∈ s, V3 i x -/ exact (h i (by simp)).add cs (k fun j hj => h j (by simp [hj]))

theorem pot_both (w : Wall S.l Θ) (F : SM N) (q m n) {r : Cf N → ℝ} (h : ∀ x, (both fun β => del (Xw S.l q β m 0 0) (del (Xw S.l q β n 0 0) F) x) = r x) :
    HasI (fun x => Θ x * (ψ x * ψ x) * r x / 2) (third S.l (ipw fun x => Θ x * F x) ψ q m n) :=
  ((pot_third F (flow ok.l q 0 m) (flow ok.l q 0 n) cs w).add (pot_third F (flow ok.l q (π / 2) m) (flow ok.l q (π / 2) n) cs w)).congr
    (fun x => by rw [← h, both]; ring) rfl

theorem Pot.one (w : Wall S.l Θ) (Z : Jet) (bm : BM (Z.f 0)) (i : Fin N) :
    Pot S M c ψ (fun x => Θ x * Z.f 0 (x i 2)) fun x => Θ x * S.m3u M c (x i 2) (Z.f 1 (x i 2)) (Z.f 2 (x i 2)) := by
  have := w.bm
  --> this : BM Θ
  let c0 m n (x : Cf N) := dc S.l 1 (x i 2) m * (dc S.l 2 (x i 2) n * Z.f 1 (x i 2) + dc S.l 1 (x i 2) n * Z.f 2 (x i 2))
  let c1 m n (x : Cf N) := dc S.l 0 (x i 2) m * dc S.l 1 (x i 2) n * Z.f 1 (x i 2)
  refine ⟨w.bm.mul (bm.comp (by fun_prop)), (Sg_red M M c ok fun b m n hb => red hb cs
    (fun q => pot_both ok cs w (Z.ap 0 (co i 2)) q m n (r := fun x => c0 m n x + c1 m n x * sq2 q) fun x => ?_)
    (fun x => ((q_poly hb 0 (c0 m n x) (c1 m n x) 0 0 0 0).mul (Θ x * (ψ x * ψ x) / 2)).congr (fun _ => by ring) rfl) ?_ ?_).congr (fun _ => rfl) fun x => ?_⟩
  --> b : ℝ;  m n : ℕ;  hb : 0 < b;  q : Pl;  x : Cf N
  --> ⊢ (both fun β => (del (Xw S.l q β m 0 0) (del (Xw S.l q β n 0 0) (Z.ap 0 (co i 2)))).ev x) = c0 m n x + c1 m n x * sq2 q
  · refine Eq.trans ?_ ((congrArg (· * _) (sin_sq_add_cos_sq (dot q (pl (x i))))).trans (one_mul _))
    --> ⊢ … = (sin (dot q (pl (x i))) ^ 2 + cos (dot q (pl (x i))) ^ 2) * (c0 m n x + c1 m n x * sq2 q)
    simp only [both, c0, c1, sq2]; waves; ring
  --> b : ℝ;  m n : ℕ;  hb : 0 < b
  --> ⊢ PB fun q x => Θ x * (ψ.ev x * ψ.ev x) * (c0 m n x + c1 m n x * sq2 q) / 2
  · simp only [c0, c1]; /-> ⊢ PB fun q x => Θ x * (ψ.ev x * ψ.ev x) * (dc S.l 1 ((x i).ofLp 2) m * (dc S.l 2 ((x i).ofLp 2) n * Z.f 1 ((x i).ofLp 2) + dc S.l 1 ((x i).ofLp 2) n * Z.f 2 ((x i).ofLp 2)) + dc S.l 0 ((x i).ofLp 2) m * dc S.l 1 ((x i).ofLp 2) n * Z.f 1 ((x i).ofLp 2) * sq2 q) / 2 -/ polybound
  --> b : ℝ;  m n : ℕ;  hb : 0 < b
  --> ⊢ ∀ (q : Pl) (x : Cf N), ψ.ev x = 0 → (∀ (i : Fin N) (k : Fin 3), (pd i k ψ).ev x = 0) → Θ x * (ψ.ev x * ψ.ev x) * (c0 m n x + c1 m n x * sq2 q) / 2 = 0
  · intro q x a _; /-> q : Pl;  x : Cf N;  a : ψ.ev x = 0;  a✝ : ∀ (i : Fin N) (k : Fin 3), (pd i k ψ).ev x = 0 -/ simp [a]
  --> x : Cf N
  --> ⊢ ∑ j ∈ range S.nb, ∑ m ∈ range M, ∑ n ∈ range M, c j m n * (Θ x * (ψ.ev x * ψ.ev x) / 2 * (c0 m n x * mom (S.b j) 0 + c1 m n x * mom (S.b j) 1 + 0 * mom (S.b j) 2 + 0 * mom (S.b j) 3 + (0 * mom (S.b j) 1 + 0 * mom (S.b j) 2) * sq2 0 / 2)) = (fun x => …) x * (ψ.ev x * ψ.ev x)
  · simp only [m3u, zc, z2_eq, c0, c1]; sums

theorem Pot.side (Z : Jet) (bm : BM (Z.f 0)) (i : Fin N) : Pot S M c ψ (fun x => Z.f 0 (x i 0) * Z.f 0 (x i 1))
    fun x => S.zc M M c 1 0 0 (x i 2) * (Z.f 2 (x i 0) * Z.f 0 (x i 1) + Z.f 0 (x i 0) * Z.f 2 (x i 1)) / 4 := by
  let Y m n d e (x : Cf N) := dc S.l 0 (x i 2) m * dc S.l 0 (x i 2) n * Z.f d (x i 0) * Z.f e (x i 1)
  refine Pot.congr (V := fun x => 1 * (Z.f 0 (x i 0) * Z.f 0 (x i 1))) ?_ (fun _ => one_mul _) fun _ => rfl
  --> ⊢ S.Pot M c ψ (fun x => 1 * (Z.f 0 ((x i).ofLp 0) * Z.f 0 ((x i).ofLp 1))) …
  refine ⟨(BM.const 1).mul ((bm.comp (by fun_prop)).mul (bm.comp (by fun_prop))), (Sg_red M M c ok fun b m n hb => red hb cs
    (fun q => pot_both ok cs (Wall.one _) (Z.ap 0 (co i 0) * Z.ap 0 (co i 1)) q m n
      (r := fun x => Y m n 2 0 x * q.1 ^ 2 + Y m n 0 2 x * q.2 ^ 2 + 2 * Y m n 1 1 x * q.1 * q.2) fun x => ?_)
    (fun x => (((((q_mono hb 2 0).mul (Y m n 2 0 x)).add ((q_mono hb 0 2).mul (Y m n 0 2 x))).add ((q_mono hb 1 1).mul (2 * Y m n 1 1 x))).mul
      (ψ x * ψ x / 2)).congr (v := ψ x * ψ x * mom b 1 * (Y m n 2 0 x + Y m n 0 2 x) / 4) (fun _ => by ring) ?_) ?_ ?_).congr (fun _ => rfl) fun x => ?_⟩
  --> b : ℝ;  m n : ℕ;  hb : 0 < b;  q : Pl;  x : Cf N
  --> ⊢ (both fun β => (del (Xw S.l q β m 0 0) (del (Xw S.l q β n 0 0) (Z.ap 0 (co i 0) * Z.ap 0 (co i 1)))).ev x) = Y m n 2 0 x * q.1 ^ 2 + Y m n 0 2 x * q.2 ^ 2 + 2 * Y m n 1 1 x * q.1 * q.2
  · refine Eq.trans ?_ ((congrArg (· * _) (sin_sq_add_cos_sq (dot q (pl (x i))))).trans (one_mul _))
    --> ⊢ … = (sin (dot q (pl (x i))) ^ 2 + cos (dot q (pl (x i))) ^ 2) * (… + 2 * Y m n 1 1 x * q.1 * q.2)
    simp only [both, Y]; waves; ring
  --> b : ℝ;  m n : ℕ;  hb : 0 < b;  x : Cf N
  --> ⊢ ψ.ev x * ψ.ev x / 2 * (Y m n 2 0 x * ((herm (1 / (2 * b)) 0 2 * herm (1 / (2 * b)) 0 0).re * (1 / (4 * π * b))) + Y m n 0 2 x * ((herm (1 / (2 * b)) 0 0 * herm (1 / (2 * b)) 0 2).re * (1 / (4 * π * b))) + 2 * Y m n 1 1 x * ((herm (1 / (2 * b)) 0 1 * herm (1 / (2 * b)) 0 1).re * (1 / (4 * π * b)))) = ψ.ev x * ψ.ev x * mom b 1 * (Y m n 2 0 x + Y m n 0 2 x) / 4
  · generalize hu : 1 / (2 * b) = u; simp [herm, mom]; subst hu; /-> ⊢ ψ.ev x * ψ.ev x / 2 * (Y m n 2 0 x * (1 / (2 * b) * (b⁻¹ * (π⁻¹ * 4⁻¹))) + Y m n 0 2 x * (1 / (2 * b) * (b⁻¹ * (π⁻¹ * 4⁻¹)))) = ψ.ev x * ψ.ev x * ((b ^ 2)⁻¹ * (π⁻¹ * 4⁻¹)) * (Y m n 2 0 x + Y m n 0 2 x) / 4 -/ ring
  --> b : ℝ;  m n : ℕ;  hb : 0 < b
  --> ⊢ PB fun q x => 1 * (ψ.ev x * ψ.ev x) * (Y m n 2 0 x * q.1 ^ 2 + Y m n 0 2 x * q.2 ^ 2 + 2 * Y m n 1 1 x * q.1 * q.2) / 2
  · simp only [Y]; /-> ⊢ PB fun q x => 1 * (ψ.ev x * ψ.ev x) * (dc S.l 0 ((x i).ofLp 2) m * dc S.l 0 ((x i).ofLp 2) n * Z.f 2 ((x i).ofLp 0) * Z.f 0 ((x i).ofLp 1) * q.1 ^ 2 + dc S.l 0 ((x i).ofLp 2) m * dc S.l 0 ((x i).ofLp 2) n * Z.f 0 ((x i).ofLp 0) * Z.f 2 ((x i).ofLp 1) * q.2 ^ 2 + 2 * (dc S.l 0 ((x i).ofLp 2) m * dc S.l 0 ((x i).ofLp 2) n * Z.f 1 ((x i).ofLp 0) * Z.f 1 ((x i).ofLp 1)) * q.1 * q.2) / 2 -/ polybound
  --> b : ℝ;  m n : ℕ;  hb : 0 < b
  --> ⊢ ∀ (q : Pl) (x : Cf N), ψ.ev x = 0 → (∀ (i : Fin N) (k : Fin 3), (pd i k ψ).ev x = 0) → 1 * (ψ.ev x * ψ.ev x) * (Y m n 2 0 x * q.1 ^ 2 + Y m n 0 2 x * q.2 ^ 2 + 2 * Y m n 1 1 x * q.1 * q.2) / 2 = 0
  · intro q x a _; simp [a]
  --> x : Cf N
  --> ⊢ ∑ j ∈ range S.nb, ∑ m ∈ range M, ∑ n ∈ range M, c j m n * (ψ.ev x * ψ.ev x * mom (S.b j) 1 * (Y m n 2 0 x + Y m n 0 2 x) / 4) = (fun x => …) x * (ψ.ev x * ψ.ev x)
  · simp only [zc, z2_eq, Y]; sums

theorem Pot.pair1 {a : ℝ} (ha : 0 ≤ a) (i j : Fin N) (u v : ℕ) :
    Pot S M c ψ (fun x => box S.l (x i 2) * box S.l (x j 2) * (exp (-a * sq2 (pl (x i) - pl (x j))) * (dc S.l 0 (x i 2) u * dc S.l 0 (x j 2) v)))
    fun x => box S.l (x i 2) * box S.l (x j 2) * S.pair3 M c a (sq2 (pl (x i) - pl (x j))) (x i 2) (x j 2) fun d e => dc S.l d (x i 2) u * dc S.l e (x j 2) v := by
  have w := Wall.two ok.l i j; have := (Wall.box ok.l i).bm; have := (Wall.box ok.l j).bm
  --> w : Wall S.l fun x => box S.l ((x i).ofLp 2) * box S.l ((x j).ofLp 2)
  --> this✝ : BM fun x => box S.l ((x i).ofLp 2);  this : BM fun x => box S.l ((x j).ofLp 2)
  refine ⟨w.bm.mul (BM.mul ⟨by fun_prop, 1, fun x => ?_⟩ (((Trig.dc le_rfl).bm.comp (by fun_prop)).mul ((Trig.dc le_rfl).bm.comp (by fun_prop)))), ?_⟩
  --> x : Cf N  ⊢ |rexp (-a * sq2 (pl (x i) - pl (x j)))| ≤ 1
  · rw [abs_exp, exp_le_one_iff]; /-> ⊢ -a * sq2 (pl (x i) - pl (x j)) ≤ 0 -/ nlinarith [sq2_nonneg (pl (x i) - pl (x j))]
  --> ⊢ Red (S.Sg M M c (third S.l (ipw fun x => …) ψ)) fun x => (fun x => …) x * (ψ.ev x * ψ.ev x)
  let ρ (x : Cf N) := pl (x i) - pl (x j)
  let F := expJ.ap 0 ((-a) • ((co i 0 - co j 0) * (co i 0 - co j 0) + (co i 1 - co j 1) * (co i 1 - co j 1))) * ((dcJ S.l u).ap 0 (co i 2) * (dcJ S.l v).ap 0 (co j 2))
  have eF (d) (x : Cf N) : expJ.f d (-a * ((x i 0 - x j 0) * (x i 0 - x j 0) + (x i 1 - x j 1) * (x i 1 - x j 1))) = exp (-a * sq2 (ρ x)) := by simp [expJ, sq2, ρ, pl, pow_two]
  let Z d e (x : Cf N) := dc S.l d (x i 2) u * dc S.l e (x j 2) v
  let Y m n i j d e (x : Cf N) := dc S.l d (x i 2) m * dc S.l e (x j 2) n
  let C m n d e x := (Y m n i j d e x + Y m n j i e d x) * Z d e x
  let A m n x := (Y m n i i 0 0 x + Y m n j j 0 0 x) * Z 0 0 x
  let s0 m n i d e x := Y m n i i 1 2 x * Z d e x + Y m n i i 1 1 x * Z (2 * d) (2 * e) x
  let s1 m n i d e x := Y m n i i 0 1 x * Z d e x - 2 * a * Y m n i i 0 0 x * Z 0 0 x
  let sf m n i d e q x := s0 m n i d e x + s1 m n i d e x * sq2 q + 4 * a ^ 2 * Y m n i i 0 0 x * Z 0 0 x * dot q (ρ x) ^ 2
  let r m n q x := exp (-a * sq2 (ρ x)) * (sf m n i 1 0 q x + sf m n j 0 1 q x + (C m n 1 1 x - C m n 0 0 x * (4 * a ^ 2 * dot q (ρ x) ^ 2 - 2 * a * sq2 q)) * cos (dot q (ρ x)) +
    2 * a * (C m n 1 0 x + C m n 0 1 x) * dot q (ρ x) * sin (dot q (ρ x)))
  refine (Sg_red M M c ok fun b m n hb => red hb cs (fun q => pot_both ok cs w F q m n (r := r m n q) fun x => ?_)
    (fun x => (q_poly hb (ρ x) (s0 m n i 1 0 x + s0 m n j 0 1 x) (s1 m n i 1 0 x + s1 m n j 0 1 x) 0 0 (4 * a ^ 2 * A m n x) 0
      |>.add ((q_cos hb (ρ x)).mul (C m n 1 1 x)) |>.sub ((q_cos2 hb (ρ x) (ρ x)).mul (4 * a ^ 2 * C m n 0 0 x)) |>.add ((q_tcos hb (ρ x)).mul (2 * a * C m n 0 0 x))
      |>.add ((q_sin hb (ρ x)).mul (2 * a * (C m n 1 0 x + C m n 0 1 x)))
      |>.mul (box S.l (x i 2) * box S.l (x j 2) * (ψ x * ψ x) * exp (-a * sq2 (ρ x)) / 2)).congr (fun _ => by simp only [r, sf, A]; ring) rfl) ?_ ?_).congr (fun _ => ?_) fun x => ?_
  --> b : ℝ;  m n : ℕ;  hb : 0 < b;  q : Pl;  x : Cf N
  --> ⊢ (both fun β => (del (Xw S.l q β m 0 0) (del (Xw S.l q β n 0 0) F)).ev x) = r m n q x
  · linear_combination (norm := skip) exp (-a * sq2 (ρ x)) * (sf m n i 1 0 q x * sin_sq_add_cos_sq (dot q (pl (x i))) + sf m n j 0 1 q x * sin_sq_add_cos_sq (dot q (pl (x j))))
    --> ⊢ … + rexp (-a * sq2 (ρ x)) * (sf m n i 1 0 q x * 1 + sf m n j 0 1 q x * 1) - (r m n q x + rexp (-a * sq2 (ρ x)) * (sf m n i 1 0 q x * (sin (dot q (pl (x i))) ^ 2 + cos (dot q (pl (x i))) ^ 2) + sf m n j 0 1 q x * (sin (dot q (pl (x j))) ^ 2 + cos (dot q (pl (x j))) ^ 2))) = 0
    simp only [both, F, r, sf, s0, s1, C, Y, Z]; waves; simp only [eF, dcJ_f, Nat.reduceMul]
    generalize exp (-a * sq2 (ρ x)) = E; simp only [ρ, dot_sub, cos_sub, sin_sub]
    --> E : ℝ  ⊢ (long)
    generalize cos (dot q (pl (x i))) = c1, cos (dot q (pl (x j))) = c2, sin (dot q (pl (x i))) = d1, sin (dot q (pl (x j))) = d2
    --> c1 c2 d1 d2 : ℝ  ⊢ (long)
    simp only [dot, sq2, pl]; ring
  --> b : ℝ;  m n : ℕ;  hb : 0 < b
  --> ⊢ PB fun q x => box S.l ((x i).ofLp 2) * box S.l ((x j).ofLp 2) * (ψ.ev x * ψ.ev x) * r m n q x / 2
  · simp only [r, sf, s0, s1, C, Y, Z, ρ]; polybound
  --> b : ℝ;  m n : ℕ;  hb : 0 < b
  --> ⊢ ∀ (q : Pl) (x : Cf N), ψ.ev x = 0 → (∀ (i : Fin N) (k : Fin 3), (pd i k ψ).ev x = 0) → … * (ψ.ev x * ψ.ev x) * r m n q x / 2 = 0
  · intro q x a _; /-> ha : 0 ≤ a✝¹;  eF : ∀ (d : ℕ) (x : Cf N), expJ.f d (-a✝¹ * …) = rexp (-a✝¹ * sq2 (ρ x));  q : Pl;  x : Cf N;  a : ψ.ev x = 0;  a✝ : ∀ (i : Fin N) (k : Fin 3), (pd i k ψ).ev x = 0 -/ simp [a]
  --> x✝ : Pl
  --> ⊢ S.Sg M M c (fun q m n => third S.l (ipw fun x => … * F.ev x) ψ q m n) x✝ = S.Sg M M c (third S.l (ipw fun x => … * (rexp (-a * sq2 (pl (x i) - pl (x j))) * (dc S.l 0 ((x i).ofLp 2) u * dc S.l 0 ((x j).ofLp 2) v))) ψ) x✝
  · simp only [F, ev_mul, ev_ap, ev_smul, ev_add, ev_sub, ev_co, eF]; /-> ⊢ S.Sg M M c (fun q m n => third S.l (ipw fun x => … * (rexp (-a * sq2 (ρ x)) * ((dcJ S.l u).f 0 ((x i).ofLp 2) * (dcJ S.l v).f 0 ((x j).ofLp 2)))) ψ q m n) x✝ = … -/ rfl
  --> x : Cf N  ⊢ (long)
  · simp only [pair3, quadr, pself, pcross, if_true, one_ne_zero, two_ne_zero, OfNat.ofNat_ne_one, if_false, mul_zero, add_zero, csym, m3u, zc, z2_eq, s0, s1, C, A, Y, Z, G,
      show ∀ r, dot r r = sq2 r from fun r => by simp [dot, sq2, pow_two], ρ]
    sums

theorem Pot.pair {a : ℝ} (ha : 0 ≤ a) (i j : Fin N) (K : ℕ) (A : ℕ → ℕ → ℝ) :
    Pot S M c ψ (fun x => box S.l (x i 2) * box S.l (x j 2) * (exp (-a * sq2 (pl (x i) - pl (x j))) * z2 S.l K K A 0 0 (x i 2) (x j 2)))
    fun x => box S.l (x i 2) * box S.l (x j 2) * S.pair3 M c a (sq2 (pl (x i) - pl (x j))) (x i 2) (x j 2) fun d e => z2 S.l K K A d e (x i 2) (x j 2) := by
  refine (Pot.sum cs (range K) fun u _ => Pot.sum cs (range K) fun v _ => (Pot.pair1 ok cs ha i j u v).mul (A u v)).congr
    (fun x => by rw [z2_eq]; sums) fun x => ?_
  --> x : Cf N
  --> ⊢ ∑ i_1 ∈ range K, ∑ i_2 ∈ range K, A i_1 i_2 * (… * S.pair3 M c a (sq2 (pl (x i) - pl (x j))) ((x i).ofLp 2) ((x j).ofLp 2) fun d e => dc S.l d ((x i).ofLp 2) i_1 * dc S.l e ((x j).ofLp 2) i_2) = …
  simp only [pair3, mul_add, sum_add_distrib]; congr 1
  --> ⊢ ∑ x_1 ∈ range K, ∑ x_2 ∈ range K, A x_1 x_2 * (… * (rexp (-a * sq2 (pl (x i) - pl (x j))) * quadr (S.pself M c a ((x i).ofLp 2) ((x j).ofLp 2) fun d e => dc S.l d ((x i).ofLp 2) x_1 * dc S.l e ((x j).ofLp 2) x_2) (sq2 (pl (x i) - pl (x j))))) = … * (rexp (-a * sq2 (pl (x i) - pl (x j))) * quadr (S.pself M c a ((x i).ofLp 2) ((x j).ofLp 2) …) (sq2 (pl (x i) - pl (x j))))
  · simp only [quadr, pself, if_true, one_ne_zero, two_ne_zero, OfNat.ofNat_ne_one, if_false, mul_zero, add_zero, m3u, z2_eq S.l K K A]; sums
  · simp only [mul_sum, sum_comm (s := range K) (t := range S.nb)]
    simp only [quadr, pcross, if_true, one_ne_zero, two_ne_zero, OfNat.ofNat_ne_one, if_false, z2_eq S.l K K A]; sums
end Waves

end Film
end

/-! ## In a ground state, the first and third moments bound the current fluctuations -/
noncomputable section
namespace Film
open MeasureTheory Real Finset Filter Topology
variable {N : ℕ}

/-- Combinations of density waves with polynomial coefficients. -/
inductive TF (l : ℝ) : (Pl → SM N) → Prop
  | base (β m e d i) : TF l fun q => Xw l q β m e d i
  | zero : TF l fun _ => 0
  | q1 {f} : TF l f → TF l fun q => q.1 • f q
  | q2 {f} : TF l f → TF l fun q => q.2 • f q

theorem TF.pd {l : ℝ} {f : Pl → SM N} (h : TF l f) (j : Fin N) (k : Fin 3) : TF l fun q => Film.pd j k (f q) := by
  induction h with
  | base β m e d i =>
    --> β : ℝ;  m e d : ℕ;  i : Fin N  ⊢ TF l fun q => Film.pd j k ((fun q => Xw l q β m e d i) q)
    by_cases h : j = i
    --> h : j = i
    · subst h; match k with
      --> ⊢ TF l fun q => Film.pd j 0 ((fun q => Xw l q β m e d j) q)
      | 0 => simp only [Xw_0]; /-> ⊢ TF l fun q => q.1 • Xw l q β m (e + 1) d j -/ exact (TF.base ..).q1
      --> ⊢ TF l fun q => Film.pd j 1 ((fun q => Xw l q β m e d j) q)
      | 1 => simp only [Xw_1]; /-> ⊢ TF l fun q => q.2 • Xw l q β m (e + 1) d j -/ exact (TF.base ..).q2
      --> ⊢ TF l fun q => Film.pd j 2 ((fun q => Xw l q β m e d j) q)
      | 2 => simp only [Xw_2]; /-> ⊢ TF l fun q => Xw l q β m e (d + 1) j -/ exact TF.base ..
    --> h : ¬j = i
    · simp only [Xw_one _ _ _ _ _ _ i j h]; /-> ⊢ TF l fun q => 0 -/ exact .zero
  --> ⊢ TF l fun q => Film.pd j k ((fun x => 0) q)
  | zero => simp only [pd_zero]; exact .zero
  --> a✝ : TF l f✝;  h : TF l fun q => Film.pd j k (f✝ q)
  --> ⊢ TF l fun q => Film.pd j k ((fun q => q.1 • f✝ q) q)
  | q1 _ h => simp only [pd_smul]; /-> ⊢ TF l fun q => q.1 • Film.pd j k (f✝ q) -/ exact h.q1
  --> a✝ : TF l f✝;  h : TF l fun q => Film.pd j k (f✝ q)
  --> ⊢ TF l fun q => Film.pd j k ((fun q => q.2 • f✝ q) q)
  | q2 _ h => simp only [pd_smul]; /-> ⊢ TF l fun q => q.2 • Film.pd j k (f✝ q) -/ exact h.q2

/-- `n` derivatives of `A q ψ` have norms that are polynomially bounded in `q`, uniformly in `ψ`. -/
def Ctl (C : ℝ) : ℕ → (Pl → SM N → SM N) → Prop
  | 0, A => ∃ (K : ℝ) (p : ℕ), 0 ≤ K ∧ ∀ q ψ, H2 C ψ → CS (A q ψ) ∧ ip (A q ψ) (A q ψ) ≤ K * (1 + sq2 q) ^ p
  | n + 1, A => Ctl C n A ∧ ∀ i k, Ctl C n fun q ψ => pd i k (A q ψ)

section
variable {C l : ℝ} {n : ℕ} {A B : Pl → SM N → SM N}
theorem Ctl.zero : Ctl C n fun _ _ => (0 : SM N) := by
  induction n with
  --> ⊢ Ctl C 0 fun x x_1 => 0
  | zero => exact ⟨0, 0, le_rfl, fun _ _ _ => ⟨CS.zero, by simp [ip]⟩⟩
  --> h : Ctl C n fun x x_1 => 0  ⊢ Ctl C (n + 1) fun x x_1 => 0
  | succ n h => exact ⟨h, by simpa using fun _ => h⟩
theorem Ctl.add (h : Ctl C n A) (k : Ctl C n B) : Ctl C n fun q ψ => A q ψ + B q ψ := by
  induction n generalizing A B with
  --> ih : ∀ {A B : Pl → SM N → SM N}, Ctl C n A → Ctl C n B → Ctl C n fun q ψ => A q ψ + B q ψ
  --> h : Ctl C (n + 1) A;  k : Ctl C (n + 1) B  ⊢ Ctl C (n + 1) fun q ψ => A q ψ + B q ψ
  | succ n ih => exact ⟨ih h.1 k.1, fun i m => by simpa only [pd_add] using ih (h.2 i m) (k.2 i m)⟩
  | zero =>
    --> h : Ctl C 0 A;  k : Ctl C 0 B  ⊢ Ctl C 0 fun q ψ => A q ψ + B q ψ
    obtain ⟨K, p, K0, h⟩ := h; obtain ⟨L, r, L0, k⟩ := k
    --> K : ℝ;  p : ℕ;  K0 : 0 ≤ K
    --> h : ∀ (q : Pl) (ψ : SM N), H2 C ψ → CS (A q ψ) ∧ ip (A q ψ) (A q ψ) ≤ K * (1 + sq2 q) ^ p;  L : ℝ
    --> r : ℕ;  L0 : 0 ≤ L
    --> k : ∀ (q : Pl) (ψ : SM N), H2 C ψ → CS (B q ψ) ∧ ip (B q ψ) (B q ψ) ≤ L * (1 + sq2 q) ^ r
    refine ⟨2 * (K + L), p + r, by positivity, fun q ψ H => ?_⟩
    --> q : Pl;  ψ : SM N;  H : H2 C ψ
    --> ⊢ CS ((fun q ψ => A q ψ + B q ψ) q ψ) ∧ ip ((fun q ψ => A q ψ + B q ψ) q ψ) ((fun q ψ => A q ψ + B q ψ) q ψ) ≤ 2 * (K + L) * (1 + sq2 q) ^ (p + r)
    obtain ⟨a, b⟩ := h q ψ H; obtain ⟨c, d⟩ := k q ψ H; have := one_le_sq2 q
    --> a : CS (A q ψ);  b : ip (A q ψ) (A q ψ) ≤ K * (1 + sq2 q) ^ p;  c : CS (B q ψ)
    --> d : ip (B q ψ) (B q ψ) ≤ L * (1 + sq2 q) ^ r;  this : 1 ≤ 1 + sq2 q
    refine ⟨a.add c, (((a.add c).ip _).le (((a.ip (A q ψ)).add (c.ip (B q ψ))).mul 2) fun x => by
      --> x : Cf N
      --> ⊢ ((fun q ψ => A q ψ + B q ψ) q ψ).ev x * (A q ψ + B q ψ).ev x ≤ 2 * ((A q ψ).ev x * (A q ψ).ev x + (B q ψ).ev x * (B q ψ).ev x)
      simp only [ev_add]; linarith [sq_nonneg (A q ψ x - B q ψ x)]).trans ?_⟩
    --> ⊢ 2 * (ip (A q ψ) (A q ψ) + ip (B q ψ) (B q ψ)) ≤ 2 * (K + L) * (1 + sq2 q) ^ (p + r)
    rw [mul_assoc, add_mul]; gcongr
    --> ⊢ ip (A q ψ) (A q ψ) ≤ K * (1 + sq2 q) ^ (p + r)
    · exact b.trans (by gcongr; /-> ⊢ p ≤ p + r -/ omega)
    --> ⊢ ip (B q ψ) (B q ψ) ≤ L * (1 + sq2 q) ^ (p + r)
    · exact d.trans (by gcongr; /-> ⊢ r ≤ p + r -/ omega)
theorem Ctl.bound {f : Pl → SM N} {L : ℝ} (h : Ctl C 0 A) (k : ∀ q x, f q x ^ 2 ≤ L * (1 + sq2 q)) (L0 : 0 ≤ L) : Ctl C 0 fun q ψ => f q * A q ψ := by
  obtain ⟨K, p, K0, h⟩ := h
  --> K : ℝ;  p : ℕ;  K0 : 0 ≤ K
  --> h : ∀ (q : Pl) (ψ : SM N), H2 C ψ → CS (A q ψ) ∧ ip (A q ψ) (A q ψ) ≤ K * (1 + sq2 q) ^ p
  refine ⟨L * K, p + 1, by positivity, fun q ψ H => ?_⟩
  --> q : Pl;  ψ : SM N;  H : H2 C ψ
  --> ⊢ CS ((fun q ψ => f q * A q ψ) q ψ) ∧ ip ((fun q ψ => f q * A q ψ) q ψ) ((fun q ψ => f q * A q ψ) q ψ) ≤ L * K * (1 + sq2 q) ^ (p + 1)
  obtain ⟨a, b⟩ := h q ψ H; have := one_le_sq2 q
  --> a : CS (A q ψ);  b : ip (A q ψ) (A q ψ) ≤ K * (1 + sq2 q) ^ p;  this : 1 ≤ 1 + sq2 q
  refine ⟨a.mul _, (((a.mul _).ip _).le ((a.ip (A q ψ)).mul (L * (1 + sq2 q))) fun x => ?_).trans ((mul_le_mul_of_nonneg_left b (by positivity)).trans_eq (by ring))⟩
  --> x : Cf N
  --> ⊢ ((fun q ψ => f q * A q ψ) q ψ).ev x * (f q * A q ψ).ev x ≤ L * (1 + sq2 q) * ((A q ψ).ev x * (A q ψ).ev x)
  simp only [ev_mul]; /-> ⊢ (f q).ev x * (A q ψ).ev x * ((f q).ev x * (A q ψ).ev x) ≤ L * (1 + sq2 q) * ((A q ψ).ev x * (A q ψ).ev x) -/ linarith [mul_le_mul_of_nonneg_right (k q x) (mul_self_nonneg (A q ψ x))]
theorem Ctl.smul {c : Pl → ℝ} (h : Ctl C n A) (k : ∀ q, c q ^ 2 ≤ 1 + sq2 q) : Ctl C n fun q ψ => c q • A q ψ := by
  induction n generalizing A with
  --> ih : ∀ {A : Pl → SM N → SM N}, Ctl C n A → Ctl C n fun q ψ => c q • A q ψ;  h : Ctl C (n + 1) A
  --> ⊢ Ctl C (n + 1) fun q ψ => c q • A q ψ
  | succ n ih => exact ⟨ih h.1, fun i m => by simpa only [pd_smul] using ih (h.2 i m)⟩
  --> h : Ctl C 0 A  ⊢ Ctl C 0 fun q ψ => c q • A q ψ
  | zero => simpa using h.bound (f := fun q => c q • 1) (fun q x => by simpa using k q) zero_le_one
theorem Ctl.mul {f : Pl → SM N} (h : Ctl C n A) (k : TF l f) : Ctl C n fun q ψ => f q * A q ψ := by
  induction n generalizing A f with
  --> ih : ∀ {A : Pl → SM N → SM N} {f : Pl → SM N}, Ctl C n A → TF l f → Ctl C n fun q ψ => f q * A q ψ
  --> h : Ctl C (n + 1) A  ⊢ Ctl C (n + 1) fun q ψ => f q * A q ψ
  | succ n ih => exact ⟨ih h.1 k, fun i m => by simpa only [pd_mul] using (ih h.1 (k.pd i m)).add (ih (h.2 i m) k)⟩
  --> h : Ctl C 0 A  ⊢ Ctl C 0 fun q ψ => f q * A q ψ
  | zero => induction k with
    | base β m e d i =>
      --> β : ℝ;  m e d : ℕ;  i : Fin N  ⊢ Ctl C 0 fun q ψ => (fun q => Xw l q β m e d i) q * A q ψ
      refine h.bound (fun q x => le_trans (sq_le_sq.2 ?_) (le_mul_of_one_le_right (sq_nonneg (km l m ^ d)) (one_le_sq2 q))) (sq_nonneg _)
      --> q : Pl;  x : Cf N  ⊢ |(Xw l q β m e d i).ev x| ≤ |km l m ^ d|
      rw [ev_Xw]; /-> ⊢ |(cosJ β).f e (dot q (pl (x i))) * dc l d ((x i).ofLp 2) m| ≤ |km l m ^ d| -/ exact (abs_mul_le (abs_cos_le_one _) (abs_mul_le le_rfl (abs_cos_le_one _))).trans_eq (by simp)
    --> ⊢ Ctl C 0 fun q ψ => (fun x => 0) q * A q ψ
    | zero => simpa using Ctl.zero
    --> a✝ : TF l f✝;  h : Ctl C 0 fun q ψ => f✝ q * A q ψ
    --> ⊢ Ctl C 0 fun q ψ => (fun q => q.1 • f✝ q) q * A q ψ
    | q1 _ h => simpa using h.smul (c := fun q => q.1) fun q => by unfold sq2; /-> q : Pl  ⊢ q.1 ^ 2 ≤ 1 + (q.1 ^ 2 + q.2 ^ 2) -/ linarith [sq_nonneg q.2]
    --> a✝ : TF l f✝;  h : Ctl C 0 fun q ψ => f✝ q * A q ψ
    --> ⊢ Ctl C 0 fun q ψ => (fun q => q.2 • f✝ q) q * A q ψ
    | q2 _ h => simpa using h.smul (c := fun q => q.2) fun q => by unfold sq2; /-> q : Pl  ⊢ q.2 ^ 2 ≤ 1 + (q.1 ^ 2 + q.2 ^ 2) -/ linarith [sq_nonneg q.1]
theorem Ctl.sum {ι : Type*} (s : Finset ι) {A : ι → Pl → SM N → SM N} (h : ∀ i, Ctl C n (A i)) : Ctl C n fun q ψ => ∑ i ∈ s, A i q ψ := by
  induction s using Finset.cons_induction with
  --> ⊢ Ctl C n fun q ψ => ∑ i ∈ ∅, A i q ψ
  | empty => exact Ctl.zero
  --> i : ι;  hi : i ∉ s;  k : Ctl C n fun q ψ => ∑ i ∈ s, A i q ψ
  --> ⊢ Ctl C n fun q ψ => ∑ i ∈ cons i s hi, A i q ψ
  | cons i s hi k => simp only [sum_cons]; /-> ⊢ Ctl C n fun q ψ => A i q ψ + ∑ i ∈ s, A i q ψ -/ exact (h i).add k
theorem Ctl.X (h : Ctl C n A) (l β m) : Ctl C n fun q ψ => (∑ j, Xw l q β m 0 0 j) * A q ψ := by
  simp only [sum_mul]; /-> ⊢ Ctl C n fun q ψ => ∑ i, Xw l q β m 0 0 i * A q ψ -/ exact Ctl.sum _ fun i => h.mul (TF.base ..)
theorem Ctl.D (h : Ctl C (n + 1) A) (l β m) : Ctl C n fun q ψ => DD (Xw l q β m 0 0) (A q ψ) := by
  simp only [DD, Di, dl, hdiv, smul_mul_assoc, sum_mul]
  --> ⊢ Ctl C n fun q ψ => ∑ i, (∑ k, pd i k (Xw l q β m 0 0 i) * pd i k (A q ψ) + (1 / 2) • ∑ i_1, pd i i_1 (pd i i_1 (Xw l q β m 0 0 i)) * A q ψ)
  exact Ctl.sum _ fun i => (Ctl.sum _ fun k => (h.2 i k).mul ((TF.base ..).pd i k)).add
    ((Ctl.sum _ fun k => h.1.mul (((TF.base ..).pd i k).pd i k)).smul fun q => by linarith [sq2_nonneg q])
theorem Ctl.id : Ctl C 2 fun _ (ψ : SM N) => ψ := by
  have a (i k) : Ctl C 0 fun _ (ψ : SM N) => pd i k ψ := ⟨|C|, 0, abs_nonneg _, fun q ψ H => ⟨H.1.pd i k, (H.2.2 i k).1.trans (by simp [le_abs_self])⟩⟩
  --> a : ∀ (i : Fin N) (k : Fin 3), Ctl C 0 fun x ψ => pd i k ψ
  exact ⟨⟨⟨1, 0, zero_le_one, fun q ψ H => ⟨H.1, by simp [H.2.1]⟩⟩, a⟩, fun i k => ⟨a i k, fun j m =>
    ⟨|C|, 0, abs_nonneg _, fun q ψ H => ⟨(H.1.pd i k).pd j m, ((H.2.2 i k).2 j m).trans (by simp [le_abs_self])⟩⟩⟩⟩
end

theorem test_X {u : ℕ} {φ : SM N} (h : φ ∈ Test N u) (l q β m) : (∑ j, Xw l q β m 0 0 j) * φ ∈ Test N u :=
  test_mul (fun i j _ _ x => by
    --> ⊢ (∑ j, Xw l q β m 0 0 j).ev (x ∘ ⇑(Equiv.swap i j)) = 1 * (∑ j, Xw l q β m 0 0 j).ev x
    simp only [ev_sum, ev_Xw, one_mul]; exact Equiv.sum_comp (Equiv.swap i j) fun i => (cosJ β).f 0 (dot q (pl (x i))) * dc l 0 (x i 2) m) h
theorem test_D {u : ℕ} {φ : SM N} {l : ℝ} (hl : 0 < l) (h : φ ∈ Test N u) (q β m) : DD (Xw l q β m 0 0) φ ∈ Test N u := by
  rw [(flow hl q β m).DD_eq]; /-> ⊢ (1 / 2) • (lap ((∑ j, Xw l q β m 0 0 j) * φ) - (∑ j, Xw l q β m 0 0 j) * lap φ) ∈ Test N u -/ exact Submodule.smul_mem _ _ (sub_mem (test_lap (test_X h ..)) (test_X (test_lap h) ..))

theorem gram {u : ℕ} {V : Cf N → ℝ} (hV : BM V) (pos : ∀ φ ∈ Test N u, 0 ≤ Qf V φ φ) (M : ℕ) (f : Bool → ℕ → SM N) (h : ∀ a m, f a m ∈ Test N u) :
    ∃ (R : ℕ) (v : Fin R → Bool → ℕ → ℝ), ∀ a b, ∀ m ∈ range M, ∀ n ∈ range M, Qf V (f a m) (f b n) = ∑ r, v r a m * v r b n := by
  have : (Matrix.of fun i j : Bool × Fin M => Qf V (f i.1 i.2) (f j.1 j.2)).PosSemidef := by
    refine .of_dotProduct_mulVec_nonneg (by ext i j; exact Qf_comm ..) fun x => ?_
    --> x : Bool × Fin M → ℝ  ⊢ 0 ≤ star x ⬝ᵥ (Matrix.of fun i j => Qf V (f i.1 ↑i.2) (f j.1 ↑j.2)).mulVec x
    have t : ∑ i : Bool × Fin M, x i • f i.1 i.2 ∈ Test N u := sum_mem fun i _ => Submodule.smul_mem _ _ (h _ _)
    have e (g) : Qf V g (∑ i : Bool × Fin M, x i • f i.1 i.2) = ∑ i : Bool × Fin M, x i * Qf V g (f i.1 i.2) :=
      (t.1.Qf hV g).unique (HasI.sum _ fun i _ => ((h _ _).1.Qf hV g).mul _) fun y => by
        --> g : SM N;  y : Cf N
        --> ⊢ 1 / 2 * ∑ i, ∑ k, (pd i k g).ev y * (pd i k (∑ i, x i • f i.1 ↑i.2)).ev y + V y * (g.ev y * (∑ i, x i • f i.1 ↑i.2).ev y) = ∑ i, x i * (1 / 2 * ∑ i_1, ∑ k, (pd i_1 k g).ev y * (pd i_1 k (f i.1 ↑i.2)).ev y + V y * (g.ev y * (f i.1 ↑i.2).ev y))
        simp only [pd_sum, pd_smul, ev_sum, ev_smul, mul_sum, sum_comm (t := (univ : Finset (Bool × Fin M))), mul_add, sum_add_distrib]; /-> ⊢ ∑ x_1, ∑ x_2, ∑ i, 1 / 2 * ((pd x_2 i g).ev y * (x x_1 * (pd x_2 i (f x_1.1 ↑x_1.2)).ev y)) + ∑ i, V y * (g.ev y * (x i * (f i.1 ↑i.2).ev y)) = ∑ x_1, ∑ x_2, ∑ i, x x_1 * (1 / 2 * ((pd x_2 i g).ev y * (pd x_2 i (f x_1.1 ↑x_1.2)).ev y)) + ∑ x_1, x x_1 * (V y * (g.ev y * (f x_1.1 ↑x_1.2).ev y)) -/ congr 1 <;> sums
    refine (pos _ t).trans_eq ?_
    --> ⊢ Qf V (∑ i, x i • f i.1 ↑i.2) (∑ i, x i • f i.1 ↑i.2) = …
    rw [e]; simp only [Qf_comm V (∑ _, _), e]; /-> ⊢ ∑ x_1, x x_1 * ∑ i, x i * Qf V (f x_1.1 ↑x_1.2) (f i.1 ↑i.2) = … -/ simp [dotProduct, Matrix.mulVec, mul_comm]
  obtain ⟨R, v, e⟩ := Matrix.posSemidef_iff_eq_sum_vecMulVec.1 this
  --> R : ℕ;  v : Fin R → Bool × Fin M → ℝ
  --> e : (Matrix.of fun i j => Qf V (f i.1 ↑i.2) (f j.1 ↑j.2)) = ∑ i, Matrix.vecMulVec (v i) (star (v i))
  refine ⟨R, fun r a m => if h : m < M then v r (a, ⟨m, h⟩) else 0, fun a b m hm n hn => ?_⟩
  --> a b : Bool;  m : ℕ;  hm : m ∈ range M;  n : ℕ;  hn : n ∈ range M
  --> ⊢ Qf V (f a m) (f b n) = ∑ r, (fun r a m => if h : m < M then v r (a, ⟨m, h⟩) else 0) r a m * (fun r a m => if h : m < M then v r (a, ⟨m, h⟩) else 0) r b n
  rw [mem_range] at hm hn
  --> hm : m < M;  hn : n < M
  simpa [hm, hn, Matrix.sum_apply, Matrix.vecMulVec_apply] using congrFun₂ e (a, ⟨m, hm⟩) (b, ⟨n, hn⟩)

/-- The current fluctuations, or second moment. -/
def second (l : ℝ) (ψ : SM N) (q : Pl) (m n : ℕ) : ℝ := both fun β => ip (DD (Xw l q β m 0 0) ψ) (DD (Xw l q β n 0 0) ψ)

namespace Waves
variable {S : Waves} (ok : S.Ok) (M : ℕ)
include ok

theorem Sg_err (c : ℕ → ℕ → ℕ → ℝ) {C : ℝ} {A : ℝ → ℕ → ℕ → Pl → SM N → SM N} (h : ∀ β m n, Ctl C 0 (A β m n)) :
    ∃ W : Pl → ℝ, Integrable W ∧ ∀ ψ ε (F : SM N → ℝ) q, 0 < ε → H2 C ψ → (∀ β m n, |F (A β m n q ψ)| ≤ ε * (1 + ip (A β m n q ψ) (A β m n q ψ))) →
      |S.Sg M M c (fun q m n => both fun β => F (A β m n q ψ)) q| ≤ ε * W q := by
  choose K p _ h using h
  --> K : ℝ → ℕ → ℕ → ℝ;  p : ℝ → ℕ → ℕ → ℕ;  h✝ : ∀ (β : ℝ) (m n : ℕ), 0 ≤ K β m n
  --> h : ∀ (β : ℝ) (m n : ℕ) (q : Pl) (ψ : SM N), H2 C ψ → CS (A β m n q ψ) ∧ ip (A β m n q ψ) (A β m n q ψ) ≤ K β m n * (1 + sq2 q) ^ p β m n
  refine ⟨S.Sg M M (fun j m n => |c j m n|) fun q m n => both fun β => 1 + K β m n * (1 + sq2 q) ^ p β m n,
    integrable_finsetSum _ fun j hj => integrable_finsetSum _ fun m _ => integrable_finsetSum _ fun n _ => .const_mul ?_ _, fun ψ ε F q he H k => ?_⟩
  --> j : ℕ;  hj : j ∈ range S.nb;  m : ℕ;  x✝¹ : m ∈ range M;  n : ℕ;  x✝ : n ∈ range M
  --> ⊢ Integrable (fun a => gw (S.b j) a * (fun q m n => both fun β => 1 + K β m n * (1 + sq2 q) ^ p β m n) a m n) volume
  · have I (β) := (hasI (gw_int (ok.b j hj))).add ((hasI (gw_pow (ok.b j hj) (p β m n))).mul (K β m n))
    --> I : ∀ (β : ℝ), HasI (fun x => gw (S.b j) x + K β m n * (gw (S.b j) x * (1 + sq2 x) ^ p β m n)) ((∫ (x : Pl), gw (S.b j) x) + K β m n * ∫ (x : Pl), gw (S.b j) x * (1 + sq2 x) ^ p β m n)
    exact (((I 0).add (I (π / 2))).congr (fun q => by unfold both; ring) rfl).1
  --> ψ : SM N;  ε : ℝ;  F : SM N → ℝ;  q : Pl;  he : 0 < ε;  H : H2 C ψ
  --> k : ∀ (β : ℝ) (m n : ℕ), |F (A β m n q ψ)| ≤ ε * (1 + ip (A β m n q ψ) (A β m n q ψ))
  --> ⊢ … ≤ ε * S.Sg M M (fun j m n => |c j m n|) (fun q m n => both fun β => 1 + K β m n * (1 + sq2 q) ^ p β m n) q
  · have e (β m n) := (k β m n).trans (mul_le_mul_of_nonneg_left (add_le_add le_rfl (h β m n q ψ H).2) he.le)
    --> e : ∀ (β : ℝ) (m n : ℕ), |F (A β m n q ψ)| ≤ ε * (1 + K β m n * (1 + sq2 q) ^ p β m n)
    refine (abs_sum_le fun j _ => abs_sum_le fun m _ => abs_sum_le fun n _ => abs_mul_le le_rfl
      (abs_mul_le (abs_of_pos (gw_pos _ q)).le (abs_add_le' (e 0 m n) (e (π / 2) m n)))).trans_eq ?_
    --> ⊢ ∑ i ∈ range S.nb, ∑ i_1 ∈ range M, ∑ i_2 ∈ range M, |c i i_1 i_2| * (gw (S.b i) q * (ε * (1 + K 0 i_1 i_2 * (1 + sq2 q) ^ p 0 i_1 i_2) + ε * (1 + K (π / 2) i_1 i_2 * (1 + sq2 q) ^ p (π / 2) i_1 i_2))) = …
    unfold Sg both; /-> ⊢ … = ε * ∑ j ∈ range S.nb, ∑ m ∈ range M, ∑ n ∈ range M, (fun j m n => |c j m n|) j m n * (gw (S.b j) q * (fun q m n => (fun β => 1 + K β m n * (1 + sq2 q) ^ p β m n) 0 + (fun β => 1 + K β m n * (1 + sq2 q) ^ p β m n) (π / 2)) q m n) -/ sums

theorem moments {u : ℕ} (a b c : ℕ → ℕ → ℕ → ℝ)
    (hK : ∀ q (x y : ℕ → ℝ), 0 ≤ S.Sg M M a (fun _ m n => x m * x n) q + 2 * S.Sg M M b (fun _ m n => x m * y n) q + S.Sg M M c (fun _ m n => y m * y n) q)
    {V V3 : Cf N → ℝ} (pot : ∀ ψ, CS ψ → Pot S M c ψ V V3) {f : SM N} (hf : f ∈ Test N u) (f1 : ip f f = 1) {δ : ℝ} (hδ : 0 < δ) :
    ∃ ψ ∈ Test N u, ip ψ ψ = 1 ∧ ∃ F v w, HasI F v ∧ (∀ q, 2 * S.Sg M M b (second S.l ψ) q ≤ F q) ∧ Qf V ψ ψ + v ≤ Qf V f f + w + δ ∧
      HasI (fun x => ∑ i, ((S.m1 M M a (x i 2) + S.m3v M c (x i 2)) * ψ x ^ 2 + S.m3z M c (x i 2) * pd i 2 ψ x ^ 2 +
        S.m3r M c (x i 2) * (pd i 0 ψ x ^ 2 + pd i 1 ψ x ^ 2)) + V3 x * (ψ x * ψ x)) w := by
  have hV := (pot f hf.1).1
  --> hV : BM V
  obtain ⟨E, hE, pos, C, gr⟩ := ground hV hf f1
  --> E : ℝ;  hE : E ≤ Qf V f f;  pos : ∀ φ ∈ Test N u, 0 ≤ Qf (fun x => V x - E) φ φ;  C : ℝ
  --> gr : ∀ ε > 0, ∃ ψ ∈ Test N u, H2 C ψ ∧ ∀ φ ∈ Test N u, |Qf (fun x => V x - E) φ ψ| ≤ ε * (1 + ip φ φ)
  have hU := hV.sub (BM.const E); have I := Ctl.id (N := N) (C := C)
  --> hU : BM fun x => V x - E;  I : Ctl C 2 fun x ψ => ψ
  obtain ⟨W1, i1, e1⟩ := Sg_err ok M a fun β m n => (I.1.1.X S.l β n).X S.l β m
  --> W1 : Pl → ℝ;  i1 : Integrable W1 volume
  --> e1 : ∀ (ψ : SM N) (ε : ℝ) (F : SM N → ℝ) (q : Pl), 0 < ε → H2 C ψ → (∀ (β : ℝ) (m n : ℕ), |F ((∑ j, Xw S.l q β m 0 0 j) * ((∑ j, Xw S.l q β n 0 0 j) * ψ))| ≤ ε * (1 + ip ((∑ j, Xw S.l q β m 0 0 j) * ((∑ j, Xw S.l q β n 0 0 j) * ψ)) ((∑ j, Xw S.l q β m 0 0 j) * ((∑ j, Xw S.l q β n 0 0 j) * ψ)))) → |S.Sg M M a (fun q m n => both fun β => F ((∑ j, Xw S.l q β m 0 0 j) * ((∑ j, Xw S.l q β n 0 0 j) * ψ))) q| ≤ ε * W1 q
  obtain ⟨W2, i2, e2⟩ := Sg_err ok M b fun β m n => (I.1.D S.l β n).X S.l β m
  --> W2 : Pl → ℝ;  i2 : Integrable W2 volume
  --> e2 : ∀ (ψ : SM N) (ε : ℝ) (F : SM N → ℝ) (q : Pl), 0 < ε → H2 C ψ → (∀ (β : ℝ) (m n : ℕ), |F ((∑ j, Xw S.l q β m 0 0 j) * DD (Xw S.l q β n 0 0) ψ)| ≤ ε * (1 + ip ((∑ j, Xw S.l q β m 0 0 j) * DD (Xw S.l q β n 0 0) ψ) ((∑ j, Xw S.l q β m 0 0 j) * DD (Xw S.l q β n 0 0) ψ))) → |S.Sg M M b (fun q m n => both fun β => F ((∑ j, Xw S.l q β m 0 0 j) * DD (Xw S.l q β n 0 0) ψ)) q| ≤ ε * W2 q
  obtain ⟨W3, i3, e3⟩ := Sg_err ok M c fun β m n => (I.D S.l β m).D S.l β n
  --> W3 : Pl → ℝ;  i3 : Integrable W3 volume
  --> e3 : ∀ (ψ : SM N) (ε : ℝ) (F : SM N → ℝ) (q : Pl), 0 < ε → H2 C ψ → (∀ (β : ℝ) (m n : ℕ), |F (DD (Xw S.l q β n 0 0) (DD (Xw S.l q β m 0 0) ψ))| ≤ ε * (1 + ip (DD (Xw S.l q β n 0 0) (DD (Xw S.l q β m 0 0) ψ)) (DD (Xw S.l q β n 0 0) (DD (Xw S.l q β m 0 0) ψ)))) → |S.Sg M M c (fun q m n => both fun β => F (DD (Xw S.l q β n 0 0) (DD (Xw S.l q β m 0 0) ψ))) q| ≤ ε * W3 q
  obtain ⟨K, iW⟩ : ∃ K, HasI _ K := ⟨_, ((hasI i1).add ((hasI i2).mul 2)).add (hasI i3)⟩
  --> K : ℝ;  iW : HasI (fun x => W1 x + 2 * W2 x + W3 x) K
  obtain ⟨ε, he, small⟩ := exists_pos_mul_lt hδ (K + 2)
  --> ε : ℝ;  he : 0 < ε;  small : (K + 2) * ε < δ
  obtain ⟨ψ, t, H, hq⟩ := gr ε he
  --> ψ : SM N;  t : ψ ∈ Test N u;  H : H2 C ψ
  --> hq : ∀ φ ∈ Test N u, |Qf (fun x => V x - E) φ ψ| ≤ ε * (1 + ip φ φ)
  have fl := flow (N := N) ok.l
  --> fl : ∀ (q : Pl) (β : ℝ) (m : ℕ), Flow (Xw S.l q β m 0 0) S.l
  have pc : Pot S M c ψ (fun x => V x - E) V3 := by
    refine ((pot ψ t.1).add t.1 (Pot.mul (-E) (V := fun x => 1 * (1 : SM N) x) (V3 := fun _ => 0) ⟨BM.const (1 * 1), 0, ?_, by simpa using HasI.zero⟩)).congr
      (by simp [sub_eq_add_neg]) (by simp)
    --> ⊢ HasI (S.Sg M M c (third S.l (ipw fun x => 1 * SM.ev 1 x) ψ)) 0
    have this (q m n) := (pot_both ok t.1 (Wall.one _) 1 q m n (r := fun _ => 0) (by simp [both, del, dl])).unique HasI.zero (by simp)
    --> this : ∀ (q : Pl) (m n : ℕ), third S.l (ipw fun x => 1 * SM.ev 1 x) ψ q m n = 0
    exact HasI.zero.congr (fun q => by simp only [Sg, this]; simp) rfl
  obtain ⟨w, r1, r2⟩ := ((m1_red M M a ok t.1 (Θ := fun _ _ => 1) (fun _ => BM.const 1) fun β q m n =>
    (Qf_XX hU (fl q β m) (fl q β n) t.1).congr (fun _ => by simp only [one_mul]) rfl).add (kin_red M c ok t.1)).add pc.2
  --> w : ℝ
  --> r1 : HasI (fun q => S.Sg M M a (fun q m n => both fun x => Qf (fun x => V x - E) ((∑ j, Xw S.l q x m 0 0 j) * ψ) ((∑ j, Xw S.l q x n 0 0 j) * ψ) - Qf (fun x => V x - E) ((∑ j, Xw S.l q x m 0 0 j) * ((∑ j, Xw S.l q x n 0 0 j) * ψ)) ψ) q + S.Sg M M c (third S.l kin ψ) q + S.Sg M M c (third S.l (ipw fun x => V x - E) ψ) q) w
  --> r2 : HasI (fun x => ∑ i, 1 * S.m1 M M a ((x i).ofLp 2) * (ψ.ev x * ψ.ev x) + ∑ i, (S.m3v M c ((x i).ofLp 2) * ψ.ev x ^ 2 + S.m3z M c ((x i).ofLp 2) * (pd i 2 ψ).ev x ^ 2 + S.m3r M c ((x i).ofLp 2) * ((pd i 0 ψ).ev x ^ 2 + (pd i 1 ψ).ev x ^ 2)) + V3 x * (ψ.ev x * ψ.ev x)) w
  refine ⟨ψ, t, H.2.1, _, _, w, r1.add (iW.mul ε), fun q => ?_, ?_, r2.congr (fun x => by congr 1; sums) rfl⟩
  --> q : Pl
  --> ⊢ 2 * S.Sg M M b (second S.l ψ) q ≤ S.Sg M M a (fun q m n => both fun x => Qf (fun x => V x - E) ((∑ j, Xw S.l q x m 0 0 j) * ψ) ((∑ j, Xw S.l q x n 0 0 j) * ψ) - Qf (fun x => V x - E) ((∑ j, Xw S.l q x m 0 0 j) * ((∑ j, Xw S.l q x n 0 0 j) * ψ)) ψ) q + S.Sg M M c (third S.l kin ψ) q + S.Sg M M c (third S.l (ipw fun x => V x - E) ψ) q + ε * (W1 q + 2 * W2 q + W3 q)
  · set U := fun x => V x - E
    --> ⊢ 2 * S.Sg M M b (second S.l ψ) q ≤ S.Sg M M a (fun q m n => both fun x => Qf U ((∑ j, Xw S.l q x m 0 0 j) * ψ) ((∑ j, Xw S.l q x n 0 0 j) * ψ) - Qf U … ψ) q + S.Sg M M c (third S.l kin ψ) q + S.Sg M M c (third S.l (ipw U) ψ) q + ε * (W1 q + 2 * W2 q + W3 q)
    have b1 := le_of_abs_le (e1 ψ ε (Qf U · ψ) q he H fun β m n => hq _ (test_X (test_X t ..) ..))
    --> b1 : S.Sg M M a (fun q m n => both fun β => Qf U ((∑ j, Xw S.l q β m 0 0 j) * ((∑ j, Xw S.l q β n 0 0 j) * ψ)) ψ) q ≤ ε * W1 q
    have b2 := le_of_abs_le (e2 ψ ε (Qf U · ψ) q he H fun β m n => hq _ (test_X (test_D ok.l t ..) ..))
    --> b2 : S.Sg M M b (fun q m n => both fun β => Qf U ((∑ j, Xw S.l q β m 0 0 j) * DD (Xw S.l q β n 0 0) ψ) ψ) q ≤ ε * W2 q
    have b3 := neg_le_of_abs_le (e3 ψ ε (Qf U · ψ) q he H fun β m n => hq _ (test_D ok.l (test_D ok.l t ..) ..))
    --> b3 : -(ε * W3 q) ≤ S.Sg M M c (fun q m n => both fun β => Qf U (DD (Xw S.l q β n 0 0) (DD (Xw S.l q β m 0 0) ψ)) ψ) q
    let g (β : ℝ) (s : Bool) (m : ℕ) := cond s (DD (Xw S.l q β m 0 0) ψ) ((∑ j, Xw S.l q β m 0 0 j) * ψ)
    have key (β) : 0 ≤ ∑ j ∈ range S.nb, ∑ m ∈ range M, ∑ n ∈ range M, gw (S.b j) q * (a j m n * Qf U (g β false m) (g β false n) +
        2 * b j m n * Qf U (g β false m) (g β true n) + c j m n * Qf U (g β true m) (g β true n)) := by
      obtain ⟨R, v, e⟩ := gram hU pos M (g β) fun s m => by cases s; /-> m : ℕ  ⊢ g β false m ∈ Test N u -/ exacts [test_X t .., test_D ok.l t ..]
      --> R : ℕ;  v : Fin R → Bool → ℕ → ℝ
      --> e : ∀ (a b : Bool), ∀ m ∈ range M, ∀ n ∈ range M, Qf U (g β a m) (g β b n) = ∑ r, v r a m * v r b n
      refine (sum_nonneg (s := univ) fun r _ => hK q (v r false) (v r true)).trans_eq ?_
      --> ⊢ ∑ i, (S.Sg M M a (fun x m n => v i false m * v i false n) q + 2 * S.Sg M M b (fun x m n => v i false m * v i true n) q + S.Sg M M c (fun x m n => v i true m * v i true n) q) = …
      simp only [Sg, mul_sum, ← sum_add_distrib, sum_comm (s := (univ : Finset (Fin R)))]
      --> ⊢ ∑ x ∈ range S.nb, ∑ x_1 ∈ range M, ∑ y ∈ range M, ∑ x_2, (a x x_1 y * (gw (S.b x) q * (v x_2 false x_1 * v x_2 false y)) + 2 * (b x x_1 y * (gw (S.b x) q * (v x_2 false x_1 * v x_2 true y))) + c x x_1 y * (gw (S.b x) q * (v x_2 true x_1 * v x_2 true y))) = …
      refine sum_congr rfl fun j _ => sum_congr rfl fun m hm => sum_congr rfl fun n hn => ?_
      --> j : ℕ;  x✝ : j ∈ range S.nb;  m : ℕ;  hm : m ∈ range M;  n : ℕ;  hn : n ∈ range M
      --> ⊢ ∑ x, (a j m n * (gw (S.b j) q * (v x false m * v x false n)) + 2 * (b j m n * (gw (S.b j) q * (v x false m * v x true n))) + c j m n * (gw (S.b j) q * (v x true m * v x true n))) = …
      simp only [e _ _ m hm n hn]; /-> ⊢ … = gw (S.b j) q * (a j m n * ∑ r, v r false m * v r false n + 2 * b j m n * ∑ r, v r false m * v r true n + c j m n * ∑ r, v r true m * v r true n) -/ sums
    linear_combination (norm := skip) key 0 + key (π / 2) + b1 + 2 * b2 + b3
    have fin {A B C D E F G K0 K1 : ℝ} (h : 2 * A + K0 + K1 + G = B + C + D + E + 2 * F) :
      2 * A + (K0 + K1 + ε * W1 q + 2 * (ε * W2 q) + G) - (B + C + D + ε * (W1 q + 2 * W2 q + W3 q) + (0 + 0 + E + 2 * F + -(ε * W3 q))) ≤ 0 := by linarith
    refine fin ?_
    simp only [Sg, g, cond, both, second, third, Qf_X (DD _ ψ) hU (fl q _ _) t.1, Qf.eq_1 U (DD _ _)]; sums
  --> ⊢ Qf V ψ ψ + (w + ε * K) ≤ Qf V f f + w + δ
  · have := le_of_abs_le (hq ψ t); rw [Qf_shift hV E t.1, H.2.1] at this; /-> this : Qf V ψ ψ - E * 1 ≤ ε * (1 + 1) -/ linarith
end Waves

end Film
end

/-! ## Error functions, and the potential of the background -/
noncomputable section
namespace Film
open MeasureTheory Real Finset Filter Topology

def erf (x : ℝ) : ℝ := … (left out)
theorem erf_deriv (x : ℝ) : HasDerivAt erf (2 / √π * exp (-x ^ 2)) x :=
  ((by fun_prop : Continuous fun t : ℝ => exp (-t ^ 2)).integral_hasStrictDerivAt 0 x).hasDerivAt.const_mul _
theorem erf_comp {f : ℝ → ℝ} {v x : ℝ} (h : HasDerivAt f v x) : HasDerivAt (fun x => erf (f x)) (2 / √π * exp (-f x ^ 2) * v) x := (erf_deriv _).comp x h
theorem gauss_comp {f : ℝ → ℝ} {v x : ℝ} (h : HasDerivAt f v x) : HasDerivAt (fun x => exp (-f x ^ 2)) (-2 * f x * v * exp (-f x ^ 2)) x :=
  (h.fun_pow 2).fun_neg.exp.congr_deriv (by simp; /-> ⊢ rexp (-f x ^ 2) * (2 * f x * v) = 2 * f x * v * rexp (-f x ^ 2) -/ ring)
@[fun_prop] theorem continuous_erf : Continuous erf := continuous_iff_continuousAt.2 fun x => (erf_deriv x).continuousAt
@[gcongr] theorem erf_mono {x y : ℝ} (h : x ≤ y) : erf x ≤ erf y := monotone_of_hasDerivAt_nonneg erf_deriv (fun x => by simp only [Pi.zero_apply]; positivity) h
@[simp] theorem erf_zero : erf 0 = 0 := by simp [erf]
theorem erf_neg (x : ℝ) : erf (-x) = -erf x := by
  have := intervalIntegral.integral_comp_neg (a := 0) (b := x) fun t => exp (-t ^ 2)
  simp only [neg_sq, neg_zero] at this; rw [erf, erf, this, intervalIntegral.integral_symm]; ring
theorem erf_top : Tendsto erf atTop (𝓝 1) := by
  have := (intervalIntegral_tendsto_integral_Ioi 0 (integrable_exp_neg_mul_sq one_pos).integrableOn tendsto_id).const_mul (2 / √π)
  rw [integral_gaussian_Ioi, div_one, show 2 / √π * (√π / 2) = 1 by field_simp] at this
  simp only [neg_mul, one_mul] at this; exact this
theorem erf_le (x : ℝ) : erf x ≤ 1 := Monotone.ge_of_tendsto (fun _ _ => erf_mono) erf_top x
theorem erf_nonpos {x : ℝ} (h : x ≤ 0) : erf x ≤ 0 := erf_zero ▸ erf_mono h

/-- The part of a Gaussian about `x` that lies in `[0, L]`. -/
def Ef (s L x : ℝ) : ℝ := (erf (s * x) + erf (s * (L - x))) / 2
/-- The part that lies outside a square. -/
def lk (s L : ℝ) (r : Pl) : ℝ := 1 - Ef s L r.1 * Ef s L r.2
/-- The mean of `Ef s L` on `[0, L]` is `av (s * L)`. -/
def av (y : ℝ) : ℝ := erf y - (1 - exp (-y ^ 2)) / (√π * y)
@[fun_prop] theorem continuous_Ef {A : Type*} [TopologicalSpace A] {f g : A → ℝ} (L : ℝ) (h : Continuous f) (k : Continuous g) :
  Continuous fun a => Ef (f a) L (g a) := by unfold Ef; /-> ⊢ Continuous[inst✝, _] fun a => (erf (f a * g a) + erf (f a * (L - g a))) / 2 -/ fun_prop
@[fun_prop] theorem continuous_lk (s L : ℝ) : Continuous (lk s L) := by unfold lk; /-> ⊢ Continuous fun r => 1 - Ef s L r.1 * Ef s L r.2 -/ fun_prop

theorem av_top : Tendsto av atTop (𝓝 1) := by
  have := erf_top.sub (((tendsto_exp_neg_atTop_nhds_zero.comp (tendsto_pow_atTop two_ne_zero)).const_sub 1).div_atTop
    (tendsto_id.const_mul_atTop (by positivity : 0 < √π)))
  --> this : Tendsto (fun x => erf x - (1 - ((fun x => rexp (-x)) ∘ fun x => x ^ 2) x) / (√π * id x)) atTop (𝓝 (1 - 0))
  rw [sub_zero] at this; /-> this : Tendsto (fun x => erf x - (1 - ((fun x => rexp (-x)) ∘ fun x => x ^ 2) x) / (√π * id x)) atTop (𝓝 1) -/ exact this

section
variable {s s' L : ℝ} (hs : 0 < s) (hL : 0 < L)
include hs
theorem Ef_eq (L x : ℝ) : ∫ y in 0..L, exp (-(s * (x - y)) ^ 2) = √π / s * Ef s L x := by
  rw [intervalIntegral.integral_eq_sub_of_hasDerivAt (f := fun y => -√π / (2 * s) * erf (s * (x - y)))
    (fun y _ => ((erf_comp (((hasDerivAt_id' y).const_sub x).const_mul s)).const_mul _).congr_deriv (by field_simp))
    (Continuous.intervalIntegrable (by fun_prop) _ _), Ef, ← neg_sub L x, mul_neg, erf_neg, sub_zero]; /-> ⊢ -√π / (2 * s) * -erf (s * (L - x)) - -√π / (2 * s) * erf (s * x) = √π / s * ((erf (s * x) + erf (s * (L - x))) / 2) -/ ring
include hL
theorem Ef_nonneg (x : ℝ) : 0 ≤ Ef s L x := by
  have := erf_mono (by nlinarith : -(s * x) ≤ s * (L - x)); rw [erf_neg] at this; unfold Ef; /-> this : -erf (s * x) ≤ erf (s * (L - x))  ⊢ 0 ≤ (erf (s * x) + erf (s * (L - x))) / 2 -/ linarith
omit hs hL in
theorem Ef_le (s L x : ℝ) : Ef s L x ≤ 1 := by unfold Ef; /-> ⊢ (erf (s * x) + erf (s * (L - x))) / 2 ≤ 1 -/ linarith [erf_le (s * x), erf_le (s * (L - x))]
omit hs hL in
theorem Ef_mono (h : s ≤ s') {x : ℝ} (a : 0 ≤ x) (b : x ≤ L) : Ef s L x ≤ Ef s' L x := by have := sub_nonneg.2 b; unfold Ef; /-> this : 0 ≤ L - x  ⊢ (erf (s * x) + erf (s * (L - x))) / 2 ≤ (erf (s' * x) + erf (s' * (L - x))) / 2 -/ gcongr
theorem lk_nonneg (r : Pl) : 0 ≤ lk s L r := sub_nonneg.2 (mul_le_one₀ (Ef_le ..) (Ef_nonneg hs hL _) (Ef_le ..))
theorem lk_le (r : Pl) : lk s L r ≤ 1 := sub_le_self _ (mul_nonneg (Ef_nonneg hs hL _) (Ef_nonneg hs hL _))
theorem lk_bm : BM (lk s L) := ⟨by fun_prop, 1, fun r => by rw [abs_of_nonneg (lk_nonneg hs hL r)]; /-> ⊢ lk s L r ≤ 1 -/ exact lk_le hs hL r⟩
theorem lk_mono (h : s ≤ s') (r : Pl) : lk s' L r ≤ 2 * lk s L r := by
  have key (x : ℝ) : Ef s L x ≤ 1 / 2 ∨ Ef s L x ≤ Ef s' L x := by
    rcases le_total x 0 with a | a
    --> a : x ≤ 0
    · left; unfold Ef; /-> ⊢ (erf (s * x) + erf (s * (L - x))) / 2 ≤ 1 / 2 -/ linarith [erf_le (s * (L - x)), erf_nonpos (by nlinarith : s * x ≤ 0)]
    --> a : 0 ≤ x
    rcases le_total x L with b | b
    --> b : x ≤ L
    · exact .inr (Ef_mono h a b)
    --> b : L ≤ x
    · left; unfold Ef; linarith [erf_le (s * x), erf_nonpos (by nlinarith : s * (L - x) ≤ 0)]
  have := lk_le (hs.trans_le h) hL r; have := Ef_nonneg hs hL r.1; have := Ef_nonneg hs hL r.2; have := Ef_le s L r.1; have := Ef_le s L r.2
  --> this✝³ : lk s' L r ≤ 1;  this✝² : 0 ≤ Ef s L r.1;  this✝¹ : 0 ≤ Ef s L r.2;  this✝ : Ef s L r.1 ≤ 1
  --> this : Ef s L r.2 ≤ 1
  unfold lk at *; /-> this✝³ : 1 - Ef s' L r.1 * Ef s' L r.2 ≤ 1  ⊢ 1 - Ef s' L r.1 * Ef s' L r.2 ≤ 2 * (1 - Ef s L r.1 * Ef s L r.2) -/ rcases key r.1 with a | a <;> rcases key r.2 with b | b <;> nlinarith
theorem Ef_int : ∫ x in 0..L, Ef s L x = L * av (s * L) := by
  have D {f : ℝ → ℝ} {v x : ℝ} (h : HasDerivAt f v x) : HasDerivAt (fun x => f x * erf (f x) + exp (-f x ^ 2) / √π) (v * erf (f x)) x :=
    ((h.fun_mul (erf_comp h)).fun_add ((gauss_comp h).div_const _)).congr_deriv (by ring)
  rw [intervalIntegral.integral_eq_sub_of_hasDerivAt (fun x _ => (((D ((hasDerivAt_id' x).const_mul s)).fun_sub
    (D (((hasDerivAt_id' x).const_sub L).const_mul s))).div_const (2 * s)).congr_deriv (by unfold Ef; field_simp; /-> x : ℝ;  x✝ : x ∈ Set.uIcc 0 L  ⊢ erf (s * x) - -erf (s * (L - x)) = erf (s * x) + erf (s * (L - x)) -/ ring))
    (Continuous.intervalIntegrable (by fun_prop) _ _)]
  --> ⊢ (s * L * erf (s * L) + rexp (-(s * L) ^ 2) / √π - (s * (L - L) * erf (s * (L - L)) + rexp (-(s * (L - L)) ^ 2) / √π)) / (2 * s) - (s * 0 * erf (s * 0) + rexp (-(s * 0) ^ 2) / √π - (s * (L - 0) * erf (s * (L - 0)) + rexp (-(s * (L - 0)) ^ 2) / √π)) / (2 * s) = L * av (s * L)
  simp [av]; field_simp; /-> ⊢ s * L * erf (s * L) * √π + rexp (-(s ^ 2 * L ^ 2)) - 1 - (1 - (s * L * erf (s * L) * √π + rexp (-(s ^ 2 * L ^ 2)))) = 2 * (s * L * erf (s * L) * √π - (1 - rexp (-(s ^ 2 * L ^ 2)))) -/ ring
theorem Ef_far {x y : ℝ} (h : |x - L / 2| ≤ |y - L / 2|) : Ef s L y ≤ Ef s L x := by
  have e (x : ℝ) : Ef s L x = Ef s L (L / 2 + |x - L / 2|) := by rcases abs_choice (x - L / 2) with h | h <;> rw [h, Ef, Ef] <;> ring_nf
  have D (x : ℝ) : HasDerivAt (Ef s L) _ x := ((erf_comp ((hasDerivAt_id' x).const_mul s)).fun_add (erf_comp (((hasDerivAt_id' x).const_sub L).const_mul s))).div_const 2
  --> D : ∀ (x : ℝ), HasDerivAt (Ef s L) ((2 / √π * rexp (-(s * x) ^ 2) * (s * 1) + 2 / √π * rexp (-(s * (L - x)) ^ 2) * (s * -1)) / 2) x
  rw [e x, e y]
  --> ⊢ Ef s L (L / 2 + |y - L / 2|) ≤ Ef s L (L / 2 + |x - L / 2|)
  refine antitoneOn_of_hasDerivWithinAt_nonpos (convex_Ici (L / 2)) (by fun_prop) (fun x _ => (D x).hasDerivWithinAt) (fun x hx => ?_) (by simp) (by simp) (by linarith)
  --> h : |x✝ - L / 2| ≤ |y - L / 2|;  hx : x ∈ interior (Set.Ici (L / 2))
  --> ⊢ (2 / √π * rexp (-(s * x) ^ 2) * (s * 1) + 2 / √π * rexp (-(s * (L - x)) ^ 2) * (s * -1)) / 2 ≤ 0
  have hx : L / 2 ≤ x := interior_subset hx
  have : exp (-(s * x) ^ 2) ≤ exp (-(s * (L - x)) ^ 2) := exp_le_exp.2 (by nlinarith [mul_nonneg (by positivity : 0 ≤ s ^ 2 * L) (sub_nonneg.2 hx)])
  linarith [mul_le_mul_of_nonneg_left this (by positivity : 0 ≤ 2 / √π * s)]
end

def P1 (k x : ℝ) : ℝ := erf (k * x) * (1 / (2 * k ^ 2) + x ^ 2) + x * exp (-(k * x) ^ 2) / (k * √π)
/-- The potential `erfc (k r) / r` of a slab of thickness `d` with a unit of charge on a unit of area, and its mean in the slab. -/
def Vb (k d z : ℝ) : ℝ := π / d * (P1 k z - z * |z| + (P1 k (d - z) - (d - z) * |d - z|))
def Ebb (k d : ℝ) : ℝ := 2 * π / d ^ 2 * (erf (k * d) * (d / (2 * k ^ 2) + d ^ 3 / 3) + ((1 + (k * d) ^ 2) * exp (-(k * d) ^ 2) - 1) / (3 * k ^ 3 * √π) - d ^ 3 / 3)
@[fun_prop] theorem continuous_Vb (k d : ℝ) : Continuous (Vb k d) := by unfold Vb P1; /-> ⊢ Continuous fun z => π / d * (erf (k * z) * (1 / (2 * k ^ 2) + z ^ 2) + z * rexp (-(k * z) ^ 2) / (k * √π) - z * |z| + (erf (k * (d - z)) * (1 / (2 * k ^ 2) + (d - z) ^ 2) + (d - z) * rexp (-(k * (d - z)) ^ 2) / (k * √π) - (d - z) * |d - z|)) -/ fun_prop

section
variable {k d : ℝ} (hk : 0 < k) (hd : 0 < d)
include hk hd
theorem Vb_eq (z : ℝ) : IntegrableOn (fun s => 2 * π / d / s ^ 3 * Ef s d z) (Set.Ioi k) ∧ ∫ s in Set.Ioi k, 2 * π / d / s ^ 3 * Ef s d z = Vb k d z := by
  have D (x : ℝ) {s : ℝ} (hs : 0 < s) : HasDerivAt (P1 · x) (-erf (s * x) / s ^ 3) s := by
    have i := hasDerivAt_id' s
    --> i : HasDerivAt (fun x => x) 1 s
    refine (((erf_comp (i.mul_const x)).fun_mul (((hasDerivAt_const s 1).fun_div ((i.fun_pow 2).const_mul 2) (by positivity)).add_const (x ^ 2))).fun_add
      (((gauss_comp (i.mul_const x)).const_mul x).fun_div (i.mul_const √π) (by positivity))).congr_deriv ?_
    --> ⊢ 2 / √π * rexp (-(s * x) ^ 2) * (1 * x) * (1 / (2 * s ^ 2) + x ^ 2) + erf (s * x) * ((0 * (2 * s ^ 2) - 1 * (2 * (↑2 * s ^ (2 - 1) * 1))) / (2 * s ^ 2) ^ 2) + (x * (-2 * (s * x) * (1 * x) * rexp (-(s * x) ^ 2)) * (s * √π) - x * rexp (-(s * x) ^ 2) * (1 * √π)) / (s * √π) ^ 2 = -erf (s * x) / s ^ 3
    generalize exp (-(s * x) ^ 2) = E, erf (s * x) = F; field_simp; /-> E F : ℝ  ⊢ 2 * E * x * s ^ 2 * (1 + 2 * x ^ 2 * s ^ 2) + √π * F * (s ^ 2 * 0 - ↑2 * s ^ (2 - 1)) + 2 * E * x * s ^ 2 * (-(2 * x ^ 2 * s ^ 2) - 1) = -(2 * √π * s * F) -/ ring
  have T0 {x : ℝ} (hx : 0 < x) : Tendsto (P1 · x) atTop (𝓝 (x * |x|)) := by
    have a := tendsto_id.atTop_mul_const hx
    --> a : Tendsto (fun x_1 => id x_1 * x) atTop atTop
    have := ((erf_top.comp a).mul (((tendsto_const_nhds (x := (1:ℝ))).div_atTop ((tendsto_pow_atTop two_ne_zero).const_mul_atTop two_pos)).add_const (x ^ 2))).add
      (((tendsto_exp_neg_atTop_nhds_zero.comp ((tendsto_pow_atTop two_ne_zero).comp a)).const_mul x).div_atTop (tendsto_id.atTop_mul_const (by positivity : 0 < √π)))
    --> this : Tendsto (fun x_1 => (erf ∘ fun x_2 => id x_2 * x) x_1 * (1 / (2 * x_1 ^ 2) + x ^ 2) + x * ((fun x => rexp (-x)) ∘ (fun x => x ^ 2) ∘ fun x_2 => id x_2 * x) x_1 / (id x_1 * √π)) atTop (𝓝 (1 * (0 + x ^ 2) + 0))
    rw [show 1 * (0 + x ^ 2) + 0 = x * |x| by rw [abs_of_pos hx]; ring] at this; /-> this : Tendsto … atTop (𝓝 (x * |x|)) -/ exact this
  have T (x : ℝ) : Tendsto (P1 · x) atTop (𝓝 (x * |x|)) := by
    rcases lt_trichotomy x 0 with h | rfl | h
    --> h : x < 0
    · have := (T0 (neg_pos.2 h)).neg
      --> this : Tendsto (fun x_1 => -P1 x_1 (-x)) atTop (𝓝 (-(-x * |(-x)|)))
      rw [abs_neg, neg_mul, neg_neg] at this; /-> this : Tendsto (fun x_1 => -P1 x_1 (-x)) atTop (𝓝 (x * |x|)) -/ exact this.congr fun s => by simp only [P1, mul_neg, erf_neg, neg_sq]; /-> s : ℝ  ⊢ -(-erf (s * x) * (1 / (2 * s ^ 2) + x ^ 2) + -x * rexp (-(s * x) ^ 2) / (s * √π)) = erf (s * x) * (1 / (2 * s ^ 2) + x ^ 2) + x * rexp (-(s * x) ^ 2) / (s * √π) -/ ring
    --> ⊢ Tendsto (fun x => P1 x 0) atTop (𝓝 (0 * |0|))
    · simp [P1]
    --> h : 0 < x
    · exact T0 h
  have a (s) (hs : s ∈ Set.Ici k) : HasDerivAt (fun s => -π / d * (P1 s z + P1 s (d - z))) (2 * π / d / s ^ 3 * Ef s d z) s :=
    (((D z (hk.trans_le hs)).fun_add (D (d - z) (hk.trans_le hs))).const_mul _).congr_deriv (by unfold Ef; /-> s : ℝ;  hs : s ∈ Set.Ici k  ⊢ -π / d * (-erf (s * z) / s ^ 3 + -erf (s * (d - z)) / s ^ 3) = 2 * π / d / s ^ 3 * ((erf (s * z) + erf (s * (d - z))) / 2) -/ ring)
  have b (s) (hs : s ∈ Set.Ioi k) : 0 ≤ 2 * π / d / s ^ 3 * Ef s d z := by have := hk.trans hs; have := Ef_nonneg this hd z; /-> this✝ : 0 < s;  this : 0 ≤ Ef s d z -/ positivity
  have c := ((T z).add (T (d - z))).const_mul (-π / d)
  --> c : Tendsto (fun x => -π / d * (P1 x z + P1 x (d - z))) atTop (𝓝 (-π / d * (z * |z| + (d - z) * |d - z|)))
  exact ⟨integrableOn_Ioi_deriv_of_nonneg' a b c, by rw [integral_Ioi_of_hasDerivAt_of_nonneg' a b c, Vb]; /-> ⊢ -π / d * (z * |z| + (d - z) * |d - z|) - -π / d * (P1 k z + P1 k (d - z)) = π / d * (P1 k z - z * |z| + (P1 k (d - z) - (d - z) * |d - z|)) -/ ring⟩

theorem Vb_far {x y : ℝ} (h : |x - d / 2| ≤ |y - d / 2|) : Vb k d y ≤ Vb k d x := by
  rw [← (Vb_eq hk hd x).2, ← (Vb_eq hk hd y).2]
  --> ⊢ ∫ (s : ℝ) in Set.Ioi k, 2 * π / d / s ^ 3 * Ef s d y ≤ ∫ (s : ℝ) in Set.Ioi k, 2 * π / d / s ^ 3 * Ef s d x
  exact setIntegral_mono_on (Vb_eq hk hd y).1 (Vb_eq hk hd x).1 measurableSet_Ioi fun s hs => by
    --> s : ℝ;  hs : s ∈ Set.Ioi k  ⊢ 2 * π / d / s ^ 3 * Ef s d y ≤ 2 * π / d / s ^ 3 * Ef s d x
    have := hk.trans hs; /-> this : 0 < s -/ exact mul_le_mul_of_nonneg_left (Ef_far this hd h) (by positivity)

theorem Vb_int : ∫ z in 0..d, Vb k d z = d * Ebb k d := by
  have c : Continuous fun z => P1 k z - z * |z| := by unfold P1; /-> ⊢ Continuous fun z => erf (k * z) * (1 / (2 * k ^ 2) + z ^ 2) + z * rexp (-(k * z) ^ 2) / (k * √π) - z * |z| -/ fun_prop
  simp only [Vb]
  --> ⊢ ∫ (z : ℝ) in 0..d, π / d * (P1 k z - z * |z| + (P1 k (d - z) - (d - z) * |d - z|)) = d * Ebb k d
  rw [intervalIntegral.integral_const_mul, intervalIntegral.integral_add (c.intervalIntegrable _ _) (Continuous.intervalIntegrable (by unfold P1; fun_prop) _ _),
    intervalIntegral.integral_comp_sub_left (fun z => P1 k z - z * |z|), sub_self, sub_zero,
    intervalIntegral.integral_eq_sub_of_hasDerivAt (f := fun d => erf (k * d) * (d / (2 * k ^ 2) + d ^ 3 / 3) +
      ((1 + (k * d) ^ 2) * exp (-(k * d) ^ 2) - 1) / (3 * k ^ 3 * √π) - d ^ 3 / 3) (fun x hx => ?_) (c.intervalIntegrable _ _)]
  · simp [Ebb]; field_simp; /-> ⊢ (d * k * erf (d * k) * (3 + d ^ 2 * k ^ 2 * 2) * √π + 2 * ((1 + d ^ 2 * k ^ 2) * rexp (-(d ^ 2 * k ^ 2)) - 1) - d ^ 3 * k ^ 3 * 2 * √π) * (1 + 1) = 2 * (d * k * erf (d * k) * (3 + d ^ 2 * k ^ 2 * 2) * √π + 2 * ((1 + d ^ 2 * k ^ 2) * rexp (-(d ^ 2 * k ^ 2)) - 1) - d ^ 3 * k ^ 3 * 2 * √π) -/ ring
  --> x : ℝ;  hx : x ∈ Set.uIcc 0 d
  --> ⊢ HasDerivAt (fun d => erf (k * d) * (d / (2 * k ^ 2) + d ^ 3 / 3) + ((1 + (k * d) ^ 2) * rexp (-(k * d) ^ 2) - 1) / (3 * k ^ 3 * √π) - d ^ 3 / 3) (P1 k x - x * |x|) x
  · have i := hasDerivAt_id' x; have j := i.const_mul k; have c := (i.fun_pow 3).div_const 3
    --> i : HasDerivAt (fun x => x) 1 x;  j : HasDerivAt (fun y => k * y) (k * 1) x
    --> c : HasDerivAt (fun x => x ^ 3 / 3) (↑3 * x ^ (3 - 1) * 1 / 3) x
    refine ((((erf_comp j).fun_mul ((i.div_const _).fun_add c)).fun_add (((((j.fun_pow 2).const_add 1).fun_mul (gauss_comp j)).sub_const 1).div_const _)).fun_sub c).congr_deriv ?_
    --> ⊢ 2 / √π * rexp (-(k * x) ^ 2) * (k * 1) * (x / (2 * k ^ 2) + x ^ 3 / 3) + erf (k * x) * (1 / (2 * k ^ 2) + ↑3 * x ^ (3 - 1) * 1 / 3) + (↑2 * (k * x) ^ (2 - 1) * (k * 1) * rexp (-(k * x) ^ 2) + (1 + (k * x) ^ 2) * (-2 * (k * x) * (k * 1) * rexp (-(k * x) ^ 2))) / (3 * k ^ 3 * √π) - ↑3 * x ^ (3 - 1) * 1 / 3 = P1 k x - x * |x|
    rw [Set.uIcc_of_le hd.le] at hx; rw [P1, abs_of_nonneg hx.1]
    --> hx : x ∈ Set.Icc 0 d
    --> ⊢ … = erf (k * x) * (1 / (2 * k ^ 2) + x ^ 2) + x * rexp (-(k * x) ^ 2) / (k * √π) - x * x
    generalize exp (-(k * x) ^ 2) = E, erf (k * x) = F; field_simp; /-> E F : ℝ  ⊢ 2 * E * k * x * (3 + 2 * k ^ 2 * x ^ 2) + √π * F * (3 + 2 * k ^ 2 * ↑3 * x ^ (3 - 1)) + 2 * E * (↑2 * (k * x) ^ (2 - 1) + -(2 * k * x * (1 + k ^ 2 * x ^ 2))) - 2 * √π * k ^ 2 * ↑3 * x ^ (3 - 1) = 3 * (√π * F * (1 + 2 * k ^ 2 * x ^ 2) + 2 * E * k * x - 2 * √π * k ^ 2 * x ^ 2) -/ ring
end

end Film
end

/-! ## The long range of the Coulomb force is positive, and keeps the electrons over the film -/
noncomputable section
namespace Film
open MeasureTheory Real Finset Filter Topology

def g3 (s : ℝ) (x y : Space) : ℝ := exp (-‖x - y‖ ^ 2 * s ^ 2)
theorem g3_prod (s : ℝ) (x y : Space) : g3 s x y = ∏ k, exp (-(s * (x k - y k)) ^ 2) := by
  rw [g3, ← exp_sum, EuclideanSpace.real_norm_sq_eq]; congr 1; simp only [PiLp.sub_apply]; /-> ⊢ (-∑ i, (x.ofLp i - y.ofLp i) ^ 2) * s ^ 2 = ∑ x_1, -(s * (x.ofLp x_1 - y.ofLp x_1)) ^ 2 -/ sums
theorem g3_le (s : ℝ) (x y : Space) : |g3 s x y| ≤ 1 := by rw [g3, abs_exp, exp_le_one_iff, neg_mul, neg_nonpos]; /-> ⊢ 0 ≤ ‖x - y‖ ^ 2 * s ^ 2 -/ positivity
theorem g3_comm (s : ℝ) (x y : Space) : g3 s x y = g3 s y x := by rw [g3, g3, norm_sub_rev]
@[fun_prop] theorem continuous_g3 {A : Type*} [TopologicalSpace A] {s : A → ℝ} {x y : A → Space} (a : Continuous s) (b : Continuous x) (c : Continuous y) :
  Continuous fun t => g3 (s t) (x t) (y t) := by unfold g3; /-> ⊢ Continuous[inst✝, _] fun t => rexp (-‖x t - y t‖ ^ 2 * s t ^ 2) -/ fun_prop
theorem inv_eq (x y : Space) : ∫ s in Set.Ioi 0, 2 / √π * g3 s x y = 1 / ‖x - y‖ := by
  simp only [g3]; rw [integral_const_mul, integral_gaussian_Ioi, sqrt_div pi_pos.le, sqrt_sq (norm_nonneg _)]; /-> ⊢ 2 / √π * (√π / ‖x - y‖ / 2) = 1 / ‖x - y‖ -/ field_simp
theorem g3_int {x y : Space} (h : x ≠ y) : Integrable fun s => 2 / √π * g3 s x y :=
  (integrable_exp_neg_mul_sq (pow_pos (norm_pos_iff.2 (sub_ne_zero.2 h)) 2)).const_mul _
/-- The short-range part `erfc (k r) / r`. -/
def short (k : ℝ) (x y : Space) : ℝ := ∫ s in Set.Ioi k, 2 / √π * g3 s x y

theorem g3_root {s : ℝ} (hs : 0 < s) : ∃ c > 0, ∀ x y, HasI (fun R => g3 (√2 * s) x R * g3 (√2 * s) y R) (c * g3 s x y) := by
  have e := GaussianFourier.integral_rexp_neg_mul_sq_norm (V := Space) (b := 4 * s ^ 2) (by positivity)
  --> e : ∫ (v : Space), rexp (-(4 * s ^ 2) * ‖v‖ ^ 2) = (π / (4 * s ^ 2)) ^ (↑(Module.finrank ℝ Space) / 2)
  have I : HasI _ _ := ⟨Integrable.of_integral_ne_zero (by rw [e]; positivity), e⟩
  --> I : HasI (fun x => rexp (-(4 * s ^ 2) * ‖x‖ ^ 2)) ((π / (4 * s ^ 2)) ^ (↑(Module.finrank ℝ Space) / 2))
  refine ⟨_, ?_, fun x y => ((I.comp (measurePreserving_sub_right _ ((1 / 2 : ℝ) • (x + y)))).mul (g3 s x y)).congr (fun R => ?_) (mul_comm _ _)⟩
  --> ⊢ (π / (4 * s ^ 2)) ^ (↑(Module.finrank ℝ Space) / 2) > 0
  · positivity
  --> x y R : Space
  --> ⊢ g3 s x y * rexp (-(4 * s ^ 2) * ‖R - (1 / 2) • (x + y)‖ ^ 2) = g3 (√2 * s) x R * g3 (√2 * s) y R
  · simp only [g3, ← exp_add, mul_pow, sq_sqrt zero_le_two, EuclideanSpace.real_norm_sq_eq]; congr 1; simp [Fin.sum_univ_three]; ring

theorem pair_sum {N : ℕ} (f : Fin N → Fin N → ℝ) (h : ∀ i j, f i j = f j i) : ∑ i, ∑ j, f i j = 2 * (∑ i, ∑ j ∈ Iio i, f i j) + ∑ i, f i i := …  -- left out, as it's much like another proof

@[fun_prop] theorem continuous_point : Continuous point := by unfold point; /-> ⊢ Continuous fun t => !₂[side * t 0, side * t 1, thickness * t 2] -/ fun_prop
instance film_finite (n : ℕ) : IsFiniteMeasure (volume.restrict (film n)) := isFiniteMeasure_restrict.2 isCompact_Icc.measure_ne_top
/-- The film as a measure space. -/
def FS (n : ℕ) := Fin 3 → ℝ
instance (n : ℕ) : MeasureSpace (FS n) := { toMeasurableSpace := (inferInstance : MeasurableSpace (Fin 3 → ℝ)), volume := (volume.restrict (film n) : Measure (Fin 3 → ℝ)) }
instance (n : ℕ) : IsFiniteMeasure (volume : Measure (FS n)) := film_finite n
def pt {n : ℕ} (t : FS n) : Space := point t
@[fun_prop] theorem measurable_pt (n : ℕ) : Measurable (pt (n := n)) := continuous_point.measurable
@[fun_prop] theorem measurable_g3 {A : Type*} [MeasurableSpace A] {s : A → ℝ} {x y : A → Space} (a : Measurable s) (b : Measurable x) (c : Measurable y) :
  Measurable fun t => g3 (s t) (x t) (y t) := by unfold g3; /-> ⊢ Measurable fun t => rexp (-‖x t - y t‖ ^ 2 * s t ^ 2) -/ fun_prop
theorem BM.fs {n : ℕ} {f : FS n → ℝ} (h : BM f) : Integrable f := by simpa using h.int (integrable_const 1)

/-- The Gaussian potential of the background. -/
def bg (n : ℕ) (s : ℝ) (y : Space) : ℝ := ∫ t : FS n, g3 s y (pt t)
theorem bg_bm (n : ℕ) : BM fun p : ℝ × Space => bg n p.1 p.2 := by
  simpa [bg] using BM.integral (w := fun _ : FS n => 1) (K := fun (p : ℝ × Space) t => g3 p.1 p.2 (pt t)) ⟨BM.const 1, integrable_const 1⟩ ⟨by fun_prop, 1, fun _ => g3_le ..⟩
theorem bg_nonneg (n s y) : 0 ≤ bg n s y := integral_nonneg fun _ => (exp_pos _).le
theorem bg_fs (n : ℕ) (s : ℝ) : Integrable fun t : FS n => bg n s (pt t) := ((bg_bm n).comp (T := fun t : FS n => (s, pt t)) (by fun_prop)).fs

theorem gauss_pos {N : ℕ} (n : ℕ) {s : ℝ} (hs : 0 < s) (x : Cf N) (a : ℝ) :
    0 ≤ (∑ i, ∑ j, g3 s (x i) (x j)) - 2 * a * (∑ i, bg n s (x i)) + a ^ 2 * ∫ t : FS n, bg n s (pt t) := by
  obtain ⟨c, c0, h⟩ := g3_root hs
  --> c : ℝ;  c0 : c > 0
  --> h : ∀ (x y : Space), HasI (fun R => g3 (√2 * s) x R * g3 (√2 * s) y R) (c * g3 s x y)
  have step {F : Space → ℝ} {v : Space → ℝ} (m : Measurable F) (p : ∀ R, 0 ≤ F R) (h : ∀ y, HasI (fun R => F R * g3 (√2 * s) y R) (c * v y))
      (i : Integrable fun t : FS n => v (pt t)) : HasI (fun R => F R * bg n (√2 * s) R) (c * ∫ t : FS n, v (pt t)) := by
    have := hasI (int_prod (F := fun z : FS n × Space => F z.2 * g3 (√2 * s) (pt z.1) z.2) (Measurable.aestronglyMeasurable (by fun_prop))
      (fun t => h (pt t)) (i.const_mul c) fun t R => (abs_of_nonneg (mul_nonneg (p R) (exp_pos _).le)).le)
    --> this : HasI (fun z => F z.2 * g3 (√2 * s) (pt z.1) z.2) (∫ (x : FS n × Space), F x.2 * g3 (√2 * s) (pt x.1) x.2)
    refine this.right.congr (fun R => by simp only [integral_const_mul, bg, g3_comm _ R]) ?_
    --> ⊢ ∫ (x : FS n × Space), F x.2 * g3 (√2 * s) (pt x.1) x.2 = c * ∫ (t : FS n), v (pt t)
    rw [← this.left.2]; /-> ⊢ ∫ (x : FS n) (b : Space), F (x, b).2 * g3 (√2 * s) (pt (x, b).1) (x, b).2 = c * ∫ (t : FS n), v (pt t) -/ simp only [(h _).2, integral_const_mul]
  have h1 (y : Space) := step (F := g3 (√2 * s) y) (by fun_prop) (fun _ => (exp_pos _).le) (h y) (BM.fs ⟨by fun_prop, 1, fun _ => g3_le ..⟩)
  --> h1 : ∀ (y : Space), HasI (fun R => g3 (√2 * s) y R * bg n (√2 * s) R) (c * ∫ (t : FS n), g3 s y (pt t))
  have h2 := step (F := bg n (√2 * s)) (v := bg n s) ((bg_bm n).1.comp (f := fun y => (√2 * s, y)) (by fun_prop)) (bg_nonneg _ _)
    (fun y => (h1 y).congr (fun _ => mul_comm _ _) rfl) (bg_fs n s)
  --> h2 : HasI (fun R => bg n (√2 * s) R * bg n (√2 * s) R) (c * ∫ (t : FS n), bg n s (pt t))
  have := (((HasI.sum univ fun i _ => HasI.sum univ fun j _ => h (x i) (x j)).sub ((HasI.sum univ fun i _ => h1 (x i)).mul (2 * a))).add (h2.mul (a ^ 2))).nonneg fun R => by
    --> R : Space
    --> ⊢ 0 ≤ ∑ i, ∑ i_1, g3 (√2 * s) (x i) R * g3 (√2 * s) (x i_1) R - 2 * a * ∑ i, g3 (√2 * s) (x i) R * bg n (√2 * s) R + a ^ 2 * (bg n (√2 * s) R * bg n (√2 * s) R)
    simp only [← mul_sum, ← sum_mul]; /-> ⊢ 0 ≤ (∑ i, g3 (√2 * s) (x i) R) * ∑ i, g3 (√2 * s) (x i) R - 2 * a * ((∑ i, g3 (√2 * s) (x i) R) * bg n (√2 * s) R) + … -/ linarith [sq_nonneg ((∑ i, g3 (√2 * s) (x i) R) - a * bg n (√2 * s) R)]
  --> this : 0 ≤ (∑ i, ∑ i_1, c * g3 s (x i) (x i_1) - 2 * a * ∑ i, c * ∫ (t : FS n), g3 s (x i) (pt t)) + a ^ 2 * (c * ∫ (t : FS n), bg n s (pt t))
  simp only [← mul_sum, ← bg.eq_1] at this; /-> this : 0 ≤ c * ∑ i, ∑ i_1, g3 s (x i) (x i_1) - 2 * a * (c * ∑ i, bg n s (x i)) + … -/ exact nonneg_of_mul_nonneg_right (by linarith) c0

section
variable (ha : 0 < side) (hd : 0 < thickness) {n : ℕ} (hn : 0 < n)
include ha hd

theorem film_prod (f g h : ℝ → ℝ) : ∫ t : FS n, f (pt t 0) * g (pt t 1) * h (pt t 2) =
    (∫ x in 0..side * n, f x) * (∫ x in 0..side * n, g x) * (∫ x in 0..thickness, h x) / (side ^ 2 * thickness) := by
  have := integral_fintype_prod_eq_prod (μ := fun k : Fin 3 => volume.restrict (Set.Icc (0:ℝ) (![(n : ℝ), n, 1] k)))
    ![fun x => f (side * x), fun x => g (side * x), fun x => h (thickness * x)]
  --> this : (∫ (x : Fin (Nat.succ 0).succ.succ → ℝ), ∏ i, ![fun x => f (side * x), fun x => g (side * x), fun x => h (thickness * x)] i (x i) ∂Measure.pi fun k => volume.restrict (Set.Icc 0 (![↑n, ↑n, 1] k))) = ∏ i, ∫ (x : ℝ) in Set.Icc 0 (![↑n, ↑n, 1] i), ![fun x => f (side * x), fun x => g (side * x), fun x => h (thickness * x)] i x ∂volume
  rw [← Measure.restrict_pi_pi, Set.pi_univ_Icc] at this
  --> this : (∫ (x : Fin (Nat.succ 0).succ.succ → ℝ) in Set.Icc (fun i => 0) ![↑n, ↑n, 1], … ∂Measure.pi fun k => volume) = …
  simp only [Fin.prod_univ_three, integral_Icc_eq_integral_Ioc (X := ℝ)] at this
  refine Eq.trans this ?_
  --> ⊢ ((∫ (x : ℝ) in Set.Ioc 0 (![↑n, ↑n, 1] 0), ![fun x => f (side * x), fun x => g (side * x), fun x => h (thickness * x)] 0 x ∂volume) * ∫ (x : ℝ) in Set.Ioc 0 (![↑n, ↑n, 1] 1), ![fun x => f (side * x), fun x => g (side * x), fun x => h (thickness * x)] 1 x ∂volume) * ∫ (x : ℝ) in Set.Ioc 0 (![↑n, ↑n, 1] 2), ![fun x => f (side * x), fun x => g (side * x), fun x => h (thickness * x)] 2 x ∂volume = …
  simp [← intervalIntegral.integral_of_le, intervalIntegral.integral_comp_mul_left, ha.ne', hd.ne']; /-> ⊢ (side⁻¹ * ∫ (x : ℝ) in 0..side * ↑n, f x) * (side⁻¹ * ∫ (x : ℝ) in 0..side * ↑n, g x) * (thickness⁻¹ * ∫ (x : ℝ) in 0..thickness, h x) = … -/ ring

theorem bg_eq {s : ℝ} (hs : 0 < s) (y : Space) :
    2 / √π * bg n s y = Ef s (side * n) (y 0) * Ef s (side * n) (y 1) * (2 * π / thickness / s ^ 3 * Ef s thickness (y 2)) / side ^ 2 := by
  simp only [bg, g3_prod, Fin.prod_univ_three]
  --> ⊢ 2 / √π * ∫ (t : FS n), rexp (-(s * (y.ofLp 0 - (pt t).ofLp 0)) ^ 2) * rexp (-(s * (y.ofLp 1 - (pt t).ofLp 1)) ^ 2) * rexp (-(s * (y.ofLp 2 - (pt t).ofLp 2)) ^ 2) = …
  rw [film_prod ha hd (fun x => exp (-(s * (y 0 - x)) ^ 2)) (fun x => exp (-(s * (y 1 - x)) ^ 2)) fun x => exp (-(s * (y 2 - x)) ^ 2)]
  --> ⊢ 2 / √π * ((((∫ (x : ℝ) in 0..side * ↑n, rexp (-(s * (y.ofLp 0 - x)) ^ 2)) * ∫ (x : ℝ) in 0..side * ↑n, rexp (-(s * (y.ofLp 1 - x)) ^ 2)) * ∫ (x : ℝ) in 0..thickness, rexp (-(s * (y.ofLp 2 - x)) ^ 2)) / (side ^ 2 * thickness)) = …
  simp only [Ef_eq hs]; have := sq_sqrt pi_pos.le; have p := sqrt_pos.2 pi_pos; generalize √π = p at *; rw [← this]; /-> this : p✝ ^ 2 = π;  p : 0 < p✝  ⊢ 2 / p✝ * (p✝ / s * Ef s (side * ↑n) (y.ofLp 0) * (p✝ / s * Ef s (side * ↑n) (y.ofLp 1)) * (p✝ / s * Ef s thickness (y.ofLp 2)) / (side ^ 2 * thickness)) = … * (2 * p✝ ^ 2 / thickness / s ^ 3 * Ef s thickness (y.ofLp 2)) / side ^ 2 -/ field_simp

theorem in_film : ∀ᵐ t : FS n, (0 ≤ pt t 0 ∧ pt t 0 ≤ side * n) ∧ (0 ≤ pt t 1 ∧ pt t 1 ≤ side * n) ∧ 0 ≤ pt t 2 ∧ pt t 2 ≤ thickness :=
  (ae_restrict_mem (μ := (volume : Measure (Fin 3 → ℝ))) (s := film n) measurableSet_Icc).mono fun t ⟨a, b⟩ =>
    ⟨⟨mul_nonneg ha.le (a 0), mul_le_mul_of_nonneg_left (b 0) ha.le⟩, ⟨mul_nonneg ha.le (a 1), mul_le_mul_of_nonneg_left (b 1) ha.le⟩,
      mul_nonneg hd.le (a 2), mul_le_of_le_one_right hd.le (b 2)⟩

include hn
theorem bg_le {s : ℝ} (hs : 0 < s) (y : Space) : 2 / √π * bg n s y ≤ 2 * √π / side ^ 2 / s ^ 2 * (1 - lk s (side * n) (y 0, y 1)) := by
  have hL : 0 < side * n := by positivity
  have : √π / s * Ef s thickness (y 2) ≤ thickness := by
    rw [← Ef_eq hs]; simpa using intervalIntegral.integral_mono (μ := volume) (g := fun _ => 1) (f := fun x => exp (-(s * (y 2 - x)) ^ 2)) hd.le
      (Continuous.intervalIntegrable (by fun_prop) _ _) (by simp) fun x => by simp [sq_nonneg]
  have a := Ef_nonneg hs hL (y 0); have b := Ef_nonneg hs hL (y 1)
  --> a : 0 ≤ Ef s (side * ↑n) (y.ofLp 0);  b : 0 ≤ Ef s (side * ↑n) (y.ofLp 1)
  refine le_of_eq_of_le ?_ ((mul_le_mul_of_nonneg_left this (by positivity : 0 ≤ 2 * √π / side ^ 2 / s ^ 2 * (Ef s (side * n) (y 0) * Ef s (side * n) (y 1)) / thickness)).trans_eq ?_)
  --> ⊢ 2 / √π * bg n s y = 2 * √π / side ^ 2 / s ^ 2 * (Ef s (side * ↑n) (y.ofLp 0) * Ef s (side * ↑n) (y.ofLp 1)) / thickness * (√π / s * Ef s thickness (y.ofLp 2))
  · rw [bg_eq ha hd hs]; nth_rw 1 [← sq_sqrt pi_pos.le]; /-> ⊢ Ef s (side * ↑n) (y.ofLp 0) * Ef s (side * ↑n) (y.ofLp 1) * (2 * √π ^ 2 / thickness / s ^ 3 * Ef s thickness (y.ofLp 2)) / side ^ 2 = … -/ ring
  --> ⊢ 2 * √π / side ^ 2 / s ^ 2 * (Ef s (side * ↑n) (y.ofLp 0) * Ef s (side * ↑n) (y.ofLp 1)) / thickness * thickness = …
  · rw [lk]; field_simp; /-> ⊢ Ef s (side * ↑n) (y.ofLp 0) * Ef s (side * ↑n) (y.ofLp 1) = 1 - (1 - Ef s (side * ↑n) (y.ofLp 0) * Ef s (side * ↑n) (y.ofLp 1)) -/ ring

theorem bg_joint : Integrable (fun z : FS n × ℝ => 2 / √π * bg n z.2 (pt z.1)) (volume.prod (volume.restrict (Set.Ioi 0))) ∧
    ∀ y, IntegrableOn (fun s => 2 / √π * bg n s y) (Set.Ioi 0) := by
  have bm := (BM.const (2 / √π)).mul (bg_bm n); obtain ⟨C, hC⟩ := bm.2
  --> bm : BM fun x => 2 / √π * bg n x.1 x.2;  C : ℝ;  hC : ∀ (x : ℝ × Space), |2 / √π * bg n x.1 x.2| ≤ C
  have I := (integrable_inv_one_add_sq.const_mul (C + 2 * √π / side ^ 2)).integrableOn (s := Set.Ioi 0)
  --> I : IntegrableOn (fun x => (C + 2 * √π / side ^ 2) * (1 + x ^ 2)⁻¹) (Set.Ioi 0) volume
  have b : ∀ᵐ s ∂volume.restrict (Set.Ioi 0), ∀ y, ‖2 / √π * bg n s y‖ ≤ (C + 2 * √π / side ^ 2) * (1 + s ^ 2)⁻¹ :=
    (ae_restrict_mem measurableSet_Ioi).mono fun s (hs : 0 < s) y => by
      --> s : ℝ;  hs : 0 < s;  y : Space  ⊢ ‖2 / √π * bg n s y‖ ≤ (C + 2 * √π / side ^ 2) * (1 + s ^ 2)⁻¹
      have a := (bg_le ha hd hn hs y).trans (mul_le_of_le_one_right (by positivity) (sub_le_self _ (lk_nonneg hs (by positivity) _)))
      --> a : 2 / √π * bg n s y ≤ 2 * √π / side ^ 2 / s ^ 2
      rw [le_div_iff₀ (by positivity)] at a
      --> a : 2 / √π * bg n s y * s ^ 2 ≤ 2 * √π / side ^ 2
      rw [norm_of_nonneg (mul_nonneg (by positivity) (bg_nonneg ..)), le_mul_inv_iff₀ (by positivity)]; /-> ⊢ 2 / √π * bg n s y * (1 + s ^ 2) ≤ C + 2 * √π / side ^ 2 -/ linarith [le_of_abs_le (hC (s, y))]
  exact ⟨(Integrable.comp_snd I volume).mono' (bm.1.comp (f := fun z : FS n × ℝ => (z.2, pt z.1)) (by fun_prop)).aestronglyMeasurable
    ((Measure.quasiMeasurePreserving_snd.ae b).mono fun z h => h _),
    fun y => Integrable.mono' I (bm.1.comp (f := fun s => (s, y)) (by fun_prop)).aestronglyMeasurable (b.mono fun s h => h y)⟩

theorem background_eq (y : Space) : background n y = ∫ s in Set.Ioi 0, 2 / √π * bg n s y := by
  have p (s) (t : FS n) : ‖2 / √π * g3 s y (pt t)‖ = 2 / √π * g3 s y (pt t) := norm_of_nonneg (by unfold g3; /-> s : ℝ;  t : FS n  ⊢ 0 ≤ 2 / √π * rexp (-‖y - pt t‖ ^ 2 * s ^ 2) -/ positivity)
  have := integral_integral_swap (μ := volume.restrict (Set.Ioi 0)) (ν := volume) (f := fun s (t : FS n) => 2 / √π * g3 s y (pt t))
    ((integrable_prod_iff (Measurable.aestronglyMeasurable (by fun_prop))).2 ⟨ae_of_all _ fun s => (BM.fs ⟨by fun_prop, 1, fun _ => g3_le ..⟩).const_mul _, by
      --> ⊢ Integrable (fun x => ∫ (y_1 : FS n), ‖Function.uncurry (fun s t => 2 / √π * g3 s y (pt t)) (x, y_1)‖) (volume.restrict (Set.Ioi 0))
      simp only [Function.uncurry, p, integral_const_mul]; /-> ⊢ Integrable (fun x => 2 / √π * ∫ (a : FS n), g3 x y (pt a)) (volume.restrict (Set.Ioi 0)) -/ exact (bg_joint ha hd hn).2 y⟩)
  --> this : ∫ (x : ℝ) in Set.Ioi 0, ∫ (y_1 : FS n), 2 / √π * g3 x y (pt y_1) = ∫ (y_1 : FS n), ∫ (x : ℝ) in Set.Ioi 0, 2 / √π * g3 x y (pt y_1)
  simp only [inv_eq] at this; simp only [integral_const_mul] at this ⊢; /-> this : 2 / √π * ∫ (a : ℝ) in Set.Ioi 0, ∫ (a_1 : FS n), g3 a y (pt a_1) = ∫ (y_1 : FS n), 1 / ‖y - pt y_1‖  ⊢ background n y = 2 / √π * ∫ (a : ℝ) in Set.Ioi 0, bg n a y -/ exact this.symm

/-- Each Gaussian of long range gives its self-energy, and pays for the electrons that leave the film. -/
theorem long_one {s : ℝ} (hs : 0 < s) (x : Cf (n ^ 2)) {c : ℝ} (c0 : 0 ≤ c) :
    c * (∑ i, lk s (side * n) (x i 0, x i 1)) - n ^ 2 * (1 / √π + c * (1 - av (s * (side * n)) ^ 2 * exp (-(s * thickness) ^ 2)) + c ^ 2 * s ^ 2 * side ^ 2 / (4 * √π)) ≤
    (∑ i, ∑ j ∈ Iio i, 2 / √π * g3 s (x i) (x j)) - (∑ i, 2 / √π * bg n s (x i)) + (∫ t : FS n, 2 / √π * bg n s (pt t)) / 2 := by
  have hL : 0 < side * n := by positivity
  set A := 2 * √π / side ^ 2 / s ^ 2 with hA
  have A0 : 0 < A := by positivity
  obtain ⟨a, a0, rfl⟩ : ∃ a, 0 ≤ a ∧ c = a * A := ⟨c / A, by positivity, by field_simp⟩
  --> ⊢ a * A * … - ↑n ^ 2 * (1 / √π + a * A * … + (a * A) ^ 2 * s ^ 2 * side ^ 2 / (4 * √π)) ≤ …
  have h1 := mul_nonneg (by positivity : 0 ≤ 1 / √π) (gauss_pos n hs x (1 - a))
  --> h1 : 0 ≤ 1 / √π * (∑ i, ∑ j, g3 s (x i) (x j) - 2 * (1 - a) * ∑ i, bg n s (x i) + (1 - a) ^ 2 * ∫ (t : FS n), bg n s (pt t))
  rw [pair_sum _ fun i j => g3_comm .., show ∑ i, g3 s (x i) (x i) = n ^ 2 by simp [g3]] at h1
  --> h1 : 0 ≤ 1 / √π * (2 * ∑ i, ∑ j < i, g3 s (x i) (x j) + ↑n ^ 2 - 2 * (1 - a) * ∑ i, bg n s (x i) + …)
  have h2 := sum_le_sum (s := univ) fun i _ => bg_le ha hd hn hs (x i)
  --> h2 : ∑ i, 2 / √π * bg n s (x i) ≤ ∑ i, 2 * √π / side ^ 2 / s ^ 2 * (1 - lk s (side * ↑n) ((x i).ofLp 0, (x i).ofLp 1))
  have I := (bg_fs n s).const_mul (2 / √π)
  --> I : Integrable (fun x => 2 / √π * bg n s (pt x)) volume
  have h3 : ∫ t : FS n, 2 / √π * bg n s (pt t) ≤ n ^ 2 * A := by
    refine (integral_mono I (integrable_const (1 * 1 * A)) fun t => ?_).trans_eq ((film_prod ha hd (fun _ => 1) (fun _ => 1) fun _ => A).trans (by simp; /-> ⊢ side * ↑n * (side * ↑n) * (thickness * A) / (side ^ 2 * thickness) = ↑n ^ 2 * A -/ field_simp))
    --> t : FS n  ⊢ 2 / √π * bg n s (pt t) ≤ 1 * 1 * A
    simpa using (bg_le ha hd hn hs (pt t)).trans (mul_le_of_le_one_right A0.le (sub_le_self _ (lk_nonneg hs hL _)))
  have h4 : n ^ 2 * A * (av (s * (side * n)) ^ 2 * exp (-(s * thickness) ^ 2)) ≤ ∫ t : FS n, 2 / √π * bg n s (pt t) := by
    have e := film_prod ha hd (n := n) (Ef s (side * n)) (Ef s (side * n)) fun _ => A * exp (-(s * thickness) ^ 2)
    --> e : ∫ (t : FS n), Ef s (side * ↑n) ((pt t).ofLp 0) * Ef s (side * ↑n) ((pt t).ofLp 1) * (A * rexp (-(s * thickness) ^ 2)) = (((∫ (x : ℝ) in 0..side * ↑n, Ef s (side * ↑n) x) * ∫ (x : ℝ) in 0..side * ↑n, Ef s (side * ↑n) x) * ∫ (x : ℝ) in 0..thickness, A * rexp (-(s * thickness) ^ 2)) / (side ^ 2 * thickness)
    refine le_of_eq_of_le (by rw [e, Ef_int hs hL]; simp; field_simp) (integral_mono_of_nonneg (ae_of_all _ fun t =>
      mul_nonneg (mul_nonneg (Ef_nonneg hs hL (pt t 0)) (Ef_nonneg hs hL (pt t 1))) (by positivity : 0 ≤ A * exp (-(s * thickness) ^ 2))) I ((in_film ha hd).mono fun t h => ?_))
    --> t : FS n
    --> h : (0 ≤ (pt t).ofLp 0 ∧ (pt t).ofLp 0 ≤ side * ↑n) ∧ (0 ≤ (pt t).ofLp 1 ∧ (pt t).ofLp 1 ≤ side * ↑n) ∧ 0 ≤ (pt t).ofLp 2 ∧ (pt t).ofLp 2 ≤ thickness
    --> ⊢ (fun t => Ef s (side * ↑n) ((pt t).ofLp 0) * Ef s (side * ↑n) ((pt t).ofLp 1) * (A * rexp (-(s * thickness) ^ 2))) t ≤ (fun t => 2 / √π * bg n s (pt t)) t
    have : thickness * exp (-(s * thickness) ^ 2) ≤ √π / s * Ef s thickness (pt t 2) := by
      rw [← Ef_eq hs]; simpa using intervalIntegral.integral_mono_on (μ := volume) (f := fun _ => exp (-(s * thickness) ^ 2)) (g := fun x => exp (-(s * (pt t 2 - x)) ^ 2)) hd.le
        (by simp) (Continuous.intervalIntegrable (by fun_prop) _ _) fun x ⟨a, b⟩ => exp_le_exp.2 (neg_le_neg (sq_le_sq' (by nlinarith [h.2.2]) (by nlinarith [h.2.2])))
    have a := Ef_nonneg hs hL (pt t 0); have b := Ef_nonneg hs hL (pt t 1)
    --> a0 : 0 ≤ a✝;  c0 : 0 ≤ a✝ * A
    --> h1 : 0 ≤ 1 / √π * (… - 2 * (1 - a✝) * ∑ i, bg n s (x i) + (1 - a✝) ^ 2 * ∫ (t : FS n), bg n s (pt t))
    --> a : 0 ≤ Ef s (side * ↑n) ((pt t).ofLp 0);  b : 0 ≤ Ef s (side * ↑n) ((pt t).ofLp 1)
    refine le_of_eq_of_le ?_ ((mul_le_mul_of_nonneg_left this (by positivity : 0 ≤ A * (Ef s (side * n) (pt t 0) * Ef s (side * n) (pt t 1)) / thickness)).trans_eq ?_)
    --> ⊢ … = A * (Ef s (side * ↑n) ((pt t).ofLp 0) * Ef s (side * ↑n) ((pt t).ofLp 1)) / thickness * (thickness * rexp (-(s * thickness) ^ 2))
    · field_simp
    --> ⊢ A * (Ef s (side * ↑n) ((pt t).ofLp 0) * Ef s (side * ↑n) ((pt t).ofLp 1)) / thickness * (√π / s * Ef s thickness ((pt t).ofLp 2)) = (fun t => 2 / √π * bg n s (pt t)) t
    · beta_reduce; rw [bg_eq ha hd hs, hA]; symm; nth_rw 1 [← sq_sqrt pi_pos.le]; /-> ⊢ Ef s (side * ↑n) ((pt t).ofLp 0) * Ef s (side * ↑n) ((pt t).ofLp 1) * (2 * √π ^ 2 / thickness / s ^ 3 * Ef s thickness ((pt t).ofLp 2)) / side ^ 2 = 2 * √π / side ^ 2 / s ^ 2 * … / thickness * … -/ ring
  rw [show (a * A) ^ 2 * s ^ 2 * side ^ 2 / (4 * √π) = a ^ 2 * A / 2 by rw [hA]; field_simp; /-> ⊢ a ^ 2 * 2 ^ 2 = a ^ 2 * 4 -/ ring]
  --> ⊢ … - ↑n ^ 2 * (… + a ^ 2 * A / 2) ≤ …
  simp only [← hA, ← mul_sum, integral_const_mul, sum_sub_distrib, sum_const, card_univ, Fintype.card_fin, nsmul_eq_mul, Nat.cast_pow] at h2 h3 h4 ⊢
  --> h2 : 2 / √π * ∑ i, bg n s (x i) ≤ A * (↑n ^ 2 * 1 - ∑ x_1, lk s (side * ↑n) ((x x_1).ofLp 0, (x x_1).ofLp 1))
  --> h3 : 2 / √π * ∫ (a : FS n), bg n s (pt a) ≤ ↑n ^ 2 * A
  --> h4 : ↑n ^ 2 * A * (av (s * (side * ↑n)) ^ 2 * rexp (-(s * thickness) ^ 2)) ≤ 2 / √π * ∫ (a : FS n), bg n s (pt a)
  --> ⊢ a * A * ∑ x_1, lk s (side * ↑n) ((x x_1).ofLp 0, (x x_1).ofLp 1) - … ≤ 2 / √π * ∑ i, ∑ i_1 < i, g3 s (x i) (x i_1) - 2 / √π * ∑ i, bg n s (x i) + (2 / √π * ∫ (a : FS n), bg n s (pt a)) / 2
  linear_combination h1 + a * h2 + a ^ 2 / 2 * h3 + a * h4

theorem coulomb_ge {k r c η : ℝ} (r0 : 0 < r) (rk : 2 * r ≤ k) (c0 : 0 ≤ c) (x : Cf (n ^ 2)) (inj : Function.Injective x)
    (hη : ∀ s, r < s → s ≤ 2 * r → c * (1 - av (s * (side * n)) ^ 2 * exp (-(s * thickness) ^ 2)) + c ^ 2 * s ^ 2 * side ^ 2 / (4 * √π) ≤ η) :
    (∑ i, ∑ j ∈ Iio i, short k (x i) (x j)) - (∑ i, Vb k thickness (x i 2)) / side ^ 2 + r * c / 2 * (∑ i, lk (2 * r) (side * n) (x i 0, x i 1)) +
      n ^ 2 * (av (k * (side * n)) ^ 2 * Ebb k thickness / side ^ 2 / 2 - k / √π - r * η) ≤ coulomb n x := by
  have hL : 0 < side * n := by positivity
  have hk : 0 < k := by linarith
  obtain ⟨J, ib⟩ := bg_joint ha hd hn
  --> J : Integrable (fun z => 2 / √π * bg n z.2 (pt z.1)) (volume.prod (volume.restrict (Set.Ioi 0)))
  --> ib : ∀ (y : Space), IntegrableOn (fun s => 2 / √π * bg n s y) (Set.Ioi 0) volume
  set F := fun s => (∑ i, ∑ j ∈ Iio i, 2 / √π * g3 s (x i) (x j)) - (∑ i, 2 / √π * bg n s (x i)) + (∫ t : FS n, 2 / √π * bg n s (pt t)) / 2 with hF
  have Jk {a : ℝ} (h : 0 ≤ a) : Integrable (fun z : FS n × ℝ => 2 / √π * bg n z.2 (pt z.1)) (volume.prod (volume.restrict (Set.Ioi a))) := by
    have := J.restrict (s := Set.univ ×ˢ Set.Ioi a)
    --> this : Integrable (fun z => 2 / √π * bg n z.2 (pt z.1)) ((volume.prod (volume.restrict (Set.Ioi 0))).restrict (Set.univ ×ˢ Set.Ioi a))
    rwa [← Measure.prod_restrict, Measure.restrict_univ, Measure.restrict_restrict_of_subset (Set.Ioi_subset_Ioi h)] at this
  have key {a : ℝ} (h : 0 ≤ a) : IntegrableOn F (Set.Ioi a) ∧ ∫ s in Set.Ioi a, F s = (∑ i, ∑ j ∈ Iio i, short a (x i) (x j)) -
      (∑ i, ∫ s in Set.Ioi a, 2 / √π * bg n s (x i)) + (∫ t : FS n, ∫ s in Set.Ioi a, 2 / √π * bg n s (pt t)) / 2 := by
    have i0 (i j) (h : j ∈ Iio i) := (g3_int (inj.ne (mem_Iio.1 h).ne')).restrict (s := Set.Ioi a)
    --> i0 : ∀ (i j : Fin (n ^ 2)), j ∈ Iio i → Integrable (fun s => 2 / √π * g3 s (x i) (x j)) (volume.restrict (Set.Ioi a))
    have i1 (i) (_ : i ∈ univ) := integrable_finsetSum _ (i0 i)
    --> i1 : ∀ i ∈ univ, Integrable (fun a => ∑ i_1 < i, 2 / √π * g3 a (x i) (x i_1)) (volume.restrict (Set.Ioi a))
    have i2 (i) (_ : i ∈ univ) : Integrable _ _ := (ib (x i)).mono_set (Set.Ioi_subset_Ioi h)
    --> i2 : ∀ i ∈ univ, Integrable (fun s => 2 / √π * bg n s (x i)) (volume.restrict (Set.Ioi a))
    have i3 := (integrable_finsetSum _ i1).sub' (integrable_finsetSum _ i2); have i4 := (Jk h).integral_prod_right.div_const 2
    --> i3 : Integrable (fun a => ∑ i, ∑ i_1 < i, 2 / √π * g3 a (x i) (x i_1) - ∑ i, 2 / √π * bg n a (x i)) (volume.restrict (Set.Ioi a))
    --> i4 : Integrable (fun x => (∫ (x_1 : FS n), 2 / √π * bg n (x_1, x).2 (pt (x_1, x).1)) / 2) (volume.restrict (Set.Ioi a))
    refine ⟨i3.add i4, ?_⟩
    --> ⊢ ∫ (s : ℝ) in Set.Ioi a, F s = (∑ i, ∑ j < i, short a (x i) (x j) - ∑ i, ∫ (s : ℝ) in Set.Ioi a, 2 / √π * bg n s (x i)) + (∫ (t : FS n), ∫ (s : ℝ) in Set.Ioi a, 2 / √π * bg n s (pt t)) / 2
    rw [integral_add i3 i4, integral_sub (integrable_finsetSum _ i1) (integrable_finsetSum _ i2), integral_finsetSum _ i1, integral_finsetSum _ i2, integral_div,
      integral_integral_swap (f := fun (t : FS n) s => 2 / √π * bg n s (pt t)) (Jk h)]
    --> ⊢ (∑ i, ∫ (a : ℝ) in Set.Ioi a, ∑ i_1 < i, 2 / √π * g3 a (x i) (x i_1)) - ∑ i, ∫ (a : ℝ) in Set.Ioi a, 2 / √π * bg n a (x i) ∂volume + (∫ (a : ℝ) in Set.Ioi a, ∫ (x : FS n), 2 / √π * bg n (x, a).2 (pt (x, a).1)) / 2 = … + (∫ (y : ℝ) in Set.Ioi a, ∫ (x : FS n), 2 / √π * bg n y (pt x)) / 2
    simp only [integral_finsetSum _ (i0 _), short]
  have e : coulomb n x = (∫ s in Set.Ioc 0 k, F s) + ∫ s in Set.Ioi k, F s := by
    rw [← setIntegral_union Set.Ioc_disjoint_Ioi_same measurableSet_Ioi ((key le_rfl).1.mono_set Set.Ioc_subset_Ioi_self) (key hk.le).1,
      Set.Ioc_union_Ioi_eq_Ioi hk.le, (key le_rfl).2]
    --> ⊢ coulomb n x = (∑ i, ∑ j < i, short 0 (x i) (x j) - ∑ i, ∫ (s : ℝ) in Set.Ioi 0, 2 / √π * bg n s (x i)) + (∫ (t : FS n), ∫ (s : ℝ) in Set.Ioi 0, 2 / √π * bg n s (pt t)) / 2
    simp only [coulomb, background_eq ha hd hn, short, inv_eq]; /-> ⊢ (∑ i, ∑ j < i, 1 / ‖x i - x j‖ - ∑ x_1, ∫ (s : ℝ) in Set.Ioi 0, 2 / √π * bg n s (x x_1)) + (∫ (t : Fin 3 → ℝ) in film n, ∫ (s : ℝ) in Set.Ioi 0, 2 / √π * bg n s (point t)) / 2 = (∑ i, ∑ j < i, 1 / ‖x i - x j‖ - ∑ x_1, ∫ (s : ℝ) in Set.Ioi 0, 2 / √π * bg n s (x x_1)) + … -/ rfl
  have h1 : -k * n ^ 2 / √π + r * (c / 2 * (∑ i, lk (2 * r) (side * n) (x i 0, x i 1)) - n ^ 2 * η) ≤ ∫ s in Set.Ioc 0 k, F s := by
    have i1 := integrable_const (μ := volume.restrict (Set.Ioc 0 k)) (-n ^ 2 / √π)
    --> i1 : Integrable (fun x => -↑n ^ 2 / √π) (volume.restrict (Set.Ioc 0 k))
    have i2 := (integrable_const (μ := volume.restrict (Set.Ioc 0 k)) (c / 2 * (∑ i, lk (2 * r) (side * n) (x i 0, x i 1)) - n ^ 2 * η)).indicator (measurableSet_Ioc (a := r) (b := 2 * r))
    --> i2 : Integrable ((Set.Ioc r (2 * r)).indicator fun x_1 => c / 2 * ∑ i, lk (2 * r) (side * ↑n) ((x i).ofLp 0, (x i).ofLp 1) - ↑n ^ 2 * η) (volume.restrict (Set.Ioc 0 k))
    refine le_of_eq_of_le ?_ (setIntegral_mono_on (i1.add i2) ((key le_rfl).1.mono_set Set.Ioc_subset_Ioi_self) measurableSet_Ioc fun s hs => ?_)
    --> ⊢ … = ∫ (x_1 : ℝ) in Set.Ioc 0 k, ((fun x => -↑n ^ 2 / √π) + (Set.Ioc r (2 * r)).indicator fun x_2 => c / 2 * ∑ i, lk (2 * r) (side * ↑n) ((x i).ofLp 0, (x i).ofLp 1) - ↑n ^ 2 * η) x_1
    · rw [integral_add' i1 i2, setIntegral_indicator measurableSet_Ioc, Set.inter_eq_right.2 (Set.Ioc_subset_Ioc r0.le rk)]
      --> ⊢ … = (∫ (a : ℝ) in Set.Ioc 0 k, -↑n ^ 2 / √π) + ∫ (x_1 : ℝ) in Set.Ioc r (2 * r), …
      simp only [setIntegral_const, Real.volume_real_Ioc_of_le hk.le, Real.volume_real_Ioc_of_le (by linarith : r ≤ 2 * r), smul_eq_mul]; /-> ⊢ -k * ↑n ^ 2 / √π + r * (c / 2 * ∑ x_1, lk (2 * r) (side * ↑n) ((x x_1).ofLp 0, (x x_1).ofLp 1) - ↑n ^ 2 * η) = (k - 0) * (-↑n ^ 2 / √π) + (2 * r - r) * (c / 2 * ∑ x_1, lk (2 * r) (side * ↑n) ((x x_1).ofLp 0, (x x_1).ofLp 1) - ↑n ^ 2 * η) -/ ring
    --> s : ℝ;  hs : s ∈ Set.Ioc 0 k
    --> ⊢ ((fun x => -↑n ^ 2 / √π) + (Set.Ioc r (2 * r)).indicator fun x_1 => … - ↑n ^ 2 * η) s ≤ F s
    · by_cases h : s ∈ Set.Ioc r (2 * r)
      --> h : s ∈ Set.Ioc r (2 * r)
      · rw [Pi.add_apply, Set.indicator_of_mem h]; refine le_trans ?_ (long_one ha hd hn hs.1 x c0)
        --> ⊢ -↑n ^ 2 / √π + (… - ↑n ^ 2 * η) ≤ c * ∑ i, lk s (side * ↑n) ((x i).ofLp 0, (x i).ofLp 1) - ↑n ^ 2 * (1 / √π + c * (1 - av (s * (side * ↑n)) ^ 2 * rexp (-(s * thickness) ^ 2)) + c ^ 2 * s ^ 2 * side ^ 2 / (4 * √π))
        have := sum_le_sum (s := univ) fun i _ => lk_mono hs.1 hL h.2 (x i 0, x i 1); rw [← mul_sum] at this
        --> this : ∑ i, lk (2 * r) (side * ↑n) ((x i).ofLp 0, (x i).ofLp 1) ≤ 2 * ∑ i, lk s (side * ↑n) ((x i).ofLp 0, (x i).ofLp 1)
        linear_combination c / 2 * this + (n : ℝ) ^ 2 * hη s h.1 h.2
      --> h : s ∉ Set.Ioc r (2 * r)
      · rw [Pi.add_apply, Set.indicator_of_notMem h]; /-> ⊢ -↑n ^ 2 / √π + 0 ≤ F s -/ exact le_of_eq_of_le (by ring) (long_one ha hd hn hs.1 x le_rfl)
  have p {s : ℝ} (hs : k < s) (z) : 0 ≤ 2 * π / thickness / s ^ 3 * Ef s thickness z := by have := hk.trans hs; have := Ef_nonneg this hd z; /-> this✝ : 0 < s;  this : 0 ≤ Ef s thickness z -/ positivity
  have h2 (y : Space) : ∫ s in Set.Ioi k, 2 / √π * bg n s y ≤ Vb k thickness (y 2) / side ^ 2 := by
    rw [← (Vb_eq hk hd _).2, ← integral_div]
    --> ⊢ … ≤ ∫ (a : ℝ) in Set.Ioi k, 2 * π / thickness / a ^ 3 * Ef a thickness (y.ofLp 2) / side ^ 2
    refine setIntegral_mono_on ((ib y).mono_set (Set.Ioi_subset_Ioi hk.le)) ((Vb_eq hk hd _).1.div_const _) measurableSet_Ioi fun s hs => ?_
    --> s : ℝ;  hs : s ∈ Set.Ioi k
    --> ⊢ 2 / √π * bg n s y ≤ 2 * π / thickness / s ^ 3 * Ef s thickness (y.ofLp 2) / side ^ 2
    rw [bg_eq ha hd (hk.trans hs)]; gcongr ?_ / _
    --> ⊢ Ef s (side * ↑n) (y.ofLp 0) * Ef s (side * ↑n) (y.ofLp 1) * (2 * π / thickness / s ^ 3 * Ef s thickness (y.ofLp 2)) ≤ …
    exact mul_le_of_le_one_left (p hs _) (mul_le_one₀ (Ef_le ..) (Ef_nonneg (hk.trans hs) hL _) (Ef_le ..))
  have h3 : n ^ 2 * (av (k * (side * n)) ^ 2 * Ebb k thickness / side ^ 2) ≤ ∫ t : FS n, ∫ s in Set.Ioi k, 2 / √π * bg n s (pt t) := by
    have e := film_prod ha hd (n := n) (Ef k (side * n)) (Ef k (side * n)) (Vb k thickness)
    --> e : ∫ (t : FS n), Ef k (side * ↑n) ((pt t).ofLp 0) * Ef k (side * ↑n) ((pt t).ofLp 1) * Vb k thickness ((pt t).ofLp 2) = (((∫ (x : ℝ) in 0..side * ↑n, Ef k (side * ↑n) x) * ∫ (x : ℝ) in 0..side * ↑n, Ef k (side * ↑n) x) * ∫ (x : ℝ) in 0..thickness, Vb k thickness x) / (side ^ 2 * thickness)
    have i : Integrable fun t : FS n => Ef k (side * n) (pt t 0) * Ef k (side * n) (pt t 1) * Vb k thickness (pt t 2) / side ^ 2 :=
      (by fun_prop : Continuous fun t => Ef k (side * n) (point t 0) * Ef k (side * n) (point t 1) * Vb k thickness (point t 2) / side ^ 2).integrableOn_Icc (μ := volume)
    refine le_of_eq_of_le (by rw [integral_div, e, Ef_int hk hL, Vb_int hk hd]; field_simp) (integral_mono_ae i (Jk hk.le).integral_prod_left ((in_film ha hd).mono fun t h => ?_))
    --> t : FS n
    --> h : (0 ≤ (pt t).ofLp 0 ∧ (pt t).ofLp 0 ≤ side * ↑n) ∧ (0 ≤ (pt t).ofLp 1 ∧ (pt t).ofLp 1 ≤ side * ↑n) ∧ 0 ≤ (pt t).ofLp 2 ∧ (pt t).ofLp 2 ≤ thickness
    --> ⊢ (fun t => Ef k (side * ↑n) ((pt t).ofLp 0) * Ef k (side * ↑n) ((pt t).ofLp 1) * Vb k thickness ((pt t).ofLp 2) / side ^ 2) t ≤ (fun t => …) t
    beta_reduce; rw [← (Vb_eq hk hd _).2, ← integral_const_mul, ← integral_div]
    --> ⊢ ∫ (a : ℝ) in Set.Ioi k, … * (2 * π / thickness / a ^ 3 * Ef a thickness ((pt t).ofLp 2)) / side ^ 2 ≤ …
    refine setIntegral_mono_on (((Vb_eq hk hd _).1.const_mul _).div_const _) ((ib _).mono_set (Set.Ioi_subset_Ioi hk.le)) measurableSet_Ioi fun s (hs : k < s) => ?_
    --> s : ℝ;  hs : k < s
    --> ⊢ … * (2 * π / thickness / s ^ 3 * Ef s thickness ((pt t).ofLp 2)) / side ^ 2 ≤ 2 / √π * bg n s (pt t)
    rw [bg_eq ha hd (hk.trans hs)]; have := p hs (pt t 2); gcongr ?_ * _ / _
    --> this : 0 ≤ 2 * π / thickness / s ^ 3 * Ef s thickness ((pt t).ofLp 2)
    --> ⊢ … ≤ Ef s (side * ↑n) ((pt t).ofLp 0) * Ef s (side * ↑n) ((pt t).ofLp 1)
    exact mul_le_mul (Ef_mono hs.le h.1.1 h.1.2) (Ef_mono hs.le h.2.1.1 h.2.1.2) (Ef_nonneg hk hL _) (Ef_nonneg (hk.trans hs) hL _)
  rw [e, (key hk.le).2, sum_div]; /-> ⊢ ∑ i, ∑ j < i, short k (x i) (x j) - ∑ i, Vb k thickness ((x i).ofLp 2) / side ^ 2 + … + … ≤ (∫ (s : ℝ) in Set.Ioc 0 k, F s) + ((∑ i, ∑ j < i, short k (x i) (x j) - ∑ i, ∫ (s : ℝ) in Set.Ioi k, 2 / √π * bg n s (x i)) + (∫ (t : FS n), ∫ (s : ℝ) in Set.Ioi k, 2 / √π * bg n s (pt t)) / 2) -/ linear_combination h1 + sum_le_sum (s := univ) (fun i _ => h2 (x i)) + h3 / 2

omit hn in
theorem coulomb_lower {k C s ε : ℝ} (hk : 0 < k) (C0 : 0 ≤ C) (hs : 0 < s) (he : 0 < ε) : ∃ r, 0 < r ∧ r ≤ s ∧ ∀ᶠ n : ℕ in atTop, ∀ x : Cf (n ^ 2), Function.Injective x →
    (∑ i, ∑ j ∈ Iio i, short k (x i) (x j)) - (∑ i, Vb k thickness (x i 2)) / side ^ 2 + C * (∑ i, lk r (side * n) (x i 0, x i 1)) +
      n ^ 2 * (Ebb k thickness / side ^ 2 / 2 - k / √π - 3 * ε) ≤ coulomb n x := by
  have c1 : Continuous fun r : ℝ => 2 * C * (1 - exp (-(2 * r * thickness) ^ 2)) + 4 * C ^ 2 * r * side ^ 2 / √π := by fun_prop
  obtain ⟨r, ⟨r1, r2, r3⟩, r0 : 0 < r⟩ := ((((c1.tendsto' 0 0 (by simp)).eventually (gt_mem_nhds he)).and
    ((gt_mem_nhds (half_pos hk)).and (gt_mem_nhds (half_pos hs)))).filter_mono nhdsWithin_le_nhds |>.and (self_mem_nhdsWithin (s := Set.Ioi 0))).exists
  --> r : ℝ;  r0 : 0 < r
  --> r1 : 2 * C * (1 - rexp (-(2 * r * thickness) ^ 2)) + 4 * C ^ 2 * r * side ^ 2 / √π < ε
  --> r2 : r < k / 2;  r3 : r < s / 2
  refine ⟨2 * r, by positivity, by linarith, ?_⟩
  --> ⊢ ∀ᶠ (n : ℕ) in atTop, ∀ (x : Cf (n ^ 2)), Function.Injective x → … + C * ∑ i, lk (2 * r) (side * ↑n) ((x i).ofLp 0, (x i).ofLp 1) + … ≤ coulomb n x
  have tL : Tendsto (fun n : ℕ => side * n) atTop atTop := tendsto_natCast_atTop_atTop.const_mul_atTop ha
  have a2 := av_top.pow 2; rw [one_pow] at a2
  --> a2 : Tendsto (fun x => av x ^ 2) atTop (𝓝 1)
  obtain ⟨Y, hY⟩ := eventually_atTop.1 (((a2.const_sub 1).const_mul (2 * C * exp (-(2 * r * thickness) ^ 2))).eventually (gt_mem_nhds (by simpa using he : _ < ε)))
  --> Y : ℝ;  hY : ∀ (b : ℝ), Y ≤ b → 2 * C * rexp (-(2 * r * thickness) ^ 2) * (1 - av b ^ 2) < ε
  filter_upwards [eventually_gt_atTop 0, (tL.const_mul_atTop r0).eventually_ge_atTop Y,
    ((a2.comp (tL.const_mul_atTop hk)).mul_const (Ebb k thickness / side ^ 2 / 2)).eventually (lt_mem_nhds (sub_lt_self _ he))] with n hn n1 n2 x inj
  --> n : ℕ;  hn : 0 < n;  n1 : Y ≤ r * (side * ↑n)
  --> n2 : 1 * (Ebb k thickness / side ^ 2 / 2) - ε < ((fun x => av x ^ 2) ∘ fun x => k * (side * ↑x)) n * (Ebb k thickness / side ^ 2 / 2)
  --> x : Cf (n ^ 2);  inj : Function.Injective x
  refine le_trans ?_ (coulomb_ge ha hd hn (k := k) (c := 2 * C / r) (η := 2 * ε / r) r0 (by linarith) (by positivity) x inj fun s s1 s2 => ?_)
  --> ⊢ … ≤ ∑ i, ∑ j < i, short k (x i) (x j) - (∑ i, Vb k thickness ((x i).ofLp 2)) / side ^ 2 + r * (2 * C / r) / 2 * ∑ i, lk (2 * r) (side * ↑n) ((x i).ofLp 0, (x i).ofLp 1) + ↑n ^ 2 * (av (k * (side * ↑n)) ^ 2 * Ebb k thickness / side ^ 2 / 2 - k / √π - r * (2 * ε / r))
  · rw [mul_div_cancel₀ _ r0.ne', mul_div_cancel₀ _ r0.ne']; simp only [Function.comp] at n2; /-> n2 : 1 * (Ebb k thickness / side ^ 2 / 2) - ε < av (k * (side * ↑n)) ^ 2 * (Ebb k thickness / side ^ 2 / 2)  ⊢ … ≤ … + 2 * C / 2 * … + ↑n ^ 2 * (… - 2 * ε) -/ linear_combination (n : ℝ) ^ 2 * n2.le
  --> hs : 0 < s✝;  r3 : r < s✝ / 2;  s1 : r < s;  s2 : s ≤ 2 * r
  --> ⊢ 2 * C / r * (1 - av (s * (side * ↑n)) ^ 2 * rexp (-(s * thickness) ^ 2)) + (2 * C / r) ^ 2 * s ^ 2 * side ^ 2 / (4 * √π) ≤ 2 * ε / r
  · have s0 := r0.trans s1
    --> s0 : 0 < s
    have := hY (s * (side * n)) (n1.trans (by gcongr))
    --> this : 2 * C * rexp (-(2 * r * thickness) ^ 2) * (1 - av (s * (side * ↑n)) ^ 2) < ε
    calc _ ≤ 2 * C / r * (1 - av (s * (side * n)) ^ 2 * exp (-(2 * r * thickness) ^ 2)) + (2 * C / r) ^ 2 * (2 * r) ^ 2 * side ^ 2 / (4 * √π) := by gcongr
      _ = (2 * C * (1 - av (s * (side * n)) ^ 2 * exp (-(2 * r * thickness) ^ 2)) + 4 * C ^ 2 * r * side ^ 2 / √π) / r := by field_simp; /-> ⊢ 2 * C * ((1 - av (s * side * ↑n) ^ 2 * rexp (-(2 ^ 2 * r ^ 2 * thickness ^ 2))) * 4 * √π + 2 ^ 3 * C * r * side ^ 2) = C * 4 * (2 * (1 - av (s * side * ↑n) ^ 2 * rexp (-(2 ^ 2 * r ^ 2 * thickness ^ 2))) * √π + C * r * side ^ 2 * 4) -/ ring
      _ ≤ _ := by gcongr; /-> ⊢ … + 4 * C ^ 2 * r * side ^ 2 / √π ≤ 2 * ε -/ linarith
end

theorem coulomb_int (ha : 0 < side) (hd : 0 < thickness) {n N : ℕ} (hn : 0 < n) {ψ : SM N} (c : CS ψ) : Integrable fun x => coulomb n x * (ψ x * ψ x) := by
  have b := (c.mul ψ).bi
  --> b : BI (ψ * ψ).ev
  have ⟨K, iK, hK⟩ : ∃ K : Space → ℝ, Integrable K ∧ ∀ y, 1 / ‖y‖ ≤ K y + 1 := by
    have : LocallyIntegrable (fun y : Space => 1 / ‖y‖) := locallyIntegrable_of_norm_le_rpow (C := 1) (α := 1) (by simp) (by norm_num)
      (ae_of_all _ fun y => by simp [rpow_neg_one]) (Measurable.aestronglyMeasurable (by fun_prop))
    refine ⟨_, (integrable_indicator_iff measurableSet_closedBall).2 (this.integrableOn_isCompact (isCompact_closedBall 0 1)), fun y => ?_⟩
    --> y : Space  ⊢ 1 / ‖y‖ ≤ (Metric.closedBall 0 1).indicator (fun y => 1 / ‖y‖) y + 1
    rcases le_or_gt ‖y‖ 1 with h | h
    --> h : ‖y‖ ≤ 1
    · simp [h]
    --> h : 1 < ‖y‖
    · simpa [h] using inv_le_one_of_one_le₀ h.le
  have ee (i j : Fin N) (h : j ≠ i) : Integrable fun x : Cf N => 1 / ‖x i - x j‖ * (ψ x * ψ x) := by
    obtain ⟨R, R0, hR⟩ := HasCompactSupport.exists_pos_le_norm c; obtain ⟨B, hB⟩ := b.1.2
    --> R : ℝ;  R0 : 0 < R;  hR : ∀ (x : Cf N), R ≤ ‖x‖ → ψ.ev x = 0;  B : ℝ
    --> hB : ∀ (x : Cf N), |(ψ * ψ).ev x| ≤ B
    have mp := swap_mp (ι := fun y => (Pi.single i y : Cf N)) (L := fun x => x i - x j) (continuous_single (A := fun _ => Space) i) (by fun_prop) fun x w => by simp [h]; /-> x : Fin N → Space;  w : Space  ⊢ x i + w - x j = x i - x j + w -/ abel
    --> mp : MeasurePreserving (fun p => (p.1 + Pi.single i (p.2 - (p.1 i - p.1 j)), p.1 i - p.1 j)) volume volume
    have I := (integrable_indicator_iff (measurableSet_ball (x := (0 : Cf N)) (ε := 4 * R))).2 (integrableOn_const (μ := volume) (C := B) measure_ball_ne_top)
    --> I : Integrable ((Metric.ball 0 (4 * R)).indicator fun x => B) volume
    obtain ⟨y, hy, iy⟩ := (Measure.dense_of_ae (Integrable.prod_left_ae (((hasI I).prod (hasI iK.abs)).comp mp).1)).inter_open_nonempty _ Metric.isOpen_ball (Metric.nonempty_ball (x := 0).2 R0)
    --> y : Space;  hy : y ∈ Metric.ball 0 R
    --> iy : y ∈ {x | Integrable (fun x_1 => (Metric.ball 0 (4 * R)).indicator (fun x => B) ((x_1, x).1 + Pi.single i ((x_1, x).2 - ((x_1, x).1 i - (x_1, x).1 j)), (x_1, x).1 i - (x_1, x).1 j).1 * |K ((x_1, x).1 + Pi.single i ((x_1, x).2 - ((x_1, x).1 i - (x_1, x).1 j)), (x_1, x).1 i - (x_1, x).1 j).2|) volume}
    refine (iy.add b.2).mono' (Measurable.aestronglyMeasurable (by fun_prop)) (ae_of_all _ fun x => ?_)
    --> x : Fin N → Space
    --> ⊢ ‖1 / ‖x i - x j‖ * (ψ.ev x * ψ.ev x)‖ ≤ ((fun x => (Metric.ball 0 (4 * R)).indicator (fun x => B) ((x, y).1 + Pi.single i ((x, y).2 - ((x, y).1 i - (x, y).1 j)), (x, y).1 i - (x, y).1 j).1 * |K ((x, y).1 + Pi.single i ((x, y).2 - ((x, y).1 i - (x, y).1 j)), (x, y).1 i - (x, y).1 j).2|) + (ψ * ψ).ev) x
    simp only [Pi.add_apply, ev_mul]
    --> ⊢ … ≤ (Metric.ball 0 (4 * R)).indicator (fun x => B) (x + Pi.single i (y - (x i - x j))) * |K (x i - x j)| + ψ.ev x * ψ.ev x
    rcases le_or_gt R ‖x‖ with k | k
    --> k : R ≤ ‖x‖
    · simpa [hR x k] using mul_nonneg (Set.indicator_nonneg (fun _ _ => (abs_nonneg _).trans (hB x)) _) (abs_nonneg _)
    --> k : ‖x‖ < R
    rw [Set.indicator_of_mem, norm_of_nonneg (mul_nonneg (by positivity) (mul_self_nonneg _))]
    --> ⊢ 1 / ‖x i - x j‖ * (ψ.ev x * ψ.ev x) ≤ B * |K (x i - x j)| + ψ.ev x * ψ.ev x
    · have : ψ x * ψ x ≤ B := le_of_abs_le (hB x)
      nlinarith [hK (x i - x j), le_abs_self (K (x i - x j)), abs_nonneg (K (x i - x j)), mul_self_nonneg (ψ x)]
    --> ⊢ x + Pi.single i (y - (x i - x j)) ∈ Metric.ball 0 (4 * R)
    · rw [mem_ball_zero_iff] at hy ⊢; refine (norm_add_le _ _).trans_lt ?_
      --> hy : ‖y‖ < R  ⊢ ‖x‖ + ‖Pi.single i (y - (x i - x j))‖ < 4 * R
      rw [Pi.norm_single]; /-> ⊢ ‖x‖ + ‖y - (x i - x j)‖ < 4 * R -/ linarith [norm_sub_le y (x i - x j), norm_sub_le (x i) (x j), norm_le_pi_norm x i, norm_le_pi_norm x j]
  have bb : BM (background n) := by
    have bm := (BM.const (2 / √π)).mul (bg_bm n); obtain ⟨C, hC⟩ := bm.2
    --> bm : BM fun x => 2 / √π * bg n x.1 x.2;  C : ℝ;  hC : ∀ (x : ℝ × Space), |2 / √π * bg n x.1 x.2| ≤ C
    rw [funext (background_eq ha hd hn)]
    --> ⊢ BM fun x => ∫ (s : ℝ) in Set.Ioi 0, 2 / √π * bg n s x
    refine ⟨bm.1.stronglyMeasurable.integral_prod_left'.measurable, _, fun y => norm_integral_le_of_norm_le (f := fun s => 2 / √π * bg n s y)
      (integrable_inv_one_add_sq.const_mul (C + 2 * √π / side ^ 2)).integrableOn ((ae_restrict_mem measurableSet_Ioi).mono fun s (hs : 0 < s) => ?_)⟩
    --> y : Space;  s : ℝ;  hs : 0 < s  ⊢ ‖2 / √π * bg n s y‖ ≤ (C + 2 * √π / side ^ 2) * (1 + s ^ 2)⁻¹
    have a := (bg_le ha hd hn hs y).trans (mul_le_of_le_one_right (by positivity) (sub_le_self _ (lk_nonneg hs (by positivity) _)))
    --> a : 2 / √π * bg n s y ≤ 2 * √π / side ^ 2 / s ^ 2
    rw [le_div_iff₀ (by positivity)] at a
    --> a : 2 / √π * bg n s y * s ^ 2 ≤ 2 * √π / side ^ 2
    rw [norm_of_nonneg (mul_nonneg (by positivity) (bg_nonneg ..)), le_mul_inv_iff₀ (by positivity)]; linarith [le_of_abs_le (hC (s, y))]
  exact ((((HasI.sum univ fun i _ => HasI.sum (Iio i) fun j h => hasI (ee i j (mem_Iio.1 h).ne)).sub
    (HasI.sum univ fun i _ => c.ipw (bb.comp (measurable_pi_apply i)) ψ)).add ((c.ip ψ).mul ((∫ t in film n, background n (point t)) / 2))).congr
    (fun x => by simp only [coulomb, add_mul, sub_mul, sum_mul]) rfl).1

theorem ae_injective (N : ℕ) : ∀ᵐ x : Cf N, Function.Injective x := …  -- left out, as it's proved elsewhere

end Film
end

/-! ## One-body operators that commute with translations along the film -/
noncomputable section
namespace Film
open MeasureTheory Real Finset Filter Topology
variable {N : ℕ}

def en (l : ℝ) (n : ℕ) (z : ℝ) : ℝ := box l z * tb l 0 n z
theorem en_bm (l n) : BM (en l n) := (box_bm l).mul (Trig.tb n).bm
@[fun_prop] theorem measurable_box (l) : Measurable (box l) := (box_bm l).1
theorem box_nonneg (l z) : 0 ≤ box l z := by rcases box_cases l z with h | h <;> simp [h.1]
theorem box_le (l z) : box l z ≤ 1 := by rcases box_cases l z with h | h <;> simp [h.1]
theorem box_sq (l z) : box l z * box l z = box l z := by rcases box_cases l z with h | h <;> simp [h.1]
theorem box_one {l : ℝ} (hl : 0 < l) : HasI (box l) l := by simpa using box_int hl (continuous_const (y := 1))
def ker (l : ℝ) (M : ℕ) (h : ℕ → ℕ → Pl → ℝ) (p : P3 × P3) : ℝ := ∑ n ∈ range M, ∑ m ∈ range M, en l n p.1.2 * en l m p.2.2 * h n m (p.1.1 - p.2.1)
theorem ker_bm (l M) {h : ℕ → ℕ → Pl → ℝ} (k : ∀ n m, BM (h n m)) : BM (ker l M h) :=
  BM.sum _ fun n _ => BM.sum _ fun m _ => (((en_bm l n).comp (by fun_prop)).mul ((en_bm l m).comp (by fun_prop))).mul ((k n m).comp (by fun_prop))

/-- `v` is the mean, in the density matrix `ρ`, of the operator with the matrix `F t` at the momentum `√t` along the film. -/
def Rep (l : ℝ) (M : ℕ) (ρ : P3 × P3 → ℝ) (v : ℝ) (F : ℝ → ℕ → ℕ → ℝ) : Prop :=
  ∃ h : ℕ → ℕ → Pl → ℝ, (∀ n m, FT (h n m) (F · n m)) ∧ HasI (fun p => ρ p * ker l M h p) v

section
variable {l u v : ℝ} {M : ℕ} {ρ : P3 × P3 → ℝ} {F K : ℝ → ℕ → ℕ → ℝ}
theorem Rep.add (a : Rep l M ρ u F) (b : Rep l M ρ v K) : Rep l M ρ (u + v) fun t n m => F t n m + K t n m := by
  obtain ⟨_, a, c⟩ := a; obtain ⟨_, b, d⟩ := b
  --> w✝¹ : ℕ → ℕ → Pl → ℝ;  a : ∀ (n m : ℕ), FT (w✝¹ n m) fun x => F x n m
  --> c : HasI (fun p => ρ p * ker l M w✝¹ p) u;  w✝ : ℕ → ℕ → Pl → ℝ
  --> b : ∀ (n m : ℕ), FT (w✝ n m) fun x => K x n m;  d : HasI (fun p => ρ p * ker l M w✝ p) v
  exact ⟨_, fun n m => (a n m).add (b n m), (c.add d).congr (fun p => by unfold ker; sums) rfl⟩
theorem Rep.mul (c : ℝ) (a : Rep l M ρ u F) : Rep l M ρ (c * u) fun t n m => c * F t n m := by
  obtain ⟨_, a, d⟩ := a; /-> w✝ : ℕ → ℕ → Pl → ℝ;  a : ∀ (n m : ℕ), FT (w✝ n m) fun x => F x n m;  d : HasI (fun p => ρ p * ker l M w✝ p) u -/ exact ⟨_, fun n m => (a n m).mul c, (d.mul c).congr (fun p => by unfold ker; sums) rfl⟩
theorem Rep.sum {ι : Type*} (s : Finset ι) {v : ι → ℝ} {F : ι → ℝ → ℕ → ℕ → ℝ} (h : ∀ i ∈ s, Rep l M ρ (v i) (F i)) :
    Rep l M ρ (∑ i ∈ s, v i) fun t n m => ∑ i ∈ s, F i t n m := by
  induction s using Finset.cons_induction with
  --> h : ∀ i ∈ ∅, Rep l M ρ (v i) (F i)  ⊢ Rep l M ρ (∑ i ∈ ∅, v i) fun t n m => ∑ i ∈ ∅, F i t n m
  | empty => exact ⟨fun _ _ _ => 0, fun n m r => by simpa using HasI.zero, by simpa [ker] using HasI.zero⟩
  --> i : ι;  hi : i ∉ s
  --> k : (∀ i ∈ s, Rep l M ρ (v i) (F i)) → Rep l M ρ (∑ i ∈ s, v i) fun t n m => ∑ i ∈ s, F i t n m
  --> h : ∀ i_1 ∈ cons i s hi, Rep l M ρ (v i_1) (F i_1)
  --> ⊢ Rep l M ρ (∑ i ∈ cons i s hi, v i) fun t n m => ∑ i ∈ cons i s hi, F i t n m
  | cons i s hi k => simp only [sum_cons]; /-> ⊢ Rep l M ρ (v i + ∑ i ∈ s, v i) fun t n m => F i t n m + ∑ i ∈ s, F i t n m -/ exact (h i (by simp)).add (k fun j hj => h j (by simp [hj]))
theorem Rep.congr (a : Rep l M ρ u F) (b : u = v) (c : ∀ t n m, F t n m = K t n m) : Rep l M ρ v K := by rwa [← b, ← funext₃ c]
end

def h0 (y : P3) : ℝ := G 1 y.1 * box 1 y.2
theorem h0_int : HasI h0 1 := ((G_int one_pos).prod (box_one one_pos)).congr (fun _ => rfl) (mul_one _)
theorem h0_nonneg (y) : 0 ≤ h0 y := mul_nonneg (G_pos one_pos _).le (box_nonneg ..)
/-- The one-body density matrix. -/
def rho (ψ : SM N) (p : P3 × P3) : ℝ := ∑ i, ∫ x, h0 (ofS (x i)) * (ψ (up i x p.1) * ψ (up i x p.2))

theorem slices {F : Cf N → ℝ} {v : ℝ} (h : HasI F v) (i : Fin N) : HasI (fun x => h0 (ofS (x i)) * ∫ y, F (up i x y)) v :=
  ((h.prod h0_int).comp (sw_mp i)).left.congr (fun x => by simp only [integral_mul_const]; ring) (mul_one _)

structure Cc (φ : P3 → ℝ) : Prop where
  cont : Continuous φ
  supp : HasCompactSupport φ
theorem Cc.bi {φ : P3 → ℝ} (h : Cc φ) : BI φ := BI.of_compact h.1 h.2
theorem CS.slice {ψ : SM N} (c : CS ψ) (i : Fin N) (x : Cf N) : Cc fun y => ψ (up i x y) :=
  ⟨by fun_prop, HasCompactSupport.comp_isClosedEmbedding c (Function.LeftInverse.isClosedEmbedding (f := fun x : Cf N => ofS (x i)) (fun y => by simp) (by fun_prop) (by fun_prop))⟩

theorem lift {ψ : SM N} (c : CS ψ) {K : P3 × P3 → ℝ} (hK : BM K) : ∃ v, HasI (fun p => rho ψ p * K p) v ∧
    HasI (fun x => ∑ i, h0 (ofS (x i)) * ∫ p : P3 × P3, ψ (up i x p.1) * ψ (up i x p.2) * K p) v := by
  obtain ⟨C, hC⟩ := c.bi.1.2
  --> C : ℝ;  hC : ∀ (x : Cf N), |ψ.ev x| ≤ C
  have T (i : Fin N) : Integrable fun z : Cf N × P3 × P3 => h0 (ofS (z.1 i)) * (ψ (up i z.1 z.2.1) * ψ (up i z.1 z.2.2)) := by
    have k : IsCompact ((fun x : Cf N => ofS (x i)) '' tsupport ψ.ev) := IsCompact.image c (by fun_prop)
    have w := hasI ((integrable_indicator_iff k.measurableSet).2 (integrableOn_const (μ := volume) (C := C) k.measure_ne_top))
    --> w : HasI (((fun x => ofS (x i)) '' tsupport ψ.ev).indicator fun x => C) (∫ (x : P3), ((fun x => ofS (x i)) '' tsupport ψ.ev).indicator (fun x => C) x)
    refine int_prod (Measurable.aestronglyMeasurable (Measurable.mul (by unfold h0; fun_prop) (Continuous.measurable (by fun_prop))))
      (fun x => ((hasI (c.slice i x).bi.2.abs).mul (h0 (ofS (x i)))).prod w) ((slices (hasI c.bi.2.abs) i).1.mul_const _) fun x p => ?_
    --> x : Cf N;  p : P3 × P3
    --> ⊢ |h0 (ofS ((x, p).1 i)) * (ψ.ev (up i (x, p).1 (x, p).2.1) * ψ.ev (up i (x, p).1 (x, p).2.2))| ≤ h0 (ofS (x i)) * |ψ.ev (up i x p.1)| * ((fun x => ofS (x i)) '' tsupport ψ.ev).indicator (fun x => C) p.2
    rw [← mul_assoc]; refine abs_mul_le (abs_mul_le (abs_of_nonneg (h0_nonneg _)).le le_rfl) ?_
    --> ⊢ |ψ.ev (up i (x, p).1 (x, p).2.2)| ≤ ((fun x => ofS (x i)) '' tsupport ψ.ev).indicator (fun x => C) p.2
    by_cases h : ψ (up i x p.2) = 0
    --> h : ψ.ev (up i x p.2) = 0
    · rw [h, abs_zero]; /-> ⊢ 0 ≤ ((fun x => ofS (x i)) '' tsupport ψ.ev).indicator (fun x => C) p.2 -/ exact Set.indicator_nonneg (fun _ _ => (abs_nonneg _).trans (hC 0)) _
    --> h : ¬ψ.ev (up i x p.2) = 0
    · rw [Set.indicator_of_mem (by exact ⟨_, subset_tsupport _ h, by simp⟩)]; /-> ⊢ |ψ.ev (up i (x, p).1 (x, p).2.2)| ≤ C -/ exact hC _
  have I (i) := hasI ((hK.comp measurable_snd).int' (T i))
  --> I : ∀ (i : Fin N), HasI (fun x => h0 (ofS (x.1 i)) * (ψ.ev (up i x.1 x.2.1) * ψ.ev (up i x.1 x.2.2)) * K x.2) (∫ (x : Cf N × P3 × P3), h0 (ofS (x.1 i)) * (ψ.ev (up i x.1 x.2.1) * ψ.ev (up i x.1 x.2.2)) * K x.2)
  exact ⟨_, (HasI.sum univ fun i _ => (I i).right).congr (fun p => by simp only [rho, sum_mul, integral_mul_const]) rfl,
    HasI.sum univ fun i _ => (I i).left.congr (fun x => by simp only [mul_assoc, integral_const_mul]) rfl⟩

theorem rho_int {ψ : SM N} (c : CS ψ) : Integrable (rho ψ) := (lift c (BM.const 1)).elim fun _ h => by simpa using h.1.1
def gam (ρ : P3 × P3 → ℝ) (a b : P3 → ℝ) : ℝ := ∫ p, ρ p * (a p.1 * b p.2)
theorem occ_gam {ψ : SM N} (c : CS ψ) {a b : P3 → ℝ} (ha : BI a) (hb : BI b) : occ ψ.ev a b = gam (rho ψ) a b := by
  obtain ⟨v, h, k⟩ := lift c (ha.prod hb).1
  --> v : ℝ;  h : HasI (fun p => rho ψ p * (a p.1 * b p.2)) v
  --> k : HasI (fun x => ∑ i, h0 (ofS (x i)) * ∫ (p : P3 × P3), ψ.ev (up i x p.1) * ψ.ev (up i x p.2) * (a p.1 * b p.2)) v
  rw [gam, h.2, occ, (hasI_EE ha hb c.bi c.bi.1).2]
  --> ⊢ ∑ i, ∫ (x : Cf N), ψ.ev x * Ei i a b ψ.ev x = v
  refine (HasI.sum univ fun i _ => slices (hasI (c.bi.1.int (BI.Ei i ha hb c.bi).2)) i).unique k fun x => sum_congr rfl fun i _ => congrArg _ ?_
  --> x : Cf N;  i : Fin N;  x✝ : i ∈ univ
  --> ⊢ ∫ (y : P3), ψ.ev (up i x y) * Ei i a b ψ.ev (up i x y) = ∫ (p : P3 × P3), ψ.ev (up i x p.1) * ψ.ev (up i x p.2) * (a p.1 * b p.2)
  simp only [Ei, up_self, ofS_toS, up_up, ← mul_assoc, integral_mul_const]
  --> ⊢ (∫ (a_1 : P3), ψ.ev (up i x a_1) * a a_1) * ∫ (y : P3), b y * ψ.ev (up i x y) = ∫ (p : P3 × P3), … * a p.1 * b p.2
  rw [← integral_prod_mul]; congr 1; ext; /-> x✝ : P3 × P3  ⊢ ψ.ev (up i x x✝.1) * a x✝.1 * (b x✝.2 * ψ.ev (up i x x✝.2)) = ψ.ev (up i x x✝.1) * ψ.ev (up i x x✝.2) * a x✝.1 * b x✝.2 -/ ring

section
variable {l : ℝ} (hl : 0 < l) {φ χ : P3 → ℝ}
def cc (l : ℝ) (φ : P3 → ℝ) (n : ℕ) (r : Pl) : ℝ := mo l 0 (fun z => φ (r, z)) n
theorem Cc.cc (h : Cc φ) (l n) : Continuous (cc l φ n) ∧ BI (cc l φ n) := by
  have := h.1
  --> this : Continuous φ
  have c : Continuous (Film.cc l φ n) := by unfold Film.cc mo; /-> ⊢ Continuous fun r => ∫ (z : ℝ) in 0..l, tb l 0 n z * (fun z => φ (r, z)) z -/ fun_prop
  refine ⟨c, BI.of_compact c (HasCompactSupport.intro (IsCompact.image h.2 continuous_fst) fun r k => ?_)⟩
  --> r : Pl;  k : r ∉ Prod.fst '' tsupport φ  ⊢ Film.cc l φ n r = 0
  simp [Film.cc, mo, fun z => image_eq_zero_of_notMem_tsupport (f := φ) (x := (r, z)) fun e => k ⟨_, e, rfl⟩]
include hl
theorem Cc.test (h : Cc φ) (n) {w : Pl → ℝ} (k : BM w) : HasI (fun y : P3 => en l n y.2 * w y.1 * φ y) (∫ r, Film.cc l φ n r * w r) := by
  have I := hasI ((((en_bm l n).comp measurable_snd).mul (k.comp measurable_fst)).int h.bi.2); have := h.1
  --> I : HasI (fun x => en l n x.2 * w x.1 * φ x) (∫ (x : P3), en l n x.2 * w x.1 * φ x)
  --> this : Continuous φ
  exact ⟨I.1, (I.left.congr (fun r => (((box_int hl (by fun_prop : Continuous fun z => tb l 0 n z * φ (r, z))).mul (w r)).congr
    (fun z => by simp only [en]; ring) (mul_comm _ _)).2) rfl).2.symm⟩

theorem Cc.deriv (h : Cc φ) (k : Cc χ) (v : Pl) (d : ∀ y, HasLineDerivAt ℝ φ (χ y) y (v, 0)) (n m q) :
    pw (Film.cc l χ n) (Film.cc l χ m) q = dot q v ^ 2 * pw (Film.cc l φ n) (Film.cc l φ m) q := by
  have key (n) (f g : ℝ → ℝ) (c : ℝ) (e : ∀ x, HasDerivAt f (c * g x) x) (a : BM fun r => f (dot q r)) (b : BM fun r => g (dot q r)) :
      ∫ r, Film.cc l χ n r * f (dot q r) = -(c * dot q v * ∫ r, Film.cc l φ n r * g (dot q r)) := by
    have I := ((h.test hl n b).mul (c * dot q v)).congr (fun _ => (mul_assoc ..).symm) rfl
    --> I : HasI (fun x => c * dot q v * (en l n x.2 * g (dot q x.1)) * φ x) (c * dot q v * ∫ (r : Pl), Film.cc l φ n r * g (dot q r))
    rw [← (k.test hl n a).2, ← I.2]
    --> ⊢ ∫ (x : P3), en l n x.2 * f (dot q x.1) * χ x = -∫ (x : P3), c * dot q v * (en l n x.2 * g (dot q x.1)) * φ x
    refine integral_bilinear_hasLineDerivAt_right_eq_neg_left_of_integrable (B := ContinuousLinearMap.mul ℝ ℝ) (v := (v, 0)) I.1 (k.test hl n a).1 (h.test hl n a).1 (fun y _ => ?_) fun y _ => d y
    --> y : Pl × ℝ;  x✝ : y ∈ tsupport φ
    --> ⊢ HasLineDerivAt ℝ (fun x => en l n x.2 * f (dot q x.1)) (c * dot q v * (en l n y.2 * g (dot q y.1))) y (v, 0)
    refine ((((e _).comp 0 (((hasDerivAt_id' 0).mul_const (dot q v)).const_add (dot q y.1))).const_mul (en l n y.2)).congr_deriv (by simp; ring)).congr_of_eventuallyEq (.of_forall fun t => ?_)
    --> t : ℝ
    --> ⊢ (fun t => … (y + t • (v, 0))) t = (fun y_1 => en l n y.2 * (f ∘ fun x => dot q y.1 + x * dot q v) y_1) t
    simp [dot, -mul_eq_mul_left_iff]; /-> ⊢ en l n y.2 * f (q.1 * (y.1.1 + t * v.1) + q.2 * (y.1.2 + t * v.2)) = en l n y.2 * f (q.1 * y.1.1 + q.2 * y.1.2 + t * (q.1 * v.1 + q.2 * v.2)) -/ ring_nf
  have a := BM.cos (f := dot q) (by fun_prop); have b := BM.sin (f := dot q) (by fun_prop)
  --> a : BM fun x => cos (dot q x);  b : BM fun x => sin (dot q x)
  simp only [pw, key _ cos sin (-1) (by simpa using hasDerivAt_cos) a b, key _ sin cos 1 (by simpa using hasDerivAt_sin) b a]; ring

theorem Cc.kernel (h : Cc φ) {g : Pl → ℝ} {f : ℝ → ℝ} (k : FT g f) (n m) :
    HasI (fun q => f (sq2 q) / (4 * π ^ 2) * pw (Film.cc l φ n) (Film.cc l φ m) q) (∫ p : P3 × P3, en l n p.1.2 * φ p.1 * (en l m p.2.2 * φ p.2) * g (p.1.1 - p.2.1)) := by
  have b (n) := ((en_bm l n).comp measurable_snd).bi h.bi
  --> b : ∀ (n : ℕ), BI fun x => en l n x.2 * φ x
  refine (fub2 ((b n).prod (b m)).2 k.int.1 (K := fun p q => cos (dot q (p.1.1 - p.2.1))) (BM.cos (by fun_prop))).congr (fun q => congrArg _ ?_) (by simp only [(k _).2])
  --> q : Pl
  --> ⊢ ∫ (a : P3 × P3), en l n a.1.2 * φ a.1 * (en l m a.2.2 * φ a.2) * cos (dot q (a.1.1 - a.2.1)) = …
  have a := BM.cos (f := dot q) (by fun_prop); have b := BM.sin (f := dot q) (by fun_prop)
  --> a : BM fun x => cos (dot q x);  b : BM fun x => sin (dot q x)
  exact ((((h.test hl n a).prod (h.test hl m a)).add ((h.test hl n b).prod (h.test hl m b))).congr (fun p => by rw [dot_sub, cos_sub]; ring) rfl).2

theorem Cc.square (h : Cc φ) {w : ℝ → ℝ} {d : ℕ} (k : Trig l 0 d w) :
    ∃ v, HasI (fun y : P3 => box l y.2 * w y.2 * φ y ^ 2) v ∧ HasI (fun r => ∫ z in 0..l, w z * φ (r, z) ^ 2) v := by
  have I := hasI ((((box_bm l).mul k.bm).comp measurable_snd).int (h.bi.1.int h.bi.2)); have := h.1; have := k.cont
  --> I : HasI (fun x => box l x.2 * w x.2 * (φ x * φ x)) (∫ (x : P3), box l x.2 * w x.2 * (φ x * φ x))
  --> this✝ : Continuous φ;  this : Continuous w
  exact ⟨_, I.congr (fun _ => by ring) rfl, I.left.congr (fun r => ((box_int hl (by fun_prop : Continuous fun z => w z * φ (r, z) ^ 2)).congr (fun z => by ring) rfl).2) rfl⟩

/-- The one-body inequality, from the positivity of a finite matrix at each momentum. -/
theorem one_body {ψ : SM N} (c : CS ψ) {M d : ℕ} {kz kr v : ℝ → ℝ} {e : ℝ} {H0 H1 : ℕ → ℕ → ℝ} {F : ℝ → ℕ → ℕ → ℝ} (tz : Trig l 0 d kz) (tr : Trig l 0 d kr) (tv : Trig l 0 d v)
    (hz : ∀ f g : ℝ → ℝ, (∀ z, HasDerivAt f (g z) z) → Continuous g → bf M M H0 (mo l 0 f) (mo l 0 f) ≤ (∫ z in 0..l, kz z * g z ^ 2) + ∫ z in 0..l, v z * f z ^ 2)
    (hr : ∀ f : ℝ → ℝ, Continuous f → bf M M H1 (mo l 0 f) (mo l 0 f) ≤ ∫ z in 0..l, kr z * f z ^ 2)
    (rep : Rep l M (rho ψ) e F) (pos : ∀ t, 0 ≤ t → Psd M fun n m => H0 n m + t * H1 n m + F t n m) :
    ∃ w, 0 ≤ w + e ∧ HasI (fun x => ∑ i, box l (x i 2) * (kz (x i 2) * pd i 2 ψ x ^ 2 + v (x i 2) * ψ x ^ 2 + kr (x i 2) * (pd i 0 ψ x ^ 2 + pd i 1 ψ x ^ 2))) w := by
  obtain ⟨h, ft, he⟩ := rep
  --> h : ℕ → ℕ → Pl → ℝ;  ft : ∀ (n m : ℕ), FT (h n m) fun x => F x n m
  --> he : HasI (fun p => rho ψ p * ker l M h p) e
  obtain ⟨e', a, b⟩ := lift c (ker_bm l M fun n m => (ft n m).bm)
  --> e' : ℝ;  a : HasI (fun p => rho ψ p * ker l M h p) e'
  --> b : HasI (fun x => ∑ i, h0 (ofS (x i)) * ∫ (p : P3 × P3), ψ.ev (up i x p.1) * ψ.ev (up i x p.2) * ker l M h p) e'
  obtain rfl := he.unique a fun _ => rfl
  --> a : HasI (fun p => rho ψ p * ker l M h p) e
  --> b : HasI (fun x => ∑ i, h0 (ofS (x i)) * ∫ (p : P3 × P3), ψ.ev (up i x p.1) * ψ.ev (up i x p.2) * ker l M h p) e
  have J (i : Fin N) {w : ℝ → ℝ} (k : Trig l 0 d w) {f : SM N} (c : CS f) := c.ipw (((box_bm l).mul k.bm).comp (T := fun x : Cf N => x i 2) (by fun_prop)) f
  --> J : ∀ (i : Fin N) {w : ℝ → ℝ}, Trig l 0 d w → ∀ {f : SM N}, CS f → HasI (fun x => box l ((x i).ofLp 2) * w ((x i).ofLp 2) * (f.ev x * f.ev x)) (ipw (fun x => box l ((x i).ofLp 2) * w ((x i).ofLp 2)) f f)
  have I (i : Fin N) := (((J i tz (c.pd i 2)).add (J i tv c)).add ((J i tr (c.pd i 0)).add (J i tr (c.pd i 1)))).congr
    (g := fun x => box l (x i 2) * (kz (x i 2) * pd i 2 ψ x ^ 2 + v (x i 2) * ψ x ^ 2 + kr (x i 2) * (pd i 0 ψ x ^ 2 + pd i 1 ψ x ^ 2))) (fun x => by ring) rfl
  refine ⟨_, ((HasI.sum univ fun i _ => slices (I i) i).add b).nonneg fun x => ?_, HasI.sum univ fun i _ => I i⟩
  --> x : Cf N
  --> ⊢ 0 ≤ (∑ i, h0 (ofS (x i)) * ∫ (y : P3), box l ((up i x y i).ofLp 2) * (kz ((up i x y i).ofLp 2) * (pd i 2 ψ).ev (up i x y) ^ 2 + v ((up i x y i).ofLp 2) * ψ.ev (up i x y) ^ 2 + kr ((up i x y i).ofLp 2) * ((pd i 0 ψ).ev (up i x y) ^ 2 + (pd i 1 ψ).ev (up i x y) ^ 2))) + ∑ i, h0 (ofS (x i)) * ∫ (p : P3 × P3), ψ.ev (up i x p.1) * ψ.ev (up i x p.2) * ker l M h p
  rw [← sum_add_distrib]; refine sum_nonneg fun i _ => ?_
  --> i : Fin N;  x✝ : i ∈ univ  ⊢ 0 ≤ (h0 (ofS (x i)) * …) + …
  rw [← mul_add]; refine mul_nonneg (h0_nonneg _) ?_
  --> ⊢ 0 ≤ (∫ (y : P3), …) + …
  have s := c.slice i x; have sk (k) := (c.pd i k).slice i x
  --> s : Cc fun y => ψ.ev (up i x y);  sk : ∀ (k : Fin 3), Cc fun y => (pd i k ψ).ev (up i x y)
  obtain ⟨_, a1, b1⟩ := (sk 2).square hl tz; obtain ⟨_, a2, b2⟩ := s.square hl tv
  --> a1 : HasI (fun y => box l y.2 * kz y.2 * (pd i 2 ψ).ev (up i x y) ^ 2) w✝¹
  --> b1 : HasI (fun r => ∫ (z : ℝ) in 0..l, kz z * (pd i 2 ψ).ev (up i x (r, z)) ^ 2) w✝¹
  --> a2 : HasI (fun y => box l y.2 * v y.2 * ψ.ev (up i x y) ^ 2) w✝
  --> b2 : HasI (fun r => ∫ (z : ℝ) in 0..l, v z * ψ.ev (up i x (r, z)) ^ 2) w✝
  obtain ⟨_, a3, b3⟩ := (sk 0).square hl tr; obtain ⟨_, a4, b4⟩ := (sk 1).square hl tr
  --> a1 : HasI (fun y => box l y.2 * kz y.2 * (pd i 2 ψ).ev (up i x y) ^ 2) w✝³
  --> b1 : HasI (fun r => ∫ (z : ℝ) in 0..l, kz z * (pd i 2 ψ).ev (up i x (r, z)) ^ 2) w✝³
  --> a2 : HasI (fun y => box l y.2 * v y.2 * ψ.ev (up i x y) ^ 2) w✝²
  --> b2 : HasI (fun r => ∫ (z : ℝ) in 0..l, v z * ψ.ev (up i x (r, z)) ^ 2) w✝²
  --> a3 : HasI (fun y => box l y.2 * kr y.2 * (pd i 0 ψ).ev (up i x y) ^ 2) w✝¹
  --> b3 : HasI (fun r => ∫ (z : ℝ) in 0..l, kr z * (pd i 0 ψ).ev (up i x (r, z)) ^ 2) w✝¹
  --> a4 : HasI (fun y => box l y.2 * kr y.2 * (pd i 1 ψ).ev (up i x y) ^ 2) w✝
  --> b4 : HasI (fun r => ∫ (z : ℝ) in 0..l, kr z * (pd i 1 ψ).ev (up i x (r, z)) ^ 2) w✝
  rw [(((a1.add a2).add (a3.add a4)).congr (fun y => by simp [toS]; ring) rfl).2]
  --> ⊢ 0 ≤ w✝³ + w✝² + (w✝¹ + w✝) + ∫ (p : P3 × P3), ψ.ev (up i x p.1) * ψ.ev (up i x p.2) * ker l M h p
  have P {φ} (h : Cc φ) (A) := HasI.bf M M A fun n m => hasI ((h.cc l n).2.1.int (h.cc l m).2.2)
  --> P : ∀ {φ : P3 → ℝ}, Cc φ → ∀ (A : ℕ → ℕ → ℝ), HasI (fun a => bf M M A (fun x => cc l φ x a) fun x => cc l φ x a) (∑ i ∈ range M, ∑ j ∈ range M, A i j * ∫ (x : Pl), cc l φ i x * cc l φ j x)
  have R {φ} (h : Cc φ) (n m) := plancherel (h.cc l n).1 (h.cc l n).2 (h.cc l m).1 (h.cc l m).2
  --> R : ∀ {φ : P3 → ℝ}, Cc φ → ∀ (n m : ℕ), HasI (fun q => pw (cc l φ n) (cc l φ m) q / (4 * π ^ 2)) (∫ (r : Pl), cc l φ n r * cc l φ m r)
  have l1 := (P s _).le (b1.add b2) fun r => hz _ _ (fun z => by
    --> r : Pl;  z : ℝ
    --> ⊢ HasDerivAt (fun z => (fun y => ψ.ev (up i x y)) (r, z)) ((pd i 2 ψ).ev (up i x (r, z))) z
    have e (t : ℝ) : up i x (r, 0) + t • dir i 2 = up i x (r, t) := by ext j k; /-> j : Fin N;  k : Fin 3  ⊢ ((up i x (r, 0) + t • dir i 2) j).ofLp k = (up i x (r, t) j).ofLp k -/ by_cases h : j = i <;> fin_cases k <;> simp [dir_apply, up, h, toS]
    simpa only [e] using pd_line i 2 ψ (up i x (r, 0)) z) (by fun_prop)
  --> l1 : ∑ i_1 ∈ range M, ∑ j ∈ range M, H0 i_1 j * ∫ (x_1 : Pl), cc l (fun y => ψ.ev (up i x y)) i_1 x_1 * cc l (fun y => ψ.ev (up i x y)) j x_1 ≤ w✝³ + w✝²
  have side {φ} (h : Cc φ) {w} (b : HasI (fun r => ∫ z in 0..l, kr z * φ (r, z) ^ 2) w) := (P h H1).le b fun r => hr (fun z => φ (r, z)) (h.1.comp (by fun_prop))
  --> side : ∀ {φ : P3 → ℝ}, Cc φ → ∀ {w : ℝ}, HasI (fun r => ∫ (z : ℝ) in 0..l, kr z * φ (r, z) ^ 2) w → ∑ i ∈ range M, ∑ j ∈ range M, H1 i j * ∫ (x : Pl), cc l φ i x * cc l φ j x ≤ w
  have D (k : Fin 3) (w : Pl) (e : ∀ y (t : ℝ), up i x y + t • dir i k = up i x (y + t • (w, 0))) :=
    s.deriv hl (sk k) w fun y => by simpa only [e, HasLineDerivAt] using pd_line0 i k ψ (up i x y)
  --> D : ∀ (k : Fin 3) (w : Pl), (∀ (y : P3) (t : ℝ), up i x y + t • dir i k = up i x (y + t • (w, 0))) → ∀ (n m : ℕ) (q : Pl), pw (cc l (fun y => (pd i k ψ).ev (up i x y)) n) (cc l (fun y => (pd i k ψ).ev (up i x y)) m) q = dot q w ^ 2 * pw (cc l (fun y => ψ.ev (up i x y)) n) (cc l (fun y => ψ.ev (up i x y)) m) q
  have d0 := D 0 (1, 0) fun y t => by ext j k; /-> y : P3;  t : ℝ;  j : Fin N;  k : Fin 3  ⊢ ((up i x y + t • dir i 0) j).ofLp k = (up i x (y + t • ((1, 0), 0)) j).ofLp k -/ by_cases h : j = i <;> fin_cases k <;> simp [dir_apply, up, h, toS]
  --> d0 : ∀ (n m : ℕ) (q : Pl), pw (cc l (fun y => (pd i 0 ψ).ev (up i x y)) n) (cc l (fun y => (pd i 0 ψ).ev (up i x y)) m) q = dot q (1, 0) ^ 2 * pw (cc l (fun y => ψ.ev (up i x y)) n) (cc l (fun y => ψ.ev (up i x y)) m) q
  have d1 := D 1 (0, 1) fun y t => by ext j k; /-> y : P3;  t : ℝ;  j : Fin N;  k : Fin 3  ⊢ ((up i x y + t • dir i 1) j).ofLp k = (up i x (y + t • ((0, 1), 0)) j).ofLp k -/ by_cases h : j = i <;> fin_cases k <;> simp [dir_apply, up, h, toS]
  --> d1 : ∀ (n m : ℕ) (q : Pl), pw (cc l (fun y => (pd i 1 ψ).ev (up i x y)) n) (cc l (fun y => (pd i 1 ψ).ev (up i x y)) m) q = dot q (0, 1) ^ 2 * pw (cc l (fun y => ψ.ev (up i x y)) n) (cc l (fun y => ψ.ev (up i x y)) m) q
  have eb (n) := ((en_bm l n).comp measurable_snd).bi s.bi
  --> eb : ∀ (n : ℕ), BI fun x_1 => en l n x_1.2 * ψ.ev (up i x x_1)
  rw [((HasI.sum (range M) fun n _ => HasI.sum (range M) fun m _ => hasI (((ft n m).bm.comp (T := fun p : P3 × P3 => p.1.1 - p.2.1) (by fun_prop)).int'
    ((eb n).prod (eb m)).2)).congr (fun p => by unfold ker; sums) rfl).2]
  --> ⊢ 0 ≤ w✝³ + w✝² + (w✝¹ + w✝) + ∑ i_1 ∈ range M, ∑ i_2 ∈ range M, ∫ (x_1 : P3 × P3), en l i_1 x_1.1.2 * ψ.ev (up i x x_1.1) * (en l i_2 x_1.2.2 * ψ.ev (up i x x_1.2)) * h i_1 i_2 (x_1.1.1 - x_1.2.1)
  refine le_trans ?_ (add_le_add (add_le_add l1 (add_le_add (side (sk 0) b3) (side (sk 1) b4))) le_rfl)
  simp only [← sum_add_distrib]
  refine (HasI.sum _ fun n _ => HasI.sum _ fun m _ => (((R s n m).mul _).add (((R (sk 0) n m).mul _).add ((R (sk 1) n m).mul _))).add (s.kernel hl (ft n m) n m)).nonneg fun q => ?_
  --> q : Pl  ⊢ (long)
  have p := pos _ (sq2_nonneg q)
  --> p : Psd M fun n m => H0 n m + sq2 q * H1 n m + F (sq2 q) n m  ⊢ (long)
  refine (div_nonneg (add_nonneg (p fun n => ∫ r, cc l (fun y => ψ (up i x y)) n r * cos (dot q r)) (p fun n => ∫ r, cc l (fun y => ψ (up i x y)) n r * sin (dot q r)))
    (by positivity : 0 ≤ 4 * π ^ 2)).trans_eq ?_
  simp only [d0, d1]; simp only [pw, bf, dot.eq_1 q (_, _)]; generalize F (sq2 q) = Z; unfold sq2; sums
end

/-- Orbitals are cosines across the box, times Gaussians along it, whose exponents are evenly spaced. -/
structure Bas where
  (l : ℝ) (M no : ℕ) (a0 da : ℝ)
structure Bas.Ok (B : Bas) : Prop where
  (l : 0 < B.l) (a0 : 0 < B.a0) (da : 0 ≤ B.da)
def sh (R : Pl) (a : P3 → ℝ) (y : P3) : ℝ := a (y.1 - R, y.2)
theorem sh_mp (R : Pl) : MeasurePreserving fun y : P3 => (y.1 - R, y.2) := (measurePreserving_sub_right _ R).prod (.id _)
theorem BI.sh {a : P3 → ℝ} (h : BI a) (R : Pl) : BI (sh R a) := h.comp (sh_mp R)

structure Dom (b : P3 → ℝ) : Prop where
  meas : Measurable b
  bdd : ∃ l C B, 0 < l ∧ 0 ≤ C ∧ 0 < B ∧ ∀ y, |b y| ≤ C * G B y.1 * box l y.2
theorem gbox_bi {l B : ℝ} (hl : 0 < l) (hB : 0 < B) (C : ℝ) : BI fun y : P3 => C * G B y.1 * box l y.2 := ((G_bi hB).mul C).prod ⟨box_bm l, (box_one hl).1⟩
theorem Dom.bi {b : P3 → ℝ} (h : Dom b) : BI b := by
  obtain ⟨m, l, C, B, hl, -, hB, k⟩ := h; have g := gbox_bi hl hB C
  --> m : Measurable b;  l C B : ℝ;  hl : 0 < l;  hB : 0 < B
  --> k : ∀ (y : P3), |b y| ≤ C * G B y.1 * box l y.2;  g : BI fun y => C * G B y.1 * box l y.2
  exact ⟨⟨m, g.1.2.imp fun _ e y => (k y).trans (le_of_abs_le (e y))⟩, g.2.mono' m.aestronglyMeasurable (ae_of_all _ k)⟩
theorem Dom.line {b : P3 → ℝ} (h : Dom b) : ∃ (W : P3 → Pl → ℝ) (C : ℝ), (∀ y, HasI (W y) C) ∧ ∀ y R, |sh R b y| ≤ W y R := by
  obtain ⟨m, l, C, B, hl, C0, hB, k⟩ := h
  --> m : Measurable b;  l C B : ℝ;  hl : 0 < l;  C0 : 0 ≤ C;  hB : 0 < B
  --> k : ∀ (y : P3), |b y| ≤ C * G B y.1 * box l y.2
  exact ⟨_, _, fun y : P3 => ((G_int hB).mul C).comp (Measure.measurePreserving_sub_left _ y.1),
    fun y R => (k _).trans (mul_le_of_le_one_right (mul_nonneg C0 (G_pos hB _).le) (box_le ..))⟩

/-- The density matrix between two orbitals, summed over their translations. -/
def GG (ρ : P3 × P3 → ℝ) (a b : P3 → ℝ) : ℝ := ∫ p, ρ p * ∫ R, sh R a p.1 * sh R b p.2
theorem GG_int {ρ : P3 × P3 → ℝ} (h : Integrable ρ) {a b : P3 → ℝ} (ha : BM a) (hb : Dom b) : HasI (fun R => gam ρ (sh R a) (sh R b)) (GG ρ a b) := by
  obtain ⟨W, C, w, k⟩ := hb.line; obtain ⟨m, A, hA⟩ := ha; have := hb.1
  --> W : P3 → Pl → ℝ;  C : ℝ;  w : ∀ (y : P3), HasI (W y) C;  k : ∀ (y : P3) (R : Pl), |sh R b y| ≤ W y R
  --> m : Measurable a;  A : ℝ;  hA : ∀ (x : P3), |a x| ≤ A;  this : Measurable b
  exact fub h (K := fun p R => sh R a p.1 * sh R b p.2) (by unfold sh; fun_prop) (fun p => (w p.2).mul A) fun p R => abs_mul_le (hA _) (k _ _)

theorem GG_q {ρ : P3 × P3 → ℝ} (h : Integrable ρ) {A : Pl → P3 → ℝ} {a b : P3 → ℝ} {U : Pl → ℝ} (m : Measurable fun z : Pl × P3 => A z.1 z.2) (iU : Integrable U)
    (hU : ∀ q y, |A q y| ≤ U q) (ha : ∀ y, HasI (A · y) (a y)) (hb : Dom b) : HasI (fun q => GG ρ (A q) b) (GG ρ a b) := by
  obtain ⟨W, C, w, k⟩ := hb.line; have := hb.1
  --> W : P3 → Pl → ℝ;  C : ℝ;  w : ∀ (y : P3), HasI (W y) C;  k : ∀ (y : P3) (R : Pl), |sh R b y| ≤ W y R
  --> this : Measurable b
  have mm : Measurable fun z : ((P3 × P3) × Pl) × Pl => sh z.2 (A z.1.2) z.1.1.1 * sh z.2 b z.1.1.2 :=
    (m.comp (f := fun z : ((P3 × P3) × Pl) × Pl => (z.1.2, z.1.1.1.1 - z.2, z.1.1.1.2)) (by fun_prop)).mul (by unfold sh; /-> ⊢ Measurable fun z => b (z.1.1.2.1 - z.2, z.1.1.2.2) -/ fun_prop)
  have I (p : P3 × P3) := hasI (int_prod (F := fun z : Pl × Pl => sh z.2 (A z.1) p.1 * sh z.2 b p.2) (mm.comp (f := fun z : Pl × Pl => ((p, z.1), z.2)) (by fun_prop)).aestronglyMeasurable
    (fun q => (w p.2).mul (U q)) (iU.mul_const C) fun q R => abs_mul_le (hU _ _) (k _ _))
  --> I : ∀ (p : P3 × P3), HasI (fun z => sh z.2 (A z.1) p.1 * sh z.2 b p.2) (∫ (x : Pl × Pl), sh x.2 (A x.1) p.1 * sh x.2 b p.2)
  refine (fub h (K := fun p q => ∫ R, sh R (A q) p.1 * sh R b p.2) mm.stronglyMeasurable.integral_prod_right'.measurable (fun _ => hasI (iU.mul_const C))
    fun p q => ?_).congr (fun _ => rfl) (integral_congr_ae (ae_of_all _ fun p => congrArg _ ?_))
  --> p : P3 × P3;  q : Pl  ⊢ |∫ (R : Pl), sh R (A q) p.1 * sh R b p.2| ≤ U q * C
  · exact (norm_integral_le_of_norm_le (f := fun R => sh R (A q) p.1 * sh R b p.2) ((w p.2).mul (U q)).1 (ae_of_all _ fun R => abs_mul_le (hU _ _) (k _ _))).trans_eq ((w p.2).mul (U q)).2
  --> p : P3 × P3
  --> ⊢ ∫ (b_1 : Pl) (R : Pl), sh R (A b_1) p.1 * sh R b p.2 = ∫ (R : Pl), sh R a p.1 * sh R b p.2
  · rw [(I p).left.2, ← (I p).right.2]; /-> ⊢ ∫ (x : Pl) (a : Pl), sh (a, x).2 (A (a, x).1) p.1 * sh (a, x).2 b p.2 = ∫ (R : Pl), sh R a p.1 * sh R b p.2 -/ simp only [integral_mul_const, sh, (ha _).2]

namespace Bas
variable (B : Bas)
def aa (i : ℕ) : ℝ := B.a0 + i * B.da
def rad (o : ℕ → ℕ → ℝ) (n : ℕ) (r : Pl) : ℝ := ∑ i ∈ range B.no, o i n * G (B.aa i) r
def hat (o : ℕ → ℕ → ℝ) (n : ℕ) (t : ℝ) : ℝ := ∑ i ∈ range B.no, o i n * exp (-B.aa i * t)
def orb (o : ℕ → ℕ → ℝ) (y : P3) : ℝ := ∑ n ∈ range B.M, B.rad o n y.1 * en B.l n y.2
/-- The function `a` has the Fourier transform `f`. -/
def Orb (a : P3 → ℝ) (f : ℕ → ℝ → ℝ) : Prop := ∃ h : ℕ → Pl → ℝ, (∀ n, FT (h n) (f n)) ∧ ∀ y, a y = ∑ n ∈ range B.M, h n y.1 * en B.l n y.2
def zdot (o p : ℕ → ℕ → ℝ) (i j : ℕ) : ℝ := ∑ n ∈ range B.M, o i n * p j n / wn B.l n
def ovf (o p : ℕ → ℕ → ℝ) (r : Pl) : ℝ := ∑ i ∈ range B.no, ∑ j ∈ range B.no, B.zdot o p i j * G (B.aa i + B.aa j) r
def dotp (o p : ℕ → ℕ → ℝ) : ℝ := ∑ i ∈ range B.no, ∑ j ∈ range B.no, B.zdot o p i j / (4 * π * (B.aa i + B.aa j))
theorem orb_eq (o y) : B.orb o y = ∑ i ∈ range B.no, G (B.aa i) y.1 * (box B.l y.2 * z1 B.l B.M (o i) 0 y.2) := by
  simp only [orb, rad, sum_mul, z1, dc_zero, en]; rw [sum_comm]; /-> ⊢ ∑ y_1 ∈ range B.no, ∑ x ∈ range B.M, o y_1 x * G (B.aa y_1) y.1 * (box B.l y.2 * tb B.l 0 x y.2) = ∑ x ∈ range B.no, G (B.aa x) y.1 * (box B.l y.2 * ∑ x_1 ∈ range B.M, o x x_1 * tb B.l 0 x_1 y.2) -/ sums

variable {B} (ok : B.Ok)
include ok
theorem Ok.aa (i : ℕ) : 0 < B.aa i := by have := ok.a0; have := ok.da; unfold Bas.aa; /-> this✝ : 0 < B.a0;  this : 0 ≤ B.da  ⊢ 0 < B.a0 + ↑i * B.da -/ positivity
theorem Ok.ft (o n) : FT2 (B.rad o n) (B.hat o n) := FT2.sum _ _ _ fun i _ => ok.aa i
theorem Ok.dom (o) : Dom (B.orb o) := by
  have p := ok.aa
  --> p : ∀ (i : ℕ), 0 < B.aa i
  refine ⟨by unfold orb rad en; fun_prop, B.l, ∑ n ∈ range B.M, ∑ i ∈ range B.no, |o i n| * (B.aa B.no / B.aa i), _, ok.l,
    sum_nonneg fun n _ => sum_nonneg fun i _ => mul_nonneg (abs_nonneg _) (div_pos (p _) (p _)).le, p B.no, fun y => ?_⟩
  --> y : P3
  --> ⊢ |B.orb o y| ≤ (∑ n ∈ range B.M, ∑ i ∈ range B.no, |o i n| * (B.aa B.no / B.aa i)) * G (B.aa B.no) y.1 * box B.l y.2
  have (i) (hi : i ∈ range B.no) : |G (B.aa i) y.1| ≤ B.aa B.no / B.aa i * G (B.aa B.no) y.1 := by
    have a := p i; have b := p B.no; have := sq2_nonneg y.1
    --> a : 0 < B.aa i;  b : 0 < B.aa B.no;  this : 0 ≤ sq2 y.1
    have : B.aa i ≤ B.aa B.no := by have := ok.da; have := (mem_range.1 hi).le; unfold Bas.aa; /-> this✝ : 0 ≤ B.da;  this : i ≤ B.no  ⊢ B.a0 + ↑i * B.da ≤ B.a0 + ↑B.no * B.da -/ gcongr
    rw [abs_of_pos (G_pos a _), G, G, show ∀ E, B.aa B.no / B.aa i * (E / (4 * π * B.aa B.no)) = E / (4 * π * B.aa i) from fun _ => by field_simp]; /-> ⊢ rexp (-(1 / (4 * B.aa i)) * sq2 y.1) / (4 * π * B.aa i) ≤ rexp (-(1 / (4 * B.aa B.no)) * sq2 y.1) / (4 * π * B.aa i) -/ gcongr
  refine (abs_sum_le fun n _ => abs_mul_le (abs_sum_le fun i hi => abs_mul_le le_rfl (this i hi)) (abs_mul_le (abs_of_nonneg (box_nonneg ..)).le (abs_cos_le_one _))).trans_eq ?_
  --> ⊢ ∑ i ∈ range B.M, (∑ i_1 ∈ range B.no, |o i_1 i| * (B.aa B.no / B.aa i_1 * G (B.aa B.no) y.1)) * (box B.l y.2 * 1) = …
  sums

theorem Ok.ov (o p) (R R' : Pl) : ov (sh R (B.orb o)) (sh R' (B.orb p)) = B.ovf o p (R - R') := by
  have g (i j) : HasI (fun r => G (B.aa i) (r - R) * G (B.aa j) (r - R')) (G (B.aa i + B.aa j) (R - R')) := by
    refine ⟨((G_bi (ok.aa i)).1.comp (by fun_prop)).int ((G_bi (ok.aa j)).comp (measurePreserving_sub_right _ R')).2, ?_⟩
    --> ⊢ ∫ (x : Pl), G (B.aa i) (x - R) * G (B.aa j) (x - R') = G (B.aa i + B.aa j) (R - R')
    simp only [G_symm (B.aa _) _ R, G_symm (B.aa _) _ R']
    --> ⊢ ∫ (x : Pl), G (B.aa i) (R - x) * G (B.aa j) (R' - x) = G (B.aa i + B.aa j) (R - R')
    exact ((FT.G (ok.aa i)).conv ⟨FT.G (ok.aa j), G_bi (ok.aa j), G_cos (ok.aa j)⟩ R R').unique (q_cos (add_pos (ok.aa i) (ok.aa j)) _) fun k => by rw [gw, ← exp_add]; /-> k : Pl  ⊢ rexp (-B.aa i * sq2 k + -B.aa j * sq2 k) / (4 * π ^ 2) * cos (dot k (R - R')) = rexp (-(B.aa i + B.aa j) * sq2 k) / (4 * π ^ 2) * cos (dot k (R - R')) -/ ring_nf
  have z (i j) : HasI (fun z => box B.l z * (z1 B.l B.M (o i) 0 z * z1 B.l B.M (p j) 0 z)) (B.zdot o p i j) := by
    have e (n m : ℕ) : HasI (fun z => box B.l z * (tb B.l 0 n z * tb B.l 0 m z)) (if n = m then 1 / wn B.l n else 0) := by
      have I (k : ℤ) := box_int ok.l (by fun_prop : Continuous fun z => cos (k * π / B.l * z))
      --> I : ∀ (k : ℤ), HasI (fun z => box B.l z * cos (↑k * π / B.l * z)) (∫ (z : ℝ) in 0..B.l, cos (↑k * π / B.l * z))
      refine (((I (n + m)).add (I (n - m))).mul (1 / 2)).congr (fun z => ?_) ?_
      --> z : ℝ
      --> ⊢ 1 / 2 * (box B.l z * cos (↑(↑n + ↑m) * π / B.l * z) + box B.l z * cos (↑(↑n - ↑m) * π / B.l * z)) = …
      · rw [← mul_add, cos_add_cos]; simp only [tb, km]; push_cast; /-> ⊢ 1 / 2 * (box B.l z * (2 * cos (((↑n + ↑m) * π / B.l * z + (↑n - ↑m) * π / B.l * z) / 2) * cos (((↑n + ↑m) * π / B.l * z - (↑n - ↑m) * π / B.l * z) / 2))) = box B.l z * (cos (↑n * π / B.l * z + 0 * π / 2) * cos (↑m * π / B.l * z + 0 * π / 2)) -/ ring_nf
      --> ⊢ 1 / 2 * ((∫ (z : ℝ) in 0..B.l, cos (↑(↑n + ↑m) * π / B.l * z)) + ∫ (z : ℝ) in 0..B.l, cos (↑(↑n - ↑m) * π / B.l * z)) = if n = m then 1 / wn B.l n else 0
      · simp only [int_cos ok.l, wn, one_div_div]; /-> ⊢ 1 / 2 * ((if ↑n + ↑m = 0 then B.l else 0) + if ↑n - ↑m = 0 then B.l else 0) = if n = m then B.l / if n = 0 then 1 else 2 else 0 -/ split_ifs <;> first | omega | ring
    refine (HasI.sum (range B.M) fun m _ => HasI.sum (range B.M) fun n _ => (e n m).mul (o i n * p j m)).congr (fun z => by simp only [z1, dc_zero]; sums) (sum_congr rfl fun n hn => ?_)
    --> n : ℕ;  hn : n ∈ range B.M
    --> ⊢ (∑ i_1 ∈ range B.M, o i i_1 * p j n * if i_1 = n then 1 / wn B.l i_1 else 0) = o i n * p j n / wn B.l n
    simp [mem_range.1 hn, div_eq_mul_inv]
  refine ((HasI.sum _ fun i _ => HasI.sum _ fun j _ => ((g i j).prod (z i j)).congr (fun _ => rfl) (mul_comm _ _)).congr (fun y => ?_) rfl).2
  --> y : Pl × ℝ
  --> ⊢ ∑ i ∈ range B.no, ∑ i_1 ∈ range B.no, G (B.aa i) (y.1 - R) * G (B.aa i_1) (y.1 - R') * (box B.l y.2 * (z1 B.l B.M (o i) 0 y.2 * z1 B.l B.M (p i_1) 0 y.2)) = sh R (B.orb o) y * sh R' (B.orb p) y
  simp only [sh, orb_eq, sum_mul_sum]; /-> ⊢ … = ∑ i ∈ range B.no, ∑ j ∈ range B.no, G (B.aa i) (y.1 - R) * (box B.l y.2 * z1 B.l B.M (o i) 0 y.2) * (G (B.aa j) (y.1 - R') * (box B.l y.2 * z1 B.l B.M (p j) 0 y.2)) -/ rcases box_cases B.l y.2 with h | h <;> rw [h.1] <;> sums
theorem Ok.dotp (o p) (R : Pl) : Film.ov (sh R (B.orb o)) (sh R (B.orb p)) = B.dotp o p := by simp [ok.ov, ovf, Bas.dotp, G, sq2, div_eq_mul_inv]

theorem Ok.orb (o) : B.Orb (B.orb o) (B.hat o) := ⟨_, fun n => (ok.ft o n).ft, fun _ => rfl⟩
theorem Ok.rep {ρ : P3 × P3 → ℝ} (i : Integrable ρ) {a f} (h : B.Orb a f) (o) : Rep B.l B.M ρ (GG ρ a (B.orb o)) fun t n m => f n t * B.hat o m t := by
  obtain ⟨h, ft, e⟩ := h
  --> h : ℕ → Pl → ℝ;  ft : ∀ (n : ℕ), FT (h n) (f n)
  --> e : ∀ (y : P3), a y = ∑ n ∈ range B.M, h n y.1 * en B.l n y.2
  have k (n m) : FT (fun r => ∫ R, h n (r - R) * B.rad o m (0 - R)) fun t => f n t * B.hat o m t := fun r => by simpa only [sub_zero] using (ft n).conv (ok.ft o m) r 0
  refine ⟨_, k, (ker_bm _ _ fun n m => (k n m).bm).int' i, integral_congr_ae (ae_of_all _ fun p => congrArg _ (Eq.symm ?_))⟩
  --> p : P3 × P3
  --> ⊢ ∫ (R : Pl), sh R a p.1 * sh R (B.orb o) p.2 = ker B.l B.M (fun n m r => ∫ (R : Pl), h n (r - R) * B.rad o m (0 - R)) p
  have I (n m) : HasI (fun R => h n (p.1.1 - R) * B.rad o m (p.2.1 - R)) _ := ⟨((ft n).bm.comp (by fun_prop)).int ((ok.ft o m).bi.comp (Measure.measurePreserving_sub_left _ _)).2,
    ((ft n).conv (ok.ft o m) p.1.1 p.2.1).unique (k n m (p.1.1 - p.2.1)) fun _ => rfl⟩
  --> I : ∀ (n m : ℕ), HasI (fun R => h n (p.1.1 - R) * B.rad o m (p.2.1 - R)) ((fun r => ∫ (R : Pl), h n (r - R) * B.rad o m (0 - R)) (p.1.1 - p.2.1))
  exact ((HasI.sum _ fun n _ => HasI.sum _ fun m _ => (I n m).mul _).congr (fun R => by simp only [sh, e, Bas.orb, sum_mul_sum]; sums) rfl).2

omit ok
theorem Orb.congr {a b f g} (h : B.Orb a f) (e : ∀ y, a y = b y) (k : ∀ n t, f n t = g n t) : B.Orb b g := by rwa [← funext e, ← funext₂ k]
theorem Orb.add {a b f g} (h : B.Orb a f) (k : B.Orb b g) : B.Orb (fun y => a y + b y) fun n t => f n t + g n t := by
  obtain ⟨_, a, c⟩ := h; obtain ⟨_, b, d⟩ := k; /-> w✝¹ : ℕ → Pl → ℝ;  a : ∀ (n : ℕ), FT (w✝¹ n) (f n);  c : ∀ (y : P3), a✝ y = ∑ n ∈ range B.M, w✝¹ n y.1 * en B.l n y.2;  w✝ : ℕ → Pl → ℝ;  b : ∀ (n : ℕ), FT (w✝ n) (g n);  d : ∀ (y : P3), b✝ y = ∑ n ∈ range B.M, w✝ n y.1 * en B.l n y.2  ⊢ B.Orb (fun y => a✝ y + b✝ y) fun n t => f n t + g n t -/ exact ⟨_, fun n => (a n).add (b n), fun y => by simp only [c, d]; /-> y : P3  ⊢ ∑ n ∈ range B.M, w✝¹ n y.1 * en B.l n y.2 + ∑ n ∈ range B.M, w✝ n y.1 * en B.l n y.2 = ∑ n ∈ range B.M, (w✝¹ n y.1 + w✝ n y.1) * en B.l n y.2 -/ sums⟩
theorem Orb.sum {ι : Type*} (s : Finset ι) {a : ι → P3 → ℝ} {f : ι → ℕ → ℝ → ℝ} (h : ∀ i ∈ s, B.Orb (a i) (f i)) :
    B.Orb (fun y => ∑ i ∈ s, a i y) fun n t => ∑ i ∈ s, f i n t := by
  choose! g ft e using h
  --> g : ι → ℕ → Pl → ℝ;  ft : ∀ i ∈ s, ∀ (n : ℕ), FT (g i n) (f i n)
  --> e : ∀ i ∈ s, ∀ (y : P3), a i y = ∑ n ∈ range B.M, g i n y.1 * en B.l n y.2
  exact ⟨_, fun n => FT.sum s fun i hi => ft i hi n, fun y => by beta_reduce; rw [sum_congr rfl fun i hi => e i hi y, sum_comm]; /-> y : P3  ⊢ ∑ y_1 ∈ range B.M, ∑ x ∈ s, g x y_1 y.1 * en B.l y_1 y.2 = ∑ n ∈ range B.M, (∑ i ∈ s, g i n y.1) * en B.l n y.2 -/ sums⟩
theorem Ok.base (ok : B.Ok) {h f Z} {d Q : ℕ} (ft : FT h f) (t : Trig B.l 0 d Z) (hM : d < B.M) (hQ : B.M ≤ Q) :
    B.Orb (fun y => h y.1 * (box B.l y.2 * Z y.2)) fun n t => (∑ v ∈ range Q, dct B.l Q v n * Z (zn B.l Q v)) * f t :=
  ⟨_, fun n => ft.mul _, fun y => by beta_reduce; rw [t.expand ok.l hM hQ y.2]; simp only [z1, en, dc_zero]; /-> ⊢ h y.1 * (box B.l y.2 * ∑ x ∈ range B.M, (∑ v ∈ range Q, dct B.l Q v x * Z (zn B.l Q v)) * tb B.l 0 x y.2) = ∑ n ∈ range B.M, (∑ v ∈ range Q, dct B.l Q v n * Z (zn B.l Q v)) * h y.1 * (box B.l y.2 * tb B.l 0 n y.2) -/ sums⟩
end Bas

end Film
end

/-! ## Particle-hole fields, and their commutators with each other, the densities and the currents -/
noncomputable section
namespace Film
open MeasureTheory Real Finset Filter Topology
variable {N : ℕ}

structure Fld (u : Pl → Cf N → ℝ) : Prop where
  bi : BI fun p : Pl × Cf N => u p.1 p.2
  line : ∃ (W : Cf N → Pl → ℝ) (C : ℝ), (∀ x, HasI (W x) C) ∧ ∀ x R, |u R x| ≤ W x R
def ft (u : Pl → Cf N → ℝ) (q : Pl) (β : ℝ) (x : Cf N) : ℝ := ∫ R, u R x * cos (dot q R - β)
def Sf (a b : P3 → ℝ) (ψ : SM N) (R : Pl) (x : Cf N) : ℝ := EE (sh R a) (sh R b) ψ.ev x + EE (sh R b) (sh R a) ψ.ev x
def Nf (a b : P3 → ℝ) (ψ : SM N) (R : Pl) (x : Cf N) : ℝ := EE (sh R a) (sh R b) ψ.ev x - EE (sh R b) (sh R a) ψ.ev x

section
variable {u v : Pl → Cf N → ℝ} {a b : P3 → ℝ} {ψ : SM N} {χ : Cf N → ℝ}
theorem Fld.add (h : Fld u) (k : Fld v) : Fld fun R x => u R x + v R x := by
  obtain ⟨h, _, _, a, b⟩ := h; obtain ⟨k, _, _, c, d⟩ := k
  --> h : BI fun p => u p.1 p.2;  w✝³ : Cf N → Pl → ℝ;  w✝² : ℝ;  a : ∀ (x : Cf N), HasI (w✝³ x) w✝²
  --> b : ∀ (x : Cf N) (R : Pl), |u R x| ≤ w✝³ x R;  k : BI fun p => v p.1 p.2;  w✝¹ : Cf N → Pl → ℝ
  --> w✝ : ℝ;  c : ∀ (x : Cf N), HasI (w✝¹ x) w✝;  d : ∀ (x : Cf N) (R : Pl), |v R x| ≤ w✝¹ x R
  exact ⟨h.add k, _, _, fun x => (a x).add (c x), fun x R => abs_add_le' (b x R) (d x R)⟩
theorem Fld.neg (h : Fld u) : Fld fun R x => -u R x := ⟨⟨h.1.1.neg, h.1.2.neg⟩, by simpa only [abs_neg] using h.2⟩
theorem Fld.EE (ha : Dom a) (hb : Dom b) (c : CS ψ) : Fld fun R => EE (sh R a) (sh R b) ψ.ev := by
  unfold Film.EE
  --> ⊢ Fld fun R x => ∑ i, Ei i (sh R a) (sh R b) ψ.ev x
  induction (univ : Finset (Fin N)) using Finset.cons_induction with
  --> ⊢ Fld fun R x => ∑ i ∈ ∅, Ei i (sh R a) (sh R b) ψ.ev x
  | empty => exact ⟨BI.zero, _, _, fun _ => HasI.zero, by simp⟩
  | cons i s hi k =>
    --> i : Fin N;  s : Finset (Fin N);  hi : i ∉ s
    --> k : Fld fun R x => ∑ i ∈ s, Ei i (sh R a) (sh R b) ψ.ev x
    --> ⊢ Fld fun R x => ∑ i ∈ cons i s hi, Ei i (sh R a) (sh R b) ψ.ev x
    simp only [sum_cons]; refine Fld.add ?_ k
    --> ⊢ Fld fun R => Ei i (sh R a) (sh R b) ψ.ev
    obtain ⟨C, hC⟩ := c.bi.1.2; obtain ⟨A, hA⟩ := ha.bi.1.2; obtain ⟨W, _, w, k⟩ := ha.line; obtain ⟨W', _, w', k'⟩ := hb.line
    --> C : ℝ;  hC : ∀ (x : Cf N), |ψ.ev x| ≤ C;  A : ℝ;  hA : ∀ (x : P3), |a x| ≤ A;  W : P3 → Pl → ℝ
    --> w✝¹ : ℝ;  w : ∀ (y : P3), HasI (W y) w✝¹;  k : ∀ (y : P3) (R : Pl), |sh R a y| ≤ W y R
    --> W' : P3 → Pl → ℝ;  w✝ : ℝ;  w' : ∀ (y : P3), HasI (W' y) w✝
    --> k' : ∀ (y : P3) (R : Pl), |sh R b y| ≤ W' y R
    have := ha.1; have := hb.1
    --> this✝ : Measurable a;  this : Measurable b
    have bd (R x) : |∫ y, sh R b y * ψ (up i x y)| ≤ ∫ y, |b y| * C :=
      (hasI ((hb.bi.sh R).1.int (c.slice i x).bi.2)).abs_le ((hasI (hb.bi.2.abs.mul_const C)).comp (sh_mp R)) fun y => abs_mul_le le_rfl (hC _)
    have m : Measurable fun p : Pl × Cf N => Ei i (sh p.1 a) (sh p.1 b) ψ.ev p.2 := Measurable.mul (by unfold sh; /-> ⊢ Measurable fun p => a ((ofS (p.2 i)).1 - p.1, (ofS (p.2 i)).2) -/ fun_prop)
      (StronglyMeasurable.integral_prod_right' (f := fun z : (Pl × Cf N) × P3 => sh z.1.1 b z.2 * ψ (up i z.1.2 z.2))
        (Measurable.mul (by unfold sh; fun_prop) (Continuous.measurable (by fun_prop))).stronglyMeasurable).measurable
    have i1 (R : Pl) := (((hasI (((hb.bi.sh R).1.abs.comp (T := fun x : Cf N => ofS (x i)) (by fun_prop)).int' c.bi.2.abs)).prod ((hasI ha.bi.2.abs).comp (sh_mp R))).comp (sw_mp i)).left
    --> i1 : ∀ (R : Pl), HasI (fun a_1 => ∫ (b_1 : P3), |ψ.ev (up i (a_1, b_1).1 (a_1, b_1).2, ofS ((a_1, b_1).1 i)).1| * |sh R b (ofS ((up i (a_1, b_1).1 (a_1, b_1).2, ofS ((a_1, b_1).1 i)).1 i))| * |a ((up i (a_1, b_1).1 (a_1, b_1).2, ofS ((a_1, b_1).1 i)).2.1 - R, (up i (a_1, b_1).1 (a_1, b_1).2, ofS ((a_1, b_1).1 i)).2.2)|) ((∫ (x : Cf N), |ψ.ev x| * |sh R b (ofS (x i))|) * ∫ (x : P3), |a x|)
    have i2 := (fub c.bi.2.abs (K := fun (x : Cf N) (R : Pl) => |sh R b (ofS (x i))|) (by unfold sh; fun_prop) (fun x => w' (ofS (x i))) fun x R => by rw [abs_abs]; exact k' _ _).1
    --> i2 : Integrable (fun b_1 => ∫ (a : Cf N), |ψ.ev a| * |sh b_1 b (ofS (a i))|) volume
    refine ⟨⟨⟨m, _, fun p => abs_mul_le (hA _) (bd ..)⟩, int_prod m.aestronglyMeasurable i1 (i2.mul_const _) fun R x => ?_⟩,
      _, _, fun x => (w (ofS (x i))).mul _, fun x R => (abs_mul_le (k _ R) (bd R x)).trans_eq (mul_comm _ _)⟩
    --> R : Pl;  x : Cf N
    --> ⊢ |Ei i (sh (R, x).1 a) (sh (R, x).1 b) ψ.ev (R, x).2| ≤ ∫ (b_1 : P3), |ψ.ev (up i (x, b_1).1 (x, b_1).2, ofS ((x, b_1).1 i)).1| * |sh R b (ofS ((up i (x, b_1).1 (x, b_1).2, ofS ((x, b_1).1 i)).1 i))| * |a ((up i (x, b_1).1 (x, b_1).2, ofS ((x, b_1).1 i)).2.1 - R, (up i (x, b_1).1 (x, b_1).2, ofS ((x, b_1).1 i)).2.2)|
    simp only [integral_mul_const, up_self, ofS_toS]; rw [mul_comm]
    --> ⊢ |Ei i (sh R a) (sh R b) ψ.ev x| ≤ |a ((ofS (x i)).1 - R, (ofS (x i)).2)| * ∫ (a : P3), |ψ.ev (up i x a)| * |sh R b a|
    exact abs_mul_le le_rfl (abs_integral_le_integral_abs.trans_eq (by simp only [abs_mul, mul_comm]))
theorem Fld.S (ha : Dom a) (hb : Dom b) (c : CS ψ) : Fld (Sf a b ψ) := (Fld.EE ha hb c).add (Fld.EE hb ha c)
theorem Fld.A (ha : Dom a) (hb : Dom b) (c : CS ψ) : Fld (Nf a b ψ) := (Fld.EE ha hb c).add (Fld.EE hb ha c).neg

theorem Fld.slice (h : Fld u) (x) : BI (u · x) := by
  obtain ⟨h, _, _, a, b⟩ := h; have k := h.1.comp (T := fun R => (R, x)) (by fun_prop)
  --> h : BI fun p => u p.1 p.2;  w✝¹ : Cf N → Pl → ℝ;  w✝ : ℝ;  a : ∀ (x : Cf N), HasI (w✝¹ x) w✝
  --> b : ∀ (x : Cf N) (R : Pl), |u R x| ≤ w✝¹ x R;  k : BM fun x_1 => u (x_1, x).1 (x_1, x).2
  exact ⟨k, (a x).1.mono' k.1.aestronglyMeasurable (ae_of_all _ (b x))⟩
theorem Fld.le (h : Fld u) (q β x) : |ft u q β x| ≤ ∫ R, |u R x| :=
  (hasI ((BM.cos (by fun_prop)).int' (h.slice x).2)).abs_le (hasI (h.slice x).2.abs) fun R => (abs_mul_le le_rfl (abs_cos_le_one _)).trans_eq (mul_one _)
theorem Fld.bm (h : Fld u) (β) : BM fun z : Cf N × Pl => ft u z.2 β z.1 := by
  obtain ⟨_, _, a, b⟩ := h.2
  --> w✝¹ : Cf N → Pl → ℝ;  a : ∀ (x : Cf N), HasI (w✝¹ x) w✝;  b : ∀ (x : Cf N) (R : Pl), |u R x| ≤ w✝¹ x R
  exact ⟨(StronglyMeasurable.integral_prod_right' (f := fun z : (Cf N × Pl) × Pl => u z.2 z.1.1 * cos (dot z.1.2 z.2 - β))
    ((h.1.1.1.comp (f := fun z : (Cf N × Pl) × Pl => (z.2, z.1.1)) (by fun_prop)).mul (by fun_prop)).stronglyMeasurable).measurable,
    _, fun z => (h.le ..).trans ((hasI (h.slice z.1).2.abs).le (a z.1) (b z.1))⟩
theorem Fld.ft (h : Fld u) (q β) : BI (ft u q β) :=
  ⟨(h.bm β).comp (T := fun x => (x, q)) (by fun_prop), (hasI ((BM.cos (f := fun p : Pl × Cf N => dot q p.1 - β) (by fun_prop)).int' h.1.2)).right.1⟩
theorem Fld.test (h : Fld u) (k : BM χ) (q β) : HasI (fun R => (∫ x, χ x * u R x) * cos (dot q R - β)) (∫ x, χ x * Film.ft u q β x) := by
  have I := hasI ((k.comp measurable_snd).int ((BM.cos (f := fun p : Pl × Cf N => dot q p.1 - β) (by fun_prop)).int' h.1.2))
  --> I : HasI (fun x => χ x.2 * (u x.1 x.2 * cos (dot q x.1 - β))) (∫ (x : Pl × Cf N), χ x.2 * (u x.1 x.2 * cos (dot q x.1 - β)))
  exact I.left.congr (fun R => by simp only [← mul_assoc, integral_mul_const]) (by rw [← I.right.2]; /-> ⊢ ∫ (x : Cf N) (a : Pl), χ (a, x).2 * (u (a, x).1 (a, x).2 * cos (dot q (a, x).1 - β)) = ∫ (x : Cf N), χ x * Film.ft u q β x -/ simp only [integral_const_mul, Film.ft])
theorem phase {w : Pl → ℝ} (h : Integrable w) (q β) :
    ∫ R, w R * cos (dot q R - β) = cos β * (∫ R, w R * cos (dot q R - 0)) + sin β * ∫ R, w R * cos (dot q R - π / 2) :=
  ((((hasI ((BM.cos (by fun_prop)).int' h)).mul _).add ((hasI ((BM.cos (by fun_prop)).int' h)).mul _)).congr
    (fun R => by rw [cos_sub _ β, sub_zero, cos_sub_pi_div_two]; ring) rfl).2
theorem Fld.both (h : Fld u) (i : ∀ R, Integrable (u R)) {U : ℝ → Cf N → ℝ} (k : ∀ β, BM (U β)) (e : ∀ β x, U β x = cos β * U 0 x + sin β * U (π / 2) x) (q) :
    HasI (fun R => ∫ x, U (dot q R) x * u R x) (both fun β => ∫ x, U β x * Film.ft u q β x) :=
  ((h.test (k 0) q 0).add (h.test (k (π / 2)) q (π / 2))).congr (fun R => by
    --> ⊢ (∫ (x : Cf N), U 0 x * u R x) * cos (dot q R - 0) + (∫ (x : Cf N), U (π / 2) x * u R x) * cos (dot q R - π / 2) = ∫ (x : Cf N), U (dot q R) x * u R x
    rw [sub_zero, cos_sub_pi_div_two, mul_comm, mul_comm _ (sin _)]
    --> ⊢ (cos (dot q R) * ∫ (x : Cf N), U 0 x * u R x) + sin (dot q R) * ∫ (x : Cf N), U (π / 2) x * u R x = ∫ (x : Cf N), U (dot q R) x * u R x
    exact (((hasI ((k 0).int (i R))).mul _).add ((hasI ((k _).int (i R))).mul _)).unique (hasI ((k _).int (i R))) fun x => by rw [e (dot q R)]; ring) rfl

theorem Fld.square (h : Fld u) {b : ℝ} (hb : 0 < b) : ∃ v w, v ≤ w ∧
    HasI (fun q => gw b q * Film.both fun β => ∫ x, Film.ft u q β x * Film.ft u q β x) v ∧ HasI (fun R => ∫ x, u R x * u R x) w := by
  have I (β) := (h.bm β).2.elim fun C hC => hasI (int_prod (F := fun z : Cf N × Pl => gw b z.2 * (Film.ft u z.2 β z.1 * Film.ft u z.2 β z.1))
    (Measurable.mul (by fun_prop) ((h.bm β).1.mul (h.bm β).1)).aestronglyMeasurable (fun x => (hasI (gw_int hb)).mul (C * ∫ R, |u R x|))
    (((hasI h.1.2.abs).right.1.const_mul C).mul_const _) fun x q => (abs_mul_le (abs_of_pos (gw_pos b q)).le (abs_mul_le (hC (x, q)) (h.le q β x))).trans_eq (mul_comm _ _))
  --> I : ∀ (β : ℝ), HasI (fun z => gw b z.2 * (Film.ft u z.2 β z.1 * Film.ft u z.2 β z.1)) (∫ (x : Cf N × Pl), gw b x.2 * (Film.ft u x.2 β x.1 * Film.ft u x.2 β x.1))
  have J := hasI (h.1.1.int h.1.2)
  --> J : HasI (fun x => u x.1 x.2 * u x.1 x.2) (∫ (x : Pl × Cf N), u x.1 x.2 * u x.1 x.2)
  refine ⟨_, _, ((I 0).add (I (π / 2))).left.le J.right fun x => ?_, ((I 0).right.add (I (π / 2)).right).congr (fun q => by simp only [integral_const_mul, Film.both, mul_add]) rfl, J.left⟩
  --> x : Cf N
  --> ⊢ ∫ (b_1 : Pl), gw b (x, b_1).2 * (Film.ft u (x, b_1).2 0 (x, b_1).1 * Film.ft u (x, b_1).2 0 (x, b_1).1) + gw b (x, b_1).2 * (Film.ft u (x, b_1).2 (π / 2) (x, b_1).1 * Film.ft u (x, b_1).2 (π / 2) (x, b_1).1) ≤ ∫ (a : Pl), u (a, x).1 (a, x).2 * u (a, x).1 (a, x).2
  refine le_of_eq_of_le ((q_pw hb (h.slice x) (h.slice x)).congr (fun q => ?_) rfl).2 (smooth_le hb (h.slice x))
  --> q : Pl
  --> ⊢ gw b q * pw (fun x_1 => u x_1 x) (fun x_1 => u x_1 x) q = gw b (x, q).2 * (Film.ft u (x, q).2 0 (x, q).1 * Film.ft u (x, q).2 0 (x, q).1) + gw b (x, q).2 * (Film.ft u (x, q).2 (π / 2) (x, q).1 * Film.ft u (x, q).2 (π / 2) (x, q).1)
  simp only [pw, Film.ft, sub_zero, cos_sub_pi_div_two, mul_add]
end

/-- A density wave in the box, less the constant wave `w`. -/
def XV (l : ℝ) (ψ : SM N) (w : Pl → ℝ) (m : ℕ) (q : Pl) (β : ℝ) (x : Cf N) : ℝ :=
  (∑ i, box l (x i 2) * Xw l q β m 0 0 i x * ψ x) - (∫ R, w R * cos (dot q R - β)) * ψ x
theorem XV_bi0 {ψ : SM N} (c : CS ψ) (l m q β) : BI fun x => ∑ i, box l (x i 2) * Xw l q β m 0 0 i x * ψ x :=
  BI.sum _ fun i _ => by simpa only [mul_assoc, ev_mul] using ((box_bm l).comp (T := fun x : Cf N => x i 2) (by fun_prop)).bi (c.mul (Xw l q β m 0 0 i)).bi
theorem XV_bi {ψ : SM N} (c : CS ψ) (l w m q β) : BI (XV l ψ w m q β) := ⟨(XV_bi0 c ..).1.sub (c.bi.mul _).1, (XV_bi0 c ..).2.sub (c.bi.mul _).2⟩

/-- Bounded by a quadratic in `q`. -/
structure QB (A : Pl → P3 → ℝ) : Prop where
  meas : Measurable fun z : Pl × P3 => A z.1 z.2
  bi : ∀ q, BI (A q)
  bdd : ∃ C, ∀ q y, |A q y| ≤ (1 + sq2 q) * C
theorem QB.add {A B} (h : QB A) (k : QB B) : QB fun q y => A q y + B q y := by
  obtain ⟨a, b, C, c⟩ := h; obtain ⟨d, e, D, f⟩ := k
  --> a : Measurable fun z => A z.1 z.2;  b : ∀ (q : Pl), BI (A q);  C : ℝ
  --> c : ∀ (q : Pl) (y : P3), |A q y| ≤ (1 + sq2 q) * C;  d : Measurable fun z => B z.1 z.2
  --> e : ∀ (q : Pl), BI (B q);  D : ℝ;  f : ∀ (q : Pl) (y : P3), |B q y| ≤ (1 + sq2 q) * D
  exact ⟨a.add d, fun q => (b q).add (e q), C + D, fun q y => (abs_add_le' (c q y) (f q y)).trans_eq (by ring)⟩
theorem QB.sum {ι : Type*} (s : Finset ι) {A : ι → Pl → P3 → ℝ} (h : ∀ i, QB (A i)) : QB fun q y => ∑ i ∈ s, A i q y := by
  induction s using Finset.cons_induction with
  --> ⊢ QB fun q y => ∑ i ∈ ∅, A i q y
  | empty => exact ⟨measurable_const, fun _ => BI.zero, 0, by simp⟩
  --> i : ι;  hi : i ∉ s;  k : QB fun q y => ∑ i ∈ s, A i q y  ⊢ QB fun q y => ∑ i ∈ cons i s hi, A i q y
  | cons i s hi k => simp only [sum_cons]; /-> ⊢ QB fun q y => A i q y + ∑ i ∈ s, A i q y -/ exact (h i).add k
theorem QB.base {c : Pl → ℝ} {K : Pl × P3 → ℝ} {a : P3 → ℝ} (m : Measurable c) (h : ∀ q, |c q| ≤ 1 + sq2 q) (k : BM K) (ha : BI a) : QB fun q y => c q * (K (q, y) * a y) := by
  obtain ⟨n, C, hC⟩ := k.mul (ha.1.comp measurable_snd)
  --> n : Measurable fun x => K x * a x.2;  C : ℝ;  hC : ∀ (x : Pl × P3), |K x * a x.2| ≤ C
  exact ⟨(m.comp measurable_fst).mul n, fun q => ((k.comp (by fun_prop)).bi ha).mul _, C, fun q y => abs_mul_le (h q) (hC (q, y))⟩
theorem QB.congr {A B} (h : QB A) (e : ∀ q y, A q y = B q y) : QB B := by rwa [← funext₂ e]

def pc (b a : ℝ) : ℝ := 1 / (4 * π * (a + b))
def pe (b a : ℝ) : ℝ := a * b / (a + b)
def z1J (l : ℝ) (M : ℕ) (A : ℕ → ℝ) : Jet := ⟨z1 l M A, z1_deriv l M A⟩

namespace Bas
variable (B : Bas) (o p r : ℕ → ℕ → ℝ)
/-- What a density wave, a current and a field make of an orbital. -/
def xA (m : ℕ) (q : Pl) (y : P3) : ℝ := cos (dot q y.1) * en B.l m y.2 * B.orb o y
def dA (m : ℕ) (q : Pl) (y : P3) : ℝ := ∑ i ∈ range B.no, G (B.aa i) y.1 * box B.l y.2 *
  ((dot q y.1 * sin (dot q y.1) / (2 * B.aa i) - sq2 q * cos (dot q y.1) / 2) * (dc B.l 0 y.2 m * z1 B.l B.M (o i) 0 y.2) +
    cos (dot q y.1) * (dc B.l 1 y.2 m * z1 B.l B.M (o i) 1 y.2 + dc B.l 2 y.2 m * z1 B.l B.M (o i) 0 y.2 / 2))
def sA (q : Pl) (y : P3) : ℝ := ∫ R, B.ovf p r R * (cos (dot q R) * sh R (B.orb o) y)
def ovc (e : ℕ) : ℝ := ∑ i ∈ range B.no, ∑ j ∈ range B.no, if i + j = e then B.zdot p r i j else 0
def a2 (e : ℕ) : ℝ := 2 * B.a0 + e * B.da

variable {B} (ok : B.Ok) {ψ : SM N} (c : CS ψ)
include ok
theorem Ok.ovf_bi : BI (B.ovf p r) := BI.sum _ fun i _ => BI.sum _ fun j _ => (G_bi (add_pos (ok.aa i) (ok.aa j))).mul _
theorem Ok.xA (m) : QB (B.xA o m) :=
  (QB.base (c := fun _ => 1) measurable_const (by simpa using sq2_nonneg) ((BM.cos (f := fun z : Pl × P3 => dot z.1 z.2.1) (by fun_prop)).mul
    ((en_bm B.l m).comp measurable_snd.snd)) (ok.dom o).bi).congr fun _ _ => one_mul _
theorem Ok.sA : QB (B.sA o p r) := by
  have b := (ok.dom o).bi; have w := ok.ovf_bi p r; have := b.1.1
  --> b : BI (B.orb o);  w : BI (B.ovf p r);  this : Measurable (B.orb o)
  have k : BM fun z : Pl × P3 => B.sA o p r z.1 z.2 := BM.integral w ((BM.cos (by fun_prop)).mul (b.1.comp (by fun_prop)))
  refine ⟨k.1, fun q => ⟨k.comp (T := fun y => (q, y)) (by fun_prop), (fub w.2 (by fun_prop) (fun R => ((hasI b.2.abs).comp (sh_mp R)).mul 1)
    fun R y => abs_mul_le (abs_cos_le_one _) le_rfl).1⟩, k.2.imp fun C h q y => (h (q, y)).trans (le_mul_of_one_le_left ((abs_nonneg _).trans (h 0)) (one_le_sq2 q))⟩
theorem Ok.dA (m) : QB (B.dA o m) := by
  refine QB.sum _ fun i => ?_
  --> i : ℕ
  --> ⊢ QB fun q y => G (B.aa i) y.1 * box B.l y.2 * ((dot q y.1 * sin (dot q y.1) / (2 * B.aa i) - sq2 q * cos (dot q y.1) / 2) * (dc B.l 0 y.2 m * z1 B.l B.M (o i) 0 y.2) + cos (dot q y.1) * (dc B.l 1 y.2 m * z1 B.l B.M (o i) 1 y.2 + dc B.l 2 y.2 m * z1 B.l B.M (o i) 0 y.2 / 2))
  have ha := ok.aa i; generalize B.aa i = a at ha
  --> a : ℝ;  ha : 0 < a
  --> ⊢ QB fun q y => G a y.1 * box B.l y.2 * ((dot q y.1 * sin (dot q y.1) / (2 * a) - sq2 q * cos (dot q y.1) / 2) * … + …)
  have l1 (q : Pl) : |q.1| ≤ 1 + sq2 q := by unfold sq2; /-> ⊢ |q.1| ≤ 1 + (q.1 ^ 2 + q.2 ^ 2) -/ nlinarith [sq_abs q.1, sq_nonneg q.2, sq_nonneg (|q.1| - 1)]
  have l2 (q : Pl) : |q.2| ≤ 1 + sq2 q := by unfold sq2; /-> ⊢ |q.2| ≤ 1 + (q.1 ^ 2 + q.2 ^ 2) -/ nlinarith [sq_abs q.2, sq_nonneg q.1, sq_nonneg (|q.2| - 1)]
  have l0 (q : Pl) : |(1:ℝ)| ≤ 1 + sq2 q := by simpa using sq2_nonneg q
  have g1 : BI fun r => (1 + sq2 r) * G a r := by
    refine ⟨?_, (((hasI (gw_pow (by positivity : 0 < 1 / (4 * a)) 1)).mul (π / a)).congr (fun r => by rw [G_eq]; ring) rfl).1⟩
    --> ⊢ BM fun r => (1 + sq2 r) * G a r
    convert ((BM.const (1 + 4 * a)).mul (G_bi ha).1).sub ((BM.const (4 * a ^ 2)).mul (FT.G1 ha).bm) using 2; field_simp; /-> x✝ : Pl  ⊢ (1 + sq2 x✝) * G a x✝ = G a x✝ * (1 + 4 * a - (4 * a - sq2 x✝)) -/ ring
  have g {f : Pl → ℝ} (h : Measurable f) (k : ∀ r, |f r| ≤ 1 + sq2 r) (s : ℝ) (d e : ℕ) :
      BI fun y : P3 => s * (f y.1 * G a y.1 * (dc B.l d y.2 m * z1 B.l B.M (o i) e y.2 * box B.l y.2)) := by
    have b (r) := abs_mul_le (k r) (abs_of_pos (G_pos ha r)).le
    --> b : ∀ (r : Pl), |f r * G a r| ≤ (1 + sq2 r) * G a r
    exact (BI.prod (f := fun r => f r * G a r) ⟨⟨by fun_prop, g1.1.2.imp fun _ e r => (b r).trans (le_of_abs_le (e r))⟩, g1.2.mono' (Measurable.aestronglyMeasurable (by fun_prop)) (ae_of_all _ b)⟩
      (((Trig.dc le_rfl).bm.mul (Trig.z1 ..).bm).bi ⟨box_bm _, (box_one ok.l).1⟩)).mul s
  have C := BM.cos (f := fun z : Pl × P3 => dot z.1 z.2.1) (by fun_prop); have S := BM.sin (f := fun z : Pl × P3 => dot z.1 z.2.1) (by fun_prop)
  --> C : BM fun x => cos (dot x.1 x.2.1);  S : BM fun x => sin (dot x.1 x.2.1)
  exact (QB.base measurable_fst l1 S (g measurable_fst l1 (1 / (2 * a)) 0 0) |>.add (QB.base measurable_snd l2 S (g measurable_snd l2 (1 / (2 * a)) 0 0))
    |>.add (QB.base (c := sq2) (by fun_prop) (fun q => by rw [abs_of_nonneg (sq2_nonneg q)]; linarith) C (g measurable_const l0 (-1 / 2) 0 0))
    |>.add (QB.base measurable_const l0 C (g measurable_const l0 1 1 1)) |>.add (QB.base measurable_const l0 C (g measurable_const l0 (1 / 2) 2 0))).congr
    fun q y => by simp only [dot]; /-> q : Pl;  y : P3  ⊢ (long) -/ ring

section
variable {S : Waves} (sk : S.Ok) {K Q d : ℕ} (w : ℕ → ℕ → ℝ)
include sk
theorem Ok.xI (t : ∀ i e, Trig B.l e d (z1 B.l B.M (o i) e)) (hM : K - 1 + d < B.M) (hQ : B.M ≤ Q) : ∃ a : P3 → ℝ,
    (∀ y, HasI (fun q => ∑ j ∈ range S.nb, ∑ m ∈ range K, w j m * (gw (S.b j) q * B.xA o m q y)) (a y)) ∧
    B.Orb a fun n => es S.nb B.no (fun j i => pc (S.b j) (B.aa i) * ∑ v ∈ range Q, dct B.l Q v n *
      (z1 B.l K (w j) 0 (zn B.l Q v) * z1 B.l B.M (o i) 0 (zn B.l Q v))) fun j i => pe (S.b j) (B.aa i) := by
  refine ⟨_, fun y => ?_, (Orb.sum (range S.nb) fun j hj => Orb.sum (range B.no) fun i _ => ok.base ((FT.G (b := pe (S.b j) (B.aa i))
    (by have := ok.aa i; have := sk.b j hj; unfold pe; positivity)).mul (pc (S.b j) (B.aa i))) ((Trig.z1 K (w j) 0).mul (t i 0) rfl le_rfl) hM hQ).congr (fun _ => rfl) fun n t => by unfold es; /-> n : ℕ;  t : ℝ  ⊢ ∑ i ∈ range S.nb, ∑ i_1 ∈ range B.no, (∑ v ∈ range Q, dct B.l Q v n * (z1 B.l K (w i) 0 (zn B.l Q v) * z1 B.l B.M (o i_1) 0 (zn B.l Q v))) * (pc (S.b i) (B.aa i_1) * rexp (-pe (S.b i) (B.aa i_1) * t)) = ∑ j ∈ range S.nb, ∑ i ∈ range B.no, … j i * rexp (-(fun j i => pe (S.b j) (B.aa i)) j i * t) -/ sums⟩
  --> y : P3
  --> ⊢ HasI … (∑ i ∈ range S.nb, ∑ i_1 ∈ range B.no, pc (S.b i) (B.aa i_1) * G (pe (S.b i) (B.aa i_1)) y.1 * (box B.l y.2 * (z1 B.l K (w i) 0 y.2 * z1 B.l B.M (o i_1) 0 y.2)))
  refine (HasI.sum (range S.nb) fun j hj => HasI.sum (range K) fun m _ => (q_cos (sk.b j hj) y.1).mul (w j m * en B.l m y.2 * B.orb o y)).congr (fun q => by unfold Bas.xA; sums) (sum_congr rfl fun j hj => ?_)
  --> j : ℕ;  hj : j ∈ range S.nb
  --> ⊢ ∑ i ∈ range K, w j i * en B.l i y.2 * B.orb o y * G (S.b j) y.1 = ∑ i ∈ range B.no, pc (S.b j) (B.aa i) * G (pe (S.b j) (B.aa i)) y.1 * (box B.l y.2 * (z1 B.l K (w j) 0 y.2 * z1 B.l B.M (o i) 0 y.2))
  simp only [pc, pe, ← G_mul (sk.b j hj) (ok.aa _), orb_eq, mul_sum, sum_mul]; rw [sum_comm]; simp only [z1.eq_1 _ K, dc_zero, en]
  --> ⊢ ∑ y_1 ∈ range B.no, ∑ x ∈ range K, w j x * (box B.l y.2 * tb B.l 0 x y.2) * (G (B.aa y_1) y.1 * (box B.l y.2 * z1 B.l B.M (o y_1) 0 y.2)) * G (S.b j) y.1 = ∑ x ∈ range B.no, G (S.b j) y.1 * G (B.aa x) y.1 * (box B.l y.2 * ((∑ x ∈ range K, w j x * tb B.l 0 x y.2) * z1 B.l B.M (o x) 0 y.2))
  rcases box_cases B.l y.2 with h | h <;> rw [h.1] <;> sums

theorem Ok.dI (t : ∀ i e, Trig B.l e d (z1 B.l B.M (o i) e)) (hM : K - 1 + d < B.M) (hQ : B.M ≤ Q) : ∃ a : P3 → ℝ,
    (∀ y, HasI (fun q => ∑ j ∈ range S.nb, ∑ m ∈ range K, w j m * (gw (S.b j) q * B.dA o m q y)) (a y)) ∧
    B.Orb a fun n t => es S.nb B.no (fun j i => pc (S.b j) (B.aa i) * ∑ v ∈ range Q, dct B.l Q v n *
      (z1 B.l K (w j) 1 (zn B.l Q v) * z1 B.l B.M (o i) 1 (zn B.l Q v) +
        (z1 B.l K (w j) 2 (zn B.l Q v) + z1 B.l K (w j) 0 (zn B.l Q v) / (B.aa i + S.b j)) / 2 * z1 B.l B.M (o i) 0 (zn B.l Q v))) (fun j i => pe (S.b j) (B.aa i)) t -
      t * es S.nb B.no (fun j i => pc (S.b j) (B.aa i) * (B.aa i * (2 * S.b j + B.aa i) / (2 * (B.aa i + S.b j) ^ 2)) * ∑ v ∈ range Q, dct B.l Q v n *
        (z1 B.l K (w j) 0 (zn B.l Q v) * z1 B.l B.M (o i) 0 (zn B.l Q v))) (fun j i => pe (S.b j) (B.aa i)) t := by
  have P (j) (hj : j ∈ range S.nb) (i) : 0 < pe (S.b j) (B.aa i) := by have := ok.aa i; have := sk.b j hj; unfold pe; /-> this✝ : 0 < B.aa i;  this : 0 < S.b j  ⊢ 0 < B.aa i * S.b j / (B.aa i + S.b j) -/ positivity
  refine ⟨_, fun y => ?_, (Orb.sum (range S.nb) fun j hj => Orb.sum (range B.no) fun i _ =>
    (ok.base ((FT.G (P j hj i)).mul (pc (S.b j) (B.aa i))) (((Trig.z1 K (w j) 1).mul (O := 0) (t i 1) rfl le_rfl).add
      (((((Trig.z1 K (w j) 2).mono (o' := 0) rfl le_rfl).add ((Trig.z1 K (w j) 0).div (B.aa i + S.b j))).div 2).mul (t i 0) rfl le_rfl)) hM hQ).add
    (ok.base ((FT.G1 (P j hj i)).mul (-pc (S.b j) (B.aa i) * (B.aa i * (2 * S.b j + B.aa i) / (2 * (B.aa i + S.b j) ^ 2)))) ((Trig.z1 K (w j) 0).mul (t i 0) rfl le_rfl) hM hQ)).congr
      (fun _ => rfl) fun n t => by unfold es; /-> n : ℕ;  t : ℝ  ⊢ (long) -/ sums⟩
  --> y : P3  ⊢ (long)
  refine (HasI.sum (range S.nb) fun j hj => HasI.sum (range K) fun m _ => HasI.sum (range B.no) fun i _ =>
    (((((q_sin (sk.b j hj) y.1).mul (1 / (2 * B.aa i))).sub ((q_tcos (sk.b j hj) y.1).mul (1 / 2))).mul (dc B.l 0 y.2 m * z1 B.l B.M (o i) 0 y.2)).add
      ((q_cos (sk.b j hj) y.1).mul (dc B.l 1 y.2 m * z1 B.l B.M (o i) 1 y.2 + dc B.l 2 y.2 m * z1 B.l B.M (o i) 0 y.2 / 2))).mul (w j m * G (B.aa i) y.1 * box B.l y.2)).congr
      (fun q => by unfold Bas.dA; sums) (sum_congr rfl fun j hj => ?_)
  --> j : ℕ;  hj : j ∈ range S.nb  ⊢ (long)
  rw [sum_comm]; refine sum_congr rfl fun i _ => ?_
  --> i : ℕ;  x✝ : i ∈ range B.no  ⊢ (long)
  have a := ok.aa i; have b := sk.b j hj
  --> a : 0 < B.aa i;  b : 0 < S.b j  ⊢ (long)
  rw [show G (pe (S.b j) (B.aa i)) y.1 = 4 * π * (B.aa i + S.b j) * (G (S.b j) y.1 * G (B.aa i) y.1) by rw [G_mul b a, pe]; /-> ⊢ G (B.aa i * S.b j / (B.aa i + S.b j)) y.1 = 4 * π * (B.aa i + S.b j) * (1 / (4 * π * (B.aa i + S.b j)) * G (B.aa i * S.b j / (B.aa i + S.b j)) y.1) -/ field_simp]
  simp only [z1.eq_1 _ K, mul_sum, sum_mul, sum_div, ← sum_add_distrib, pc, pe]; refine sum_congr rfl fun m _ => ?_
  --> m : ℕ;  x✝ : m ∈ range K  ⊢ (long)
  field_simp; ring

theorem Ok.sI (o p : ℕ → ℕ → ℕ → ℝ) : ∃ a : P3 → ℝ,
    (∀ y, HasI (fun q => ∑ j ∈ range S.nb, ∑ m ∈ range K, w j m * (gw (S.b j) q * B.sA (o m) (p m) r q y)) (a y)) ∧
    B.Orb a fun n t => ∑ m ∈ range K, es S.nb (2 * B.no - 1) (fun j e => w j m * pc (S.b j) (B.a2 e) * B.ovc (p m) r e) (fun j e => pe (S.b j) (B.a2 e)) t * B.hat (o m) n t := by
  have P (e) : 0 < B.a2 e := by have := ok.a0; have := ok.da; unfold a2; /-> this✝ : 0 < B.a0;  this : 0 ≤ B.da  ⊢ 0 < 2 * B.a0 + ↑e * B.da -/ positivity
  have F (j) (hj : j ∈ range S.nb) (m) : FT (fun R => w j m * (B.ovf (p m) r R * G (S.b j) R)) _ :=
    (FT.sum (range (2 * B.no - 1)) fun e _ => (FT.G (b := pe (S.b j) (B.a2 e)) (by have := P e; have := sk.b j hj; unfold pe; positivity)).mul
      (w j m * pc (S.b j) (B.a2 e) * B.ovc (p m) r e)).congr (fun R => by
        --> j : ℕ;  hj : j ∈ range S.nb;  m : ℕ;  R : Pl
        --> ⊢ ∑ i ∈ range (2 * B.no - 1), w j m * pc (S.b j) (B.a2 i) * B.ovc (p m) r i * G (pe (S.b j) (B.a2 i)) R = w j m * (B.ovf (p m) r R * G (S.b j) R)
        simp only [ovc, ovf, mul_sum, sum_mul, sum_comm (s := range (2 * B.no - 1))]
        --> ⊢ ∑ x ∈ range B.no, ∑ y ∈ range B.no, ∑ x_1 ∈ range (2 * B.no - 1), (w j m * pc (S.b j) (B.a2 x_1) * if x + y = x_1 then B.zdot (p m) r x y else 0) * G (pe (S.b j) (B.a2 x_1)) R = ∑ x ∈ range B.no, ∑ i ∈ range B.no, w j m * (B.zdot (p m) r x i * G (B.aa x + B.aa i) R * G (S.b j) R)
        refine sum_congr rfl fun a ha => sum_congr rfl fun b hb => ?_
        --> a : ℕ;  ha : a ∈ range B.no;  b : ℕ;  hb : b ∈ range B.no
        --> ⊢ ∑ x ∈ range (2 * B.no - 1), (w j m * pc (S.b j) (B.a2 x) * if a + b = x then B.zdot (p m) r a b else 0) * G (pe (S.b j) (B.a2 x)) R = w j m * (B.zdot (p m) r a b * G (B.aa a + B.aa b) R * G (S.b j) R)
        rw [mem_range] at ha hb
        --> ha : a < B.no;  hb : b < B.no
        rw [sum_eq_single_of_mem (a + b) (mem_range.2 (by omega)) (fun e _ h => by simp [h.symm]), if_pos rfl,
          show B.aa a + B.aa b = B.a2 (a + b) by simp only [Bas.aa, a2, Nat.cast_add]; ring, pc, pe]
        --> ⊢ w j m * (1 / (4 * π * (B.a2 (a + b) + S.b j))) * B.zdot (p m) r a b * G (B.a2 (a + b) * S.b j / (B.a2 (a + b) + S.b j)) R = w j m * (B.zdot (p m) r a b * G (B.a2 (a + b)) R * G (S.b j) R)
        linear_combination -w j m * B.zdot (p m) r a b * G_mul (sk.b j hj) (P (a + b)) R) fun _ => rfl
  --> F : ∀ j ∈ range S.nb, ∀ (m : ℕ), FT (fun R => w j m * (B.ovf (p m) r R * G (S.b j) R)) fun x => ∑ i ∈ range (2 * B.no - 1), w j m * pc (S.b j) (B.a2 i) * B.ovc (p m) r i * rexp (-pe (S.b j) (B.a2 i) * x)
  refine ⟨_, fun y => HasI.sum _ fun j hj => HasI.sum _ fun m _ => (fub2 (ok.ovf_bi (p m) r).2 (gw_int (sk.b j hj))
    (K := fun R q => cos (dot q R) * sh R (B.orb (o m)) y) ((BM.cos (by fun_prop)).mul ((ok.dom _).bi.1.comp (by fun_prop)))).mul (w j m), ?_⟩
  --> ⊢ B.Orb (fun y => ∑ i ∈ range S.nb, ∑ i_1 ∈ range K, w i i_1 * ∫ (a : Pl), B.ovf (p i_1) r a * ∫ (b : Pl), gw (S.b i) b * (cos (dot b a) * sh a (B.orb (o i_1)) y)) …
  refine (Orb.sum (range S.nb) fun j hj => Orb.sum (range K) (f := fun m n t => (∑ e ∈ range (2 * B.no - 1), w j m * pc (S.b j) (B.a2 e) * B.ovc (p m) r e * exp (-pe (S.b j) (B.a2 e) * t)) * B.hat (o m) n t)
    fun m _ => ⟨_, fun n s => by simpa only [sub_zero] using (F j hj m).conv (ok.ft (o m) n) s 0, fun y => ?_⟩).congr (fun _ => rfl) fun n t => by rw [sum_comm]; unfold es; /-> n : ℕ;  t : ℝ  ⊢ ∑ y ∈ range K, ∑ x ∈ range S.nb, (∑ e ∈ range (2 * B.no - 1), w x y * pc (S.b x) (B.a2 e) * B.ovc (p y) r e * rexp (-pe (S.b x) (B.a2 e) * t)) * B.hat (o y) n t = ∑ m ∈ range K, (∑ j ∈ range S.nb, ∑ i ∈ range (2 * B.no - 1), … j i * rexp (-(fun j e => pe (S.b j) (B.a2 e)) j i * t)) * B.hat (o m) n t -/ sums
  --> j : ℕ;  hj : j ∈ range S.nb;  m : ℕ;  x✝ : m ∈ range K;  y : P3
  --> ⊢ w j m * ∫ (a : Pl), B.ovf (p m) r a * ∫ (b : Pl), gw (S.b j) b * (cos (dot b a) * sh a (B.orb (o m)) y) = ∑ n ∈ range B.M, (∫ (R : Pl), w j m * (B.ovf (p m) r (y.1 - R) * G (S.b j) (y.1 - R)) * B.rad (o m) n (0 - R)) * en B.l n y.2
  have I (n) := hasI ((F j hj m).bm.int ((ok.ft (o m) n).bi.comp (Measure.measurePreserving_sub_left _ y.1)).2)
  --> I : ∀ (n : ℕ), HasI (fun x => w j m * (B.ovf (p m) r x * G (S.b j) x) * B.rad (o m) n (y.1 - x)) (∫ (x : Pl), w j m * (B.ovf (p m) r x * G (S.b j) x) * B.rad (o m) n (y.1 - x))
  simp only [← mul_assoc (gw _ _), integral_mul_const, (q_cos (sk.b j hj) _).2]; rw [← integral_const_mul]
  --> ⊢ ∫ (a : Pl), w j m * (B.ovf (p m) r a * (G (S.b j) a * sh a (B.orb (o m)) y)) = …
  refine ((HasI.sum (range B.M) fun n _ => (I n).mul (en B.l n y.2)).congr (fun R => by simp only [sh, Bas.orb]; sums) (sum_congr rfl fun n _ => ?_)).2
  --> n : ℕ;  x✝ : n ∈ range B.M
  --> ⊢ en B.l n y.2 * ∫ (x : Pl), w j m * (B.ovf (p m) r x * G (S.b j) x) * B.rad (o m) n (y.1 - x) = …
  rw [mul_comm, ← integral_sub_left_eq_self _ volume y.1]; /-> ⊢ (∫ (x : Pl), w j m * (B.ovf (p m) r (y.1 - x) * G (S.b j) (y.1 - x)) * B.rad (o m) n (y.1 - (y.1 - x))) * en B.l n y.2 = … -/ simp only [sub_sub_cancel, (ok.ft (o m) n).ft.symm 0, sub_zero]
end

include c
theorem Ok.occ {a : P3 → ℝ} (h : BI a) : HasI (fun R => occ ψ.ev (sh R a) (sh R (B.orb o))) (GG (rho ψ) a (B.orb o)) :=
  (GG_int (rho_int c) h.1 (ok.dom o)).congr (fun R => (occ_gam c (h.sh R) ((ok.dom o).bi.sh R)).symm) rfl
theorem Ok.EE (R) : BI (EE (sh R (B.orb o)) (sh R (B.orb p)) ψ.ev) := BI.EE ((ok.dom o).bi.sh R) ((ok.dom p).bi.sh R) c.bi

theorem Ok.XN {w : Pl → ℝ} (hw : Integrable w) (m q) : (both fun β => ∫ x, XV B.l ψ w m q β x * Film.ft (Nf (B.orb o) (B.orb p) ψ) q β x) =
    GG (rho ψ) (B.xA o m q) (B.orb p) - GG (rho ψ) (B.xA p m q) (B.orb o) := by
  have i (R) := (ok.EE o p c R).2.sub' (ok.EE p o c R).2
  --> i : ∀ (R : Pl), Integrable (fun a => Film.EE (sh R (B.orb o)) (sh R (B.orb p)) ψ.ev a - Film.EE (sh R (B.orb p)) (sh R (B.orb o)) ψ.ev a) volume
  refine ((Fld.A (ok.dom o) (ok.dom p) c).both i (fun β => (XV_bi c ..).1) (fun β x => ?_) q).unique ((ok.occ p c ((ok.xA o m).bi q)).sub (ok.occ o c ((ok.xA p m).bi q))) fun R => ?_
  --> β : ℝ;  x : Cf N
  --> ⊢ XV B.l ψ w m q β x = cos β * XV B.l ψ w m q 0 x + sin β * XV B.l ψ w m q (π / 2) x
  · have : ∑ i, box B.l (x i 2) * Xw B.l q β m 0 0 i x * ψ x = cos β * (∑ i, box B.l (x i 2) * Xw B.l q 0 m 0 0 i x * ψ x) + sin β * ∑ i, box B.l (x i 2) * Xw B.l q (π / 2) m 0 0 i x * ψ x := by
      waves; simp only [cos_sub]; /-> ⊢ ∑ x_1, box B.l ((x x_1).ofLp 2) * ((cos (dot q (pl (x x_1))) * cos β + sin (dot q (pl (x x_1))) * sin β) * dc B.l 0 ((x x_1).ofLp 2) m) * ψ.ev x = cos β * ∑ x_1, box B.l ((x x_1).ofLp 2) * (cos (dot q (pl (x x_1))) * dc B.l 0 ((x x_1).ofLp 2) m) * ψ.ev x + sin β * ∑ x_1, box B.l ((x x_1).ofLp 2) * (sin (dot q (pl (x x_1))) * dc B.l 0 ((x x_1).ofLp 2) m) * ψ.ev x -/ sums
    simp only [XV, phase hw q β, this]; ring
  --> R : Pl
  --> ⊢ ∫ (x : Cf N), XV B.l ψ w m q (dot q R) x * Nf (B.orb o) (B.orb p) ψ R x = Film.occ ψ.ev (sh R (B.xA o m q)) (sh R (B.orb p)) - Film.occ ψ.ev (sh R (B.xA p m q)) (sh R (B.orb o))
  · have a := (ok.dom o).bi.sh R; have b := (ok.dom p).bi.sh R
    --> a : BI (sh R (B.orb o));  b : BI (sh R (B.orb p))
    have z : ∫ x, ψ x * Nf (B.orb o) (B.orb p) ψ R x = 0 :=
      (((hasI_EE a b c.bi c.bi.1).sub (hasI_EE b a c.bi c.bi.1)).congr (fun _ => (mul_sub ..).symm) (by simp only [Ei_adj _ a b c.bi c.bi, sub_self])).2
    refine Eq.trans ?_ (comm_XN a b (c := fun y => cos (dot q (y.1 - R)) * en B.l m y.2) ((BM.cos (by fun_prop)).mul ((en_bm ..).comp measurable_snd)) c.bi)
    --> ⊢ … = ∫ (x : Cf N), (∑ i, cos (dot q ((ofS (x i)).1 - R)) * en B.l m (ofS (x i)).2 * ψ.ev x) * (Film.EE (fun y => B.orb o (y.1 - R, y.2)) (sh R (B.orb p)) ψ.ev x - Film.EE (sh R (B.orb p)) (fun y => B.orb o (y.1 - R, y.2)) ψ.ev x)
    refine (((hasI ((XV_bi0 c B.l m q (dot q R)).1.int (i R))).sub ((HasI.mk (c.bi.1.int (i R)) z).mul (∫ S, w S * cos (dot q S - dot q R)))).congr (fun x => by simp only [XV, Nf]; ring) ?_).2
    --> ⊢ (∫ (x : Cf N), (∑ i, box B.l ((x i).ofLp 2) * (Xw B.l q (dot q R) m 0 0 i).ev x * ψ.ev x) * (Film.EE (sh R (B.orb o)) (sh R (B.orb p)) ψ.ev x - Film.EE (sh R (B.orb p)) (sh R (B.orb o)) ψ.ev x)) - (∫ (S : Pl), w S * cos (dot q S - dot q R)) * 0 = …
    rw [mul_zero, sub_zero]; congr 1; ext x; congr 1; simp only [ev_Xw, cosJ0, dot_sub, en, dc_zero, ofS, pl]; /-> x : Cf N  ⊢ ∑ x_1, box B.l ((x x_1).ofLp 2) * (cos (dot q ((x x_1).ofLp 0, (x x_1).ofLp 1) - dot q R) * tb B.l 0 m ((x x_1).ofLp 2)) * ψ.ev x = ∑ x_1, cos (dot q ((x x_1).ofLp 0, (x x_1).ofLp 1) - dot q R) * (box B.l ((x x_1).ofLp 2) * tb B.l 0 m ((x x_1).ofLp 2)) * ψ.ev x -/ sums

theorem Ok.SN (s : ℕ → ℕ → ℝ) (q) : (both fun β => ∫ x, Film.ft (Sf (B.orb o) (B.orb p) ψ) q β x * Film.ft (Nf (B.orb r) (B.orb s) ψ) q β x) =
    GG (rho ψ) (B.sA o p r q) (B.orb s) - GG (rho ψ) (B.sA o p s q) (B.orb r) + GG (rho ψ) (B.sA p o r q) (B.orb s) - GG (rho ψ) (B.sA p o s q) (B.orb r) := by
  have f := Fld.S (ok.dom o) (ok.dom p) c; have b (o R) := (ok.dom o).bi.sh R
  --> f : Fld (Sf (B.orb o) (B.orb p) ψ);  b : ∀ (o : ℕ → ℕ → ℝ) (R : Pl), BI (sh R (B.orb o))
  have O (o p r s) := ok.occ s c ((ok.sA o p r).bi q)
  --> O : ∀ (o p r s : ℕ → ℕ → ℝ), HasI (fun R => Film.occ ψ.ev (sh R (B.sA o p r q)) (sh R (B.orb s))) (GG (rho ψ) (B.sA o p r q) (B.orb s))
  refine ((Fld.A (ok.dom r) (ok.dom s) c).both (fun R => (ok.EE r s c R).2.sub' (ok.EE s r c R).2) (fun β => (f.ft q β).1) (fun β x => phase (f.slice x).2 q β) q).unique
    ((((O o p r s).sub (O o p s r)).add (O p o r s)).sub (O p o s r)) fun T => ?_
  --> T : Pl
  --> ⊢ ∫ (x : Cf N), Film.ft (Sf (B.orb o) (B.orb p) ψ) q (dot q T) x * Nf (B.orb r) (B.orb s) ψ T x = Film.occ ψ.ev (sh T (B.sA o p r q)) (sh T (B.orb s)) - Film.occ ψ.ev (sh T (B.sA o p s q)) (sh T (B.orb r)) + Film.occ ψ.ev (sh T (B.sA p o r q)) (sh T (B.orb s)) - Film.occ ψ.ev (sh T (B.sA p o s q)) (sh T (B.orb r))
  have key (o p r s) : HasI (fun R => Film.ov (sh R (B.orb p)) (sh T (B.orb r)) * cos (dot q (R - T)) * Film.occ ψ.ev (sh R (B.orb o)) (sh T (B.orb s)))
      (Film.occ ψ.ev (sh T (B.sA o p r q)) (sh T (B.orb s))) := by
    simp only [ok.ov, occ_gam c (b o _) (b s T), occ_gam c (((ok.sA o p r).bi q).sh T) (b s T)]
    --> ⊢ HasI (fun R => B.ovf p r (R - T) * cos (dot q (R - T)) * gam (rho ψ) (sh R (B.orb o)) (sh T (B.orb s))) (gam (rho ψ) (sh T (B.sA o p r q)) (sh T (B.orb s)))
    have i := ((hasI ((BM.cos (f := dot q) (by fun_prop)).int' (ok.ovf_bi p r).2)).comp (measurePreserving_sub_right (volume : Measure Pl) T)).1
    --> i : Integrable (fun x => B.ovf p r (x - T) * cos (dot q (x - T))) volume
    have m1 := (ok.dom o).bi.1.comp (T := fun z : (P3 × P3) × Pl => (z.1.1.1 - z.2, z.1.1.2)) (by fun_prop)
    --> m1 : BM fun x => B.orb o (x.1.1.1 - x.2, x.1.1.2)
    have m2 := (ok.dom s).bi.1.comp (T := fun z : (P3 × P3) × Pl => (z.1.2.1 - T, z.1.2.2)) (by fun_prop)
    --> m2 : BM fun x => B.orb s (x.1.2.1 - T, x.1.2.2)
    have m := m1.mul m2
    --> m : BM fun x => B.orb o (x.1.1.1 - x.2, x.1.1.2) * B.orb s (x.1.2.1 - T, x.1.2.2)
    have := fub2 (rho_int c) i (K := fun (z : P3 × P3) (R : Pl) => B.orb o (z.1.1 - R, z.1.2) * B.orb s (z.2.1 - T, z.2.2)) m
    --> this : HasI (fun b => B.ovf p r (b - T) * cos (dot q (b - T)) * ∫ (a : P3 × P3), rho ψ a * (B.orb o (a.1.1 - b, a.1.2) * B.orb s (a.2.1 - T, a.2.2))) (∫ (a : P3 × P3), rho ψ a * ∫ (b : Pl), B.ovf p r (b - T) * cos (dot q (b - T)) * (B.orb o (a.1.1 - b, a.1.2) * B.orb s (a.2.1 - T, a.2.2)))
    simp only [gam, sh]; refine this.congr (fun _ => rfl) ?_
    --> ⊢ ∫ (a : P3 × P3), rho ψ a * ∫ (b : Pl), B.ovf p r (b - T) * cos (dot q (b - T)) * (B.orb o (a.1.1 - b, a.1.2) * B.orb s (a.2.1 - T, a.2.2)) = ∫ (p_1 : P3 × P3), rho ψ p_1 * (B.sA o p r q (p_1.1.1 - T, p_1.1.2) * B.orb s (p_1.2.1 - T, p_1.2.2))
    congr 1; ext z; congr 1
    --> z : P3 × P3
    --> ⊢ ∫ (b : Pl), … * (B.orb o (z.1.1 - b, z.1.2) * B.orb s (z.2.1 - T, z.2.2)) = B.sA o p r q (z.1.1 - T, z.1.2) * B.orb s (z.2.1 - T, z.2.2)
    rw [← integral_add_right_eq_self _ T]; simp only [sh, Bas.sA, ← integral_mul_const]; congr 1; ext R
    --> R : Pl
    --> ⊢ B.ovf p r (R + T - T) * cos (dot q (R + T - T)) * (B.orb o (z.1.1 - (R + T), z.1.2) * B.orb s (z.2.1 - T, z.2.2)) = B.ovf p r R * (cos (dot q R) * B.orb o (z.1.1 - T - R, z.1.2)) * B.orb s (z.2.1 - T, z.2.2)
    rw [add_sub_cancel_right, sub_sub, add_comm R]; /-> ⊢ B.ovf p r R * cos (dot q R) * (B.orb o (z.1.1 - (T + R), z.1.2) * B.orb s (z.2.1 - T, z.2.2)) = B.ovf p r R * (cos (dot q R) * B.orb o (z.1.1 - (T + R), z.1.2)) * B.orb s (z.2.1 - T, z.2.2) -/ ring
  simp only [mul_comm (Film.ft _ _ _ _)]
  --> ⊢ ∫ (x : Cf N), Nf (B.orb r) (B.orb s) ψ T x * … = …
  refine (f.test ((ok.EE r s c T).1.sub (ok.EE s r c T).1) q _).unique ((((key o p r s).sub (key o p s r)).add (key p o r s)).sub (key p o s r)) fun R => ?_
  --> R : Pl  ⊢ (long)
  simp only [mul_comm _ (Sf _ _ _ _ _)]; simp only [Sf]; rw [comm_SN (b ..) (b ..) (b ..) (b ..) c.bi, dot_sub]; ring

theorem Ok.DS (m q) : (both fun β => ∫ x, DD (Xw B.l q β m 0 0) ψ x * Film.ft (Sf (B.orb o) (B.orb p) ψ) q β x) =
    -1 * (GG (rho ψ) (B.dA o m q) (B.orb p) + GG (rho ψ) (B.dA p m q) (B.orb o)) := by
  refine ((Fld.S (ok.dom o) (ok.dom p) c).both (fun R => ((ok.EE o p c R).add (ok.EE p o c R)).2) (fun β => (c.DD _).bi.1) (fun β x => ?_) q).unique
    (((ok.occ p c ((ok.dA o m).bi q)).add (ok.occ o c ((ok.dA p m).bi q))).mul _) fun R => ?_
  --> β : ℝ;  x : Cf N
  --> ⊢ (DD (Xw B.l q β m 0 0) ψ).ev x = cos β * (DD (Xw B.l q 0 m 0 0) ψ).ev x + sin β * (DD (Xw B.l q (π / 2) m 0 0) ψ).ev x
  · simp only [DD, Di, ev_sum]; waves; simp only [cos_sub, sin_sub]; sums
  --> R : Pl
  --> ⊢ ∫ (x : Cf N), (DD (Xw B.l q (dot q R) m 0 0) ψ).ev x * Sf (B.orb o) (B.orb p) ψ R x = -1 * (Film.occ ψ.ev (sh R (B.dA o m q)) (sh R (B.orb p)) + Film.occ ψ.ev (sh R (B.dA p m q)) (sh R (B.orb o)))
  have b (o) := (ok.dom o).bi.sh R; have b' (o) := ((ok.dA o m).bi q).sh R
  --> b : ∀ (o : ℕ → ℕ → ℝ), BI (sh R (B.orb o));  b' : ∀ (o : ℕ → ℕ → ℝ), BI (sh R (B.dA o m q))
  have fl := flow (N := N) ok.l q (dot q R) m
  --> fl : Flow (Xw B.l q (dot q R) m 0 0) B.l
  set f := Xw (N := N) B.l q (dot q R) m 0 0 with hf
  --> ⊢ ∫ (x : Cf N), (DD f ψ).ev x * Sf (B.orb o) (B.orb p) ψ R x = …
  have key (o p i j) : ∫ x, Di f i ψ x * Ei j (sh R (B.orb o)) (sh R (B.orb p)) ψ.ev x = -if i = j then
      ∫ x, ψ x * Ei j (sh R (B.dA o m q)) (sh R (B.orb p)) ψ.ev x else ∫ x, ψ x * Ei j (sh R (B.orb o)) (sh R (B.orb p)) (Di f i ψ).ev x := by
    obtain ⟨A, one, e1, e2⟩ : ∃ A : SM N, One j A ∧ (∀ x : Cf N, sh R (B.orb o) (ofS (x j)) = box B.l (x j 2) * A x) ∧
        ∀ x : Cf N, sh R (B.dA o m q) (ofS (x j)) = box B.l (x j 2) * (del f A x + hdiv f j x * A x) := by
      refine ⟨∑ k ∈ range B.no, (1 / (4 * π * B.aa k)) • (expJ.ap 0 ((-(1 / (4 * B.aa k))) • ((co j 0 - R.1 • 1) * (co j 0 - R.1 • 1) + (co j 1 - R.2 • 1) * (co j 1 - R.2 • 1))) *
        (z1J B.l B.M (o k)).ap 0 (co j 2)), fun i h k => by simp [pd_ap, pd_co, h.symm, -neg_smul], fun x => ?_, fun x => ?_⟩
      --> x : Cf N
      --> ⊢ sh R (B.orb o) (ofS (x j)) = box B.l ((x j).ofLp 2) * (∑ k ∈ range B.no, (1 / (4 * π * B.aa k)) • (expJ.ap 0 (-(1 / (4 * B.aa k)) • ((co j 0 - R.1 • 1) * (co j 0 - R.1 • 1) + (co j 1 - R.2 • 1) * (co j 1 - R.2 • 1))) * (z1J B.l B.M (o k)).ap 0 (co j 2))).ev x
      · simp only [ev_sum, sh, orb_eq]; waves; simp only [ev_one, mul_one, G, sq2, ofS, Prod.fst_sub, Prod.snd_sub, expJ, z1J, pow_two]; sums
      --> x : Cf N  ⊢ (long)
      · rw [show ∀ F : ℕ → SM N, del f (∑ k ∈ range B.no, F k) = ∑ k ∈ range B.no, del f (F k) from fun F => map_sum (AddMonoidHom.mk' (del f) (del_add f)) F _]
        simp only [ev_sum, sh, Bas.dA, hf, dot_sub]; waves
        simp only [show ∀ f : Fin N → SM N, del f 1 = 0 by simp [del, dl], ev_zero, ev_one, mul_one, ofS, pl]
        generalize cos (dot q (x j 0, x j 1) - dot q R) = C, sin (dot q (x j 0, x j 1) - dot q R) = S
        --> C S : ℝ  ⊢ (long)
        simp only [G, sq2, dot, Prod.fst_sub, Prod.snd_sub, expJ, z1J, pow_two]; sums
    let U (y : P3) : SM N := SM.mk (fun x => ψ (up j x y)) (ψ.smooth.comp (contDiff_pi.2 fun k => by
      --> y : P3;  k : Fin N  ⊢ ContDiff ℝ ↑⊤ fun x => up j x y k
      by_cases h : k = j
      --> h : k = j
      · simpa [h] using contDiff_const
      --> h : ¬k = j
      · simp only [up_ne h]; /-> ⊢ ContDiff ℝ ↑⊤ fun x => x k -/ fun_prop))
    have dU (y k x) : pd i k (U y) x = if i = j then 0 else pd i k ψ (up j x y) := by
      split_ifs with h
      --> h : i = j  ⊢ (pd i k (U y)).ev x = 0
      · exact pd_of ((hasDerivAt_const _ (ψ (up j x y))).congr_of_eventuallyEq (.of_forall fun t => congrArg ψ.ev (by
          --> t : ℝ  ⊢ up j (x + t • dir i k) y = up j x y
          ext a b; /-> a : Fin N;  b : Fin 3  ⊢ (up j (x + t • dir i k) y a).ofLp b = (up j x y a).ofLp b -/ by_cases e : a = j <;> simp [up, dir_apply, e, h])))
      --> h : ¬i = j  ⊢ (pd i k (U y)).ev x = (pd i k ψ).ev (up j x y)
      · exact pd_of ((pd_line0 i k ψ (up j x y)).congr_of_eventuallyEq (.of_forall fun t => congrArg ψ.ev (by
          --> t : ℝ  ⊢ up j (x + t • dir i k) y = up j x y + t • dir i k
          ext a b; /-> a : Fin N;  b : Fin 3  ⊢ (up j (x + t • dir i k) y a).ofLp b = ((up j x y + t • dir i k) a).ofLp b -/ by_cases e : a = j <;> simp [up, dir_apply, e, Ne.symm h])))
    have nl (y) := (fl.null_i i (A * U y) (Wall.box ok.l j) c).mul (sh R (B.orb p) y)
    --> nl : ∀ (y : P3), HasI (fun x => sh R (B.orb p) y * (box B.l ((x j).ofLp 2) * ((Di f i (A * U y)).ev x * ψ.ev x + (A * U y).ev x * (Di f i ψ).ev x))) (sh R (B.orb p) y * 0)
    have P := Ei_pair j (b o) (b p) c.bi (c.Di f i).bi.1
    --> P : HasI (fun p_1 => (Di f i ψ).ev p_1.1 * (sh R (B.orb o) (ofS (p_1.1 j)) * (sh R (B.orb p) p_1.2 * ψ.ev (up j p_1.1 p_1.2)))) (∫ (x : Cf N), (Di f i ψ).ev x * Ei j (sh R (B.orb o)) (sh R (B.orb p)) ψ.ev x)
    rw [eq_neg_iff_add_eq_zero]; split_ifs with h
    --> h : i = j  ⊢ (∫ (x : Cf N), …) + … = 0
    · refine (P.add (Ei_pair j (b' o) (b p) c.bi c.bi.1)).right.unique HasI.zero fun y => ((nl y).congr (fun x => ?_) (mul_zero _)).2
      --> y : P3;  x : Cf N
      --> ⊢ sh R (B.orb p) y * (box B.l ((x j).ofLp 2) * ((Di f i (A * U y)).ev x * ψ.ev x + (A * U y).ev x * (Di f i ψ).ev x)) = (Di f i ψ).ev (x, y).1 * (sh R (B.orb o) (ofS ((x, y).1 j)) * (sh R (B.orb p) (x, y).2 * ψ.ev (up j (x, y).1 (x, y).2))) + ψ.ev (x, y).1 * (sh R (B.dA o m q) (ofS ((x, y).1 j)) * (sh R (B.orb p) (x, y).2 * ψ.ev (up j (x, y).1 (x, y).2)))
      simp only [e1, e2, one.del, Di, dl, Fin.sum_univ_three, pd_mul, ev_add, ev_mul, dU, if_pos h]; simp only [U, ev_mk, h]; ring
    --> h : ¬i = j  ⊢ (∫ (x : Cf N), …) + … = 0
    · refine (P.add (Ei_pair j (b o) (b p) (c.Di f i).bi c.bi.1)).right.unique HasI.zero fun y => ((nl y).congr (fun x => ?_) (mul_zero _)).2
      --> y : P3;  x : Cf N
      --> ⊢ sh R (B.orb p) y * (box B.l ((x j).ofLp 2) * ((Di f i (A * U y)).ev x * ψ.ev x + (A * U y).ev x * (Di f i ψ).ev x)) = (Di f i ψ).ev (x, y).1 * (sh R (B.orb o) (ofS ((x, y).1 j)) * (sh R (B.orb p) (x, y).2 * ψ.ev (up j (x, y).1 (x, y).2))) + ψ.ev (x, y).1 * (sh R (B.orb o) (ofS ((x, y).1 j)) * (sh R (B.orb p) (x, y).2 * (Di f i ψ).ev (up j (x, y).1 (x, y).2)))
      simp only [e1, Di, hf]; waves; simp only [pd_mul, one i h, ev_add, ev_mul, ev_zero, dU, if_neg h, up_ne h]; simp only [U, ev_mk]; ring
  refine ((HasI.sum univ fun i _ => (hasI_EE (b o) (b p) c.bi (c.Di f i).bi.1).add (hasI_EE (b p) (b o) c.bi (c.Di f i).bi.1)).congr
    (fun x => by simp only [DD, ev_sum, Sf]; sums) ?_).2
  --> ⊢ ∑ i, ((∑ i_1, ∫ (x : Cf N), (Di f i ψ).ev x * Ei i_1 (sh R (B.orb o)) (sh R (B.orb p)) ψ.ev x) + ∑ i_1, ∫ (x : Cf N), (Di f i ψ).ev x * Ei i_1 (sh R (B.orb p)) (sh R (B.orb o)) ψ.ev x) = …
  rw [Film.occ, Film.occ, (hasI_EE (b' o) (b p) c.bi c.bi.1).2, (hasI_EE (b' p) (b o) c.bi c.bi.1).2]; simp only [← sum_add_distrib, mul_sum]
  --> ⊢ ∑ x, ∑ x_1, ((∫ (x_2 : Cf N), (Di f x ψ).ev x_2 * Ei x_1 (sh R (B.orb o)) (sh R (B.orb p)) ψ.ev x_2) + ∫ (x_2 : Cf N), (Di f x ψ).ev x_2 * Ei x_1 (sh R (B.orb p)) (sh R (B.orb o)) ψ.ev x_2) = ∑ i, -1 * ((∫ (x : Cf N), ψ.ev x * Ei i (sh R (B.dA o m q)) (sh R (B.orb p)) ψ.ev x) + ∫ (x : Cf N), ψ.ev x * Ei i (sh R (B.dA p m q)) (sh R (B.orb o)) ψ.ev x)
  refine sum_congr rfl fun i _ => ?_
  --> i : Fin N;  x✝ : i ∈ univ
  --> ⊢ ∑ x, ((∫ (x_1 : Cf N), (Di f i ψ).ev x_1 * Ei x (sh R (B.orb o)) (sh R (B.orb p)) ψ.ev x_1) + ∫ (x_1 : Cf N), (Di f i ψ).ev x_1 * Ei x (sh R (B.orb p)) (sh R (B.orb o)) ψ.ev x_1) = …
  rw [Fintype.sum_eq_single i, key, key, if_pos rfl, if_pos rfl]; /-> ⊢ (-∫ (x : Cf N), …) + -… = -1 * ((∫ (x : Cf N), ψ.ev x * Ei i (sh R (B.dA o m q)) (sh R (B.orb p)) ψ.ev x) + ∫ (x : Cf N), ψ.ev x * Ei i (sh R (B.dA p m q)) (sh R (B.orb o)) ψ.ev x) -/ · ring
  --> ⊢ ∀ (x : Fin N), x ≠ i → … + … = 0
  intro j h; rw [key o, if_neg h.symm, Ei_adj j (b p) (b o) c.bi (c.Di f i).bi]; /-> j : Fin N;  h : j ≠ i  ⊢ (-∫ (x : Cf N), ψ.ev x * Ei j (sh R (B.orb o)) (sh R (B.orb p)) (Di f i ψ).ev x) + ∫ (x : Cf N), ψ.ev x * Ei j (sh R (B.orb o)) (sh R (B.orb p)) (Di f i ψ).ev x = 0 -/ ring

/-- Integrates commutators over the wave vector. -/
theorem Ok.cross {S : Waves} (sk : S.Ok) (K T : ℕ) (w : ℕ → ℕ → ℕ → ℝ) (O : ℕ → ℕ → ℕ → ℝ) {A : ℕ → ℕ → Pl → P3 → ℝ} {f : ℕ → ℕ → ℝ → ℝ} (qb : ∀ m s, QB (A m s))
    (h : ∀ s, ∃ a : P3 → ℝ, (∀ y, HasI (fun q => ∑ j ∈ range S.nb, ∑ m ∈ range K, w j m s * (gw (S.b j) q * A m s q y)) (a y)) ∧ B.Orb a (f s)) :
    ∃ v, HasI (S.Sg K T w fun q m s => GG (rho ψ) (A m s q) (B.orb (O s))) v ∧ Rep B.l B.M (rho ψ) v fun t n m => ∑ s ∈ range T, f s n t * B.hat (O s) m t := by
  choose a ha orb using h; choose C hC using fun m s => (qb m s).3; have i := rho_int c
  --> a : ℕ → P3 → ℝ
  --> ha : ∀ (s : ℕ) (y : P3), HasI (fun q => ∑ j ∈ range S.nb, ∑ m ∈ range K, w j m s * (gw (S.b j) q * A m s q y)) (a s y)
  --> orb : ∀ (s : ℕ), B.Orb (a s) (f s);  C : ℕ → ℕ → ℝ
  --> hC : ∀ (m s : ℕ) (q : Pl) (y : P3), |A m s q y| ≤ (1 + sq2 q) * C m s;  i : Integrable (rho ψ) volume
  refine ⟨_, (HasI.sum (range T) fun s _ => GG_q i (Finset.measurable_sum _ fun j _ => Finset.measurable_sum _ fun m _ => (Measurable.mul (by fun_prop) (qb m s).1).const_mul _)
    (integrable_finsetSum (range S.nb) fun j hj => integrable_finsetSum (range K) fun m _ => ((gw_pow (sk.b j hj) 1).mul_const (C m s)).const_mul |w j m s|)
    (fun q y => abs_sum_le fun j _ => abs_sum_le fun m _ => abs_mul_le le_rfl ((abs_mul_le (abs_of_pos (gw_pos _ q)).le (hC m s q y)).trans_eq (by ring)))
    (ha s) (ok.dom (O s))).congr (fun q => ?_) rfl, Rep.sum _ fun s _ => ok.rep i (orb s) (O s)⟩
  --> q : Pl
  --> ⊢ ∑ i ∈ range T, GG (rho ψ) (fun y => ∑ i_1 ∈ range S.nb, ∑ i_2 ∈ range K, w i_1 i_2 i * (gw (S.b i_1) q * A i_2 i q y)) (B.orb (O i)) = S.Sg K T w (fun q m s => GG (rho ψ) (A m s q) (B.orb (O s))) q
  simp only [Waves.Sg, sum_comm (t := range T)]; refine sum_congr rfl fun s _ => ?_
  --> s : ℕ;  x✝ : s ∈ range T
  --> ⊢ GG (rho ψ) (fun y => ∑ i ∈ range S.nb, ∑ i_1 ∈ range K, w i i_1 s * (gw (S.b i) q * A i_1 s q y)) (B.orb (O s)) = ∑ x ∈ range S.nb, ∑ x_1 ∈ range K, w x x_1 s * (gw (S.b x) q * GG (rho ψ) (A x_1 s q) (B.orb (O s)))
  have b (m) := (qb m s).bi q
  --> b : ∀ (m : ℕ), BI (A m s q)
  refine (GG_int i (BI.sum _ fun j _ => BI.sum _ fun m _ => ((b m).mul _).mul _).1 (ok.dom _)).unique
    (HasI.sum _ fun j _ => HasI.sum _ fun m _ => ((GG_int i (b m).1 (ok.dom _)).mul _).mul _) fun R => ?_
  --> R : Pl
  --> ⊢ gam (rho ψ) (sh R fun x => ∑ i ∈ range S.nb, ∑ i_1 ∈ range K, w i i_1 s * (gw (S.b i) q * A i_1 s q x)) (sh R (B.orb (O s))) = ∑ i ∈ range S.nb, ∑ i_1 ∈ range K, w i i_1 s * (gw (S.b i) q * gam (rho ψ) (sh R (A i_1 s q)) (sh R (B.orb (O s))))
  exact ((HasI.sum _ fun j _ => HasI.sum _ fun m _ => ((hasI ((((b m).sh R).prod ((ok.dom (O s)).bi.sh R)).1.int' i)).mul _).mul _).congr (fun z => by simp only [sh]; sums) rfl).2
end Bas

end Film
end

/-! ## Constants that grow with the film's area, and the errors at its edge -/
noncomputable section
namespace Film
open MeasureTheory Real Finset Filter Topology

/-- A state, and the side of the film. -/
structure St where
  (N u : ℕ) (ψ : SM N) (L : ℝ) (test : ψ ∈ Test N u) (norm : ip ψ ψ = 1) (pos : 0 < L)
def sqr (L : ℝ) (r : Pl) : ℝ := box L r.1 * box L r.2
/-- The electrons, and the area of the film, within about `1 / s` of its edge or beyond. -/
def St.Lk (σ : St) (s : ℝ) : ℝ := ipw (fun x => ∑ i, lk s σ.L (pl (x i))) σ.ψ σ.ψ + σ.L ^ 2 * (1 - av (s * σ.L) ^ 2)
def Small (F : St → ℝ) : Prop := ∃ C s, 0 ≤ C ∧ 0 < s ∧ ∀ σ r, 0 < r → r ≤ s → F σ ≤ C * σ.Lk r
def sb (b : ℝ) : ℝ := √(1 / (4 * b))
theorem sb_pos {b : ℝ} (h : 0 < b) : 0 < sb b := by unfold sb; /-> ⊢ 0 < √(1 / (4 * b)) -/ positivity

theorem sqr_cases (L r) : sqr L r = 1 ∨ sqr L r = 0 := by
  rcases box_cases L r.1 with h | h <;> rcases box_cases L r.2 with k | k <;> simp [sqr, h.1, k.1]
section
variable {L s b : ℝ} (hL : 0 < L)
include hL
theorem sqr_int : HasI (sqr L) (L ^ 2) := pow_two L ▸ (box_one hL).prod (box_one hL)
theorem sqr_bi : BI (sqr L) := BI.prod ⟨box_bm L, (box_one hL).1⟩ ⟨box_bm L, (box_one hL).1⟩
theorem sqr_lk (hs : 0 < s) : HasI (fun r => sqr L r * lk s L r) (L ^ 2 * (1 - av (s * L) ^ 2)) := by
  have := box_int hL (f := Ef s L) (by fun_prop); rw [Ef_int hs hL] at this
  --> this : HasI (fun z => box L z * Ef s L z) (L * av (s * L))
  exact ((sqr_int hL).sub (this.prod this)).congr (fun r => by unfold sqr lk; ring) (by ring)
theorem sqr_G (hb : 0 < b) (r : Pl) : HasI (fun R => sqr L R * G b (r - R)) (1 - lk (sb b) L r) := by
  have I (x) := Ef_eq (sb_pos hb) L x ▸ box_int hL (f := fun y => exp (-(sb b * (x - y)) ^ 2)) (by fun_prop)
  --> I : ∀ (x : ℝ), HasI (fun z => box L z * rexp (-(sb b * (x - z)) ^ 2)) (√π / sb b * Ef (sb b) L x)
  have e : sb b ^ 2 = 1 / (4 * b) := sq_sqrt (by positivity)
  refine (((I r.1).prod (I r.2)).mul (1 / (4 * π * b))).congr (fun R => ?_) ?_
  --> R : ℝ × ℝ
  --> ⊢ 1 / (4 * π * b) * (box L R.1 * rexp (-(sb b * (r.1 - R.1)) ^ 2) * (box L R.2 * rexp (-(sb b * (r.2 - R.2)) ^ 2))) = sqr L R * G b (r - R)
  · simp only [G, sqr, sq2, mul_add, exp_add, mul_pow, e, Prod.fst_sub, Prod.snd_sub, neg_mul]; /-> ⊢ 1 / (4 * π * b) * (box L R.1 * rexp (-(1 / (4 * b) * (r.1 - R.1) ^ 2)) * (box L R.2 * rexp (-(1 / (4 * b) * (r.2 - R.2) ^ 2)))) = box L R.1 * box L R.2 * (rexp (-(1 / (4 * b) * (r.1 - R.1) ^ 2)) * rexp (-(1 / (4 * b) * (r.2 - R.2) ^ 2)) / (4 * π * b)) -/ ring
  --> ⊢ 1 / (4 * π * b) * (√π / sb b * Ef (sb b) L r.1 * (√π / sb b * Ef (sb b) L r.2)) = 1 - lk (sb b) L r
  · rw [mul_mul_mul_comm, ← pow_two, div_pow, e, sq_sqrt pi_pos.le, lk]; field_simp; /-> ⊢ Ef (sb b) L r.1 * Ef (sb b) L r.2 = 1 - (1 - Ef (sb b) L r.1 * Ef (sb b) L r.2) -/ ring
end

theorem St.lk (σ : St) {s : ℝ} (hs : 0 < s) : HasI (fun x => (∑ i, lk s σ.L (pl (x i))) * (σ.ψ x * σ.ψ x)) (ipw (fun x => ∑ i, lk s σ.L (pl (x i))) σ.ψ σ.ψ) :=
  σ.test.1.ipw (BM.sum _ fun i _ => (lk_bm hs σ.pos).comp (by fun_prop)) _
theorem Small.lk {s : ℝ} (hs : 0 < s) : Small (·.Lk s) := by
  refine ⟨2, s, zero_le_two, hs, fun σ r hr h => ?_⟩
  --> σ : St;  r : ℝ;  hr : 0 < r;  h : r ≤ s  ⊢ (fun x => x.Lk s) σ ≤ 2 * σ.Lk r
  have m := lk_mono hr σ.pos h
  --> m : ∀ (r_1 : Pl), Film.lk s σ.L r_1 ≤ 2 * Film.lk r σ.L r_1
  rw [St.Lk, mul_add]; refine add_le_add ((σ.lk hs).le ((σ.lk hr).mul 2) fun x => ?_) ((sqr_lk σ.pos hs).le ((sqr_lk σ.pos hr).mul 2) fun R => ?_)
  --> x : Cf σ.N
  --> ⊢ (∑ i, Film.lk s σ.L (pl (x i))) * (σ.ψ.ev x * σ.ψ.ev x) ≤ 2 * ((∑ i, Film.lk r σ.L (pl (x i))) * (σ.ψ.ev x * σ.ψ.ev x))
  · rw [← mul_assoc 2, mul_sum]; /-> ⊢ … ≤ (∑ i, 2 * Film.lk r σ.L (pl (x i))) * (σ.ψ.ev x * σ.ψ.ev x) -/ exact mul_le_mul_of_nonneg_right (sum_le_sum fun _ _ => m _) (mul_self_nonneg _)
  --> R : Pl  ⊢ sqr σ.L R * Film.lk s σ.L R ≤ 2 * (sqr σ.L R * Film.lk r σ.L R)
  · rcases sqr_cases σ.L R with e | e <;> simp [e, m]
theorem St.Lk_nonneg (σ : St) {s : ℝ} (hs : 0 < s) : 0 ≤ ipw (fun x => ∑ i, Film.lk s σ.L (pl (x i))) σ.ψ σ.ψ ∧ 0 ≤ σ.L ^ 2 * (1 - av (s * σ.L) ^ 2) :=
  ⟨(σ.lk hs).nonneg fun x => mul_nonneg (sum_nonneg fun _ _ => lk_nonneg hs σ.pos _) (mul_self_nonneg _),
    (sqr_lk σ.pos hs).nonneg fun r => mul_nonneg (mul_nonneg (box_nonneg ..) (box_nonneg ..)) (lk_nonneg hs σ.pos _)⟩
theorem Small.add {F K : St → ℝ} (h : Small F) (k : Small K) : Small fun σ => F σ + K σ := by
  obtain ⟨C, s, _, _, h⟩ := h; obtain ⟨D, t, _, _, k⟩ := k
  --> C s : ℝ;  left✝³ : 0 ≤ C;  left✝² : 0 < s;  h : ∀ (σ : St) (r : ℝ), 0 < r → r ≤ s → F σ ≤ C * σ.Lk r
  --> D t : ℝ;  left✝¹ : 0 ≤ D;  left✝ : 0 < t;  k : ∀ (σ : St) (r : ℝ), 0 < r → r ≤ t → K σ ≤ D * σ.Lk r
  exact ⟨C + D, min s t, by positivity, by positivity, fun σ r a b => by linarith [h σ r a (le_min_iff.1 b).1, k σ r a (le_min_iff.1 b).2]⟩
theorem Small.mul {F : St → ℝ} {c : ℝ} (h : Small F) (k : 0 ≤ c) : Small fun σ => c * F σ := by
  obtain ⟨C, s, _, hs, h⟩ := h; /-> C s : ℝ;  left✝ : 0 ≤ C;  hs : 0 < s;  h : ∀ (σ : St) (r : ℝ), 0 < r → r ≤ s → F σ ≤ C * σ.Lk r -/ exact ⟨c * C, s, by positivity, hs, fun σ r a b => by linear_combination c * h σ r a b⟩
theorem Small.sum {ι : Type*} (s : Finset ι) {F : ι → St → ℝ} (h : ∀ i ∈ s, Small (F i)) : Small fun σ => ∑ i ∈ s, F i σ := by
  induction s using Finset.cons_induction with
  --> h : ∀ i ∈ ∅, Small (F i)  ⊢ Small fun σ => ∑ i ∈ ∅, F i σ
  | empty => exact ⟨0, 1, le_rfl, one_pos, by simp⟩
  --> i : ι;  hi : i ∉ s;  k : (∀ i ∈ s, Small (F i)) → Small fun σ => ∑ i ∈ s, F i σ
  --> h : ∀ i_1 ∈ cons i s hi, Small (F i_1)  ⊢ Small fun σ => ∑ i ∈ cons i s hi, F i σ
  | cons i s hi k => simp only [sum_cons]; /-> ⊢ Small fun σ => F i σ + ∑ i ∈ s, F i σ -/ exact (h i (by simp)).add (k fun j hj => h j (by simp [hj]))

theorem hartree (σ : St) (l : ℝ) {b : ℝ} (hb : 0 < b) (m n : ℕ) (c d : ℝ) : ∃ v w,
    HasI (fun q => gw b q * both fun β => ∫ x, XV l σ.ψ (fun R => c * sqr σ.L R) m q β x * XV l σ.ψ (fun R => d * sqr σ.L R) n q β x) v ∧
    HasI (fun x => (∑ i, ∑ j, en l m (x i 2) * en l n (x j 2) * G b (pl (x i) - pl (x j)) - ∑ i, (d * en l m (x i 2) + c * en l n (x i 2))) * (σ.ψ x * σ.ψ x)) w ∧
    |v - w - c * d * σ.L ^ 2| ≤ (|d| + |c| + |c * d|) * σ.Lk (sb b) := by
  have s := sqr_bi σ.pos; have cs := σ.test.1
  --> s : BI (sqr σ.L);  cs : CS σ.ψ
  let P (c : ℝ) m q β (x : Cf σ.N) := ∑ i, en l m (x i 2) * cos (dot q (pl (x i)) - β) - c * ∫ R, sqr σ.L R * cos (dot q R - β)
  have e (c m q β x) : XV l σ.ψ (fun R => c * sqr σ.L R) m q β x = P c m q β x * σ.ψ x := by
    simp only [XV, P, mul_assoc c, integral_const_mul, sub_mul, ev_Xw, cosJ0, dc_zero, en]; congr 1; /-> ⊢ ∑ x_1, box l ((x x_1).ofLp 2) * (cos (dot q (pl (x x_1)) - β) * tb l 0 m ((x x_1).ofLp 2)) * σ.ψ.ev x = (∑ i, box l ((x i).ofLp 2) * tb l 0 m ((x i).ofLp 2) * cos (dot q (pl (x i)) - β)) * σ.ψ.ev x -/ sums
  have bm (c m β) : BM fun z : Pl × Cf σ.N => P c m z.1 β z.2 :=
    (BM.sum _ fun i _ => ((en_bm l m).comp (by fun_prop)).mul (BM.cos (by fun_prop))).sub ((BM.const c).mul (BM.integral s (BM.cos (by fun_prop))))
  obtain ⟨v, a1, a2⟩ := red (p := fun q x => (both fun β => P c m q β x * P d n q β x) * (σ.ψ x * σ.ψ x))
    (F := fun q => both fun β => ∫ x, XV l σ.ψ (fun R => c * sqr σ.L R) m q β x * XV l σ.ψ (fun R => d * sqr σ.L R) n q β x) hb cs
    (fun q => ((hasI ((XV_bi cs ..).1.int (XV_bi cs ..).2)).add (hasI ((XV_bi cs ..).1.int (XV_bi cs ..).2))).congr (fun x => by simp only [e, both]; ring) rfl)
    (fun x => ((((HasI.sum univ fun i _ => HasI.sum univ fun j _ => (q_cos hb (pl (x i) - pl (x j))).mul (en l m (x i 2) * en l n (x j 2))).sub
      (HasI.sum univ fun i _ => (q_wave hb s.2 (pl (x i))).mul (d * en l m (x i 2) + c * en l n (x i 2)))).add ((q_pw hb s s).mul (c * d))).mul (σ.ψ x * σ.ψ x)).congr (fun q => by
        --> x : Cf σ.N;  q : Pl
        --> ⊢ σ.ψ.ev x * σ.ψ.ev x * (∑ i, ∑ i_1, en l m ((x i).ofLp 2) * en l n ((x i_1).ofLp 2) * (gw b q * cos (dot q (pl (x i) - pl (x i_1)))) - ∑ i, … * (gw b q * ∫ (s : Pl), sqr σ.L s * cos (dot q (pl (x i) - s))) + c * d * (gw b q * pw (sqr σ.L) (sqr σ.L) q)) = gw b q * ((both fun β => P c m q β x * P d n q β x) * (σ.ψ.ev x * σ.ψ.ev x))
        rw [mul_comm, ← mul_assoc (gw b q)]; congr 1
        --> ⊢ … + … = gw b q * both fun β => P c m q β x * P d n q β x
        have k (g A B C D S T : ℝ) : g * ((A - c * S) * (B - d * S) + (C - c * T) * (D - d * T)) =
          g * (B * A + D * C) - g * (S * (d * A + c * B) + T * (d * C + c * D)) + c * d * (g * (S * S + T * T)) := by ring
        simp only [both, P, k, (wave s.2 q _).2, pw, sub_zero, cos_sub_pi_div_two]; congr 2
        --> ⊢ ∑ x_1, ∑ x_2, en l m ((x x_1).ofLp 2) * en l n ((x x_2).ofLp 2) * (gw b q * cos (dot q (pl (x x_1) - pl (x x_2)))) = gw b q * ((∑ x_1, en l n ((x x_1).ofLp 2) * cos (dot q (pl (x x_1)))) * ∑ x_1, en l m ((x x_1).ofLp 2) * cos (dot q (pl (x x_1))) + (∑ x_1, en l n ((x x_1).ofLp 2) * sin (dot q (pl (x x_1)))) * ∑ x_1, en l m ((x x_1).ofLp 2) * sin (dot q (pl (x x_1))))
        · simp only [dot_sub, cos_sub]; /-> ⊢ ∑ x_1, ∑ x_2, … * (gw b q * (cos (dot q (pl (x x_1))) * cos (dot q (pl (x x_2))) + sin (dot q (pl (x x_1))) * sin (dot q (pl (x x_2))))) = … -/ sums
        · sums) rfl) ((PB.bm (((bm ..).mul (bm ..)).add ((bm ..).mul (bm ..)))).mul (PB.x (by fun_prop))) fun q x h _ => by simp [h]
  --> v : ℝ
  --> a1 : HasI (fun q => gw b q * both fun β => ∫ (x : Cf σ.N), XV l σ.ψ (fun R => c * sqr σ.L R) m q β x * XV l σ.ψ (fun R => d * sqr σ.L R) n q β x) v
  --> a2 : HasI (fun x => σ.ψ.ev x * σ.ψ.ev x * ((∑ i, ∑ i_1, en l m ((x i).ofLp 2) * en l n ((x i_1).ofLp 2) * G b (pl (x i) - pl (x i_1)) - ∑ i, (d * en l m ((x i).ofLp 2) + c * en l n ((x i).ofLp 2)) * ∫ (s : Pl), sqr σ.L s * G b (pl (x i) - s)) + c * d * ∫ (r : Pl), sqr σ.L r * ∫ (s : Pl), sqr σ.L s * G b (r - s))) v
  simp only [(sqr_G σ.pos hb _).2, (((sqr_int σ.pos).sub (sqr_lk σ.pos (sb_pos hb))).congr (fun _ => (mul_one_sub ..).symm) rfl).2] at a2
  --> a2 : HasI (fun x => σ.ψ.ev x * σ.ψ.ev x * (∑ x_1, ∑ x_2, en l m ((x x_1).ofLp 2) * en l n ((x x_2).ofLp 2) * G b (pl (x x_1) - pl (x x_2)) - ∑ x_1, (d * en l m ((x x_1).ofLp 2) + c * en l n ((x x_1).ofLp 2)) * (1 - lk (sb b) σ.L (pl (x x_1))) + c * d * (σ.L ^ 2 - σ.L ^ 2 * (1 - av (sb b * σ.L) ^ 2)))) v
  have I := cs.ipw (V := fun x => ∑ i, (d * en l m (x i 2) + c * en l n (x i 2)) * lk (sb b) σ.L (pl (x i))) (BM.sum _ fun i _ =>
    ((((BM.const d).mul (en_bm l m)).add ((BM.const c).mul (en_bm l n))).comp (T := fun x : Cf σ.N => x i 2) (by fun_prop)).mul ((lk_bm (sb_pos hb) σ.pos).comp (by fun_prop))) σ.ψ
  --> I : HasI (fun x => (∑ i, (d * en l m ((x i).ofLp 2) + c * en l n ((x i).ofLp 2)) * lk (sb b) σ.L (pl (x i))) * (σ.ψ.ev x * σ.ψ.ev x)) (ipw (fun x => ∑ i, (d * en l m ((x i).ofLp 2) + c * en l n ((x i).ofLp 2)) * lk (sb b) σ.L (pl (x i))) σ.ψ σ.ψ)
  refine ⟨v, _, a1, ((a2.sub I).sub ((cs.ip σ.ψ).mul (c * d * (σ.L ^ 2 - σ.L ^ 2 * (1 - av (sb b * σ.L) ^ 2))))).congr (fun x => by
    --> x : Cf σ.N  ⊢ (long)
    simp only [mul_one_sub, sum_sub_distrib]; ring) rfl, ?_⟩
  --> ⊢ |v - (v - ipw (fun x => ∑ i, … * lk (sb b) σ.L (pl (x i))) σ.ψ σ.ψ - c * d * (σ.L ^ 2 - σ.L ^ 2 * (1 - av (sb b * σ.L) ^ 2)) * ip σ.ψ σ.ψ) - c * d * σ.L ^ 2| ≤ (|d| + |c| + |c * d|) * σ.Lk (sb b)
  have eb (m z) : |en l m z| ≤ 1 := (abs_mul_le ((abs_of_nonneg (box_nonneg ..)).trans_le (box_le ..)) (abs_cos_le_one _)).trans_eq (mul_one _)
  have k := I.abs_le ((σ.lk (sb_pos hb)).mul (|d| + |c|)) fun x => (abs_mul_le (abs_sum_le fun i _ => abs_mul_le (abs_add_le' (abs_mul_le le_rfl (eb ..)) (abs_mul_le le_rfl (eb ..)))
    (abs_of_nonneg (lk_nonneg (sb_pos hb) σ.pos _)).le) (abs_mul_self _).le).trans_eq (by sums)
  --> k : |ipw (fun x => ∑ i, (d * en l m ((x i).ofLp 2) + c * en l n ((x i).ofLp 2)) * lk (sb b) σ.L (pl (x i))) σ.ψ σ.ψ| ≤ (|d| + |c|) * ipw (fun x => ∑ i, lk (sb b) σ.L (pl (x i))) σ.ψ σ.ψ
  obtain ⟨p1, p2⟩ := σ.Lk_nonneg (sb_pos hb)
  --> p1 : 0 ≤ ipw (fun x => ∑ i, lk (sb b) σ.L (pl (x i))) σ.ψ σ.ψ
  --> p2 : 0 ≤ σ.L ^ 2 * (1 - av (sb b * σ.L) ^ 2)
  refine le_of_eq_of_le (by rw [σ.norm]; congr 1; ring) ((abs_add_le' k (abs_mul_le (abs_neg (c * d)).le (abs_of_nonneg p2).le)).trans ?_)
  --> ⊢ (|d| + |c|) * ipw (fun x => ∑ i, lk (sb b) σ.L (pl (x i))) σ.ψ σ.ψ + |c * d| * (σ.L ^ 2 * (1 - av (sb b * σ.L) ^ 2)) ≤ (|d| + |c| + |c * d|) * σ.Lk (sb b)
  rw [St.Lk]; /-> ⊢ … ≤ (|d| + |c| + |c * d|) * (ipw (fun x => ∑ i, lk (sb b) σ.L (pl (x i))) σ.ψ σ.ψ + σ.L ^ 2 * (1 - av (sb b * σ.L) ^ 2)) -/ linear_combination |c * d| * p1 + (|d| + |c|) * p2

/-- The occupation of the translates of an orbital beyond the film. -/
def St.out (σ : St) (a : P3 → ℝ) : ℝ := ∫ R, (1 - sqr σ.L R) * occ σ.ψ.ev (sh R a) (sh R a)
namespace Bas
variable {B : Bas} (ok : B.Ok) (o p : ℕ → ℕ → ℝ)
include ok
theorem Ok.out (σ : St) : HasI (fun R => (1 - sqr σ.L R) * Film.occ σ.ψ.ev (sh R (B.orb o)) (sh R (B.orb o))) (σ.out (B.orb o)) :=
  hasI (((BM.const 1).sub (sqr_bi σ.pos).1).int (ok.occ o σ.test.1 (ok.dom o).bi).1)
theorem Ok.small : Small (·.out (B.orb o)) := by
  obtain ⟨l, C, b, hl, C0, hb, k⟩ := (ok.dom o).2
  --> l C b : ℝ;  hl : 0 < l;  C0 : 0 ≤ C;  hb : 0 < b
  --> k : ∀ (y : P3), |B.orb o y| ≤ C * G b y.1 * box l y.2
  obtain ⟨K, s, K0, s0, h⟩ := (Small.lk (sb_pos hb)).mul (c := C * 1 * l * C) (by positivity)
  --> K s : ℝ;  K0 : 0 ≤ K;  s0 : 0 < s
  --> h : ∀ (σ : St) (r : ℝ), 0 < r → r ≤ s → (fun σ => C * 1 * l * C * σ.Lk (sb b)) σ ≤ K * σ.Lk r
  refine ⟨K, s, K0, s0, fun σ r r0 r1 => le_trans ?_ (h σ r r0 r1)⟩
  --> σ : St;  r : ℝ;  r0 : 0 < r;  r1 : r ≤ s
  --> ⊢ (fun x => x.out (B.orb o)) σ ≤ (fun σ => C * 1 * l * C * σ.Lk (sb b)) σ
  have cs := σ.test.1; have m := (sqr_bi σ.pos).1.1
  --> cs : CS σ.ψ;  m : Measurable (sqr σ.L)
  have g (r) := (G_int hb).comp (Measure.measurePreserving_sub_left _ r)
  --> g : ∀ (r : Pl), HasI (fun x => G b (r - x)) 1
  have I := fub (cs.mul σ.ψ).bi.2 (K := fun x R => ∑ i, (G b (pl (x i) - R) - sqr σ.L R * G b (pl (x i) - R))) (by fun_prop)
    (fun x => HasI.sum univ fun i _ => g (pl (x i))) fun x R => abs_sum_le fun i _ => by rcases sqr_cases σ.L R with e | e <;> simp [e, abs_of_pos (G_pos hb _), (G_pos hb _).le]
  --> I : HasI (fun b_1 => ∫ (a : Cf σ.N), (σ.ψ * σ.ψ).ev a * ∑ i, (G b (pl (a i) - b_1) - sqr σ.L b_1 * G b (pl (a i) - b_1))) (∫ (a : Cf σ.N), (σ.ψ * σ.ψ).ev a * ∫ (b_1 : Pl), ∑ i, (G b (pl (a i) - b_1) - sqr σ.L b_1 * G b (pl (a i) - b_1)))
  refine ((ok.out o σ).le (I.mul (C * 1 * l * C)) fun R => ?_).trans (mul_le_mul_of_nonneg_left (le_add_of_le_of_nonneg (le_of_eq ?_) (σ.Lk_nonneg (sb_pos hb)).2) (by positivity))
  --> R : Pl
  --> ⊢ (1 - sqr σ.L R) * Film.occ σ.ψ.ev (sh R (B.orb o)) (sh R (B.orb o)) ≤ C * 1 * l * C * ∫ (a : Cf σ.N), (σ.ψ * σ.ψ).ev a * ∑ i, (G b (pl (a i) - R) - sqr σ.L R * G b (pl (a i) - R))
  · rcases sqr_cases σ.L R with e | e; /-> e : sqr σ.L R = 1 -/ · simp [e]
    --> e : sqr σ.L R = 0
    simp only [e, sub_zero, zero_mul, one_mul]
    --> ⊢ … ≤ C * 1 * l * C * ∫ (a : Cf σ.N), (σ.ψ * σ.ψ).ev a * ∑ x, G b (pl (a x) - R)
    refine (occ_le cs.bi ((ok.dom o).bi.sh R) ((gbox_bi hl hb C).sh R) fun y => k _).trans ?_
    --> ⊢ (∫ (y : P3), sh R (fun y => C * G b y.1 * box l y.2) y) * ∑ i, ∫ (x : Cf σ.N), σ.ψ.ev x * σ.ψ.ev x * sh R (fun y => C * G b y.1 * box l y.2) (ofS (x i)) ≤ …
    rw [show ∫ y, sh R (fun y => C * G b y.1 * box l y.2) y = C * 1 * l from ((((G_int hb).mul C).prod (box_one hl)).comp (sh_mp R)).2, mul_assoc _ C]; gcongr
    --> ⊢ ∑ i, ∫ (x : Cf σ.N), σ.ψ.ev x * σ.ψ.ev x * sh R (fun y => C * G b y.1 * box l y.2) (ofS (x i)) ≤ C * ∫ (a : Cf σ.N), (σ.ψ * σ.ψ).ev a * ∑ x, G b (pl (a x) - R)
    refine (HasI.sum _ fun i _ => hasI ((((gbox_bi hl hb C).sh R).1.comp (by fun_prop)).int' (cs.mul σ.ψ).bi.2)).le
      ((hasI ((BM.sum _ fun i _ => (G_bi hb).1.comp (by fun_prop)).int' (cs.mul σ.ψ).bi.2)).mul C) fun x => ?_
    --> x : Cf σ.N  ⊢ ∑ i, (σ.ψ * σ.ψ).ev x * … ≤ C * ((σ.ψ * σ.ψ).ev x * ∑ i, G b (pl (x i) - R))
    simp only [mul_sum]; refine sum_le_sum fun i _ => ?_
    --> i : Fin σ.N;  x✝ : i ∈ univ  ⊢ … ≤ C * ((σ.ψ * σ.ψ).ev x * G b (pl (x i) - R))
    rw [mul_left_comm C]; /-> ⊢ … ≤ (σ.ψ * σ.ψ).ev x * (C * G b (pl (x i) - R)) -/ exact mul_le_mul_of_nonneg_left (mul_le_of_le_one_right (mul_nonneg C0 (G_pos hb _).le) (box_le ..)) (mul_self_nonneg _)
  --> ⊢ ∫ (a : Cf σ.N), (σ.ψ * σ.ψ).ev a * ∫ (b_1 : Pl), ∑ i, (G b (pl (a i) - b_1) - sqr σ.L b_1 * G b (pl (a i) - b_1)) = ipw (fun x => ∑ i, lk (sb b) σ.L (pl (x i))) σ.ψ σ.ψ
  · unfold ipw; congr 1; ext x
    --> x : Cf σ.N
    --> ⊢ (σ.ψ * σ.ψ).ev x * ∫ (b_1 : Pl), ∑ i, (G b (pl (x i) - b_1) - sqr σ.L b_1 * G b (pl (x i) - b_1)) = … x * (σ.ψ.ev x * σ.ψ.ev x)
    rw [(HasI.sum univ fun i _ => (g _).sub (sqr_G σ.pos hb _)).2]; simp only [sub_sub_cancel, ev_mul]; /-> ⊢ σ.ψ.ev x * σ.ψ.ev x * ∑ x_1, lk (sb b) σ.L (pl (x x_1)) = (∑ x_1, lk (sb b) σ.L (pl (x x_1))) * (σ.ψ.ev x * σ.ψ.ev x) -/ ring

theorem Ok.pauli (σ : St) : GG (rho σ.ψ) (B.orb o) (B.orb o) ≤ 2 * B.dotp o o * σ.L ^ 2 + σ.out (B.orb o) :=
  (ok.occ o σ.test.1 (ok.dom o).bi).le (((sqr_int σ.pos).mul _).add (ok.out o σ)) fun R => by
    --> ⊢ Film.occ σ.ψ.ev (sh R (B.orb o)) (sh R (B.orb o)) ≤ 2 * B.dotp o o * sqr σ.L R + (1 - sqr σ.L R) * Film.occ σ.ψ.ev (sh R (B.orb o)) (sh R (B.orb o))
    rcases sqr_cases σ.L R with e | e <;> simp [e, ← ok.dotp o o R, Film.pauli σ.test.1.bi σ.test.2 σ.norm ((ok.dom o).bi.sh R)]

/-- The fluctuations of a mode's two fields are bounded by the occupations of its two orbitals. -/
theorem Ok.mode (σ : St) {b c : ℝ} (hb : 0 < b) (o0 : 0 < B.dotp o o) (p0 : B.dotp o p ^ 2 < B.dotp o o * B.dotp p p) (c0 : 0 ≤ c) (c1 : c ≤ 1) (v w : ℝ) : ∃ e,
    HasI (fun q => gw b q * both fun β => v ^ 2 * (∫ x, Film.ft (Sf (B.orb o) (B.orb p) σ.ψ) q β x * Film.ft (Sf (B.orb o) (B.orb p) σ.ψ) q β x) +
      w ^ 2 * ∫ x, Film.ft (Nf (B.orb o) (B.orb p) σ.ψ) q β x * Film.ft (Nf (B.orb o) (B.orb p) σ.ψ) q β x) e ∧
    e ≤ ((2 * (v ^ 2 + w ^ 2) * (1 - 2 * c) + 2 * v * w) * B.dotp o o + 6 * (v ^ 2 + w ^ 2) * |B.dotp o p|) * GG (rho σ.ψ) (B.orb p) (B.orb p) +
      ((2 * (v ^ 2 + w ^ 2) * (1 - 2 * c) - 2 * v * w) * B.dotp p p + 6 * (v ^ 2 + w ^ 2) * |B.dotp o p|) * GG (rho σ.ψ) (B.orb o) (B.orb o) +
      8 * (v ^ 2 + w ^ 2) * c * (B.dotp o o * B.dotp p p) * σ.L ^ 2 + 4 * (v ^ 2 + w ^ 2) * c * (B.dotp o o * σ.out (B.orb p) + B.dotp p p * σ.out (B.orb o)) := by
  have cs := σ.test.1
  --> cs : CS σ.ψ
  obtain ⟨_, _, l1, a1, b1⟩ := (Fld.S (ok.dom o) (ok.dom p) cs).square hb
  --> l1 : w✝¹ ≤ w✝
  --> a1 : HasI (fun q => gw b q * both fun β => ∫ (x : Cf σ.N), Film.ft (Sf (B.orb o) (B.orb p) σ.ψ) q β x * Film.ft (Sf (B.orb o) (B.orb p) σ.ψ) q β x) w✝¹
  --> b1 : HasI (fun R => ∫ (x : Cf σ.N), Sf (B.orb o) (B.orb p) σ.ψ R x * Sf (B.orb o) (B.orb p) σ.ψ R x) w✝
  obtain ⟨_, _, l2, a2, b2⟩ := (Fld.A (ok.dom o) (ok.dom p) cs).square hb
  --> l1 : w✝³ ≤ w✝²;  a1 : HasI … w✝³
  --> b1 : HasI (fun R => ∫ (x : Cf σ.N), Sf (B.orb o) (B.orb p) σ.ψ R x * Sf (B.orb o) (B.orb p) σ.ψ R x) w✝²
  --> l2 : w✝¹ ≤ w✝
  --> a2 : HasI (fun q => gw b q * both fun β => ∫ (x : Cf σ.N), Film.ft (Nf (B.orb o) (B.orb p) σ.ψ) q β x * Film.ft (Nf (B.orb o) (B.orb p) σ.ψ) q β x) w✝¹
  --> b2 : HasI (fun R => ∫ (x : Cf σ.N), Nf (B.orb o) (B.orb p) σ.ψ R x * Nf (B.orb o) (B.orb p) σ.ψ R x) w✝
  refine ⟨_, ((a1.mul (v ^ 2)).add (a2.mul (w ^ 2))).congr (fun q => by unfold both; ring) rfl, le_trans (by gcongr)
    (((b1.mul (v ^ 2)).add (b2.mul (w ^ 2))).le (((((ok.occ p cs (ok.dom p).bi).mul _).add ((ok.occ o cs (ok.dom o).bi).mul _)).add ((sqr_int σ.pos).mul _)).add
      ((((ok.out p σ).mul _).add ((ok.out o σ).mul _)).mul _)) fun R => ?_)⟩
  --> R : Pl  ⊢ (long)
  have m := @Film.mode _ _ _ _ _ cs.bi σ.test.2 σ.norm ((ok.dom o).bi.sh R) ((ok.dom p).bi.sh R)
  simp only [ok.dotp] at m
  rcases sqr_cases σ.L R with e | e
  --> e : sqr σ.L R = 1  ⊢ (long)
  · exact (m o0 p0 c0 c1 v w).trans_eq (by rw [e]; ring)
  --> e : sqr σ.L R = 0  ⊢ (long)
  · exact (m o0 p0 le_rfl zero_le_one v w).trans_eq (by rw [e]; ring)
end Bas

/-- At most two electrons have each momentum in a ring, with a given profile across the box. -/
theorem ring_pauli {l lo hi ε : ℝ} (hl : 0 < l) (M : ℕ) (y : ℕ → ℝ) (h : lo ≤ hi) (he : 0 < ε) : ∃ (g : ℝ → ℝ) (err : St → ℝ), Small err ∧
    (∀ t, 0 ≤ g t) ∧ (∀ t, 0 ≤ t → lo ≤ t → t ≤ hi → 1 ≤ g t) ∧ ∀ σ : St, ∃ v, Rep l M (rho σ.ψ) v (fun t n m => g t * (y n * y m)) ∧
      v ≤ ((hi - lo) / (2 * π) * (∑ n ∈ range M, y n ^ 2 / wn l n) + ε) * σ.L ^ 2 + err σ := by
  set Y := ∑ n ∈ range M, y n ^ 2 / wn l n with hY
  --> ⊢ ∃ g err, Small err ∧ (∀ (t : ℝ), 0 ≤ g t) ∧ … ∧ ∀ (σ : St), ∃ v, … ∧ v ≤ ((hi - lo) / (2 * π) * Y + ε) * σ.L ^ 2 + err σ
  have Y0 : 0 ≤ Y := sum_nonneg fun n _ => div_nonneg (sq_nonneg _) (wn_pos hl n).le
  obtain ⟨δ, d1, d0 : 0 < δ⟩ := ((((by fun_prop : Continuous fun δ : ℝ => (6 * δ + 4 * δ ^ 2) / (2 * π) * Y).tendsto' 0 0 (by simp)).eventually (gt_mem_nhds he)).filter_mono
    nhdsWithin_le_nhds |>.and (self_mem_nhdsWithin (s := Set.Ioi 0))).exists
  --> δ : ℝ;  d1 : (6 * δ + 4 * δ ^ 2) / (2 * π) * Y < ε;  d0 : 0 < δ
  obtain ⟨f, f0, f1, f2⟩ := exists_continuous_zero_one_of_isClosed (isOpen_Ioo (a := lo - δ) (b := hi + δ)).isClosed_compl (isClosed_Icc (a := lo) (b := hi))
    (Set.disjoint_compl_left_iff_subset.2 (Set.Icc_subset_Ioo (by linarith) (by linarith)))
  --> f : C(ℝ, ℝ);  f0 : Set.EqOn (⇑f) 0 (Set.Ioo (lo - δ) (hi + δ))ᶜ;  f1 : Set.EqOn (⇑f) 1 (Set.Icc lo hi)
  --> f2 : ∀ (x : ℝ), f x ∈ Set.Icc 0 1
  obtain ⟨p, hp⟩ := exists_polynomial_near_of_continuousOn 0 1 (fun x => f (-log (max x (exp (-(hi + δ))))) / max x (exp (-(hi + δ))) + δ)
    (Continuous.continuousOn (by fun_prop (disch := intros; positivity))) δ d0
  --> p : Polynomial ℝ
  --> hp : ∀ x ∈ Set.Icc 0 1, |Polynomial.eval x p - (f (-log (max x (rexp (-(hi + δ))))) / max x (rexp (-(hi + δ))) + δ)| < δ
  let B : Bas := ⟨l, M, p.natDegree + 1, 1, 1⟩
  have ok : B.Ok := ⟨hl, one_pos, zero_le_one⟩
  let m (t : ℝ) := ∑ i ∈ range B.no, p.coeff i * exp (-B.aa i * t)
  have near (t : ℝ) (ht : 0 ≤ t) : f t ≤ m t ∧ m t ≤ f t + 2 * δ * exp (-t) := by
    have e : m t = p.eval (exp (-t)) * exp (-t) := by
      rw [p.eval_eq_sum_range, sum_mul]; refine sum_congr rfl fun i _ => ?_
      --> i : ℕ;  x✝ : i ∈ range (p.natDegree + 1)
      --> ⊢ p.coeff i * rexp (-B.aa i * t) = p.coeff i * rexp (-t) ^ i * rexp (-t)
      rw [mul_assoc, ← exp_nat_mul, ← exp_add]; simp only [Bas.aa, B]; /-> ⊢ p.coeff i * rexp (-(1 + ↑i * 1) * t) = p.coeff i * rexp (↑i * -t + -t) -/ ring_nf
    have k : f (-log (max (exp (-t)) (exp (-(hi + δ))))) / max (exp (-t)) (exp (-(hi + δ))) * exp (-t) = f t := by
      rcases le_total t (hi + δ) with a | a
      --> a : t ≤ hi + δ
      · rw [max_eq_left (exp_le_exp.2 (by linarith))]; /-> ⊢ f (-log (rexp (-t))) / rexp (-t) * rexp (-t) = f t -/ simp
      --> a : hi + δ ≤ t
      · rw [max_eq_right (exp_le_exp.2 (by linarith)), f0 (by simp), f0 (x := t) (by simp [a])]; /-> ⊢ 0 (-log (rexp (-(hi + δ)))) / rexp (-(hi + δ)) * rexp (-t) = 0 t -/ simp
    obtain ⟨a, b⟩ := abs_lt.1 (hp (exp (-t)) ⟨(exp_pos _).le, by simpa⟩)
    --> a : -δ < Polynomial.eval (rexp (-t)) p - (f (-log (max (rexp (-t)) (rexp (-(hi + δ))))) / max (rexp (-t)) (rexp (-(hi + δ))) + δ)
    --> b : Polynomial.eval (rexp (-t)) p - (f (-log (max (rexp (-t)) (rexp (-(hi + δ))))) / max (rexp (-t)) (rexp (-(hi + δ))) + δ) < δ
    rw [e, ← k]; /-> ⊢ f (-log (max (rexp (-t)) (rexp (-(hi + δ))))) / max (rexp (-t)) (rexp (-(hi + δ))) * rexp (-t) ≤ Polynomial.eval (rexp (-t)) p * rexp (-t) ∧ Polynomial.eval (rexp (-t)) p * rexp (-t) ≤ f (-log (max (rexp (-t)) (rexp (-(hi + δ))))) / max (rexp (-t)) (rexp (-(hi + δ))) * rexp (-t) + 2 * δ * rexp (-t) -/ constructor <;> nlinarith [exp_pos (-t)]
  have int : ∑ i ∈ range B.no, ∑ j ∈ range B.no, p.coeff i * p.coeff j * (1 / (B.aa i + B.aa j)) ≤ hi - lo + 2 * δ + (4 * δ + 4 * δ ^ 2) * (1 / 1) := by
    have E {a : ℝ} (ha : 0 < a) : HasI ((Set.Ioi 0).indicator fun t => exp (-a * t)) (1 / a) :=
      ⟨(integrable_indicator_iff measurableSet_Ioi).2 (exp_neg_integrableOn_Ioi 0 ha), by rw [integral_indicator measurableSet_Ioi, integral_exp_mul_Ioi (by linarith)]; /-> a : ℝ;  ha : 0 < a  ⊢ -rexp (-a * 0) / -a = 1 / a -/ simp⟩
    have I : HasI ((Set.Ioo (lo - δ) (hi + δ)).indicator fun _ => (1:ℝ)) (hi - lo + 2 * δ) :=
      ⟨(integrable_indicator_iff measurableSet_Ioo).2 (by simp), by rw [integral_indicator_const _ measurableSet_Ioo, Real.volume_real_Ioo_of_le (by linarith)]; simp; /-> ⊢ hi + δ - (lo - δ) = hi - lo + 2 * δ -/ ring⟩
    --> I : HasI ((Set.Ioo (lo - δ) (hi + δ)).indicator fun x => 1) (hi - lo + 2 * δ)
    refine (HasI.sum _ fun i _ => HasI.sum _ fun j _ => (E (add_pos (ok.aa i) (ok.aa j))).mul _).le (I.add ((E one_pos).mul _)) fun t => ?_
    --> t : ℝ
    --> ⊢ ∑ i ∈ range B.no, ∑ i_1 ∈ range B.no, p.coeff i * p.coeff i_1 * (Set.Ioi 0).indicator (fun t => rexp (-(B.aa i + B.aa i_1) * t)) t ≤ (Set.Ioo (lo - δ) (hi + δ)).indicator (fun x => 1) t + (4 * δ + 4 * δ ^ 2) * (Set.Ioi 0).indicator (fun t => rexp (-1 * t)) t
    by_cases ht : t ∈ Set.Ioi 0
    --> ht : t ∈ Set.Ioi 0
    · simp only [Set.indicator_of_mem ht, neg_one_mul]
      --> ⊢ ∑ x ∈ range B.no, ∑ x_1 ∈ range B.no, p.coeff x * p.coeff x_1 * rexp (-(B.aa x + B.aa x_1) * t) ≤ … + (4 * δ + 4 * δ ^ 2) * rexp (-t)
      refine le_of_eq_of_le (b := m t * m t) (by simp only [m, sum_mul_sum, neg_add, add_mul, exp_add]; sums) ?_
      --> ⊢ m t * m t ≤ (Set.Ioo (lo - δ) (hi + δ)).indicator (fun x => 1) t + (4 * δ + 4 * δ ^ 2) * rexp (-t)
      obtain ⟨a, b⟩ := near t (le_of_lt ht); obtain ⟨c, d⟩ := f2 t
      --> a : f t ≤ m t;  b : m t ≤ f t + 2 * δ * rexp (-t);  c : 0 ≤ f t;  d : f t ≤ 1
      have e1 : exp (-t) ≤ 1 := by simpa using le_of_lt ht
      have : f t * f t ≤ (Set.Ioo (lo - δ) (hi + δ)).indicator (fun _ => (1:ℝ)) t := by
        by_cases k : t ∈ Set.Ioo (lo - δ) (hi + δ)
        --> k : t ∈ Set.Ioo (lo - δ) (hi + δ)
        · rw [Set.indicator_of_mem k]; /-> ⊢ f t * f t ≤ 1 -/ nlinarith
        --> k : t ∉ Set.Ioo (lo - δ) (hi + δ)
        · rw [Set.indicator_of_notMem k, f0 k]; /-> ⊢ 0 t * 0 t ≤ 0 -/ simp
      --> this : f t * f t ≤ (Set.Ioo (lo - δ) (hi + δ)).indicator (fun x => 1) t
      linear_combination mul_self_le_mul_self (c.trans a) b + this + 4 * δ * exp (-t) * d + 4 * δ ^ 2 * exp (-t) * e1
    --> ht : t ∉ Set.Ioi 0
    · simpa [Set.indicator_of_notMem ht] using Set.indicator_nonneg (fun _ _ => zero_le_one) _
  let o (i n : ℕ) := p.coeff i * y n
  refine ⟨fun t => m t * m t, _, ok.small o, fun _ => mul_self_nonneg _, fun t a b c => ?_, fun σ =>
    ⟨_, (ok.rep (rho_int σ.test.1) (ok.orb o) o).congr rfl fun t a b => by simp only [Bas.hat, m, o]; sums, (ok.pauli o σ).trans ?_⟩⟩
  --> t : ℝ;  a : 0 ≤ t;  b : lo ≤ t;  c : t ≤ hi  ⊢ 1 ≤ (fun t => m t * m t) t
  · have := (near t a).1; rw [f1 ⟨b, c⟩] at this; /-> this : 1 t ≤ m t -/ exact one_le_mul_of_one_le_of_one_le this this
  --> σ : St
  --> ⊢ 2 * B.dotp o o * σ.L ^ 2 + σ.out (B.orb o) ≤ ((hi - lo) / (2 * π) * Y + ε) * σ.L ^ 2 + σ.out (B.orb o)
  · gcongr ?_ * _ + _
    --> ⊢ 2 * B.dotp o o ≤ (hi - lo) / (2 * π) * Y + ε
    rw [show 2 * B.dotp o o = (∑ i ∈ range B.no, ∑ j ∈ range B.no, p.coeff i * p.coeff j * (1 / (B.aa i + B.aa j))) * (Y / (2 * π)) by
      simp only [sum_mul, Bas.dotp, ← div_div]; simp only [hY, Bas.zdot, o, B]; sums]
    --> ⊢ (∑ i ∈ range B.no, ∑ j ∈ range B.no, p.coeff i * p.coeff j * (1 / (B.aa i + B.aa j))) * (Y / (2 * π)) ≤ (hi - lo) / (2 * π) * Y + ε
    linear_combination Y / (2 * π) * int + d1.le

end Film
end

/-! ## The certificate, and the bound that it gives for a Hamiltonian with bounded forces -/
noncomputable section
namespace Film
open MeasureTheory Real Finset Filter Topology

structure Cert extends Bas where
  (nb MX MV MJ MU Mo Q S : ℕ)
  (cX b0 mu Uout : ℝ)
  (bs ra rb hole dd U : ℕ → ℝ)
  (H0 H1 : ℕ → ℕ → ℝ)
  (V W Ka Kb Kc XJ XN JS SN : ℕ → ℕ → ℕ → ℝ)
  (o : ℕ → ℕ → ℕ → ℕ → ℝ)

theorem bf_sum {ι : Type*} (s : Finset ι) (a b : ℕ) (A : ι → ℕ → ℕ → ℝ) (x y : ℕ → ℝ) :
    bf a b (fun n m => ∑ c ∈ s, A c n m) x y = ∑ c ∈ s, bf a b (A c) x y := by simp only [bf, mul_sum, sum_mul, sum_comm (t := s)]
def sg (e : ℕ) : ℝ := 1 - 2 * e

namespace Cert
variable (C : Cert)
def bb (k j : ℕ) : ℝ := C.bs j + k * C.cX + C.b0
def wv (k : ℕ) : Waves := ⟨C.l, C.nb, C.bb k⟩
def zz (K : ℕ) (A : ℕ → ℕ → ℕ → ℝ) (j : ℕ) (z w : ℝ) (d e : ℕ) : ℝ := z2 C.l K K (fun m n => A j m n / (4 * π * C.bb 2 j)) d e z w
def pairf (K : ℕ) (A : ℕ → ℕ → ℕ → ℝ) (t z w : ℝ) : ℝ := ∑ j ∈ range C.nb, exp (-(1 / (4 * C.bb 2 j)) * t) * C.zz K A j z w 0 0
def pair3 (t z w : ℝ) : ℝ := ∑ j ∈ range C.nb, (C.wv 2).pair3 C.MJ C.Kc (1 / (4 * C.bb 2 j)) t z w (C.zz C.MV C.V j z w)
def vH (z : ℝ) : ℝ := ∑ j ∈ range C.nb, ∑ m ∈ range C.MX, ∑ n ∈ range C.MX, C.W j m n * (C.dd n * dc C.l 0 z m + C.dd m * dc C.l 0 z n)
/-- The potential outside the box, what is added to it inside, and what is left of the kinetic energy. -/
def vout (z : ℝ) : ℝ := C.Uout - C.mu - (C.wv 2).m1 C.MJ C.MJ C.Ka z - (C.wv 2).m3v C.MJ C.Kc z
def vin (z : ℝ) : ℝ := z1 C.l C.MU C.U 0 z - (C.wv 2).m3u C.MJ C.Kc z (z1 C.l C.MU C.U 1 z) (z1 C.l C.MU C.U 2 z) - C.pairf C.MX C.W 0 z z +
  C.vH z + 2 * (C.wv 2).m1 C.MX C.MJ C.XJ z
def kz (z : ℝ) : ℝ := 1 / 2 - (C.wv 2).m3z C.MJ C.Kc z
def kr (z : ℝ) : ℝ := 1 / 2 - (C.wv 2).m3r C.MJ C.Kc z
def vt (z : ℝ) : ℝ := C.vin z + C.vout z

def eX (j i : ℕ) : ℝ := pe (C.bb 1 j) (C.aa i)
def eS (j i : ℕ) : ℝ := pe (C.bb 0 j) (C.a2 i)
def Oz (s e i d v : ℕ) : ℝ := z1 C.l C.M (C.o s e i) d (zn C.l C.Q v)
def Xz (s j v : ℕ) : ℝ := z1 C.l C.MX (C.XN j · s) 0 (zn C.l C.Q v)
def Jz (s j d v : ℕ) : ℝ := z1 C.l C.MJ (C.JS j · s) d (zn C.l C.Q v)
def C0 (s e n j i : ℕ) : ℝ := 2 * pc (C.bb 1 j) (C.aa i) * ∑ v ∈ range C.Q, dct C.l C.Q v n *
  (C.Jz s j 1 v * C.Oz s e i 1 v + ((C.Jz s j 2 v + C.Jz s j 0 v / (C.aa i + C.bb 1 j)) / 2 - sg e * C.Xz s j v) * C.Oz s e i 0 v)
def C1 (s e n j i : ℕ) : ℝ := -2 * pc (C.bb 1 j) (C.aa i) * (C.aa i * (2 * C.bb 1 j + C.aa i) / (2 * (C.aa i + C.bb 1 j) ^ 2)) *
  ∑ v ∈ range C.Q, dct C.l C.Q v n * (C.Jz s j 0 v * C.Oz s e i 0 v)
def CS (s e r f j i : ℕ) : ℝ := -2 * sg e * C.SN j r s * pc (C.bb 0 j) (C.a2 i) * C.ovc (C.o r (1 - f)) (C.o s e) i
def cost (s e : ℕ) : ℝ := (2 * (C.ra s ^ 2 + C.rb s ^ 2) * (1 - 2 * C.hole s) + 2 * sg e * C.ra s * C.rb s) * C.dotp (C.o s e) (C.o s e) +
  6 * (C.ra s ^ 2 + C.rb s ^ 2) * |C.dotp (C.o s 0) (C.o s 1)|
def Oh (c : ℝ) (s e n : ℕ) : ℝ → ℝ := es 1 C.no (fun _ i => c * C.o s e i n) fun _ i => C.aa i
def Y (s e n : ℕ) (t : ℝ) : ℝ := ∑ f ∈ range 2, ∑ r ∈ range C.S, es C.nb (2 * C.no - 1) (C.CS s e r f) C.eS t * C.Oh 1 r f n t +
  es C.nb C.no (C.C0 s e n) C.eX t + t * es C.nb C.no (C.C1 s e n) C.eX t + C.Oh (-C.cost s e) s (1 - e) n t
/-- The one-body operator that the modes leave. -/
def FF (t : ℝ) (n m : ℕ) : ℝ := ∑ e ∈ range 2, ∑ s ∈ range C.S, C.Y s e n t * C.Oh 1 s (1 - e) m t
def const : ℝ := ∑ j ∈ range C.nb, ∑ m ∈ range C.MX, ∑ n ∈ range C.MX, C.W j m n * (C.dd m * C.dd n) +
  ∑ s ∈ range C.S, 8 * (C.ra s ^ 2 + C.rb s ^ 2) * C.hole s * (C.dotp (C.o s 0) (C.o s 0) * C.dotp (C.o s 1) (C.o s 1))

/-- The quadratic form in the densities, currents and fields, given their products. -/
def form (XX JJ XJ XN JS SN : Pl → ℕ → ℕ → ℝ) (E : Pl → ℕ → ℝ) (q : Pl) : ℝ :=
  (C.wv 2).Sg C.MX C.MX C.W XX q + 2 * (C.wv 2).Sg C.MJ C.MJ C.Kb JJ q + 2 * (C.wv 2).Sg C.MX C.MJ C.XJ XJ q +
    2 * ((C.wv 1).Sg C.MX C.S C.XN XN q + (C.wv 1).Sg C.MJ C.S C.JS JS q + (C.wv 0).Sg C.S C.S C.SN SN q) + ∑ s ∈ range C.S, gw C.b0 q * E q s

structure Sizes : Prop where
  ok : C.toBas.Ok
  cX : 0 ≤ C.cX
  b0 : 0 < C.b0
  bs : ∀ j < C.nb, 0 ≤ C.bs j
  deg : C.MX + C.Mo ≤ C.M + 1 ∧ C.MJ ≤ C.MX ∧ 0 < C.Mo ∧ C.Mo ≤ C.M ∧ C.M ≤ C.Q
  pad : ∀ s e i n, C.Mo ≤ n → C.o s e i n = 0
  modes : ∀ s < C.S, C.dotp (C.o s 0) (C.o s 1) ^ 2 < C.dotp (C.o s 0) (C.o s 0) * C.dotp (C.o s 1) (C.o s 1) ∧ 0 < C.dotp (C.o s 0) (C.o s 0) ∧ 0 < C.dotp (C.o s 1) (C.o s 1) ∧ 0 ≤ C.hole s ∧ C.hole s ≤ 1

structure Valid : Prop extends C.Sizes where
  K : ∀ q (x y : ℕ → ℝ), 0 ≤ (C.wv 2).Sg C.MJ C.MJ C.Ka (fun _ m n => x m * x n) q + 2 * (C.wv 2).Sg C.MJ C.MJ C.Kb (fun _ m n => x m * y n) q +
    (C.wv 2).Sg C.MJ C.MJ C.Kc (fun _ m n => y m * y n) q
  B : ∀ q (x j s a : ℕ → ℝ), 0 ≤ C.form (fun _ m n => x m * x n) (fun _ m n => j m * j n) (fun _ m n => x m * j n) (fun _ m n => x m * a n)
    (fun _ m n => j m * s n) (fun _ m n => s m * a n) (fun _ m => C.ra m ^ 2 * (s m * s m) + C.rb m ^ 2 * (a m * a m)) q
  pair : ∀ t z w, 0 ≤ t → 0 ≤ z → z ≤ C.l → 0 ≤ w → w ≤ C.l → C.pairf C.MX C.W t z w + C.pair3 t z w ≤ C.pairf C.MV C.V t z w
  low : ∀ z, 0 ≤ C.vout z ∧ 0 ≤ C.kz z ∧ 0 ≤ C.kr z
  H0 : ∀ f g : ℝ → ℝ, (∀ z, HasDerivAt f (g z) z) → Continuous g →
    bf C.M C.M C.H0 (mo C.l 0 f) (mo C.l 0 f) ≤ (∫ z in 0..C.l, C.kz z * g z ^ 2) + ∫ z in 0..C.l, C.vt z * f z ^ 2
  H1 : ∀ f : ℝ → ℝ, Continuous f → bf C.M C.M C.H1 (mo C.l 0 f) (mo C.l 0 f) ≤ ∫ z in 0..C.l, C.kr z * f z ^ 2

variable {C}
theorem Sizes.wv (h : C.Sizes) (k : ℕ) : (C.wv k).Ok :=
  ⟨h.ok.l, fun j hj => by have := h.bs j (mem_range.1 hj); have := h.cX; have := h.b0; change 0 < C.bb k j; unfold bb; /-> this✝¹ : 0 ≤ C.bs j;  this✝ : 0 ≤ C.cX;  this : 0 < C.b0  ⊢ 0 < C.bs j + ↑k * C.cX + C.b0 -/ positivity⟩

theorem Sizes.commutators (h : C.Sizes) {N : ℕ} {ψ : SM N} (c : Film.CS ψ) {w : ℕ → Pl → ℝ} (hw : ∀ m, Integrable (w m)) : ∃ v, HasI (fun q =>
    (C.wv 1).Sg C.MX C.S C.XN (fun q m s => both fun β => ∫ x, XV C.l ψ (w m) m q β x * ft (Nf (C.orb (C.o s 0)) (C.orb (C.o s 1)) ψ) q β x) q +
    (C.wv 1).Sg C.MJ C.S C.JS (fun q m s => both fun β => ∫ x, DD (Xw C.l q β m 0 0) ψ x * ft (Sf (C.orb (C.o s 0)) (C.orb (C.o s 1)) ψ) q β x) q +
    (C.wv 0).Sg C.S C.S C.SN (fun q m s => both fun β => ∫ x, ft (Sf (C.orb (C.o m 0)) (C.orb (C.o m 1)) ψ) q β x * ft (Nf (C.orb (C.o s 0)) (C.orb (C.o s 1)) ψ) q β x) q) v ∧
    Rep C.l C.M (rho ψ) (-2 * v + ∑ e ∈ range 2, ∑ s ∈ range C.S, -C.cost s e * GG (rho ψ) (C.orb (C.o s (1 - e))) (C.orb (C.o s (1 - e)))) C.FF := by
  have ok := h.ok; have deg := h.deg
  --> ok : C.Ok;  deg : C.MX + C.Mo ≤ C.M + 1 ∧ C.MJ ≤ C.MX ∧ 0 < C.Mo ∧ C.Mo ≤ C.M ∧ C.M ≤ C.Q
  have t (s e i d) : Trig C.l d (C.Mo - 1) (z1 C.l C.M (C.o s e i) d) := Trig.sum (range C.M) fun n _ => by
    --> s e i d n : ℕ;  x✝ : n ∈ range C.M  ⊢ Trig C.l d (C.Mo - 1) fun x => C.o s e i n * dc C.l d x n
    rcases le_or_gt C.Mo n with k | k
    --> k : C.Mo ≤ n
    · exact (Trig.base 0 0 (Nat.zero_le _)).congr (by simp [h.pad s e i n k])
    --> k : n < C.Mo
    · exact (Trig.dc (by omega)).smul _
  choose v1 i1 r1 using fun e => ok.cross c (h.wv 1) C.MX C.S C.XN (C.o · (1 - e)) (fun m s => ok.xA (C.o s e) m)
    fun s => ok.xI (Q := C.Q) (C.o s e) (h.wv 1) (C.XN · · s) (t s e) (by omega) (by omega)
  --> v1 : ℕ → ℝ
  --> i1 : ∀ (e : ℕ), HasI ((C.wv 1).Sg C.MX C.S C.XN fun q m s => GG (rho ψ) (C.xA (C.o s e) m q) (C.orb (C.o s (1 - e)))) (v1 e)
  --> r1 : ∀ (e : ℕ), Rep C.l C.M (rho ψ) (v1 e) fun t n m => ∑ s ∈ range C.S, es (C.wv 1).nb C.no (fun j i => pc ((C.wv 1).b j) (C.aa i) * ∑ v ∈ range C.Q, dct C.l C.Q v n * (z1 C.l C.MX (fun x2 => C.XN j x2 s) 0 (zn C.l C.Q v) * z1 C.l C.M (C.o s e i) 0 (zn C.l C.Q v))) (fun j i => pe ((C.wv 1).b j) (C.aa i)) t * C.hat (C.o s (1 - e)) m t
  choose v2 i2 r2 using fun e => ok.cross c (h.wv 1) C.MJ C.S C.JS (C.o · (1 - e)) (fun m s => ok.dA (C.o s e) m)
    fun s => ok.dI (Q := C.Q) (C.o s e) (h.wv 1) (C.JS · · s) (t s e) (by omega) (by omega)
  --> v2 : ℕ → ℝ
  --> i2 : ∀ (e : ℕ), HasI ((C.wv 1).Sg C.MJ C.S C.JS fun q m s => GG (rho ψ) (C.dA (C.o s e) m q) (C.orb (C.o s (1 - e)))) (v2 e)
  choose v3 i3 r3 using fun e f => ok.cross c (h.wv 0) C.S C.S C.SN (C.o · (1 - e)) (fun m s => ok.sA (C.o m f) (C.o m (1 - f)) (C.o s e))
    fun s => ok.sI (C.o s e) (h.wv 0) (C.SN · · s) (C.o · f) (C.o · (1 - f))
  --> v3 : ℕ → ℕ → ℝ
  --> i3 : ∀ (e f : ℕ), HasI ((C.wv 0).Sg C.S C.S C.SN fun q m s => GG (rho ψ) (C.sA (C.o m f) (C.o m (1 - f)) (C.o s e) q) (C.orb (C.o s (1 - e)))) (v3 e f)
  --> r3 : ∀ (e f : ℕ), Rep C.l C.M (rho ψ) (v3 e f) fun t n m => ∑ s ∈ range C.S, (∑ m ∈ range C.S, es (C.wv 0).nb (2 * C.no - 1) (fun j e_1 => C.SN j m s * pc ((C.wv 0).b j) (C.a2 e_1) * C.ovc (C.o m (1 - f)) (C.o s e) e_1) (fun j e => pe ((C.wv 0).b j) (C.a2 e)) t * C.hat (C.o m f) n t) * C.hat (C.o s (1 - e)) m t
  refine ⟨_, (HasI.sum (range 2) fun e _ => (((i1 e).mul (sg e)).add ((i2 e).mul (-1))).add ((HasI.sum (range 2) fun f _ => i3 e f).mul (sg e))).congr (fun q => ?_) rfl,
    (((Rep.sum (range 2) fun e _ => (((r1 e).mul (sg e)).add ((r2 e).mul (-1))).add ((Rep.sum (range 2) fun f _ => r3 e f).mul (sg e))).mul (-2)).add
      (Rep.sum _ fun e _ => Rep.sum _ fun s _ => (ok.rep (rho_int c) (ok.orb _) _).mul _)).congr rfl fun t n m => ?_⟩
  --> q : Pl
  --> ⊢ ∑ i ∈ range 2, (sg i * (C.wv 1).Sg C.MX C.S C.XN (fun q m s => GG (rho ψ) (C.xA (C.o s i) m q) (C.orb (C.o s (1 - i)))) q + -1 * (C.wv 1).Sg C.MJ C.S C.JS (fun q m s => GG (rho ψ) (C.dA (C.o s i) m q) (C.orb (C.o s (1 - i)))) q + sg i * ∑ i_1 ∈ range 2, (C.wv 0).Sg C.S C.S C.SN (fun q m s => GG (rho ψ) (C.sA (C.o m i_1) (C.o m (1 - i_1)) (C.o s i) q) (C.orb (C.o s (1 - i)))) q) = …
  · simp only [sum_add_distrib, ok.XN _ _ c (hw _), ok.DS _ _ c, ok.SN _ _ _ c]
    refine congrArg₂ _ (congrArg₂ _ ?_ ?_) ?_ <;>
      simp only [sum_range_succ, range_zero, sum_empty, zero_add, Nat.sub_zero, Nat.sub_self, sg, Nat.cast_zero, Nat.cast_one, Waves.Sg] <;> sums
  --> t : ℝ;  n m : ℕ  ⊢ (long)
  · rw [mul_sum, ← sum_add_distrib]; refine sum_congr rfl fun e _ => ?_
    --> e : ℕ;  x✝ : e ∈ range 2  ⊢ (long)
    rw [sum_comm (s := range 2), mul_sum, mul_sum, mul_sum, ← sum_add_distrib, ← sum_add_distrib, mul_sum, ← sum_add_distrib]; refine sum_congr rfl fun s _ => ?_
    --> s : ℕ;  x✝ : s ∈ range C.S  ⊢ (long)
    have O (c s e n) : C.Oh c s e n t = c * C.hat (C.o s e) n t := by simp only [Oh, es, sum_range_one, Bas.hat]; /-> ⊢ ∑ x ∈ range C.no, c * C.o s e x n * rexp (-C.aa x * t) = c * ∑ i ∈ range C.no, C.o s e i n * rexp (-C.aa i * t) -/ sums
    have fin {X D E F H K P U V : ℝ} (a : P = -2 * sg e * F) (b : U = 2 * D - 2 * sg e * X) (c : V = -2 * E) :
      -2 * (sg e * (X * H) + -1 * ((D - t * E) * H) + sg e * (F * H)) + -C.cost s e * (K * H) = (P + U + t * V + -C.cost s e * K) * (1 * H) := by subst a b c; /-> c : Film.CS ψ  ⊢ … = (-2 * sg e * F + (2 * D - 2 * sg e * X) + t * (-2 * E) + -C.cost s e * K) * (1 * H) -/ ring
    rw [← sum_mul]; simp only [Y, O]; refine fin ?_ ?_ ?_
    --> ⊢ ∑ x ∈ range 2, ∑ x_1 ∈ range C.S, es C.nb (2 * C.no - 1) (C.CS s e x_1 x) C.eS t * (1 * C.hat (C.o x_1 x) n t) = -2 * sg e * ∑ i ∈ range 2, ∑ m ∈ range C.S, es (C.wv 0).nb (2 * C.no - 1) (fun j e_1 => C.SN j m s * pc ((C.wv 0).b j) (C.a2 e_1) * C.ovc (C.o m (1 - i)) (C.o s e) e_1) (fun j e => pe ((C.wv 0).b j) (C.a2 e)) t * C.hat (C.o m i) n t
    · simp only [one_mul, es, CS, eS, Cert.wv]; sums
    · simp only [es, C0, eX, Cert.wv, Oz, Jz, Xz]; sums
    --> ⊢ es C.nb C.no (C.C1 s e n) C.eX t = -2 * es (C.wv 1).nb C.no (fun j i => pc ((C.wv 1).b j) (C.aa i) * (C.aa i * (2 * (C.wv 1).b j + C.aa i) / (2 * (C.aa i + (C.wv 1).b j) ^ 2)) * ∑ v ∈ range C.Q, dct C.l C.Q v n * (z1 C.l C.MJ (fun x2 => C.JS j x2 s) 0 (zn C.l C.Q v) * z1 C.l C.M (C.o s e i) 0 (zn C.l C.Q v))) (fun j i => pe ((C.wv 1).b j) (C.aa i)) t
    · simp only [es, C1, eX, Cert.wv, Oz, Jz]; sums

/-- The uncertainty principle for the densities, currents and fields, summed over wave vectors. -/
theorem Valid.fluct (h : C.Valid) : ∃ err, Small err ∧ ∀ (σ : St) F v, HasI F v → (∀ q, 2 * (C.wv 2).Sg C.MJ C.MJ C.Kb (second C.l σ.ψ) q ≤ F q) →
    ∃ e w, Rep C.l C.M (rho σ.ψ) e C.FF ∧ e ≤ v + w + C.const * σ.L ^ 2 + err σ ∧ HasI (fun x => ∑ i,
      (∑ j, box C.l (x i 2) * box C.l (x j 2) * C.pairf C.MX C.W (sq2 (pl (x i) - pl (x j))) (x i 2) (x j 2) - box C.l (x i 2) * C.vH (x i 2) -
        2 * box C.l (x i 2) * (C.wv 2).m1 C.MX C.MJ C.XJ (x i 2)) * (σ.ψ x * σ.ψ x)) w := by
  have ok := h.ok; have sk := h.wv 2
  --> ok : C.Ok;  sk : (C.wv 2).Ok
  have md (s) (hs : s ∈ range C.S) := h.modes s (mem_range.1 hs)
  --> md : ∀ s ∈ range C.S, C.dotp (C.o s 0) (C.o s 1) ^ 2 < C.dotp (C.o s 0) (C.o s 0) * C.dotp (C.o s 1) (C.o s 1) ∧ 0 < C.dotp (C.o s 0) (C.o s 0) ∧ 0 < C.dotp (C.o s 1) (C.o s 1) ∧ 0 ≤ C.hole s ∧ C.hole s ≤ 1
  refine ⟨_, (Small.sum (range C.nb) fun j hj => Small.sum (range C.MX) fun m _ => Small.sum (range C.MX) fun n _ =>
    ((Small.lk (sb_pos (sk.b j hj))).mul (c := |C.dd n| + |C.dd m| + |C.dd m * C.dd n|) (by positivity)).mul (abs_nonneg (C.W j m n))).add
    (Small.sum (range C.S) fun s hs => (((ok.small (C.o s 1)).mul (md s hs).2.1.le).add ((ok.small (C.o s 0)).mul (md s hs).2.2.1.le)).mul
      (c := 4 * (C.ra s ^ 2 + C.rb s ^ 2) * C.hole s) (by have := (md s hs).2.2.2.1; positivity)), fun σ F v iF hF => ?_⟩
  --> σ : St;  F : Pl → ℝ;  v : ℝ;  iF : HasI F v
  --> hF : ∀ (q : Pl), 2 * (C.wv 2).Sg C.MJ C.MJ C.Kb (second C.l σ.ψ) q ≤ F q
  --> ⊢ ∃ e w, Rep C.l C.M (rho σ.ψ) e C.FF ∧ e ≤ v + w + C.const * σ.L ^ 2 + (∑ i ∈ range C.nb, ∑ i_1 ∈ range C.MX, ∑ i_2 ∈ range C.MX, |C.W i i_1 i_2| * ((|C.dd i_2| + |C.dd i_1| + |C.dd i_1 * C.dd i_2|) * σ.Lk (sb ((C.wv 2).b i))) + ∑ i ∈ range C.S, 4 * (C.ra i ^ 2 + C.rb i ^ 2) * C.hole i * (C.dotp (C.o i 0) (C.o i 0) * σ.out (C.orb (C.o i 1)) + C.dotp (C.o i 1) (C.o i 1) * σ.out (C.orb (C.o i 0)))) ∧ …
  have c := σ.test.1; have fl := flow (N := σ.N) ok.l
  --> c : Film.CS σ.ψ;  fl : ∀ (q : Pl) (β : ℝ) (m : ℕ), Flow (Xw C.l q β m 0 0) C.l
  obtain ⟨v1, i1, rep⟩ := h.commutators c fun m => ((sqr_bi σ.pos).mul (C.dd m)).2
  --> v1 : ℝ
  --> rep : Rep C.l C.M (rho σ.ψ) (-2 * v1 + ∑ e ∈ range 2, ∑ s ∈ range C.S, -C.cost s e * GG (rho σ.ψ) (C.orb (C.o s (1 - e))) (C.orb (C.o s (1 - e)))) C.FF
  choose! v2 w2 i2 k2 l2 using fun j hj m n => hartree σ C.l (sk.b j hj) m n (C.dd m) (C.dd n)
  --> v2 w2 : ℕ → ℕ → ℕ → ℝ
  --> i2 : ∀ j ∈ range (C.wv 2).nb, ∀ (m n : ℕ), HasI (fun q => gw ((C.wv 2).b j) q * both fun β => ∫ (x : Cf σ.N), XV C.l σ.ψ (fun R => C.dd m * sqr σ.L R) m q β x * XV C.l σ.ψ (fun R => C.dd n * sqr σ.L R) n q β x) (v2 j m n)
  --> k2 : ∀ j ∈ range (C.wv 2).nb, ∀ (m n : ℕ), HasI (fun x => (∑ i, ∑ j_1, en C.l m ((x i).ofLp 2) * en C.l n ((x j_1).ofLp 2) * G ((C.wv 2).b j) (pl (x i) - pl (x j_1)) - ∑ i, (C.dd n * en C.l m ((x i).ofLp 2) + C.dd m * en C.l n ((x i).ofLp 2))) * (σ.ψ.ev x * σ.ψ.ev x)) (w2 j m n)
  --> l2 : ∀ j ∈ range (C.wv 2).nb, ∀ (m n : ℕ), |v2 j m n - w2 j m n - C.dd m * C.dd n * σ.L ^ 2| ≤ (|C.dd n| + |C.dd m| + |C.dd m * C.dd n|) * σ.Lk (sb ((C.wv 2).b j))
  choose! v3 i3 l3 using fun s hs => ok.mode (C.o s 0) (C.o s 1) σ h.b0 (md s hs).2.1 (md s hs).1 (md s hs).2.2.2.1 (md s hs).2.2.2.2 (C.ra s) (C.rb s)
  --> v3 : ℕ → ℝ
  --> i3 : ∀ s ∈ range C.S, HasI (fun q => gw C.b0 q * both fun β => (C.ra s ^ 2 * ∫ (x : Cf σ.N), ft (Sf (C.orb (C.o s 0)) (C.orb (C.o s 1)) σ.ψ) q β x * ft (Sf (C.orb (C.o s 0)) (C.orb (C.o s 1)) σ.ψ) q β x) + C.rb s ^ 2 * ∫ (x : Cf σ.N), ft (Nf (C.orb (C.o s 0)) (C.orb (C.o s 1)) σ.ψ) q β x * ft (Nf (C.orb (C.o s 0)) (C.orb (C.o s 1)) σ.ψ) q β x) (v3 s)
  obtain ⟨v4, i4, k4⟩ := Waves.m1_red C.MX C.MJ C.XJ sk c (fun i => (Wall.box ok.l i).bm)
    (F := fun β q m n => -∫ x, XV C.l σ.ψ (fun R => C.dd m * sqr σ.L R) m q β x * DD (Xw C.l q β n 0 0) σ.ψ x) fun β q m n =>
    (ip_XD ok.l (fl q β m) (fl q β n) c).congr (fun _ => rfl) (congrArg _ (((hasI ((XV_bi0 c C.l m q β).1.int (c.DD (Xw C.l q β n 0 0)).bi.2)).sub
      (((fl q β n).null σ.ψ (Wall.one _) c).mul ((∫ R, C.dd m * sqr σ.L R * cos (dot q R - β)) / 2))).congr (fun x => by simp only [XV]; ring) (by ring)).2.symm)
  --> v4 : ℝ
  --> i4 : HasI ((C.wv 2).Sg C.MX C.MJ C.XJ fun q m n => both fun x => -∫ (x_1 : Cf σ.N), XV C.l σ.ψ (fun R => C.dd m * sqr σ.L R) m q x x_1 * (DD (Xw C.l q x n 0 0) σ.ψ).ev x_1) v4
  --> k4 : HasI (fun x => ∑ i, box C.l ((x i).ofLp 2) * (C.wv 2).m1 C.MX C.MJ C.XJ ((x i).ofLp 2) * (σ.ψ.ev x * σ.ψ.ev x)) v4
  have tot := (((((HasI.sum (range C.nb) fun j hj => HasI.sum (range C.MX) fun m _ => HasI.sum (range C.MX) fun n _ => (i2 j hj m n).mul (C.W j m n)).add iF).add
    (i4.mul (-2))).add (i1.mul 2)).add (HasI.sum _ i3)).nonneg fun q => by
    --> q : Pl  ⊢ (long)
    have P (S : Waves) (M M' A) {f g : ℕ → Cf σ.N → ℝ} (a : ∀ m, BI (f m)) (b : ∀ m, BI (g m)) :
        HasI (fun x => S.Sg M M' A (fun _ m n => f m x * g n x) q) (S.Sg M M' A (fun _ m n => ∫ x, f m x * g n x) q) :=
      HasI.sum _ fun j _ => HasI.sum _ fun m _ => HasI.sum _ fun n _ => ((hasI ((a m).1.int (b n).2)).mul _).mul _
    --> P : ∀ (S : Waves) (M M' : ℕ) (A : ℕ → ℕ → ℕ → ℝ) {f g : ℕ → Cf σ.N → ℝ}, (∀ (m : ℕ), BI (f m)) → (∀ (m : ℕ), BI (g m)) → HasI (fun x => S.Sg M M' A (fun x_1 m n => f m x * g n x) q) (S.Sg M M' A (fun x m n => ∫ (x : Cf σ.N), f m x * g n x) q)
    --> ⊢ (long)
    have bx (β m) := XV_bi c C.l (fun R => C.dd m * sqr σ.L R) m q β
    --> bx : ∀ (β : ℝ) (m : ℕ), BI (XV C.l σ.ψ (fun R => C.dd m * sqr σ.L R) m q β)  ⊢ (long)
    have bj (β m) := (c.DD (Xw C.l q β m 0 0)).bi
    --> bj : ∀ (β : ℝ) (m : ℕ), BI (DD (Xw C.l q β m 0 0) σ.ψ).ev  ⊢ (long)
    have bs (β s) := (Fld.S (ok.dom (C.o s 0)) (ok.dom (C.o s 1)) c).ft q β
    --> bs : ∀ (β : ℝ) (s : ℕ), BI (ft (Sf (C.orb (C.o s 0)) (C.orb (C.o s 1)) σ.ψ) q β)  ⊢ (long)
    have ba (β s) := (Fld.A (ok.dom (C.o s 0)) (ok.dom (C.o s 1)) c).ft q β
    --> ba : ∀ (β : ℝ) (s : ℕ), BI (ft (Nf (C.orb (C.o s 0)) (C.orb (C.o s 1)) σ.ψ) q β)  ⊢ (long)
    have key (β) := (((((P _ _ _ _ (bx β) (bx β)).add ((P _ _ _ _ (bj β) (bj β)).mul 2)).add ((P _ _ _ _ (bx β) (bj β)).mul 2)).add
      ((((P _ _ _ _ (bx β) (ba β)).add (P _ _ _ _ (bj β) (bs β))).add (P _ _ _ _ (bs β) (ba β))).mul 2)).add (HasI.sum (range C.S) fun s _ =>
        (((hasI ((bs β s).1.int (bs β s).2)).mul (C.ra s ^ 2)).add ((hasI ((ba β s).1.int (ba β s).2)).mul (C.rb s ^ 2))).mul (gw C.b0 q))).nonneg fun x => h.B q _ _ _ _
    have split (S : Waves) (M M' A) (F : Pl → ℕ → ℕ → ℝ → ℝ) : S.Sg M M' A (fun q m n => both (F q m n)) q =
      S.Sg M M' A (fun _ m n => F q m n 0) q + S.Sg M M' A (fun _ m n => F q m n (π / 2)) q := by unfold Waves.Sg both; /-> ⊢ ∑ j ∈ range S.nb, ∑ m ∈ range M, ∑ n ∈ range M', A j m n * (gw (S.b j) q * (fun q m n => F q m n 0 + F q m n (π / 2)) q m n) = ∑ j ∈ range S.nb, ∑ m ∈ range M, ∑ n ∈ range M', A j m n * (gw (S.b j) q * (fun x m n => F q m n 0) q m n) + ∑ j ∈ range S.nb, ∑ m ∈ range M, ∑ n ∈ range M', A j m n * (gw (S.b j) q * (fun x m n => F q m n (π / 2)) q m n) -/ sums
    --> split : ∀ (S : Waves) (M M' : ℕ) (A : ℕ → ℕ → ℕ → ℝ) (F : Pl → ℕ → ℕ → ℝ → ℝ), S.Sg M M' A (fun q m n => both (F q m n)) q = S.Sg M M' A (fun x m n => F q m n 0) q + S.Sg M M' A (fun x m n => F q m n (π / 2)) q
    --> ⊢ (long)
    have neg (S : Waves) (M M' A) (F : Pl → ℕ → ℕ → ℝ) : S.Sg M M' A (fun q m n => -F q m n) q = -S.Sg M M' A (fun _ => F q) q := by unfold Waves.Sg; /-> ⊢ ∑ j ∈ range S.nb, ∑ m ∈ range M, ∑ n ∈ range M', A j m n * (gw (S.b j) q * (fun q m n => -F q m n) q m n) = -∑ j ∈ range S.nb, ∑ m ∈ range M, ∑ n ∈ range M', A j m n * (gw (S.b j) q * (fun x => F q) q m n) -/ sums
    --> neg : ∀ (S : Waves) (M M' : ℕ) (A : ℕ → ℕ → ℕ → ℝ) (F : Pl → ℕ → ℕ → ℝ), S.Sg M M' A (fun q m n => -F q m n) q = -S.Sg M M' A (fun x => F q) q
    --> ⊢ (long)
    have := hF q; unfold second at this; simp only [split, neg, ip] at this ⊢
    --> this : 2 * ((C.wv 2).Sg C.MJ C.MJ C.Kb (fun x m n => ∫ (x : Cf σ.N), (DD (Xw C.l q 0 m 0 0) σ.ψ).ev x * (DD (Xw C.l q 0 n 0 0) σ.ψ).ev x) q + (C.wv 2).Sg C.MJ C.MJ C.Kb (fun x m n => ∫ (x : Cf σ.N), (DD (Xw C.l q (π / 2) m 0 0) σ.ψ).ev x * (DD (Xw C.l q (π / 2) n 0 0) σ.ψ).ev x) q) ≤ F q
    --> ⊢ (long)
    rw [show ∀ F : ℕ → ℕ → ℝ → ℝ, ∑ j ∈ range C.nb, ∑ m ∈ range C.MX, ∑ n ∈ range C.MX, C.W j m n * (gw ((C.wv 2).b j) q * both (F m n)) = _ from
      fun F => split (C.wv 2) C.MX C.MX C.W fun _ => F]
    simp only [both, mul_add (gw _ _) (_ + _) (_ + _), sum_add_distrib]; linarith [key 0, key (π / 2)]
  --> tot : 0 ≤ ∑ i ∈ range C.nb, ∑ i_1 ∈ range C.MX, ∑ i_2 ∈ range C.MX, C.W i i_1 i_2 * v2 i i_1 i_2 + v + -2 * v4 + 2 * v1 + ∑ i ∈ range C.S, v3 i
  have k2 := HasI.sum (range C.nb) fun j hj => HasI.sum (range C.MX) fun m _ => HasI.sum (range C.MX) fun n _ => (k2 j hj m n).mul (C.W j m n)
  --> k2 : HasI (fun x => ∑ i ∈ range C.nb, ∑ i_1 ∈ range C.MX, ∑ i_2 ∈ range C.MX, C.W i i_1 i_2 * ((∑ i_3, ∑ j, en C.l i_1 ((x i_3).ofLp 2) * en C.l i_2 ((x j).ofLp 2) * G ((C.wv 2).b i) (pl (x i_3) - pl (x j)) - ∑ i, (C.dd i_2 * en C.l i_1 ((x i).ofLp 2) + C.dd i_1 * en C.l i_2 ((x i).ofLp 2))) * (σ.ψ.ev x * σ.ψ.ev x))) (∑ i ∈ range C.nb, ∑ i_1 ∈ range C.MX, ∑ i_2 ∈ range C.MX, C.W i i_1 i_2 * w2 i i_1 i_2)
  refine ⟨_, _, rep, ?_, (k2.sub (k4.mul 2)).congr (fun x => ?_) rfl⟩
  --> ⊢ -2 * v1 + ∑ e ∈ range 2, ∑ s ∈ range C.S, -C.cost s e * GG (rho σ.ψ) (C.orb (C.o s (1 - e))) (C.orb (C.o s (1 - e))) ≤ v + (∑ i ∈ range C.nb, ∑ i_1 ∈ range C.MX, ∑ i_2 ∈ range C.MX, C.W i i_1 i_2 * w2 i i_1 i_2 - 2 * v4) + C.const * σ.L ^ 2 + …
  · have a := le_of_abs_le (abs_sum_le (s := range C.nb) fun j hj => abs_sum_le (s := range C.MX) fun m _ => abs_sum_le (s := range C.MX) fun n _ => abs_mul_le (le_refl |C.W j m n|) (l2 j hj m n))
    --> a : ∑ i ∈ range C.nb, ∑ i_1 ∈ range C.MX, ∑ i_2 ∈ range C.MX, C.W i i_1 i_2 * (v2 i i_1 i_2 - w2 i i_1 i_2 - C.dd i_1 * C.dd i_2 * σ.L ^ 2) ≤ ∑ i ∈ range C.nb, ∑ i_1 ∈ range C.MX, ∑ i_2 ∈ range C.MX, |C.W i i_1 i_2| * ((|C.dd i_2| + |C.dd i_1| + |C.dd i_1 * C.dd i_2|) * σ.Lk (sb ((C.wv 2).b i)))
    have b := sum_le_sum l3
    conv_lhs at a => simp only [mul_sub, sum_sub_distrib, ← mul_assoc _ _ (σ.L ^ 2), ← sum_mul]
    --> a : ∑ x ∈ range C.nb, ∑ x_1 ∈ range C.MX, ∑ x_2 ∈ range C.MX, C.W x x_1 x_2 * v2 x x_1 x_2 - ∑ x ∈ range C.nb, ∑ x_1 ∈ range C.MX, ∑ x_2 ∈ range C.MX, C.W x x_1 x_2 * w2 x x_1 x_2 - (∑ i ∈ range C.nb, ∑ i_1 ∈ range C.MX, ∑ i_2 ∈ range C.MX, C.W i i_1 i_2 * (C.dd i_1 * C.dd i_2)) * σ.L ^ 2 ≤ …
    rw [sum_add_distrib, sum_add_distrib, ← sum_mul] at b
    have e : ∑ e ∈ range 2, ∑ s ∈ range C.S, -C.cost s e * GG (rho σ.ψ) (C.orb (C.o s (1 - e))) (C.orb (C.o s (1 - e))) = -∑ s ∈ range C.S,
        (((2 * (C.ra s ^ 2 + C.rb s ^ 2) * (1 - 2 * C.hole s) + 2 * C.ra s * C.rb s) * C.dotp (C.o s 0) (C.o s 0) + 6 * (C.ra s ^ 2 + C.rb s ^ 2) * |C.dotp (C.o s 0) (C.o s 1)|) * GG (rho σ.ψ) (C.orb (C.o s 1)) (C.orb (C.o s 1)) +
        ((2 * (C.ra s ^ 2 + C.rb s ^ 2) * (1 - 2 * C.hole s) - 2 * C.ra s * C.rb s) * C.dotp (C.o s 1) (C.o s 1) + 6 * (C.ra s ^ 2 + C.rb s ^ 2) * |C.dotp (C.o s 0) (C.o s 1)|) * GG (rho σ.ψ) (C.orb (C.o s 0)) (C.orb (C.o s 0))) := by
      simp only [sum_range_succ, range_zero, sum_empty, zero_add, Nat.sub_zero, Nat.sub_self, sg, Nat.cast_zero, Nat.cast_one, cost]; sums
    rw [e, const]; linarith
  --> x : Cf σ.N  ⊢ (long)
  · simp only [sub_mul, sum_sub_distrib, mul_sub]; refine congrArg₂ _ (congrArg₂ _ ?_ ?_) (by sums) <;>
      simp only [mul_sum, sum_mul, sum_comm (s := range _) (t := (univ : Finset (Fin σ.N)))] <;> simp only [pairf, zz, z2_eq, vH, en, dc_zero, G, Cert.wv] <;> sums

def EfJ (s L : ℝ) : Jet := ⟨fun d => iteratedDeriv d (Ef s L), fun d x => by
  --> ⊢ HasDerivAt (iteratedDeriv d (Ef s L)) (iteratedDeriv (d + 1) (Ef s L) x) x
  have e : ContDiff ℝ (⊤ : ℕ∞) erf := contDiff_infty_iff_deriv.2 ⟨fun x => (erf_deriv x).differentiableAt, by rw [funext fun x => (erf_deriv x).deriv]; /-> ⊢ ContDiff ℝ ↑⊤ fun x => 2 / √π * rexp (-x ^ 2) -/ fun_prop⟩
  rw [iteratedDeriv_succ]
  --> ⊢ HasDerivAt (iteratedDeriv d (Ef s L)) (deriv (iteratedDeriv d (Ef s L)) x) x
  exact ((by unfold Ef; fun_prop : ContDiff ℝ (⊤ : ℕ∞) (Ef s L)).differentiable_iteratedDeriv d (by exact_mod_cast ENat.coe_lt_top d) x).hasDerivAt⟩
theorem EfJ_two (s L x : ℝ) : |(EfJ s L).f 2 x| ≤ s ^ 2 / √π * (1 + 1) := by
  have a (x) := (hasDerivAt_id' x).const_mul s; have b (x) := ((hasDerivAt_id' x).const_sub L).const_mul s
  --> a : ∀ (x : ℝ), HasDerivAt (fun y => s * y) (s * 1) x
  --> b : ∀ (x : ℝ), HasDerivAt (fun y => s * (L - y)) (s * -1) x
  have D (x : ℝ) : HasDerivAt (Ef s L) _ x := ((erf_comp (a x)).fun_add (erf_comp (b x))).div_const 2
  --> D : ∀ (x : ℝ), HasDerivAt (Ef s L) ((2 / √π * rexp (-(s * x) ^ 2) * (s * 1) + 2 / √π * rexp (-(s * (L - x)) ^ 2) * (s * -1)) / 2) x
  have k (y : ℝ) : |-2 * y * exp (-y ^ 2)| ≤ 1 := by
    rw [abs_mul, abs_exp, exp_neg, mul_inv_le_iff₀ (exp_pos _), abs_le]; /-> ⊢ -(1 * rexp (y ^ 2)) ≤ -2 * y ∧ -2 * y ≤ 1 * rexp (y ^ 2) -/ constructor <;> linarith [add_one_le_exp (y ^ 2), sq_nonneg (y - 1), sq_nonneg (y + 1)]
  simp only [EfJ, iteratedDeriv_succ, iteratedDeriv_zero]
  --> ⊢ |deriv (deriv (Ef s L)) x| ≤ s ^ 2 / √π * (1 + 1)
  rw [funext fun x => (D x).deriv, (((((gauss_comp (a x)).const_mul _).mul_const _).fun_add (((gauss_comp (b x)).const_mul _).mul_const _)).div_const 2).deriv]
  --> ⊢ |(2 / √π * (-2 * (s * x) * (s * 1) * rexp (-(s * x) ^ 2)) * (s * 1) + 2 / √π * (-2 * (s * (L - x)) * (s * -1) * rexp (-(s * (L - x)) ^ 2)) * (s * -1)) / 2| ≤ s ^ 2 / √π * (1 + 1)
  exact le_of_eq_of_le (by congr 1; ring) (abs_mul_le (abs_of_nonneg (by positivity : 0 ≤ s ^ 2 / √π)).le (abs_add_le' (k (s * x)) (k (s * (L - x)))))

variable (C) in
/-- The bounded potential whose ground state is used. Its last term is a wide, flat well over the film. -/
def soft {N : ℕ} (K s L : ℝ) (x : Cf N) : ℝ := ∑ i, (∑ j ∈ univ.erase i, box C.l (x i 2) * box C.l (x j 2) * C.pairf C.MV C.V (sq2 (pl (x i) - pl (x j))) (x i 2) (x j 2) +
  box C.l (x i 2) * z1 C.l C.MU C.U 0 (x i 2) + -K * (Ef s L (x i 0) * Ef s L (x i 1)))

theorem trig_zc (S : Waves) (M M' c p d e) {O D : ℕ} (h : (d + e) % 2 = O % 2) (k : M - 1 + (M' - 1) ≤ D) : Trig S.l O D (S.zc M M' c p d e) :=
  Trig.sum (range S.nb) fun j _ => (Trig.sum (range M) fun m hm =>
    (Trig.z1 M' (c j m) e).mul (O := O) (D := D) (Trig.dc (l := S.l) (o := d) (le_refl m)) (by omega) (by have := mem_range.1 hm; omega)).smul (mom (S.b j) p)
macro "trig_zc" k:term : tactic => `(tactic| repeat' first
  | with_reducible exact Trig.const _ | with_reducible apply Trig.add | with_reducible apply Trig.sub | with_reducible apply Trig.div | with_reducible apply Trig.smul
  | exact trig_zc (Cert.wv _ 2) _ _ _ _ _ _ rfl $k)
theorem trig_kz {D : ℕ} (k : C.MJ - 1 + (C.MJ - 1) ≤ D) : Trig C.l 0 D C.kz := by unfold kz Waves.m3z; /-> ⊢ Trig C.l 0 D fun z => 1 / 2 - ((C.wv 2).zc C.MJ C.MJ C.Kc 1 1 1 z + (C.wv 2).zc C.MJ C.MJ C.Kc 0 2 2 z - ((C.wv 2).zc C.MJ C.MJ C.Kc 1 0 2 z + (C.wv 2).zc C.MJ C.MJ C.Kc 0 1 3 z) / 2) -/ trig_zc k
theorem trig_kr {D : ℕ} (k : C.MJ - 1 + (C.MJ - 1) ≤ D) : Trig C.l 0 D C.kr := by unfold kr Waves.m3r; /-> ⊢ Trig C.l 0 D fun z => 1 / 2 - 3 / 4 * ((C.wv 2).zc C.MJ C.MJ C.Kc 2 0 0 z + (C.wv 2).zc C.MJ C.MJ C.Kc 1 1 1 z) -/ trig_zc k
theorem trig_vout {D : ℕ} (k : C.MJ - 1 + (C.MJ - 1) ≤ D) : Trig C.l 0 D C.vout := by unfold vout Waves.m1 Waves.m3v; /-> ⊢ Trig C.l 0 D fun z => C.Uout - C.mu - ((C.wv 2).zc C.MJ C.MJ C.Ka 1 0 0 z + (C.wv 2).zc C.MJ C.MJ C.Ka 0 1 1 z) / 2 - ((C.wv 2).zc C.MJ C.MJ C.Kc 0 1 5 z - 2 * (C.wv 2).zc C.MJ C.MJ C.Kc 0 4 2 z - 2 * (C.wv 2).zc C.MJ C.MJ C.Kc 0 3 3 z + (C.wv 2).zc C.MJ C.MJ C.Kc 1 0 4 z - 2 * (C.wv 2).zc C.MJ C.MJ C.Kc 1 3 1 z + 3 * (C.wv 2).zc C.MJ C.MJ C.Kc 2 1 1 z + (C.wv 2).zc C.MJ C.MJ C.Kc 3 0 0 z) / 8 -/ trig_zc k

theorem trig_m3u {D : ℕ} (k : C.MJ - 1 + (C.MJ - 1) + (C.MU - 1) ≤ D) : Trig C.l 0 D fun z => (C.wv 2).m3u C.MJ C.Kc z (z1 C.l C.MU C.U 1 z) (z1 C.l C.MU C.U 2 z) :=
  ((((trig_zc (C.wv 2) _ _ _ 1 0 1 (O := 1) rfl le_rfl).add (trig_zc (C.wv 2) _ _ _ 0 1 2 rfl le_rfl)).mul (O := 0) (Trig.z1 C.MU C.U 1) rfl k).add
    ((trig_zc (C.wv 2) _ _ _ 0 1 1 (O := 0) rfl le_rfl).mul (O := 0) (Trig.z1 C.MU C.U 2) rfl k)).div 2
theorem trig_vt {D : ℕ} (a : 2 * C.MJ + C.MU ≤ D) (b : 2 * C.MX ≤ D) : Trig C.l 0 D C.vt :=
  ((((((Trig.z1 C.MU C.U 0).mono rfl (by omega)).sub (trig_m3u (by omega))).sub (Trig.sum _ fun j _ => (Trig.z2d C.MX C.MX _ 0 0 rfl (by omega)).smul _)).add
    (Trig.sum _ fun j _ => Trig.sum (range C.MX) fun m hm => Trig.sum (range C.MX) fun n hn =>
      (((Trig.dc (n := m) (by have := mem_range.1 hm; omega)).smul _).add ((Trig.dc (n := n) (by have := mem_range.1 hn; omega)).smul _)).smul _)).add
    ((((trig_zc (C.wv 2) C.MX C.MJ _ 1 0 0 (O := 0) rfl (by omega)).add (trig_zc (C.wv 2) C.MX C.MJ _ 0 1 1 (O := 0) rfl (by omega))).div 2).smul 2)).add (trig_vout (by omega))

theorem Valid.core (h : C.Valid) {ι : Type*} (cells : Finset ι) (R : ℕ) (lo hi : ι → ℝ) (y : ι → ℕ → ℕ → ℝ) (le : ∀ c ∈ cells, lo c ≤ hi c)
    (pos : ∀ t, 0 ≤ t → (Psd C.M fun n m => C.FF t n m + t * C.H1 n m + C.H0 n m) ∨ ∃ c ∈ cells, lo c ≤ t ∧ t ≤ hi c ∧
      Psd C.M fun n m => C.FF t n m + t * C.H1 n m + (C.H0 n m + ∑ r ∈ range R, y c r n * y c r m)) {ε : ℝ} (he : 0 < ε) :
    ∃ K s, 0 ≤ K ∧ 0 < s ∧ ∀ r, 0 < r → r ≤ s → ∀ σ : St, BM (C.soft (N := σ.N) K r σ.L) ∧ σ.N * (C.mu - C.Uout - K - ε) -
      (C.const + ∑ c ∈ cells, ∑ r ∈ range R, (hi c - lo c) / (2 * π) * (∑ n ∈ range C.M, y c r n ^ 2 / wn C.l n) + ε + K * (1 - av (r * σ.L) ^ 2)) * σ.L ^ 2 ≤
      Qf (C.soft K r σ.L) σ.ψ σ.ψ := by
  have sk := h.wv 2; have hl := h.ok.l; have deg := h.deg
  --> sk : (C.wv 2).Ok;  hl : 0 < C.l
  --> deg : C.MX + C.Mo ≤ C.M + 1 ∧ C.MJ ≤ C.MX ∧ 0 < C.Mo ∧ C.Mo ≤ C.M ∧ C.M ≤ C.Q
  obtain ⟨err, sm, fl⟩ := h.fluct
  --> err : St → ℝ;  sm : Small err
  obtain ⟨δ, d0, d1⟩ := exists_pos_mul_lt he (#cells * R)
  --> δ : ℝ;  d0 : 0 < δ;  d1 : ↑(#cells) * ↑R * δ < ε
  choose! g er sm' g0 g1 pv rep bd using fun c hc r => ring_pauli hl C.M (y c r) (le c hc) d0
  --> g : ι → ℕ → ℝ → ℝ;  er : ι → ℕ → St → ℝ;  sm' : ∀ c ∈ cells, ∀ (r : ℕ), Small (er c r)
  --> g0 : ∀ c ∈ cells, ∀ (r : ℕ) (t : ℝ), 0 ≤ g c r t
  --> g1 : ∀ c ∈ cells, ∀ (r : ℕ) (t : ℝ), 0 ≤ t → lo c ≤ t → t ≤ hi c → 1 ≤ g c r t;  pv : ι → ℕ → St → ℝ
  --> rep : ∀ c ∈ cells, ∀ (r : ℕ) (σ : St), Rep C.l C.M (rho σ.ψ) (pv c r σ) fun t n m => g c r t * (y c r n * y c r m)
  --> bd : ∀ c ∈ cells, ∀ (r : ℕ) (σ : St), pv c r σ ≤ ((hi c - lo c) / (2 * π) * ∑ n ∈ range C.M, y c r n ^ 2 / wn C.l n + δ) * σ.L ^ 2 + er c r σ
  obtain ⟨K, s, K0, s0, hK⟩ := sm.add (Small.sum cells fun c hc => Small.sum (range R) fun r _ => sm' c hc r)
  --> K s : ℝ;  K0 : 0 ≤ K;  s0 : 0 < s
  --> hK : ∀ (σ : St) (r : ℝ), 0 < r → r ≤ s → (fun σ => err σ + ∑ i ∈ cells, ∑ i_1 ∈ range R, er i i_1 σ) σ ≤ K * σ.Lk r
  obtain ⟨A, hA⟩ := (trig_zc (C.wv 2) C.MJ C.MJ C.Kc 1 0 0 rfl le_rfl).bm.2
  --> A : ℝ;  hA : ∀ (x : ℝ), |(C.wv 2).zc C.MJ C.MJ C.Kc 1 0 0 x| ≤ A
  obtain ⟨s', s1, s2⟩ := Metric.eventually_nhds_iff.1 (((by fun_prop : Continuous fun r : ℝ => K * A * r ^ 2 / √π).tendsto' 0 0 (by simp)).eventually (gt_mem_nhds he))
  --> s' : ℝ;  s1 : s' > 0;  s2 : ∀ ⦃y : ℝ⦄, dist y 0 < s' → K * A * y ^ 2 / √π < ε
  refine ⟨K, min s (s' / 2), K0, by positivity, fun r r0 r1 ⟨N, u, f, L, tf, f1, hL⟩ => ?_⟩
  --> r : ℝ;  r0 : 0 < r;  r1 : r ≤ min s (s' / 2);  x✝ : St;  N u : ℕ;  f : SM N;  L : ℝ
  --> tf : f ∈ Test N u;  f1 : ip f f = 1;  hL : 0 < L  ⊢ (long)
  rw [le_min_iff] at r1; have s2 := @s2 r (by rw [dist_zero_right, norm_of_nonneg r0.le]; /-> r1 : r ≤ s ∧ r ≤ s' / 2  ⊢ r < s' -/ linarith)
  --> r1 : r ≤ s ∧ r ≤ s' / 2;  s2 : K * A * r ^ 2 / √π < ε  ⊢ (long)
  have pot (ψ : SM N) (c : Film.CS ψ) : (C.wv 2).Pot C.MJ C.Kc ψ (C.soft K r L) fun x => ∑ i, (∑ j ∈ univ.erase i,
      box C.l (x i 2) * box C.l (x j 2) * C.pair3 (sq2 (pl (x i) - pl (x j))) (x i 2) (x j 2) +
      box C.l (x i 2) * (C.wv 2).m3u C.MJ C.Kc (x i 2) (z1 C.l C.MU C.U 1 (x i 2)) (z1 C.l C.MU C.U 2 (x i 2)) +
      -K * ((C.wv 2).zc C.MJ C.MJ C.Kc 1 0 0 (x i 2) * ((EfJ r L).f 2 (x i 0) * Ef r L (x i 1) + Ef r L (x i 0) * (EfJ r L).f 2 (x i 1)) / 4)) :=
    Waves.Pot.sum c _ fun i _ => ((Waves.Pot.sum c _ fun j _ => (Waves.Pot.sum c (range C.nb) fun k hk =>
      Waves.Pot.pair sk c (a := 1 / (4 * C.bb 2 k)) (by have : 0 < C.bb 2 k := sk.b k hk; positivity) i j C.MV fun m n => C.V k m n / (4 * π * C.bb 2 k)).congr
      (fun x => (mul_sum ..).symm) fun x => (mul_sum ..).symm).add c (Waves.Pot.one sk c (Wall.box hl i) (z1J C.l C.MU C.U) (Trig.z1 ..).bm i)).add c
      ((Waves.Pot.side sk c (EfJ r L) ⟨(Jet.cont _ 0).measurable, 1, fun x => (abs_of_nonneg (Ef_nonneg r0 hL x)).trans_le (Ef_le ..)⟩ i).mul (-K))
  have bm := (pot f tf.1).1
  --> bm : BM (C.soft K r L)  ⊢ (long)
  refine ⟨bm, le_of_forall_pos_le_add fun η hη => ?_⟩
  --> η : ℝ;  hη : 0 < η  ⊢ (long)
  obtain ⟨ψ, t, n1, F, v, w1, iF, hF, e1, k1⟩ := Waves.moments sk C.MJ C.Ka C.Kb C.Kc h.K pot tf f1 hη
  --> ψ : SM N;  t : ψ ∈ Test N u;  n1 : ip ψ ψ = 1;  F : Pl → ℝ;  v w1 : ℝ;  iF : HasI F v
  --> hF : ∀ (q : Pl), 2 * (C.wv 2).Sg C.MJ C.MJ C.Kb (second (C.wv 2).l ψ) q ≤ F q
  --> e1 : Qf (C.soft K r L) ψ ψ + v ≤ Qf (C.soft K r L) f f + w1 + η  ⊢ (long)
  let σ : St := ⟨N, u, ψ, L, t, n1, hL⟩
  obtain ⟨e, w2, re, e2, k2⟩ := fl σ F v iF hF
  --> e w2 : ℝ;  re : Rep C.l C.M (rho σ.ψ) e C.FF;  e2 : e ≤ v + w2 + C.const * σ.L ^ 2 + err σ
  --> k2 : HasI (fun x => ∑ i, (∑ j, box C.l ((x i).ofLp 2) * box C.l ((x j).ofLp 2) * C.pairf C.MX C.W (sq2 (pl (x i) - pl (x j))) ((x i).ofLp 2) ((x j).ofLp 2) - box C.l ((x i).ofLp 2) * C.vH ((x i).ofLp 2) - 2 * box C.l ((x i).ofLp 2) * (C.wv 2).m1 C.MX C.MJ C.XJ ((x i).ofLp 2)) * (σ.ψ.ev x * σ.ψ.ev x)) w2
  --> ⊢ (long)
  obtain ⟨w3, e3, k3⟩ := one_body hl t.1 (d := 2 * C.MJ + C.MU + 2 * C.MX) (trig_kz (by omega)) (trig_kr (by omega)) (trig_vt (by omega) (by omega)) h.H0 h.H1
    (re.add (Rep.sum cells fun c hc => Rep.sum (range R) fun r _ => rep c hc r σ)) fun t ht x => by
      --> t : ℝ;  ht : 0 ≤ t;  x : ℕ → ℝ
      --> ⊢ 0 ≤ bf C.M C.M (fun n m => C.H0 n m + t * C.H1 n m + (C.FF t n m + ∑ i ∈ cells, ∑ i_1 ∈ range R, g i i_1 t * (y i i_1 n * y i i_1 m))) x x
      have add (A B : ℕ → ℕ → ℝ) : bf C.M C.M (fun n m => A n m + B n m) x x = bf C.M C.M A x x + bf C.M C.M B x x := by unfold bf; /-> ⊢ ∑ i ∈ range C.M, ∑ j ∈ range C.M, x i * (fun n m => A n m + B n m) i j * x j = ∑ i ∈ range C.M, ∑ j ∈ range C.M, x i * A i j * x j + ∑ i ∈ range C.M, ∑ j ∈ range C.M, x i * B i j * x j -/ sums
      have sq (a : ℝ) (y : ℕ → ℝ) : bf C.M C.M (fun n m => a * (y n * y m)) x x = a * (∑ n ∈ range C.M, x n * y n) ^ 2 := by rw [pow_two, sum_mul_sum]; unfold bf; /-> ⊢ ∑ i ∈ range C.M, ∑ j ∈ range C.M, x i * (fun n m => a * (y n * y m)) i j * x j = a * ∑ i ∈ range C.M, ∑ j ∈ range C.M, x i * y i * (x j * y j) -/ sums
      have sq1 := sq 1; simp only [one_mul] at sq1
      --> sq1 : ∀ (y : ℕ → ℝ), bf C.M C.M (fun n m => y n * y m) x x = (∑ n ∈ range C.M, x n * y n) ^ 2
      have nn (c) (hc : c ∈ cells) : 0 ≤ ∑ r ∈ range R, g c r t * (∑ n ∈ range C.M, x n * y c r n) ^ 2 := sum_nonneg fun r _ => mul_nonneg (g0 c hc r t) (sq_nonneg _)
      rcases pos t ht with p | ⟨c, hc, a, b, p⟩ <;> have p := p x <;> simp only [add, bf_sum, sq, sq1] at p ⊢
      --> p✝ : Psd C.M fun n m => C.FF t n m + t * C.H1 n m + C.H0 n m
      --> p : 0 ≤ bf C.M C.M (C.FF t) x x + bf C.M C.M (fun n m => t * C.H1 n m) x x + bf C.M C.M C.H0 x x
      --> ⊢ 0 ≤ bf C.M C.M C.H0 x x + bf C.M C.M (fun n m => t * C.H1 n m) x x + (bf C.M C.M (C.FF t) x x + ∑ x_1 ∈ cells, ∑ x_2 ∈ range R, g x_1 x_2 t * (∑ n ∈ range C.M, x n * y x_1 x_2 n) ^ 2)
      · linarith [sum_nonneg nn]
      --> c : ι;  hc : c ∈ cells;  a : lo c ≤ t;  b : t ≤ hi c
      --> p✝ : Psd C.M fun n m => C.FF t n m + t * C.H1 n m + (C.H0 n m + ∑ r ∈ range R, y c r n * y c r m)
      --> p : 0 ≤ bf C.M C.M (C.FF t) x x + bf C.M C.M (fun n m => t * C.H1 n m) x x + (bf C.M C.M C.H0 x x + ∑ x_1 ∈ range R, (∑ n ∈ range C.M, x n * y c x_1 n) ^ 2)
      --> ⊢ 0 ≤ bf C.M C.M C.H0 x x + bf C.M C.M (fun n m => t * C.H1 n m) x x + (bf C.M C.M (C.FF t) x x + ∑ x_1 ∈ cells, ∑ x_2 ∈ range R, g x_1 x_2 t * (∑ n ∈ range C.M, x n * y x_1 x_2 n) ^ 2)
      · linarith [single_le_sum nn hc, sum_le_sum (s := range R) fun r _ => le_mul_of_one_le_left (sq_nonneg (∑ n ∈ range C.M, x n * y c r n)) (g1 c hc r t ht a b)]
  --> w3 : ℝ;  e3 : 0 ≤ w3 + (e + ∑ i ∈ cells, ∑ i_1 ∈ range R, pv i i_1 σ)
  --> k3 : HasI (fun x => ∑ i, box C.l ((x i).ofLp 2) * (C.kz ((x i).ofLp 2) * (pd i 2 ψ).ev x ^ 2 + C.vt ((x i).ofLp 2) * ψ.ev x ^ 2 + C.kr ((x i).ofLp 2) * ((pd i 0 ψ).ev x ^ 2 + (pd i 1 ψ).ev x ^ 2))) w3
  --> ⊢ (long)
  have e4 := sum_le_sum fun c hc => sum_le_sum (s := range R) fun r _ => bd c hc r σ
  --> e4 : ∑ i ∈ cells, ∑ i_1 ∈ range R, pv i i_1 σ ≤ ∑ i ∈ cells, ∑ i_1 ∈ range R, (((hi i - lo i) / (2 * π) * ∑ n ∈ range C.M, y i i_1 n ^ 2 / wn C.l n + δ) * σ.L ^ 2 + er i i_1 σ)
  --> ⊢ (long)
  simp only [add_mul, sum_add_distrib, ← sum_mul, sum_const, card_range, nsmul_eq_mul] at e4
  --> e4 : … ≤ (∑ i ∈ cells, ∑ i_1 ∈ range R, …) * σ.L ^ 2 + ↑(#cells) * ↑R * δ * σ.L ^ 2 + ∑ x ∈ cells, ∑ x_1 ∈ range R, er x x_1 σ
  --> ⊢ (long)
  have e5 := hK σ r r0 r1.1
  --> e5 : (fun σ => err σ + ∑ i ∈ cells, ∑ i_1 ∈ range R, er i i_1 σ) σ ≤ K * σ.Lk r  ⊢ (long)
  have e6 := (((((t.1.ip ψ).mul (N * (C.mu - C.Uout - K - ε))).add ((σ.lk r0).mul K)).add k1).add (k2.add k3)).le (t.1.Qf bm ψ) fun x => by
    --> x : Cf N  ⊢ (long)
    rw [show (N : ℝ) = ∑ i : Fin N, 1 by simp]
    simp only [σ, soft]; rw [sum_mul, sum_mul, sum_mul, sum_mul, sum_mul, mul_sum, mul_sum]; repeat rw [← sum_add_distrib]
    refine sum_le_sum fun i _ => ?_
    --> i : Fin N;  x✝ : i ∈ univ  ⊢ (long)
    have p1 := sum_le_sum (s := univ.erase i) (f := fun j => box C.l (x i 2) * box C.l (x j 2) * C.pairf C.MX C.W (sq2 (pl (x i) - pl (x j))) (x i 2) (x j 2) +
        box C.l (x i 2) * box C.l (x j 2) * C.pair3 (sq2 (pl (x i) - pl (x j))) (x i 2) (x j 2))
      (g := fun j => box C.l (x i 2) * box C.l (x j 2) * C.pairf C.MV C.V (sq2 (pl (x i) - pl (x j))) (x i 2) (x j 2)) fun j _ => by
        --> j : Fin N;  x✝ : j ∈ univ.erase i
        --> ⊢ box C.l ((x i).ofLp 2) * box C.l ((x j).ofLp 2) * C.pairf C.MX C.W (sq2 (pl (x i) - pl (x j))) ((x i).ofLp 2) ((x j).ofLp 2) + box C.l ((x i).ofLp 2) * box C.l ((x j).ofLp 2) * C.pair3 (sq2 (pl (x i) - pl (x j))) ((x i).ofLp 2) ((x j).ofLp 2) ≤ box C.l ((x i).ofLp 2) * box C.l ((x j).ofLp 2) * C.pairf C.MV C.V (sq2 (pl (x i) - pl (x j))) ((x i).ofLp 2) ((x j).ofLp 2)
        rcases box_cases C.l (x i 2) with a | a <;> rcases box_cases C.l (x j 2) with b | b <;> simp [a.1, b.1]
        --> a : box C.l ((x i).ofLp 2) = 1 ∧ 0 ≤ (x i).ofLp 2 ∧ (x i).ofLp 2 ≤ C.l
        --> b : box C.l ((x j).ofLp 2) = 1 ∧ 0 ≤ (x j).ofLp 2 ∧ (x j).ofLp 2 ≤ C.l
        --> ⊢ C.pairf C.MX C.W (sq2 (pl (x i) - pl (x j))) ((x i).ofLp 2) ((x j).ofLp 2) + C.pair3 (sq2 (pl (x i) - pl (x j))) ((x i).ofLp 2) ((x j).ofLp 2) ≤ C.pairf C.MV C.V (sq2 (pl (x i) - pl (x j))) ((x i).ofLp 2) ((x j).ofLp 2)
        exact h.pair _ _ _ (sq2_nonneg _) a.2.1 a.2.2 b.2.1 b.2.2
    have Eb (x) : |Ef r L x| ≤ 1 := (abs_of_nonneg (Ef_nonneg r0 hL x)).trans_le (Ef_le ..)
    have p2 := neg_le_of_abs_le (abs_mul_le (hA (x i 2)) (abs_add_le' (abs_mul_le (EfJ_two r L (x i 0)) (Eb (x i 1))) (abs_mul_le (Eb (x i 0)) (EfJ_two r L (x i 1)))))
    --> p2 : -(A * (r ^ 2 / √π * (1 + 1) * 1 + 1 * (r ^ 2 / √π * (1 + 1)))) ≤ (C.wv 2).zc C.MJ C.MJ C.Kc 1 0 0 ((x i).ofLp 2) * ((EfJ r L).f 2 ((x i).ofLp 0) * Ef r L ((x i).ofLp 1) + Ef r L ((x i).ofLp 0) * (EfJ r L).f 2 ((x i).ofLp 1))
    --> ⊢ (long)
    obtain ⟨q1, q2, q3⟩ := h.low (x i 2)
    --> q1 : 0 ≤ C.vout ((x i).ofLp 2);  q2 : 0 ≤ C.kz ((x i).ofLp 2);  q3 : 0 ≤ C.kr ((x i).ofLp 2)
    --> ⊢ (long)
    have b0 := box_nonneg C.l (x i 2); have b1 := sub_nonneg.2 (box_le C.l (x i 2))
    --> b0 : 0 ≤ box C.l ((x i).ofLp 2);  b1 : 0 ≤ 1 - box C.l ((x i).ofLp 2)  ⊢ (long)
    rw [sum_add_distrib] at p1
    rw [← add_sum_erase _ _ (mem_univ i), sub_self, show sq2 0 = 0 by simp [sq2], box_sq, Fin.sum_univ_three, lk]
    simp only [kz, kr, vt, vin, vout, show (pl (x i)).1 = x i 0 from rfl, show (pl (x i)).2 = x i 1 from rfl] at q1 q2 q3 ⊢
    --> q1 : 0 ≤ C.Uout - C.mu - (C.wv 2).m1 C.MJ C.MJ C.Ka ((x i).ofLp 2) - (C.wv 2).m3v C.MJ C.Kc ((x i).ofLp 2)
    --> q2 : 0 ≤ 1 / 2 - (C.wv 2).m3z C.MJ C.Kc ((x i).ofLp 2)
    --> q3 : 0 ≤ 1 / 2 - (C.wv 2).m3r C.MJ C.Kc ((x i).ofLp 2)  ⊢ (long)
    linear_combination ψ x ^ 2 * (p1 + K / 4 * p2 + s2.le) + mul_nonneg b1 (mul_nonneg q1 (sq_nonneg (ψ x))) +
      mul_nonneg b1 (mul_nonneg q2 (sq_nonneg (pd i 2 ψ x))) + mul_nonneg b1 (mul_nonneg q3 (add_nonneg (sq_nonneg (pd i 0 ψ x)) (sq_nonneg (pd i 1 ψ x))))
  --> e6 : ↑N * (C.mu - C.Uout - K - ε) * ip ψ ψ + K * ipw (fun x => ∑ i, lk r σ.L (pl (x i))) σ.ψ σ.ψ + w1 + (w2 + w3) ≤ Qf (C.soft K r L) ψ ψ
  --> ⊢ (long)
  rw [n1] at e6; simp only [St.Lk] at e5
  --> e5 : … ≤ K * (ipw (fun x => ∑ i, lk r σ.L (pl (x i))) σ.ψ σ.ψ + σ.L ^ 2 * (1 - av (r * σ.L) ^ 2))
  --> e6 : ↑N * (C.mu - C.Uout - K - ε) * 1 + … + w1 + (w2 + w3) ≤ Qf (C.soft K r L) ψ ψ  ⊢ (long)
  have e7 := mul_le_mul_of_nonneg_right d1.le (sq_nonneg L)
  --> e7 : ↑(#cells) * ↑R * δ * L ^ 2 ≤ ε * L ^ 2  ⊢ (long)
  simp only [σ] at *; linarith
end Cert

end Film
end

/-! ## The finite checks on a certificate, and the theorem that they imply the claim -/
noncomputable section
namespace Film
open MeasureTheory Real Finset Filter Topology

/-- The check that `∑ k, exp (-b k * t) • A k` is positive for all `t ≥ 0`. -/
def ExpoCheck (T n K m nb : ℕ) (g b : ℕ → ℝ) (A : ℕ → ℕ → ℕ → ℝ) : Prop :=
  (∀ I < n, ∀ k < K + 1, Psd m fun i j => es 1 nb (fun _ k => A k i j) (fun _ => b) (node K g I k) -
    if i = j then rowsum m (fun i j => eb T 1 nb (fun _ k => A k i j) (fun _ => b) (g I) (g (I + 1)) 2) i * cell K g I else 0) ∧
  Psd m fun i j => A 0 i j - if i = j then rowsum m (fun i j => et 1 nb (fun _ k => if k = 0 then 0 else A k i j) (fun _ => b) (g n)) i else 0

theorem ExpoCheck.sound {T n K m nb : ℕ} {g b : ℕ → ℝ} {A : ℕ → ℕ → ℕ → ℝ} (h : ExpoCheck T n K m nb g b A) (hg : Grid n K g) (b0 : b 0 = 0) (n0 : 0 < nb)
    (hb : ∀ j < nb, 0 ≤ b j) {t : ℝ} (ht : 0 ≤ t) (x : ℕ → ℝ) : 0 ≤ ∑ k ∈ range nb, exp (-b k * t) * bf m m (A k) x x := by
  rw [show ∑ k ∈ range nb, exp (-b k * t) * bf m m (A k) x x = bf m m (fun i j => es 1 nb (fun _ k => A k i j) (fun _ => b) t) x x by
    simp only [es, sum_range_one, bf_sum]; unfold bf; /-> ⊢ ∑ k ∈ range nb, rexp (-b k * t) * ∑ i ∈ range m, ∑ j ∈ range m, x i * A k i j * x j = ∑ c ∈ range nb, ∑ i ∈ range m, ∑ j ∈ range m, x i * (fun n m => A c n m * rexp (-b c * t)) i j * x j -/ sums]
  --> ⊢ 0 ≤ bf m m (fun i j => es 1 nb (fun x k => A k i j) (fun x => b) t) x x
  rcases le_total t (g n) with k | k
  --> k : t ≤ g n
  · obtain ⟨_, _, _, _, _, _, p⟩ := psd_grid (m := m) hg (fun _ _ => 0) (fun _ _ _ _ => 0) (fun I _ i j => Sm.es T 1 nb (fun _ k => A k i j) (fun _ => b) _ _)
      (fun I hI k hk e he => by simpa only [mul_zero, add_zero] using h.1 I hI (k + e) (by omega)) ht k
    --> left✝³ : w✝¹ < n;  left✝² : w✝ < K;  left✝¹ : node K g w✝¹ w✝ ≤ t;  left✝ : t ≤ node K g w✝¹ (w✝ + 1)
    --> p : Psd m fun i j => es 1 nb (fun x k => A k i j) (fun x => b) t + t * 0 + 0
    simpa using p x
  --> k : g n ≤ t
  · refine (add_nonneg (h.2 x) (dominate (n := m) (c := 1) (fun i _ j _ => (es_tail (J := 1) (C := fun _ k => if k = 0 then 0 else A k i j) (fun _ _ => hb) k).trans_eq (mul_one _).symm) x)).trans_eq ?_
    --> ⊢ bf m m (fun i j => A 0 i j - if i = j then rowsum m (fun i j => et 1 nb (fun x k => if k = 0 then 0 else A k i j) (fun x => b) (g n)) i else 0) x x + bf m m (fun i j => es 1 nb (fun x k => if k = 0 then 0 else A k i j) (fun x => b) t + if i = j then rowsum m (fun i j => et 1 nb (fun x k => if k = 0 then 0 else A k i j) (fun x => b) (g n)) i * 1 else 0) x x = …
    obtain ⟨nb, rfl⟩ := Nat.exists_eq_add_one.2 n0
    --> h : ExpoCheck T n K m (nb + 1) g b A;  n0 : 0 < nb + 1;  hb : ∀ j < nb + 1, 0 ≤ b j
    --> ⊢ bf m m (fun i j => A 0 i j - if i = j then rowsum m (fun i j => et 1 (nb + 1) … (fun x => b) (g n)) i else 0) x x + bf m m (fun i j => es 1 (nb + 1) … (fun x => b) t + if i = j then rowsum m (fun i j => et 1 (nb + 1) … (fun x => b) (g n)) i * 1 else 0) x x = bf m m (fun i j => es 1 (nb + 1) (fun x k => A k i j) (fun x => b) t) x x
    simp only [es, sum_range_one]; simp only [sum_range_succ' _ nb, Nat.add_one_ne_zero, if_false, if_true, b0, neg_zero, zero_mul, exp_zero, mul_one, bf, ← sum_add_distrib]
    --> ⊢ ∑ x_1 ∈ range m, ∑ x_2 ∈ range m, (x x_1 * (A 0 x_1 x_2 - if x_1 = x_2 then rowsum m … x_1 else 0) * x x_2 + x x_1 * (∑ x ∈ range nb, A (x + 1) x_1 x_2 * rexp (-b (x + 1) * t) + 0 + if x_1 = x_2 then rowsum m … x_1 else 0) * x x_2) = ∑ x_1 ∈ range m, ∑ x_2 ∈ range m, x x_1 * (∑ k ∈ range nb, A (k + 1) x_1 x_2 * rexp (-b (k + 1) * t) + A 0 x_1 x_2) * x x_2
    exact sum_congr rfl fun _ _ => sum_congr rfl fun _ _ => by ring

def cat (m : ℕ) (x y : ℕ → ℝ) (i : ℕ) : ℝ := if i < m then x i else y (i - m)
theorem cat_left {m i : ℕ} (x y) (h : i ∈ range m) : cat m x y i = x i := if_pos (mem_range.1 h)
theorem cat_right (m i : ℕ) (x y) : cat m x y (m + i) = y i := by simp [cat]

/-- A trigonometric polynomial in each of two variables. -/
def T2 (l : ℝ) (o p d : ℕ) (F : ℝ → ℝ → ℝ) : Prop := ∀ z, Trig l o d (F · z) ∧ Trig l p d (F z)
section
variable {l : ℝ} {o p d o' p' d' : ℕ} {F K : ℝ → ℝ → ℝ}
theorem T2.add (h : T2 l o p d F) (k : T2 l o p d K) : T2 l o p d fun z w => F z w + K z w := fun z => ⟨(h z).1.add (k z).1, (h z).2.add (k z).2⟩
theorem T2.smul (c : ℝ) (h : T2 l o p d F) : T2 l o p d fun z w => c * F z w := fun z => ⟨(h z).1.smul c, (h z).2.smul c⟩
theorem T2.congr (h : T2 l o p d F) (e : ∀ z w, F z w = K z w) : T2 l o p d K := by rwa [← funext₂ e]
theorem T2.swap (h : T2 l o p d F) : T2 l p o d fun z w => F w z := fun z => (h z).symm
theorem T2.mul {D : ℕ} (h : T2 l o p d F) (k : T2 l o' p' d' K) (c : d + d' ≤ D) (a : (o + o') % 2 = 0 := by rfl) (b : (p + p') % 2 = 0 := by rfl) :
    T2 l 0 0 D fun z w => F z w * K z w := fun z => ⟨(h z).1.mul (k z).1 a c, (h z).2.mul (k z).2 b c⟩
theorem T2.z2 (l M A o p) : T2 l o p (M - 1) (z2 l M M A o p) := fun z => ⟨Trig.z1 M _ o, Trig.z2r M M A o p z⟩
theorem T2.left {f : ℝ → ℝ} (h : Trig l o d f) : T2 l o 0 d fun z _ => f z := fun z => ⟨h, Trig.const _⟩
theorem T2.expand {M : ℕ} (h : T2 l 0 0 d F) (hl : 0 < l) (k : d < M) (z w) :
    F z w = Film.z2 l M M (fun m n => ∑ v ∈ range M, dct l M v n * ∑ u ∈ range M, dct l M u m * F (zn l M u) (zn l M v)) 0 0 z w := by
  refine ((h w).1.expand hl k le_rfl z).trans ?_; unfold Film.z2; congr 1; ext m
  --> m : ℕ  ⊢ ∑ v ∈ range M, dct l M v m * F (zn l M v) w = z1 l M (… m) 0 w
  exact (Trig.sum (range M) fun u _ => (h (zn l M u)).2.smul (dct l M u m)).expand hl k le_rfl w
end

theorem short_ge {k : ℝ} {s : ℕ → ℝ} {n : ℕ} (h0 : k ≤ s 0) (h : ∀ i < n, s i ≤ s (i + 1)) {x y : Space} (ne : x ≠ y) :
    2 * ∑ i ∈ range n, (s (i + 1) - s i) / √π * exp (-((s i ^ 2 + s i * s (i + 1) + s (i + 1) ^ 2) / 3) * ‖x - y‖ ^ 2) ≤ short k x y := by
  have le : s 0 ≤ s n := sub_nonneg.1 (sum_range_sub s n ▸ sum_nonneg fun i hi => sub_nonneg.2 (h i (mem_range.1 hi)))
  refine le_trans ?_ (setIntegral_mono_set (s := Set.Ioc (s 0) (s n)) (g3_int ne).integrableOn (ae_of_all _ fun s => by simp only [Pi.zero_apply, g3]; /-> h0 : k ≤ s✝ 0;  h : ∀ i < n, s✝ i ≤ s✝ (i + 1);  le : s✝ 0 ≤ s✝ n;  s : ℝ  ⊢ 0 ≤ 2 / √π * rexp (-‖x - y‖ ^ 2 * s ^ 2) -/ positivity)
    (ae_of_all _ fun t ht => h0.trans_lt ht.1))
  --> ⊢ … ≤ ∫ (x_1 : ℝ) in Set.Ioc (s 0) (s n), 2 / √π * g3 x_1 x y
  rw [← intervalIntegral.integral_of_le le, ← intervalIntegral.sum_integral_adjacent_intervals fun _ _ => (g3_int ne).intervalIntegrable, mul_sum]
  --> ⊢ ∑ i ∈ range n, 2 * ((s (i + 1) - s i) / √π * …) ≤ ∑ k ∈ range n, ∫ (x_1 : ℝ) in s k..s (k + 1), 2 / √π * g3 x_1 x y
  refine sum_le_sum fun i hi => ?_
  --> i : ℕ;  hi : i ∈ range n  ⊢ … ≤ ∫ (x_1 : ℝ) in s i..s (i + 1), 2 / √π * g3 x_1 x y
  generalize hm : (s i ^ 2 + s i * s (i + 1) + s (i + 1) ^ 2) / 3 = m
  --> m : ℝ;  hm : (s i ^ 2 + s i * s (i + 1) + s (i + 1) ^ 2) / 3 = m
  --> ⊢ 2 * ((s (i + 1) - s i) / √π * rexp (-m * ‖x - y‖ ^ 2)) ≤ ∫ (x_1 : ℝ) in s i..s (i + 1), 2 / √π * g3 x_1 x y
  refine le_of_eq_of_le ?_ (intervalIntegral.integral_mono (f := fun t => 2 / √π * (exp (-m * ‖x - y‖ ^ 2) * ((m - t ^ 2) * ‖x - y‖ ^ 2 + 1))) (h i (mem_range.1 hi))
    (Continuous.intervalIntegrable (by fun_prop) _ _) (g3_int ne).intervalIntegrable fun t => ?_)
  --> ⊢ … = ∫ (u : ℝ) in s i..s (i + 1), 2 / √π * (rexp (-m * ‖x - y‖ ^ 2) * ((m - u ^ 2) * ‖x - y‖ ^ 2 + 1))
  · generalize exp (-m * ‖x - y‖ ^ 2) = E
    --> E : ℝ
    --> ⊢ 2 * ((s (i + 1) - s i) / √π * E) = ∫ (u : ℝ) in s i..s (i + 1), 2 / √π * (E * ((m - u ^ 2) * ‖x - y‖ ^ 2 + 1))
    rw [intervalIntegral.integral_const_mul, intervalIntegral.integral_const_mul, intervalIntegral.integral_add (Continuous.intervalIntegrable (by fun_prop) _ _) (by simp)]
    --> ⊢ 2 * ((s (i + 1) - s i) / √π * E) = 2 / √π * (E * ((∫ (x_1 : ℝ) in s i..s (i + 1), (m - x_1 ^ 2) * ‖x - y‖ ^ 2) + ∫ (x : ℝ) in s i..s (i + 1), 1))
    simp; subst hm; /-> ⊢ 2 * ((s (i + 1) - s i) / √π * E) = 2 / √π * (E * (((s (i + 1) - s i) * ((s i ^ 2 + s i * s (i + 1) + s (i + 1) ^ 2) / 3) - (s (i + 1) ^ 3 - s i ^ 3) / (2 + 1)) * ‖x - y‖ ^ 2 + (s (i + 1) - s i))) -/ ring
  --> t : ℝ
  --> ⊢ (fun t => 2 / √π * (rexp (-m * ‖x - y‖ ^ 2) * ((m - t ^ 2) * ‖x - y‖ ^ 2 + 1))) t ≤ 2 / √π * g3 t x y
  · refine mul_le_mul_of_nonneg_left ((mul_le_mul_of_nonneg_left (add_one_le_exp _) (exp_pos _).le).trans_eq ?_) (by positivity)
    --> ⊢ rexp (-m * ‖x - y‖ ^ 2) * rexp ((m - t ^ 2) * ‖x - y‖ ^ 2) = g3 t x y
    rw [← exp_add, g3]; /-> ⊢ rexp (-m * ‖x - y‖ ^ 2 + (m - t ^ 2) * ‖x - y‖ ^ 2) = rexp (-‖x - y‖ ^ 2 * t ^ 2) -/ ring_nf

/-- Near any point, the background's potential is close to a function with a bounded second derivative. -/
theorem Vb_near {k d a : ℝ} (hk : 0 < k) (hd : 0 < d) (ha : 0 < a) (c z : ℝ) : ∃ f : ℝ → ℝ, (∀ u v, C2 f u v (8 * (π / d / a))) ∧
    ∀ x, |f x + Vb k d (x + c) / a| ≤ 4 * (π / d / a) * (x - z) ^ 2 := by
  have one (e c : ℝ) (he : e ^ 2 = 1) : ∃ f : ℝ → ℝ, (∀ u v, C2 f u v (π / d / a * 4)) ∧
      ∀ x, |f x + π / d / a * (P1 k (e * x + c) - (e * x + c) * |e * x + c|)| ≤ π / d / a * (2 * (x - z) ^ 2) := by
    obtain ⟨s, s1, hs⟩ : ∃ s : ℝ, s ≤ 1 ∧ ∀ y, abs (s * y ^ 2 - y * |y|) ≤ 2 * (y - (e * z + c)) ^ 2 := by
      generalize e * z + c = w
      --> w : ℝ  ⊢ ∃ s ≤ 1, ∀ (y : ℝ), |s * y ^ 2 - y * |y|| ≤ 2 * (y - w) ^ 2
      rcases le_total 0 w with h | h
      --> h : 0 ≤ w
      · exact ⟨1, le_rfl, fun y => by rcases abs_cases y with k | k <;> rw [k.1, abs_le] <;> constructor <;> nlinarith [k.2, sq_nonneg (y - w)]⟩
      --> h : w ≤ 0
      · exact ⟨-1, by norm_num, fun y => by rcases abs_cases y with k | k <;> rw [k.1, abs_le] <;> constructor <;> nlinarith [k.2, sq_nonneg (y - w)]⟩
    have i (x) := ((hasDerivAt_id' x).const_mul e).add_const c
    --> i : ∀ (x : ℝ), HasDerivAt (fun x => e * x + c) (e * 1) x
    refine ⟨fun x => π / d / a * (s * (e * x + c) ^ 2 - P1 k (e * x + c)), fun u v => ⟨fun x => π / d / a * (2 * e) *
      (s * (e * x + c) - (e * x + c) * erf (k * (e * x + c)) - exp (-(k * (e * x + c)) ^ 2) / (k * √π)), fun x => π / d / a * (2 * e ^ 2 * (s - erf (k * (e * x + c)))),
      fun x => ?_, fun x => ?_, fun x _ _ => mul_le_mul_of_nonneg_left ?_ (by positivity)⟩, fun x => ?_⟩
    --> u v x : ℝ
    --> ⊢ HasDerivAt (fun x => π / d / a * (s * (e * x + c) ^ 2 - P1 k (e * x + c))) ((fun x => π / d / a * (2 * e) * (s * (e * x + c) - (e * x + c) * erf (k * (e * x + c)) - rexp (-(k * (e * x + c)) ^ 2) / (k * √π))) x) x
    · refine (((((i x).fun_pow 2).const_mul s).fun_sub (((erf_comp ((i x).const_mul k)).fun_mul (((i x).fun_pow 2).const_add _)).fun_add
        (((i x).fun_mul (gauss_comp ((i x).const_mul k))).div_const _))).const_mul _).congr_deriv ?_
      --> ⊢ π / d / a * (s * (↑2 * (e * x + c) ^ (2 - 1) * (e * 1)) - (2 / √π * rexp (-(k * (e * x + c)) ^ 2) * (k * (e * 1)) * (1 / (2 * k ^ 2) + (e * x + c) ^ 2) + erf (k * (e * x + c)) * (↑2 * (e * x + c) ^ (2 - 1) * (e * 1)) + (e * 1 * rexp (-(k * (e * x + c)) ^ 2) + (e * x + c) * (-2 * (k * (e * x + c)) * (k * (e * 1)) * rexp (-(k * (e * x + c)) ^ 2))) / (k * √π))) = … x
      beta_reduce; generalize e * x + c = y; generalize exp (-(k * y) ^ 2) = E, erf (k * y) = F; field_simp; /-> y E F : ℝ  ⊢ e * (s * ↑2 * y ^ (2 - 1) * √π * k - (E * (1 + 2 * k ^ 2 * y ^ 2) + ↑2 * y ^ (2 - 1) * √π * k * F + E * (1 + -(2 * k ^ 2 * y ^ 2)))) = e * 2 * (√π * k * y * (s - F) - E) -/ ring
    --> u v x : ℝ
    --> ⊢ HasDerivAt (fun x => π / d / a * (2 * e) * (s * (e * x + c) - (e * x + c) * erf (k * (e * x + c)) - rexp (-(k * (e * x + c)) ^ 2) / (k * √π))) ((fun x => π / d / a * (2 * e ^ 2 * (s - erf (k * (e * x + c))))) x) x
    · refine (((((i x).const_mul s).fun_sub ((i x).fun_mul (erf_comp ((i x).const_mul k)))).fun_sub ((gauss_comp ((i x).const_mul k)).div_const _)).const_mul _).congr_deriv ?_
      --> ⊢ π / d / a * (2 * e) * (s * (e * 1) - (e * 1 * erf (k * (e * x + c)) + (e * x + c) * (2 / √π * rexp (-(k * (e * x + c)) ^ 2) * (k * (e * 1)))) - -2 * (k * (e * x + c)) * (k * (e * 1)) * rexp (-(k * (e * x + c)) ^ 2) / (k * √π)) = … x
      beta_reduce; generalize e * x + c = y; generalize exp (-(k * y) ^ 2) = E, erf (k * y) = F; field_simp; /-> y E F : ℝ  ⊢ e ^ 2 * (s * √π - (F * √π + 2 * y * E * k) - -(2 * y * E * k)) = e ^ 2 * √π * (s - F) -/ ring
    --> u v x : ℝ;  x✝¹ : u ≤ x;  x✝ : x ≤ v  ⊢ 2 * e ^ 2 * (s - erf (k * (e * x + c))) ≤ 4
    · have := erf_le (-(k * (e * x + c))); rw [erf_neg] at this; rw [he]; /-> this : -erf (k * (e * x + c)) ≤ 1  ⊢ 2 * 1 * (s - erf (k * (e * x + c))) ≤ 4 -/ linarith
    --> x : ℝ
    --> ⊢ |(fun x => π / d / a * (s * (e * x + c) ^ 2 - P1 k (e * x + c))) x + …| ≤ π / d / a * (2 * (x - z) ^ 2)
    · refine le_of_eq_of_le (by congr 1; ring) ((abs_mul_le (abs_of_pos (by positivity : 0 < π / d / a)).le (hs (e * x + c))).trans_eq ?_)
      --> ⊢ π / d / a * (2 * (e * x + c - (e * z + c)) ^ 2) = π / d / a * (2 * (x - z) ^ 2)
      linear_combination π / d / a * 2 * (x - z) ^ 2 * he
  obtain ⟨f, f1, f2⟩ := one 1 c (by norm_num); obtain ⟨g, g1, g2⟩ := one (-1) (d - c) (by norm_num)
  --> f : ℝ → ℝ;  f1 : ∀ (u v : ℝ), C2 f u v (π / d / a * 4)
  --> f2 : ∀ (x : ℝ), |f x + π / d / a * (P1 k (1 * x + c) - (1 * x + c) * |1 * x + c|)| ≤ π / d / a * (2 * (x - z) ^ 2)
  --> g : ℝ → ℝ;  g1 : ∀ (u v : ℝ), C2 g u v (π / d / a * 4)
  --> g2 : ∀ (x : ℝ), |g x + π / d / a * (P1 k (-1 * x + (d - c)) - (-1 * x + (d - c)) * |-1 * x + (d - c)|)| ≤ π / d / a * (2 * (x - z) ^ 2)
  refine ⟨fun x => f x + g x, fun u v => by convert (f1 u v).add (g1 u v) using 1; ring, fun x => le_of_eq_of_le ?_ ((abs_add_le' (f2 x) (g2 x)).trans_eq (by ring))⟩
  --> x : ℝ
  --> ⊢ |(fun x => f x + g x) x + Vb k d (x + c) / a| = |f x + π / d / a * (P1 k (1 * x + c) - (1 * x + c) * |1 * x + c|) + (g x + π / d / a * (P1 k (-1 * x + (d - c)) - (-1 * x + (d - c)) * |-1 * x + (d - c)|))|
  rw [one_mul, show -1 * x + (d - c) = d - (x + c) by ring, Vb]; congr 1; /-> ⊢ (fun x => f x + g x) x + π / d * (P1 k (x + c) - (x + c) * |x + c| + (P1 k (d - (x + c)) - (d - (x + c)) * |d - (x + c)|)) / a = f x + π / d / a * (P1 k (x + c) - (x + c) * |x + c|) + (g x + π / d / a * (P1 k (d - (x + c)) - (d - (x + c)) * |d - (x + c)|)) -/ ring

structure Chk extends Cert where
  (T P TH D M1 Mb M3 n1 nv nl R nH KH : ℕ)
  (kap th area z0 r0 v0 : ℝ)
  (nG KG nz : ℕ → ℕ)
  (gH sl hz : ℕ → ℝ)
  (gG wz : ℕ → ℕ → ℝ)
  (pz : ℕ → ℕ → ℕ)
  (Py : ℕ → ℕ → ℕ → ℕ → ℝ)

namespace Chk
variable (C : Chk)
def Km (k i j : ℕ) : ℝ := cat C.MJ (fun i => cat C.MJ (C.Ka k i) (2 * C.Kb k i ·) j) (fun i => cat C.MJ (fun _ => 0) (C.Kc k i) j) i
def cat4 (x j s a : ℕ → ℝ) : ℕ → ℝ := cat C.MX x (cat C.MJ j (cat C.S s a))
def Bm (k i j : ℕ) : ℝ := C.cat4 (fun i => C.cat4 (C.W k i) (2 * C.XJ k i ·) (fun _ => 0) (2 * C.XN k i ·) j)
  (fun i => C.cat4 (fun _ => 0) (2 * C.Kb k i ·) (2 * C.JS k i ·) (fun _ => 0) j)
  (fun i => C.cat4 (fun _ => 0) (fun _ => 0) (fun j => if k = 0 then if i = j then C.ra i ^ 2 else 0 else 0) (2 * C.SN k i ·) j)
  (fun i => C.cat4 (fun _ => 0) (fun _ => 0) (fun _ => 0) (fun j => if k = 0 then if i = j then C.rb i ^ 2 else 0 else 0) j) i

def lowf (c : ℕ) (z : ℝ) : ℝ := if c = 0 then C.vout z else if c = 1 then C.kz z - C.z0 else if c = 2 then C.kr z - C.r0 else C.vt z - C.v0
def pad (H : ℕ → ℕ → ℝ) (i j : ℕ) : ℝ := cat C.M (fun i => cat C.M (H i) (fun _ => 0) j) (fun _ => 0) i

def pair1 : PairFn := ⟨C.l, C.MV, C.nb, 1, C.nl, fun i => (C.sl (i + 1) - C.sl i) / √π, fun i => (C.sl i ^ 2 + C.sl i * C.sl (i + 1) + C.sl (i + 1) ^ 2) / 3,
  fun j _ => 1 / (4 * C.bb 2 j), fun p m n j _ => if p = 0 then -(C.V j m n / (4 * π * C.bb 2 j)) else 0⟩
def slack (p j i : ℕ) (z w : ℝ) : ℝ := if i < C.nb then -(C.wv 2).pcross C.MJ C.Kc (1 / (4 * C.bb 2 j)) z w (C.zz C.MV C.V j z w) i p
  else (if p = 0 then C.zz C.MV C.V j z w 0 0 - C.zz C.MX C.W j z w 0 0 else 0) - (C.wv 2).pself C.MJ C.Kc (1 / (4 * C.bb 2 j)) z w (C.zz C.MV C.V j z w) p
def pair2 : PairFn := ⟨C.l, C.M3, C.nb, C.nb + 1, 0, C.pair1.A, C.pair1.a, fun j i => 1 / (4 * C.bb 2 j) + if i < C.nb then 1 / (4 * C.bb 2 i) else 0,
  fun p m n j i => ∑ v ∈ range C.M3, dct C.l C.M3 v n * ∑ u ∈ range C.M3, dct C.l C.M3 u m * C.slack p j i (zn C.l C.M3 u) (zn C.l C.M3 v)⟩

def EA (I J L : ℕ) (A c : ℕ → ℕ → ℝ) : ℕ → ℝ := ea C.P C.TH J L A c (C.gH I) (C.gH (I + 1))
def OA (I : ℕ) (c : ℝ) (s e n : ℕ) : ℕ → ℝ := C.EA I 1 C.no (fun _ i => c * C.o s e i n) fun _ i => C.aa i
def YA (I s e n d : ℕ) : ℝ := ∑ f ∈ range 2, ∑ r ∈ range C.S, pmul C.P (C.EA I C.nb (2 * C.no - 1) (C.CS s e r f) C.eS) (C.OA I 1 r f n) d +
  C.EA I C.nb C.no (C.C0 s e n) C.eX d + pmul C.P (pid (C.gH I) (C.gH (I + 1))) (C.EA I C.nb C.no (C.C1 s e n) C.eX) d + C.OA I (-C.cost s e) s (1 - e) n d
def FA (I n m d : ℕ) : ℝ := ∑ e ∈ range 2, ∑ s ∈ range C.S, pmul C.P (C.YA I s e n) (C.OA I 1 s (1 - e) m) d
/-- The Taylor model of the one-body operator. The orbitals have no modes from `Mo` on. -/
def FM (I n m d : ℕ) : ℝ := if m < C.Mo then C.FA I n m d else 0
def OT (c : ℝ) (s e n : ℕ) : ℝ := et 1 C.no (fun _ i => c * C.o s e i n) (fun _ i => C.aa i) (C.gH C.nH)
def YT (s e n : ℕ) : ℝ := (∑ f ∈ range 2, ∑ r ∈ range C.S, et C.nb (2 * C.no - 1) (C.CS s e r f) C.eS (C.gH C.nH) * C.OT 1 r f n +
  et C.nb C.no (C.C0 s e n) C.eX (C.gH C.nH) + C.OT (-C.cost s e) s (1 - e) n) / C.gH C.nH + et C.nb C.no (C.C1 s e n) C.eX (C.gH C.nH)
def FTl (n m : ℕ) : ℝ := ∑ e ∈ range 2, ∑ s ∈ range C.S, C.YT s e n * C.OT 1 s (1 - e) m + |C.H0 n m| / C.gH C.nH
def sea : ℝ := ∑ I ∈ range C.nH, ∑ k ∈ range C.KH, ∑ r ∈ range C.R,
  (node C.KH C.gH I (k + 1) - node C.KH C.gH I k) / (2 * π) * ∑ n ∈ range C.M, C.Py I k r n ^ 2 / wn C.l n
/-- The bound, per electron. -/
def value : ℝ := C.mu - (C.const + C.sea) * C.area + Ebb C.kap C.th / C.area / 2 - C.kap / √π

structure Checks : Prop where
  signs : 0 < C.l ∧ 0 < C.a0 ∧ 0 ≤ C.da ∧ 0 ≤ C.cX ∧ 0 < C.b0 ∧ 0 < C.kap ∧ C.bs 0 = 0 ∧ 0 ≤ C.z0 ∧ 0 ≤ C.r0 ∧ 0 ≤ C.z0 * km C.l C.Mb ^ 2 + C.v0 ∧
    0 < C.gH C.nH ∧ C.kap ≤ C.sl 0 ∧ (∀ j < C.nb, 0 ≤ C.bs j) ∧ ∀ i < C.nl, C.sl i ≤ C.sl (i + 1)
  deg : C.MX + C.Mo ≤ C.M + 1 ∧ C.MJ ≤ C.MX ∧ 0 < C.Mo ∧ C.Mo ≤ C.M ∧ C.M ≤ C.Q ∧ C.M ≤ C.Mb ∧ C.D + C.M1 ≤ C.Mb ∧ 0 < C.M1 ∧ 2 * C.MJ + C.MU ≤ C.D ∧
    2 * C.MX ≤ C.D ∧ C.MX ≤ C.MV ∧ C.MV + 2 * (C.MJ - 1) ≤ C.M3 ∧ 0 < C.nb ∧ 0 < C.n1 ∧ 0 < C.nv ∧ 2 ≤ C.P ∧ 0 < C.M3
  modes : ∀ s < C.S, C.dotp (C.o s 0) (C.o s 1) ^ 2 < C.dotp (C.o s 0) (C.o s 0) * C.dotp (C.o s 1) (C.o s 1) ∧
    0 < C.dotp (C.o s 0) (C.o s 0) ∧ 0 < C.dotp (C.o s 1) (C.o s 1) ∧ 0 ≤ C.hole s ∧ C.hole s ≤ 1
  grids : Grid C.nH C.KH C.gH ∧ (∀ c < 3, Grid (C.nG c) (C.KG c) (C.gG c)) ∧ ∀ c < 2, ZGrid C.l (C.hz c) (C.nz c) (C.pz c) (C.wz c)
  back : C.Uout + Vb C.kap C.th (C.l / 2 + C.th / 2) / C.area ≤ 0 ∧ ∀ i < C.nv + 1, C.Uout + z1 C.l C.MU C.U 0 (C.l / C.nv * i) +
    Vb C.kap C.th (C.l / C.nv * i + (C.th - C.l) / 2) / C.area + (5 * (π / C.th / C.area) + (∑ m ∈ range C.MU, |C.U m| * km C.l m ^ 2) / 8) * (C.l / C.nv) ^ 2 ≤ 0
  low : ∀ c < 4, Check1 C.l C.Mb C.Mb C.n1 (C.lowf c)
  H0 : Psd C.Mb fun n m => km C.l n * km C.l m * Hw C.l C.Mb C.M1 1 C.z0 C.kz n m + Hw C.l C.Mb C.M1 0 C.v0 C.vt n m - C.pad C.H0 n m
  H1 : Psd C.Mb fun n m => Hw C.l C.Mb C.M1 0 C.r0 C.kr n m - C.pad C.H1 n m
  K : ExpoCheck C.T (C.nG 2) (C.KG 2) (C.MJ + C.MJ) C.nb (C.gG 2) C.bs C.Km
  B : ExpoCheck C.T (C.nG 2) (C.KG 2) (C.MX + (C.MJ + (C.S + C.S))) C.nb (C.gG 2) C.bs C.Bm
  P1 : C.pair1.Far (C.gG 0 (C.nG 0)) (C.nb - 2) 0 ∧ C.pair1.Near C.T (C.nG 0) (C.KG 0) (C.nz 0) (C.gG 0) (C.wz 0) (C.hz 0) (C.pz 0)
  P2 : C.pair2.Far (C.gG 1 (C.nG 1)) (C.nb - 1) C.nb ∧ C.pair2.Near C.T (C.nG 1) (C.KG 1) (C.nz 1) (C.gG 1) (C.wz 1) (C.hz 1) (C.pz 1)
  far : Psd C.M fun n m => C.H1 n m - if n = m then rowsum C.M C.FTl n else 0
  near : ∀ I < C.nH, ∀ k < C.KH, ∀ e < 2, Psd C.M fun n m => poly C.P (C.gH I) (C.gH (I + 1)) (C.FM I n m) (node C.KH C.gH I (k + e)) + node C.KH C.gH I (k + e) * C.H1 n m +
    (C.H0 n m + ∑ r ∈ range C.R, C.Py I k r n * C.Py I k r m - if n = m then rowsum C.M (C.FM I · · C.P) n else 0) -
    if n = m then rowsum C.M (fun n m => pb C.P (C.gH I) (C.gH (I + 1)) (C.FM I n m) 2) n * cell C.KH C.gH I else 0

variable {C} (h : C.Checks)
include h

theorem Checks.pair {t z w : ℝ} (ht : 0 ≤ t) (a : 0 ≤ z) (b : z ≤ C.l) (c : 0 ≤ w) (d : w ≤ C.l) : C.pairf C.MX C.W t z w + C.pair3 t z w ≤ C.pairf C.MV C.V t z w := by
  have deg := h.deg
  --> deg : C.MX + C.Mo ≤ C.M + 1 ∧ C.MJ ≤ C.MX ∧ 0 < C.Mo ∧ C.Mo ≤ C.M ∧ C.M ≤ C.Q ∧ C.M ≤ C.Mb ∧ C.D + C.M1 ≤ C.Mb ∧ 0 < C.M1 ∧ 2 * C.MJ + C.MU ≤ C.D ∧ 2 * C.MX ≤ C.D ∧ C.MX ≤ C.MV ∧ C.MV + 2 * (C.MJ - 1) ≤ C.M3 ∧ 0 < C.nb ∧ 0 < C.n1 ∧ 0 < C.nv ∧ 2 ≤ C.P ∧ 0 < C.M3
  have T (p j i) : T2 C.l 0 0 (C.M3 - 1) (C.slack p j i) := by
    have V (d e) : T2 C.l d e _ fun z w => C.zz C.MV C.V j z w d e := T2.z2 C.l C.MV _ d e
    --> V : ∀ (d e : ℕ), T2 C.l d e (C.MV - 1) fun z w => C.zz C.MV C.V j z w d e
    have W : T2 C.l 0 0 _ fun z w => C.zz C.MX C.W j z w 0 0 := T2.z2 C.l C.MX _ 0 0
    --> W : T2 C.l 0 0 (C.MX - 1) fun z w => C.zz C.MX C.W j z w 0 0
    have k0 : 0 + (C.MV - 1) ≤ C.M3 - 1 := by omega
    have k1 : C.MJ - 1 + (C.MV - 1) ≤ C.M3 - 1 := by omega
    have k2 : C.MJ - 1 + (C.MJ - 1) + (C.MV - 1) ≤ C.M3 - 1 := by omega
    have X (d e) := T2.mul (F := (C.wv 2).csym C.MJ C.Kc i d e) ((((T2.z2 C.l C.MJ (C.Kc i) d e).add (T2.z2 C.l C.MJ (C.Kc i) e d).swap).smul (8 * π * C.bb 2 i)⁻¹).congr
      fun _ _ => inv_mul_eq_div ..) (V d e) k1 (by omega) (by omega)
    --> X : ∀ (d e : ℕ), T2 C.l 0 0 (C.M3 - 1) fun z w => (C.wv 2).csym C.MJ C.Kc i d e z w * C.zz C.MV C.V j z w d e
    have Z (p d e) : T2 C.l (d + e) 0 _ _ := T2.left (Cert.trig_zc (C.wv 2) C.MJ C.MJ C.Kc p d e rfl le_rfl)
    --> Z : ∀ (p d e : ℕ), T2 C.l (d + e) 0 (C.MJ - 1 + (C.MJ - 1)) fun z x => (C.wv 2).zc C.MJ C.MJ C.Kc p d e z
    have one := T2.left (Trig.const (l := C.l) (d := 0) 1)
    --> one : T2 C.l 0 0 0 fun z x => 1
    have A := ((Z 1 0 0).mul (V 0 0) k2).add ((Z 1 0 0).swap.mul (V 0 0) k2)
    --> A : T2 C.l 0 0 (C.M3 - 1) fun z w => (C.wv 2).zc C.MJ C.MJ C.Kc 1 0 0 z * C.zz C.MV C.V j z w 0 0 + (C.wv 2).zc C.MJ C.MJ C.Kc 1 0 0 w * C.zz C.MV C.V j z w 0 0
    unfold slack Waves.pcross Waves.pself Waves.m3u; generalize 1 / (4 * C.bb 2 j) = a, (C.wv 2).b i = b
    --> a b : ℝ  ⊢ (long)
    by_cases hi : i < C.nb <;> by_cases p0 : p = 0 <;> simp only [hi, p0, if_true, if_false]
    --> hi : i < C.nb;  p0 : p = 0
    --> ⊢ T2 C.l 0 0 (C.M3 - 1) fun z w => -(2 * a / b * (C.wv 2).csym C.MJ C.Kc i 0 0 z w * C.zz C.MV C.V j z w 0 0 + (C.wv 2).csym C.MJ C.Kc i 1 1 z w * C.zz C.MV C.V j z w 1 1)
    · exact (((X 0 0).smul (-2 * a / b)).add ((X 1 1).smul (-1))).congr fun _ _ => by ring
    --> hi : i < C.nb;  p0 : ¬p = 0
    --> ⊢ T2 C.l 0 0 (C.M3 - 1) fun z w => -if p = 1 then a / b * ((C.wv 2).csym C.MJ C.Kc i 1 0 z w * C.zz C.MV C.V j z w 1 0 + (C.wv 2).csym C.MJ C.Kc i 0 1 z w * C.zz C.MV C.V j z w 0 1 - 2 * (a + 1 / (4 * b)) * (C.wv 2).csym C.MJ C.Kc i 0 0 z w * C.zz C.MV C.V j z w 0 0) else (a / b) ^ 2 * (C.wv 2).csym C.MJ C.Kc i 0 0 z w * C.zz C.MV C.V j z w 0 0
    · by_cases p1 : p = 1 <;> simp only [p1, if_true, if_false]
      --> p1 : p = 1  ⊢ T2 C.l 0 0 (C.M3 - 1) fun z w => -(a / b * …)
      · exact ((((X 1 0).add (X 0 1)).add ((X 0 0).smul (-2 * (a + 1 / (4 * b))))).smul (-a / b)).congr fun _ _ => by ring
      --> p1 : ¬p = 1
      --> ⊢ T2 C.l 0 0 (C.M3 - 1) fun z w => -((a / b) ^ 2 * (C.wv 2).csym C.MJ C.Kc i 0 0 z w * C.zz C.MV C.V j z w 0 0)
      · exact ((X 0 0).smul (-(a / b) ^ 2)).congr fun _ _ => by ring
    --> hi : ¬i < C.nb;  p0 : p = 0  ⊢ (long)
    · exact (one.mul (V 0 0) k0 |>.add ((one.mul W (D := C.M3 - 1) (by omega)).smul (-1)) |>.add (A.smul a) |>.add
        (((Z 1 0 1).mul (V 1 0) k2 |>.add ((Z 0 1 2).mul (V 1 0) k2) |>.add ((Z 0 1 1).mul (V 2 0) k2) |>.add ((Z 1 0 1).swap.mul (V 0 1) k2)
          |>.add ((Z 0 1 2).swap.mul (V 0 1) k2) |>.add ((Z 0 1 1).swap.mul (V 0 2) k2)).smul (-1 / 2))).congr fun _ _ => by ring
    --> hi : ¬i < C.nb;  p0 : ¬p = 0
    --> ⊢ T2 C.l 0 0 (C.M3 - 1) fun z w => 0 - if p = 1 then a ^ 2 * ((C.wv 2).zc C.MJ C.MJ C.Kc 1 0 0 z + (C.wv 2).zc C.MJ C.MJ C.Kc 1 0 0 w) * C.zz C.MV C.V j z w 0 0 else 0
    · by_cases p1 : p = 1 <;> simp only [p1, if_true, if_false]
      --> p1 : p = 1  ⊢ T2 C.l 0 0 (C.M3 - 1) fun z w => 0 - …
      · exact (A.smul (-a ^ 2)).congr fun _ _ => by ring
      --> p1 : ¬p = 1  ⊢ T2 C.l 0 0 (C.M3 - 1) fun z w => 0 - 0
      · exact (A.smul 0).congr fun _ _ => by ring
  have := C.pair2.sound (h.grids.2.1 1 (by omega)) (h.grids.2.2 1 (by omega)) (fun i hi => (Nat.not_lt_zero _ hi).elim) h.P2.2 h.P2.1 ht a b c d
  --> this : 0 ≤ C.pair2.val t z w
  have e : C.pair2.val t z w = ∑ j ∈ range C.nb, ∑ i ∈ range (C.nb + 1), exp (-C.pair2.c j i * t) * Waves.quadr (C.slack · j i z w) t := by
    simp only [fun p j i => (T p j i).expand h.signs.1 (M := C.M3) (by omega) z w]
    --> ⊢ C.pair2.val t z w = ∑ x ∈ range C.nb, ∑ x_1 ∈ range (C.nb + 1), rexp (-C.pair2.c x x_1 * t) * Waves.quadr (fun x_2 => z2 C.l C.M3 C.M3 (fun m n => ∑ v ∈ range C.M3, dct C.l C.M3 v n * ∑ u ∈ range C.M3, dct C.l C.M3 u m * C.slack x_2 x x_1 (zn C.l C.M3 u) (zn C.l C.M3 v)) 0 0 z w) t
    change 0 + z2 C.l C.M3 C.M3 (C.pair2.F t) 0 0 z w = ∑ j ∈ range C.pair2.J, ∑ i ∈ range C.pair2.L, _ * Waves.quadr (fun p => z2 C.l C.M3 C.M3 (C.pair2.C p · · j i) 0 0 z w) t
    --> ⊢ 0 + z2 C.l C.M3 C.M3 (C.pair2.F t) 0 0 z w = ∑ j ∈ range C.pair2.J, ∑ i ∈ range C.pair2.L, rexp (-C.pair2.c j i * t) * Waves.quadr (fun p => z2 C.l C.M3 C.M3 (fun x1 x2 => C.pair2.C p x1 x2 j i) 0 0 z w) t
    simp only [zero_add, Waves.quadr, z2_eq, PairFn.F, es, mul_sum, sum_mul, ← sum_add_distrib]
    simp only [sum_comm (s := range C.pair2.J) (t := range C.M3), sum_comm (s := range C.pair2.L) (t := range C.M3)]; sums
  refine sub_nonneg.1 (this.trans_eq ?_)
  --> ⊢ C.pair2.val t z w = C.pairf C.MV C.V t z w - (C.pairf C.MX C.W t z w + C.pair3 t z w)
  rw [e, Cert.pairf, Cert.pairf, Cert.pair3, ← sum_add_distrib, ← sum_sub_distrib]; refine sum_congr rfl fun j _ => ?_
  --> j : ℕ;  x✝ : j ∈ range C.nb
  --> ⊢ ∑ i ∈ range (C.nb + 1), rexp (-C.pair2.c j i * t) * Waves.quadr (fun x => C.slack x j i z w) t = rexp (-(1 / (4 * C.bb 2 j)) * t) * C.zz C.MV C.V j z w 0 0 - (rexp (-(1 / (4 * C.bb 2 j)) * t) * C.zz C.MX C.W j z w 0 0 + (C.wv 2).pair3 C.MJ C.Kc (1 / (4 * C.bb 2 j)) t z w (C.zz C.MV C.V j z w))
  rw [sum_range_succ, sum_congr rfl (g := fun i => -exp (-(1 / (4 * C.bb 2 j)) * t) * (exp (-(1 / (4 * (C.wv 2).b i)) * t) *
    Waves.quadr ((C.wv 2).pcross C.MJ C.Kc (1 / (4 * C.bb 2 j)) z w (C.zz C.MV C.V j z w) i) t)), ← mul_sum, Waves.pair3]
  · simp only [slack, pair2, lt_irrefl, if_false, if_true, add_zero, Waves.quadr, one_ne_zero, two_ne_zero, show (C.wv 2).nb = C.nb from rfl]; ring
  --> ⊢ ∀ x ∈ range C.nb, rexp (-C.pair2.c j x * t) * Waves.quadr (fun x_1 => C.slack x_1 j x z w) t = -rexp (-(1 / (4 * C.bb 2 j)) * t) * (rexp (-(1 / (4 * (C.wv 2).b x)) * t) * Waves.quadr ((C.wv 2).pcross C.MJ C.Kc (1 / (4 * C.bb 2 j)) z w (C.zz C.MV C.V j z w) x) t)
  · intro i hi; simp only [slack, pair2, if_pos (mem_range.1 hi), neg_add, add_mul, exp_add, Waves.quadr, Cert.wv]; /-> i : ℕ;  hi : i ∈ range C.nb  ⊢ (long) -/ ring

theorem Checks.valid (pad : ∀ s e i n, C.Mo ≤ n → C.o s e i n = 0) : C.Valid := by
  obtain ⟨hl, a0, da, cX, b0, -, bs0, z0, r0, v0, -, -, bs, -⟩ := h.signs; have deg := h.deg
  --> hl : 0 < C.l;  a0 : 0 < C.a0;  da : 0 ≤ C.da;  cX : 0 ≤ C.cX;  b0 : 0 < C.b0;  bs0 : C.bs 0 = 0
  --> z0 : 0 ≤ C.z0;  r0 : 0 ≤ C.r0;  v0 : 0 ≤ C.z0 * km C.l C.Mb ^ 2 + C.v0;  bs : ∀ j < C.nb, 0 ≤ C.bs j
  --> deg : C.MX + C.Mo ≤ C.M + 1 ∧ C.MJ ≤ C.MX ∧ 0 < C.Mo ∧ C.Mo ≤ C.M ∧ C.M ≤ C.Q ∧ C.M ≤ C.Mb ∧ C.D + C.M1 ≤ C.Mb ∧ 0 < C.M1 ∧ 2 * C.MJ + C.MU ≤ C.D ∧ 2 * C.MX ≤ C.D ∧ C.MX ≤ C.MV ∧ C.MV + 2 * (C.MJ - 1) ≤ C.M3 ∧ 0 < C.nb ∧ 0 < C.n1 ∧ 0 < C.nv ∧ 2 ≤ C.P ∧ 0 < C.M3
  have tz := C.trig_kz (D := C.D) (by omega); have tr := C.trig_kr (D := C.D) (by omega); have tv := C.trig_vt (D := C.D) (by omega) (by omega)
  --> tz : Trig C.l 0 C.D C.kz;  tr : Trig C.l 0 C.D C.kr;  tv : Trig C.l 0 C.D C.vt
  have low (c hc) (t : Trig C.l 0 C.D (C.lowf c)) := (h.low c hc).sound hl t (by omega) le_rfl (by omega)
  --> low : ∀ c < 4, Trig C.l 0 C.D (C.lowf c) → ∀ (z : ℝ), 0 ≤ C.lowf c z
  have lz (z) : C.z0 ≤ C.kz z := sub_nonneg.1 (low 1 (by omega) (tz.sub (Trig.const _)) z)
  have lr (z) : C.r0 ≤ C.kr z := sub_nonneg.1 (low 2 (by omega) (tr.sub (Trig.const _)) z)
  have lv (z) : C.v0 ≤ C.vt z := sub_nonneg.1 (low 3 (by omega) (tv.sub (Trig.const _)) z)
  have cut {A H : ℕ → ℕ → ℝ} (p : Psd C.Mb fun n m => A n m - C.pad H n m) (x) : bf C.M C.M H x x ≤ bf C.Mb C.Mb A x x := by
    obtain ⟨k, e⟩ := Nat.exists_eq_add_of_le (by omega : C.M ≤ C.Mb)
    --> k : ℕ;  e : C.Mb = C.M + k
    have : bf C.M C.M H x x = bf C.Mb C.Mb (C.pad H) x x := by
      simp +contextual only [bf, e, Chk.pad, sum_range_add, cat_left, cat_right, mul_zero, zero_mul, sum_const_zero, add_zero]
    exact sub_nonneg.1 ((p x).trans_eq (by rw [this]; unfold bf; /-> ⊢ ∑ i ∈ range C.Mb, ∑ j ∈ range C.Mb, x i * (fun n m => A n m - C.pad H n m) i j * x j = ∑ i ∈ range C.Mb, ∑ j ∈ range C.Mb, x i * A i j * x j - ∑ i ∈ range C.Mb, ∑ j ∈ range C.Mb, x i * C.pad H i j * x j -/ sums))
  have g (k j q) : gw (C.bb k j) q = gw C.b0 q * exp (-C.bs j * sq2 q) * exp (-C.cX * sq2 q) ^ k := by
    simp only [gw, Cert.bb, ← exp_nat_mul, div_mul_eq_mul_div, ← exp_add]; /-> ⊢ rexp (-(C.bs j + ↑k * C.cX + C.b0) * sq2 q) / (4 * π ^ 2) = rexp (-C.b0 * sq2 q + -C.bs j * sq2 q + ↑k * (-C.cX * sq2 q)) / (4 * π ^ 2) -/ ring_nf
  have G := h.grids.2.1 2 (by omega)
  --> G : Grid (C.nG 2) (C.KG 2) (C.gG 2)
  refine ⟨⟨⟨hl, a0, da⟩, cX, b0, bs, by omega, pad, h.modes⟩, fun q x y => ?_, fun q x j s a => ?_, fun _ _ _ => h.pair,
    fun z => ⟨low 0 (by omega) (C.trig_vout (by omega)) z, z0.trans (lz z), r0.trans (lr z)⟩,
    fun f g a b => (cut h.H0 _).trans (zline hl tz tv lz lv z0 v0 (by omega) le_rfl a b), fun f a => (cut h.H1 _).trans
      ((le_add_of_nonneg_left (mul_nonneg r0 (bessel hl (by omega) _ a))).trans (weighted hl (o := 0) (by omega) tr lr (by omega) le_rfl a))⟩
  --> q : Pl;  x y : ℕ → ℝ
  --> ⊢ 0 ≤ (C.wv 2).Sg C.MJ C.MJ C.Ka (fun x_1 m n => x m * x n) q + 2 * (C.wv 2).Sg C.MJ C.MJ C.Kb (fun x_1 m n => x m * y n) q + (C.wv 2).Sg C.MJ C.MJ C.Kc (fun x m n => y m * y n) q
  · refine (mul_nonneg (gw_pos C.b0 q).le (h.K.sound G bs0 (by omega) bs (sq2_nonneg q) (cat C.MJ (exp (-C.cX * sq2 q) * x ·) (exp (-C.cX * sq2 q) * y ·)))).trans_eq ?_
    --> ⊢ gw C.b0 q * ∑ k ∈ range C.nb, rexp (-C.bs k * sq2 q) * bf (C.MJ + C.MJ) (C.MJ + C.MJ) (C.Km k) (cat C.MJ (fun x_1 => rexp (-C.cX * sq2 q) * x x_1) fun x => rexp (-C.cX * sq2 q) * y x) (cat C.MJ (fun x_1 => rexp (-C.cX * sq2 q) * x x_1) fun x => rexp (-C.cX * sq2 q) * y x) = …
    simp +contextual only [bf, Km, sum_range_add, cat_left, cat_right, Waves.Sg, Cert.wv, g]; sums
  --> q : Pl;  x j s a : ℕ → ℝ
  --> ⊢ 0 ≤ C.form (fun x_1 m n => x m * x n) (fun x m n => j m * j n) (fun x_1 m n => x m * j n) (fun x_1 m n => x m * a n) (fun x m n => j m * s n) (fun x m n => s m * a n) (fun x m => C.ra m ^ 2 * (s m * s m) + C.rb m ^ 2 * (a m * a m)) q
  · refine (mul_nonneg (gw_pos C.b0 q).le (h.B.sound G bs0 (by omega) bs (sq2_nonneg q) (C.cat4 (exp (-C.cX * sq2 q) * x ·) (exp (-C.cX * sq2 q) * j ·) s a))).trans_eq ?_
    --> ⊢ gw C.b0 q * ∑ k ∈ range C.nb, rexp (-C.bs k * sq2 q) * bf (C.MX + (C.MJ + (C.S + C.S))) (C.MX + (C.MJ + (C.S + C.S))) (C.Bm k) (C.cat4 (fun x_1 => rexp (-C.cX * sq2 q) * x x_1) (fun x => rexp (-C.cX * sq2 q) * j x) s a) (C.cat4 (fun x_1 => rexp (-C.cX * sq2 q) * x x_1) (fun x => rexp (-C.cX * sq2 q) * j x) s a) = …
    simp +contextual only [bf, Bm, cat4, sum_range_add, cat_left, cat_right, mul_zero, zero_mul, sum_const_zero, add_zero, zero_add, sum_add_distrib, mul_add, Cert.form, Waves.Sg, Cert.wv, g]
    have fin {a b c d e f g h A B C D E F G H : ℝ} (_ : a = A) (_ : b = C) (_ : c = D) (_ : d = B) (_ : e = E) (_ : g = F) (_ : f = G) (_ : h = H) :
      a + (b + d + (e + f + (c + (g + h)))) = A + B + C + (D + E + F) + (G + H) := by linarith
    have n0 : 0 < C.nb := by omega
    apply fin; /-> ⊢ gw C.b0 q * ∑ x_1 ∈ range C.nb, rexp (-C.bs x_1 * sq2 q) * ∑ x_2 ∈ range C.MX, ∑ x_3 ∈ range C.MX, rexp (-C.cX * sq2 q) * x x_2 * C.W x_1 x_2 x_3 * (rexp (-C.cX * sq2 q) * x x_3) = ∑ j ∈ range C.nb, ∑ x_1 ∈ range C.MX, ∑ x_2 ∈ range C.MX, C.W j x_1 x_2 * (gw C.b0 q * rexp (-C.bs j * sq2 q) * rexp (-C.cX * sq2 q) ^ 2 * (x x_1 * x x_2)) -/ iterate 6 sums
    --> ⊢ gw C.b0 q * ∑ x ∈ range C.nb, rexp (-C.bs x * sq2 q) * ∑ x_1 ∈ range C.S, ∑ x_2 ∈ range C.S, (s x_1 * if x = 0 then if x_1 = x_2 then C.ra x_2 ^ 2 else 0 else 0) * s x_2 = ∑ x ∈ range C.S, gw C.b0 q * (C.ra x ^ 2 * (s x * s x))
    all_goals
      rw [sum_eq_single_of_mem 0 (mem_range.2 n0) fun k _ h => by simp [h]]
      simp +contextual only [bs0, if_true, neg_zero, zero_mul, exp_zero, mul_ite, ite_mul, mul_zero, sum_ite_eq]; sums

theorem Checks.tail {t : ℝ} (ht : C.gH C.nH ≤ t) (v : C.Valid) : Psd C.M fun n m => C.FF t n m + t * C.H1 n m + C.H0 n m := fun x => by
  --> ⊢ 0 ≤ bf C.M C.M (fun n m => C.FF t n m + t * C.H1 n m + C.H0 n m) x x
  have T0 := h.signs.2.2.2.2.2.2.2.2.2.2.1; have t0 := T0.trans_le ht
  --> T0 : 0 < C.gH C.nH;  t0 : 0 < t
  have up {a b : ℝ} (k : |a| ≤ b) : |a| ≤ b / C.gH C.nH * t := by
    have := (abs_nonneg _).trans k; rw [div_mul_eq_mul_div, le_div_iff₀ T0]; /-> this : 0 ≤ b  ⊢ |a| * C.gH C.nH ≤ b * t -/ gcongr
  have O (c s e n) : |C.Oh c s e n t| ≤ C.OT c s e n := es_tail (fun _ _ i _ => (v.ok.aa i).le) ht
  have P (k j) (hj : j < C.nb) {a : ℝ} (ha : 0 < a) : 0 ≤ pe (C.bb k j) a := by have : 0 < C.bb k j := (v.wv k).b j (mem_range.2 hj); unfold pe; /-> ⊢ 0 ≤ a * C.bb k j / (a + C.bb k j) -/ positivity
  have X (A) := es_tail (J := C.nb) (L := C.no) (C := A) (c := C.eX) (fun j hj i _ => P 1 j hj (v.ok.aa i)) ht
  --> X : ∀ (A : ℕ → ℕ → ℝ), |es C.nb C.no A C.eX t| ≤ et C.nb C.no A C.eX (C.gH C.nH)
  have S (A) := es_tail (J := C.nb) (L := 2 * C.no - 1) (C := A) (c := C.eS) (fun j hj i _ => P 0 j hj (by have := v.ok.a0; have := v.ok.da; unfold Bas.a2; positivity)) ht
  --> S : ∀ (A : ℕ → ℕ → ℝ), |es C.nb (2 * C.no - 1) A C.eS t| ≤ et C.nb (2 * C.no - 1) A C.eS (C.gH C.nH)
  have Y (s e n) : |C.Y s e n t| ≤ C.YT s e n * t := le_of_eq_of_le (congrArg _ (by unfold Cert.Y; ring)) ((abs_add_le' (up (abs_add_le' (abs_add_le'
    (abs_sum_le (s := range 2) fun f _ => abs_sum_le (s := range C.S) fun r _ => abs_mul_le (S (C.CS s e r f)) (O 1 r f n)) (X (C.C0 s e n))) (O (-C.cost s e) s (1 - e) n)))
    (abs_mul_le (abs_of_pos t0).le (X (C.C1 s e n)))).trans_eq (by unfold YT; /-> s e n : ℕ  ⊢ (long) -/ ring))
  refine (add_nonneg (mul_nonneg t0.le (h.far x)) (dominate (n := C.M) (E := C.FTl) (c := t) (A := fun n m => C.FF t n m + C.H0 n m) (fun n _ m _ =>
    (abs_add_le' (abs_sum_le fun e _ => abs_sum_le fun s _ => abs_mul_le (Y s e n) (O ..)) (up le_rfl)).trans_eq (by rw [FTl, add_mul]; congr 1; sums)) x)).trans_eq ?_
  --> ⊢ t * bf C.M C.M (fun n m => C.H1 n m - if n = m then rowsum C.M C.FTl n else 0) x x + bf C.M C.M (fun i j => C.FF t i j + C.H0 i j + if i = j then rowsum C.M C.FTl i * t else 0) x x = …
  simp only [bf, mul_sum, ← sum_add_distrib]; /-> ⊢ ∑ x_1 ∈ range C.M, ∑ x_2 ∈ range C.M, (t * (x x_1 * (C.H1 x_1 x_2 - if x_1 = x_2 then rowsum C.M C.FTl x_1 else 0) * x x_2) + x x_1 * (C.FF t x_1 x_2 + C.H0 x_1 x_2 + if x_1 = x_2 then rowsum C.M C.FTl x_1 * t else 0) * x x_2) = ∑ x_1 ∈ range C.M, ∑ x_2 ∈ range C.M, x x_1 * (C.FF t x_1 x_2 + t * C.H1 x_1 x_2 + C.H0 x_1 x_2) * x x_2 -/ exact sum_congr rfl fun n _ => sum_congr rfl fun m _ => by split_ifs <;> ring

theorem Checks.outer (hd : 0 < C.th) (ha : 0 < C.area) (z : ℝ) : C.Uout + box C.l z * z1 C.l C.MU C.U 0 z + Vb C.kap C.th (z + (C.th - C.l) / 2) / C.area ≤ 0 := by
  have hl := h.signs.1; have hk := h.signs.2.2.2.2.2.1; have n0 : 0 < C.nv := by have := h.deg; /-> hl : 0 < C.l;  hk : 0 < C.kap;  this : C.MX + C.Mo ≤ C.M + 1 ∧ C.MJ ≤ C.MX ∧ 0 < C.Mo ∧ C.Mo ≤ C.M ∧ C.M ≤ C.Q ∧ C.M ≤ C.Mb ∧ C.D + C.M1 ≤ C.Mb ∧ 0 < C.M1 ∧ 2 * C.MJ + C.MU ≤ C.D ∧ 2 * C.MX ≤ C.D ∧ C.MX ≤ C.MV ∧ C.MV + 2 * (C.MJ - 1) ≤ C.M3 ∧ 0 < C.nb ∧ 0 < C.n1 ∧ 0 < C.nv ∧ 2 ≤ C.P ∧ 0 < C.M3 -/ omega
  --> hl : 0 < C.l;  hk : 0 < C.kap
  rcases box_cases C.l z with ⟨e, a, b⟩ | ⟨e, a⟩ <;> rw [e]
  --> e : box C.l z = 1;  a : 0 ≤ z;  b : z ≤ C.l
  --> ⊢ C.Uout + 1 * z1 C.l C.MU C.U 0 z + Vb C.kap C.th (z + (C.th - C.l) / 2) / C.area ≤ 0
  · obtain ⟨f, f1, f2⟩ := Vb_near hk hd ha ((C.th - C.l) / 2) z
    --> f : ℝ → ℝ;  f1 : ∀ (u v : ℝ), C2 f u v (8 * (π / C.th / C.area))
    --> f2 : ∀ (x : ℝ), |f x + Vb C.kap C.th (x + (C.th - C.l) / 2) / C.area| ≤ 4 * (π / C.th / C.area) * (x - z) ^ 2
    obtain ⟨i, hi, u, v⟩ := cover1 (fun i => C.l / C.nv * i) n0 (t := z) (by simpa) (b.trans_eq (by field_simp))
    --> i : ℕ;  hi : i < C.nv;  u : C.l / ↑C.nv * ↑i ≤ z;  v : z ≤ C.l / ↑C.nv * ↑(i + 1)
    obtain ⟨c, c0, c1, ez⟩ := between u v
    --> c : ℝ;  c0 : 0 ≤ c;  c1 : c ≤ 1;  ez : (1 - c) * (C.l / ↑C.nv * ↑i) + c * (C.l / ↑C.nv * ↑(i + 1)) = z
    have I := ((f1 _ _).add (C2.z1 C.l C.MU (A := (-C.U ·)) (fun m => (abs_neg _).le) _ _)).interp (by positivity) le_rfl (u.trans v) le_rfl c0 c1
    have N (z) : z1 C.l C.MU (-C.U ·) 0 z = -z1 C.l C.MU C.U 0 z := by unfold z1; /-> ⊢ ∑ m ∈ range C.MU, (fun x => -C.U x) m * dc C.l 0 z m = -∑ m ∈ range C.MU, C.U m * dc C.l 0 z m -/ sums
    have d : C.l / C.nv * (i + 1 : ℕ) - C.l / C.nv * i = C.l / C.nv := by push_cast; /-> ⊢ C.l / ↑C.nv * (↑i + 1) - C.l / ↑C.nv * ↑i = C.l / ↑C.nv -/ ring
    have F (x) (k : (x - z) ^ 2 ≤ (C.l / C.nv) ^ 2) := ((neg_le_abs _).trans (f2 x)).trans (mul_le_mul_of_nonneg_left k (by positivity))
    --> F : ∀ (x : ℝ), (x - z) ^ 2 ≤ (C.l / ↑C.nv) ^ 2 → -(f x + Vb C.kap C.th (x + (C.th - C.l) / 2) / C.area) ≤ 4 * (π / C.th / C.area) * (C.l / ↑C.nv) ^ 2
    simp only [ez, N, d] at I
    --> I : (1 - c) * (f (C.l / ↑C.nv * ↑i) + -z1 C.l C.MU C.U 0 (C.l / ↑C.nv * ↑i)) + c * (f (C.l / ↑C.nv * ↑(i + 1)) + -z1 C.l C.MU C.U 0 (C.l / ↑C.nv * ↑(i + 1))) - (8 * (π / C.th / C.area) + ∑ m ∈ range C.MU, |C.U m| * km C.l m ^ 2) * ((C.l / ↑C.nv) ^ 2 / 8) ≤ f z + -z1 C.l C.MU C.U 0 z
    linear_combination I + (1 - c) * (h.back.2 i (by omega) + F (C.l / C.nv * i) (sq_le_sq' (by linarith) (by linarith))) +
      c * (h.back.2 (i + 1) (by omega) + F (C.l / C.nv * (i + 1 : ℕ)) (sq_le_sq' (by linarith) (by linarith))) + le_of_abs_le (f2 z)
  --> e : box C.l z = 0;  a : z ≤ 0 ∨ C.l ≤ z
  --> ⊢ C.Uout + 0 * z1 C.l C.MU C.U 0 z + Vb C.kap C.th (z + (C.th - C.l) / 2) / C.area ≤ 0
  · refine le_trans ?_ h.back.1; rw [zero_mul, add_zero]; gcongr; refine Vb_far hk hd ?_
    --> ⊢ |C.l / 2 + C.th / 2 - C.th / 2| ≤ |z + (C.th - C.l) / 2 - C.th / 2|
    rw [abs_of_pos (by linarith), le_abs]; rcases a with a | a; /-> a : z ≤ 0  ⊢ C.l / 2 + C.th / 2 - C.th / 2 ≤ z + (C.th - C.l) / 2 - C.th / 2 ∨ C.l / 2 + C.th / 2 - C.th / 2 ≤ -(z + (C.th - C.l) / 2 - C.th / 2) -/ exacts [.inr (by linarith), .inl (by linarith)]

theorem Checks.inner {x y : Space} (ne : x ≠ y) (c : ℝ) :
    2 * (box C.l (x 2 + c) * box C.l (y 2 + c) * C.pairf C.MV C.V (sq2 (pl x - pl y)) (x 2 + c) (y 2 + c)) ≤ short C.kap x y := by
  have s0 : 0 ≤ short C.kap x y := integral_nonneg fun s => by simp only [Pi.zero_apply, g3]; /-> s : ℝ  ⊢ 0 ≤ 2 / √π * rexp (-‖x - y‖ ^ 2 * s ^ 2) -/ positivity
  obtain ⟨-, -, -, -, -, -, -, -, -, -, -, k0, -, mono⟩ := h.signs
  --> k0 : C.kap ≤ C.sl 0;  mono : ∀ i < C.nl, C.sl i ≤ C.sl (i + 1)
  rcases box_cases C.l (x 2 + c) with a | a <;> rcases box_cases C.l (y 2 + c) with b | b <;> simp only [a.1, b.1, mul_zero, zero_mul, one_mul, s0]
  --> a : box C.l (x.ofLp 2 + c) = 1 ∧ 0 ≤ x.ofLp 2 + c ∧ x.ofLp 2 + c ≤ C.l
  --> b : box C.l (y.ofLp 2 + c) = 1 ∧ 0 ≤ y.ofLp 2 + c ∧ y.ofLp 2 + c ≤ C.l
  --> ⊢ 2 * C.pairf C.MV C.V (sq2 (pl x - pl y)) (x.ofLp 2 + c) (y.ofLp 2 + c) ≤ short C.kap x y
  refine le_trans (mul_le_mul_of_nonneg_left (sub_nonneg.1 ((C.pair1.sound (h.grids.2.1 0 (by omega)) (h.grids.2.2 0 (by omega))
    (fun i hi => ⟨div_nonneg (sub_nonneg.2 (mono i hi)) (sqrt_nonneg _), by simp only [pair1]; /-> i : ℕ;  hi : i < C.pair1.nl  ⊢ 0 ≤ (C.sl i ^ 2 + C.sl i * C.sl (i + 1) + C.sl (i + 1) ^ 2) / 3 -/ nlinarith [sq_nonneg (C.sl i + C.sl (i + 1))]⟩)
    h.P1.2 h.P1.1 (sq2_nonneg (pl x - pl y)) a.2.1 a.2.2 b.2.1 b.2.2).trans_eq ?_)) zero_le_two) (short_ge k0 mono ne)
  --> ⊢ C.pair1.val (sq2 (pl x - pl y)) (x.ofLp 2 + c) (y.ofLp 2 + c) = ∑ i ∈ range C.nl, (C.sl (i + 1) - C.sl i) / √π * rexp (-((C.sl i ^ 2 + C.sl i * C.sl (i + 1) + C.sl (i + 1) ^ 2) / 3) * ‖x - y‖ ^ 2) - …
  rw [show ‖x - y‖ ^ 2 = sq2 (pl x - pl y) + (x 2 + c - (y 2 + c)) ^ 2 by simp [EuclideanSpace.real_norm_sq_eq, Fin.sum_univ_three, sq2, pl], PairFn.val, sub_eq_add_neg _ (C.pairf ..)]
  --> ⊢ C.pair1.gs (sq2 (pl x - pl y)) (x.ofLp 2 + c - (y.ofLp 2 + c)) + z2 C.pair1.l C.pair1.M C.pair1.M (C.pair1.F (sq2 (pl x - pl y))) 0 0 (x.ofLp 2 + c) (y.ofLp 2 + c) = ∑ i ∈ range C.nl, (C.sl (i + 1) - C.sl i) / √π * rexp (… * (sq2 (pl x - pl y) + (x.ofLp 2 + c - (y.ofLp 2 + c)) ^ 2)) + -…
  congr 1
  --> ⊢ C.pair1.gs (sq2 (pl x - pl y)) (x.ofLp 2 + c - (y.ofLp 2 + c)) = ∑ i ∈ range C.nl, (C.sl (i + 1) - C.sl i) / √π * rexp (-((C.sl i ^ 2 + C.sl i * C.sl (i + 1) + C.sl (i + 1) ^ 2) / 3) * (sq2 (pl x - pl y) + (x.ofLp 2 + c - (y.ofLp 2 + c)) ^ 2))
  · simp only [PairFn.gs, pair1, mul_add _ (sq2 _), exp_add, mul_assoc]
  --> ⊢ z2 C.pair1.l C.pair1.M C.pair1.M (C.pair1.F (sq2 (pl x - pl y))) 0 0 (x.ofLp 2 + c) (y.ofLp 2 + c) = -C.pairf C.MV C.V (sq2 (pl x - pl y)) (x.ofLp 2 + c) (y.ofLp 2 + c)
  · simp only [Cert.pairf, Cert.zz, z2_eq, PairFn.F, es, pair1, sum_range_one, if_true, one_ne_zero, two_ne_zero, if_false, mul_sum, sum_comm (s := range C.nb) (t := range C.MV)]; sums

theorem Checks.claim (pad : ∀ s e i n, C.Mo ≤ n → C.o s e i n = 0)
    (hr : 0 < rs) (hd : 0 < thickness) (e1 : C.th = thickness) (e2 : C.area = 4 * π / 3 * rs ^ 3 / thickness) {b : ℝ} (hb : b < C.value) : Claim b := by
  have ha : 0 < side := by unfold side; /-> ⊢ 0 < √(4 * π / 3 * rs ^ 3 / thickness) -/ positivity
  replace e2 : C.area = side ^ 2 := e2.trans (sq_sqrt (by positivity)).symm
  have v := h.valid pad
  --> v : C.Valid
  obtain ⟨ε, he, e3⟩ := exists_pos_mul_lt (sub_pos.2 hb) (4 + 2 * side ^ 2)
  --> ε : ℝ;  he : 0 < ε;  e3 : (4 + 2 * side ^ 2) * ε < C.value - b
  obtain ⟨K, s, K0, s0, core⟩ := v.core (range C.nH ×ˢ range C.KH) C.R (fun c => node C.KH C.gH c.1 c.2) (fun c => node C.KH C.gH c.1 (c.2 + 1)) (fun c => C.Py c.1 c.2)
    (fun c hc => by have := sub_pos.2 (h.grids.1.2.2.2 c.1 (mem_range.1 (mem_product.1 hc).1)).2; unfold node; gcongr; omega) (fun t ht => by
      --> t : ℝ;  ht : 0 ≤ t
      --> ⊢ (Psd C.M fun n m => C.FF t n m + t * C.H1 n m + C.H0 n m) ∨ ∃ c ∈ range C.nH ×ˢ range C.KH, node C.KH C.gH c.1 c.2 ≤ t ∧ t ≤ node C.KH C.gH c.1 (c.2 + 1) ∧ Psd C.M fun n m => C.FF t n m + t * C.H1 n m + (C.H0 n m + ∑ r ∈ range C.R, C.Py c.1 c.2 r n * C.Py c.1 c.2 r m)
      refine (le_total (C.gH C.nH) t).imp (h.tail · v) fun k => ?_
      --> k : t ≤ C.gH C.nH
      --> ⊢ ∃ c ∈ range C.nH ×ˢ range C.KH, node C.KH C.gH c.1 c.2 ≤ t ∧ t ≤ node C.KH C.gH c.1 (c.2 + 1) ∧ Psd C.M fun n m => C.FF t n m + t * C.H1 n m + (C.H0 n m + ∑ r ∈ range C.R, C.Py c.1 c.2 r n * C.Py c.1 c.2 r m)
      obtain ⟨I, a, k, b, u, v, p⟩ := psd_grid h.grids.1 C.H1 _ (fun I hI n m => Sm.poly (h.grids.1.2.2.2 I hI).2 C.P (C.FM I n m)) h.near ht k
      --> hb : b✝ < C.value;  e3 : (4 + 2 * side ^ 2) * ε < C.value - b✝;  I : ℕ;  a : I < C.nH;  k : ℕ
      --> b : k < C.KH;  u : node C.KH C.gH I k ≤ t;  v : t ≤ node C.KH C.gH I (k + 1)
      --> p : Psd C.M fun i j => poly C.P (C.gH I) (C.gH (I + 1)) (C.FM I i j) t + t * C.H1 i j + (C.H0 i j + ∑ r ∈ range C.R, C.Py I k r i * C.Py I k r j - if i = j then rowsum C.M (fun x1 x2 => C.FM I x1 x2 C.P) i else 0)
      have ab := (h.grids.1.2.2.2 I a).2; have ba := sub_pos.2 ab; have E := Ap.es (P := C.P) ab C.TH
      --> ab : C.gH I < C.gH (I + 1);  ba : 0 < C.gH (I + 1) - C.gH I
      --> E : ∀ (J L : ℕ) (C_1 c : ℕ → ℕ → ℝ), Ap C.P (C.gH I) (C.gH (I + 1)) (es J L C_1 c) (ea C.P C.TH J L C_1 c (C.gH I) (C.gH (I + 1)))
      have A (n m) : Ap C.P (C.gH I) (C.gH (I + 1)) (C.FF · n m) (C.FM I n m) := by
        unfold FM; split_ifs with hm
        --> hm : m < C.Mo  ⊢ Ap C.P (C.gH I) (C.gH (I + 1)) (fun x => C.FF x n m) fun d => C.FA I n m d
        · exact Ap.sum _ fun e => Ap.sum _ fun s => ((((Ap.sum _ fun f => Ap.sum _ fun r => (E _ _ _ _).mul ab (E _ _ _ _)).add (E _ _ _ _)).add
            ((Ap.id ab (by have := h.deg; omega)).mul ab (E _ _ _ _))).add (E _ _ _ _)).mul ab (E _ _ _ _)
        --> hm : ¬m < C.Mo  ⊢ Ap C.P (C.gH I) (C.gH (I + 1)) (fun x => C.FF x n m) fun d => 0
        · intro t _ _; /-> ht : 0 ≤ t✝;  k✝ : t✝ ≤ C.gH C.nH;  u : node C.KH C.gH I k ≤ t✝;  v : t✝ ≤ node C.KH C.gH I (k + 1);  p : Psd C.M fun i j => poly C.P (C.gH I) (C.gH (I + 1)) (C.FM I i j) t✝ + t✝ * C.H1 i j + …;  a✝¹ : C.gH I ≤ t;  a✝ : t ≤ C.gH (I + 1)  ⊢ |(fun x => C.FF x n m) t - poly C.P (C.gH I) (C.gH (I + 1)) (fun d => 0) t| ≤ (fun d => 0) C.P -/ simp [Cert.FF, Cert.Oh, es, poly, pad _ _ _ _ (not_lt.1 hm)]
      have t1 : t ≤ C.gH (I + 1) := v.trans (le_of_le_of_eq (b := node C.KH C.gH I C.KH) (by unfold node; gcongr; /-> ⊢ k + 1 ≤ C.KH -/ omega)
        (by have := h.grids.1.2.1; rw [node, mul_div_cancel₀ _ (by positivity)]; /-> this : 0 < C.KH  ⊢ C.gH I + (C.gH (I + 1) - C.gH I) = C.gH (I + 1) -/ ring))
      refine ⟨(I, k), by simp [a, b], u, v, fun x => (add_nonneg (p x) (dominate (n := C.M) (E := (C.FM I · · C.P)) (c := 1) (fun n _ m _ =>
        (A n m t (le_trans (le_add_of_nonneg_right (by positivity)) u) t1).trans_eq (mul_one _).symm) x)).trans_eq ?_⟩
      --> x : ℕ → ℝ  ⊢ (long)
      simp only [bf, mul_one, ← sum_add_distrib]; exact sum_congr rfl fun _ _ => sum_congr rfl fun _ _ => by ring) he
  --> K s : ℝ;  K0 : 0 ≤ K;  s0 : 0 < s
  --> core : ∀ (r : ℝ), 0 < r → r ≤ s → ∀ (σ : St), BM (C.soft K r σ.L) ∧ ↑σ.N * (C.mu - C.Uout - K - ε) - (C.const + ∑ c ∈ range C.nH ×ˢ range C.KH, ∑ r ∈ range C.R, (node C.KH C.gH c.1 (c.2 + 1) - node C.KH C.gH c.1 c.2) / (2 * π) * ∑ n ∈ range C.M, C.Py c.1 c.2 r n ^ 2 / wn C.l n + ε + K * (1 - av (r * σ.L) ^ 2)) * σ.L ^ 2 ≤ Qf (C.soft K r σ.L) σ.ψ σ.ψ
  obtain ⟨r, r0, r1, low⟩ := coulomb_lower ha hd h.signs.2.2.2.2.2.1 K0 s0 he
  --> r : ℝ;  r0 : 0 < r;  r1 : r ≤ s
  --> low : ∀ᶠ (n : ℕ) in atTop, ∀ (x : Cf (n ^ 2)), Function.Injective x → ∑ i, ∑ j < i, short C.kap (x i) (x j) - (∑ i, Vb C.kap thickness ((x i).ofLp 2)) / side ^ 2 + K * ∑ i, lk r (side * ↑n) ((x i).ofLp 0, (x i).ofLp 1) + ↑n ^ 2 * (Ebb C.kap thickness / side ^ 2 / 2 - C.kap / √π - 3 * ε) ≤ coulomb n x
  have tL := ((((av_top.comp ((tendsto_natCast_atTop_atTop.const_mul_atTop ha).const_mul_atTop r0)).pow 2).const_sub 1).const_mul K).eventually (gt_mem_nhds (by simpa using he : _ < ε))
  --> tL : ∀ᶠ (x : ℕ) in atTop, K * (1 - (av ∘ fun x => r * (side * ↑x)) x ^ 2) < ε
  filter_upwards [low, tL, eventually_gt_atTop 0] with n low tL hn f ⟨f1, f2, f3, f4⟩
  --> n : ℕ
  --> low : ∀ (x : Cf (n ^ 2)), Function.Injective x → ∑ i, ∑ j < i, short C.kap (x i) (x j) - (∑ i, Vb C.kap thickness ((x i).ofLp 2)) / side ^ 2 + K * ∑ i, lk r (side * ↑n) ((x i).ofLp 0, (x i).ofLp 1) + ↑n ^ 2 * (Ebb C.kap thickness / side ^ 2 / 2 - C.kap / √π - 3 * ε) ≤ coulomb n x
  --> tL : K * (1 - (av ∘ fun x => r * (side * ↑x)) n ^ 2) < ε;  hn : 0 < n;  f : (Fin (n ^ 2) → Space) → ℝ
  --> f1 : ContDiff ℝ (↑⊤) f;  f2 : HasCompactSupport f
  --> f3 : ∀ (i j : Fin (n ^ 2)), i ≠ j → (↑i < n ^ 2 / 2 ↔ ↑j < n ^ 2 / 2) → ∀ (x : Fin (n ^ 2) → Space), f (x ∘ ⇑(Equiv.swap i j)) = -f x
  --> f4 : ∫ (x : Fin (n ^ 2) → Space), f x ^ 2 = 1  ⊢ ↑n ^ 2 * b ≤ energy (coulomb n) f
  let a : Cf (n ^ 2) := fun _ => !₂[0, 0, (C.l - C.th) / 2]
  let φ := SM.mk f f1; let ψ := SM.mk (fun x => f (x - a)) (by fun_prop)
  have cφ : Film.CS φ := f2
  have n1 : ip φ φ = 1 := by simpa [ip, φ, pow_two] using f4
  have t : ψ ∈ Test (n ^ 2) (n ^ 2 / 2) := ⟨f2.comp_homeomorph (Homeomorph.subRight a), fun i j p q x => (f3 i j p q (x - a)).trans (neg_one_mul _).symm⟩
  obtain ⟨bm, key⟩ := core r r0 r1 ⟨_, _, ψ, side * n, t, (integral_sub_right_eq_self (fun x => f x * f x) a).trans n1, by positivity⟩
  --> bm : BM (C.soft K r { N := n ^ 2, u := n ^ 2 / 2, ψ := ψ, L := side * ↑n, test := t, norm := ⋯, pos := ⋯ }.L)
  have ek : kinetic f = kin ψ ψ := by
    rw [kinetic, ← integral_const_mul, ← (t.1.kin ψ).2, ← integral_sub_right_eq_self _ a]; congr 1; ext x
    --> x : Cf (n ^ 2)
    --> ⊢ 1 / 2 * ∑ i, ∑ k, (fderiv ℝ f (x - a)) (Pi.single i (EuclideanSpace.single k 1)) ^ 2 = 1 / 2 * ∑ i, ∑ k, (pd i k ψ).ev x * (pd i k ψ).ev x
    have this (i : Fin (n ^ 2)) (k : Fin 3) : pd i k ψ x = fderiv ℝ f (x - a) (dir i k) := congrArg (· (dir i k)) (fderiv_comp_sub (𝕜 := ℝ) (f := f) (x := x) a)
    simp only [this, dir, pow_two]
  have ep : ipw (C.soft K r (side * n)) ψ ψ + n ^ 2 * (C.Uout + K + (Ebb C.kap thickness / side ^ 2 / 2 - C.kap / √π - 3 * ε)) * ip φ φ ≤ ∫ x, coulomb n x * f x ^ 2 := by
    have I := ((t.1.ipw bm ψ).comp (measurePreserving_add_right volume a)).add ((cφ.ip φ).mul (n ^ 2 * (C.Uout + K + (Ebb C.kap thickness / side ^ 2 / 2 - C.kap / √π - 3 * ε))))
    simp only [pow_two (f _)]
    --> ⊢ … ≤ ∫ (x : Fin (n ^ 2) → Space), coulomb n x * (f x * f x)
    refine I.2.ge.trans (integral_mono_ae I.1 (coulomb_int ha hd hn cφ) ((ae_injective _).mono fun x inj => ?_))
    --> x : Cf (n ^ 2);  inj : Function.Injective x
    --> ⊢ (fun x => C.soft K r { N := n ^ 2, u := n ^ 2 / 2, ψ := ψ, L := side * ↑n, test := t, norm := ⋯, pos := ⋯ }.L (x + a) * (ψ.ev (x + a) * ψ.ev (x + a)) + … * (φ.ev x * φ.ev x)) x ≤ (fun x => coulomb n x * (f x * f x)) x
    simp only [ψ, φ, ev_mk, add_sub_cancel_right, ← add_mul]; refine mul_le_mul_of_nonneg_right (le_trans ?_ (low x inj)) (mul_self_nonneg _)
    --> ⊢ C.soft K r (side * ↑n) (x + a) + … ≤ ∑ i, ∑ j < i, short C.kap (x i) (x j) - (∑ i, Vb C.kap thickness ((x i).ofLp 2)) / side ^ 2 + K * ∑ i, lk r (side * ↑n) ((x i).ofLp 0, (x i).ofLp 1) + ↑n ^ 2 * (Ebb C.kap thickness / side ^ 2 / 2 - C.kap / √π - 3 * ε)
    have p1 := sum_le_sum (s := univ) fun i _ => sum_le_sum (s := univ.erase i) fun j hj => h.inner (inj.ne (ne_of_mem_erase hj).symm) ((C.l - C.th) / 2)
    --> p1 : ∑ i, ∑ i_1 ∈ univ.erase i, 2 * (box C.l ((x i).ofLp 2 + (C.l - C.th) / 2) * box C.l ((x i_1).ofLp 2 + (C.l - C.th) / 2) * C.pairf C.MV C.V (sq2 (pl (x i) - pl (x i_1))) ((x i).ofLp 2 + (C.l - C.th) / 2) ((x i_1).ofLp 2 + (C.l - C.th) / 2)) ≤ ∑ i, ∑ i_1 ∈ univ.erase i, short C.kap (x i) (x i_1)
    have p2 := sum_nonpos (s := univ) fun i _ => h.outer (e1 ▸ hd) (by rw [e2]; positivity) (x i 2 + (C.l - C.th) / 2)
    --> p2 : ∑ i, (C.Uout + box C.l ((x i).ofLp 2 + (C.l - C.th) / 2) * z1 C.l C.MU C.U 0 ((x i).ofLp 2 + (C.l - C.th) / 2) + Vb C.kap C.th ((x i).ofLp 2 + (C.l - C.th) / 2 + (C.th - C.l) / 2) / C.area) ≤ 0
    conv_rhs at p1 => simp only [sum_erase_eq_sub (mem_univ _), sum_sub_distrib]; rw [pair_sum _ fun i j => by simp only [short, g3_comm _ (x i)]]
    --> p1 : … ≤ 2 * ∑ i, ∑ j < i, short C.kap (x i) (x j) + ∑ i, short C.kap (x i) (x i) - ∑ x_1, short C.kap (x x_1) (x x_1)
    simp only [show ∀ z, z + (C.l - C.th) / 2 + (C.th - C.l) / 2 = z from fun _ => by ring] at p2
    --> p2 : ∑ x_1, (C.Uout + box C.l ((x x_1).ofLp 2 + (C.l - C.th) / 2) * z1 C.l C.MU C.U 0 ((x x_1).ofLp 2 + (C.l - C.th) / 2) + Vb C.kap C.th ((x x_1).ofLp 2) / C.area) ≤ 0
    have q0 (i) : (x + a) i 0 = x i 0 := by simp [a]
    have q1 (i) : (x + a) i 1 = x i 1 := by simp [a]
    have q2 (i) : (x + a) i 2 = x i 2 + (C.l - C.th) / 2 := by simp [a]
    simp only [Cert.soft, pl, q0, q1, q2, lk, e1, e2, sum_add_distrib, sum_sub_distrib, ← mul_sum, ← sum_div, sum_const, card_univ, Fintype.card_fin, nsmul_eq_mul, Nat.cast_pow] at p1 p2 ⊢
    --> p1 : 2 * ∑ i, ∑ i_1 ∈ univ.erase i, box C.l ((x i).ofLp 2 + (C.l - thickness) / 2) * box C.l ((x i_1).ofLp 2 + (C.l - thickness) / 2) * C.pairf C.MV C.V (sq2 (((x i).ofLp 0, (x i).ofLp 1) - ((x i_1).ofLp 0, (x i_1).ofLp 1))) ((x i).ofLp 2 + (C.l - thickness) / 2) ((x i_1).ofLp 2 + (C.l - thickness) / 2) ≤ … - ∑ i, short C.kap (x i) (x i)
    --> p2 : ↑n ^ 2 * C.Uout + ∑ x_1, box C.l ((x x_1).ofLp 2 + (C.l - thickness) / 2) * z1 C.l C.MU C.U 0 ((x x_1).ofLp 2 + (C.l - thickness) / 2) + (∑ i, Vb C.kap thickness ((x i).ofLp 2)) / side ^ 2 ≤ 0
    --> ⊢ (long)
    linarith
  rw [energy, ek]; rw [n1] at ep; rw [sum_product] at key; rw [value, sea, e1, e2] at e3
  --> e3 : (4 + 2 * side ^ 2) * ε < C.mu - (C.const + ∑ I ∈ range C.nH, ∑ k ∈ range C.KH, ∑ r ∈ range C.R, (node C.KH C.gH I (k + 1) - node C.KH C.gH I k) / (2 * π) * ∑ n ∈ range C.M, C.Py I k r n ^ 2 / wn C.l n) * side ^ 2 + Ebb C.kap thickness / side ^ 2 / 2 - C.kap / √π - b
  --> ep : ipw (C.soft K r (side * ↑n)) ψ ψ + … * 1 ≤ …
  --> ⊢ ↑n ^ 2 * b ≤ kin ψ ψ + ∫ (x : Fin (n ^ 2) → Space), coulomb n x * f x ^ 2
  simp only [Qf, Function.comp, Nat.cast_pow] at key tL
  --> tL : K * (1 - av (r * (side * ↑n)) ^ 2) < ε
  --> key : ↑n ^ 2 * (C.mu - C.Uout - K - ε) - (C.const + ∑ x ∈ range C.nH, ∑ x_1 ∈ range C.KH, ∑ x_2 ∈ range C.R, (node C.KH C.gH x (x_1 + 1) - node C.KH C.gH x x_1) / (2 * π) * ∑ x_3 ∈ range C.M, C.Py x x_1 x_2 x_3 ^ 2 / wn C.l x_3 + ε + K * (1 - av (r * (side * ↑n)) ^ 2)) * (side * ↑n) ^ 2 ≤ kin ψ ψ + ipw (C.soft K r (side * ↑n)) ψ ψ
  linear_combination key + ep + (n : ℝ) ^ 2 * e3.le + (side * n) ^ 2 * tL.le
end Chk

end Film
end

/-! ## The definitions of numerics.py are those above -/
noncomputable section
namespace Film.Link
open Real Finset
def C : Chk := { M := Numerics.M, no := Numerics.no, nb := Numerics.nb, MX := Numerics.MX, MV := Numerics.MV, MJ := Numerics.MJ, MU := Numerics.MU, Mo := Numerics.Mo, Q := Numerics.Q, S := Numerics.S, T := Numerics.T, P := Numerics.P, TH := Numerics.TH, D := Numerics.D, M1 := Numerics.M1, Mb := Numerics.Mb, M3 := Numerics.M3, n1 := Numerics.n1, nv := Numerics.nv, nl := Numerics.nl, R := Numerics.R, nH := Numerics.nH, KH := Numerics.KH, l := Numerics.l, a0 := Numerics.a0, da := Numerics.da, cX := Numerics.cX, b0 := Numerics.b0, mu := Numerics.mu, Uout := Numerics.Uout, kap := Numerics.kap, z0 := Numerics.z0, r0 := Numerics.r0, v0 := Numerics.v0, bs := Numerics.bs, ra := Numerics.ra, rb := Numerics.rb, hole := Numerics.hole, dd := Numerics.dd, U := Numerics.U, H0 := Numerics.H0, H1 := Numerics.H1, V := Numerics.V, W := Numerics.W, Ka := Numerics.Ka, Kb := Numerics.Kb, Kc := Numerics.Kc, XJ := Numerics.XJ, XN := Numerics.XN, JS := Numerics.JS, SN := Numerics.SN, gH := Numerics.gH, sl := Numerics.sl, hz := Numerics.hz, gG := Numerics.gG, wz := Numerics.wz, Py := Numerics.Py, nG := Numerics.nG, KG := Numerics.KG, nz := Numerics.nz, pz := Numerics.pz, o := Numerics.o, th := Numerics.th, area := Numerics.area }
theorem is_km (m) : Numerics.km m = km C.l m := by
  unfold Numerics.km; /-> ⊢ ↑m * π / Numerics.l = km C.l m -/ (try simp only [Nat.cast_ofNat, Nat.cast_zero, Nat.cast_one]) <;> rfl
theorem is_tb (e m z) : Numerics.tb e m z = tb C.l e m z := by
  unfold Numerics.tb; /-> ⊢ cos (Numerics.km m * z + ↑e * π / 2) = tb C.l e m z -/ (try simp only [Nat.cast_ofNat, Nat.cast_zero, Nat.cast_one, is_km]) <;> rfl
theorem is_dc (e z m) : Numerics.dc e z m = dc C.l e z m := by
  unfold Numerics.dc; /-> ⊢ Numerics.km m ^ e * Numerics.tb e m z = dc C.l e z m -/ (try simp only [Nat.cast_ofNat, Nat.cast_zero, Nat.cast_one, is_km, is_tb]) <;> rfl
theorem is_wn (n) : Numerics.wn n = wn C.l n := by
  unfold Numerics.wn; /-> ⊢ (if n = 0 then 1 else 2) / Numerics.l = wn C.l n -/ (try simp only [Nat.cast_ofNat, Nat.cast_zero, Nat.cast_one]) <;> rfl
theorem is_zn (q v) : Numerics.zn q v = zn C.l q v := by
  unfold Numerics.zn; /-> ⊢ (2 * ↑v + 1) * Numerics.l / (2 * ↑q) = zn C.l q v -/ (try simp only [Nat.cast_ofNat, Nat.cast_zero, Nat.cast_one]) <;> rfl
theorem is_dcQ (e v m) : Numerics.dcQ e v m = dc C.l e (zn C.l C.Q v) m := by
  unfold Numerics.dcQ; /-> ⊢ Numerics.dc e (Numerics.zn Numerics.Q v) m = dc C.l e (zn C.l C.Q v) m -/ (try simp only [Nat.cast_ofNat, Nat.cast_zero, Nat.cast_one, is_dc, is_zn]) <;> rfl
theorem is_dctQ (n v) : Numerics.dctQ n v = dct C.l C.Q v n := by
  unfold Numerics.dctQ; /-> ⊢ Numerics.wn n * Numerics.l / ↑Numerics.Q * Numerics.tb 0 n (Numerics.zn Numerics.Q v) = dct C.l C.Q v n -/ (try simp only [Nat.cast_ofNat, Nat.cast_zero, Nat.cast_one, is_tb, is_wn, is_zn]) <;> rfl
theorem is_dcB (e v m) : Numerics.dcB e v m = dc C.l e (zn C.l C.Mb v) m := by
  unfold Numerics.dcB; /-> ⊢ Numerics.dc e (Numerics.zn Numerics.Mb v) m = dc C.l e (zn C.l C.Mb v) m -/ (try simp only [Nat.cast_ofNat, Nat.cast_zero, Nat.cast_one, is_dc, is_zn]) <;> rfl
theorem is_dctB (n v) : Numerics.dctB n v = dct C.l C.Mb v n := by
  unfold Numerics.dctB; /-> ⊢ Numerics.wn n * Numerics.l / ↑Numerics.Mb * Numerics.tb 0 n (Numerics.zn Numerics.Mb v) = dct C.l C.Mb v n -/ (try simp only [Nat.cast_ofNat, Nat.cast_zero, Nat.cast_one, is_tb, is_wn, is_zn]) <;> rfl
theorem is_dc3 (e v m) : Numerics.dc3 e v m = dc C.l e (zn C.l C.M3 v) m := by
  unfold Numerics.dc3; /-> ⊢ Numerics.dc e (Numerics.zn Numerics.M3 v) m = dc C.l e (zn C.l C.M3 v) m -/ (try simp only [Nat.cast_ofNat, Nat.cast_zero, Nat.cast_one, is_dc, is_zn]) <;> rfl
theorem is_dct3 (n v) : Numerics.dct3 n v = dct C.l C.M3 v n := by
  unfold Numerics.dct3; /-> ⊢ Numerics.wn n * Numerics.l / ↑Numerics.M3 * Numerics.tb 0 n (Numerics.zn Numerics.M3 v) = dct C.l C.M3 v n -/ (try simp only [Nat.cast_ofNat, Nat.cast_zero, Nat.cast_one, is_tb, is_wn, is_zn]) <;> rfl
theorem is_aa (i) : Numerics.aa i = C.aa i := by
  unfold Numerics.aa; /-> ⊢ Numerics.a0 + ↑i * Numerics.da = C.aa i -/ (try simp only [Nat.cast_ofNat, Nat.cast_zero, Nat.cast_one]) <;> rfl
theorem is_a2 (i) : Numerics.a2 i = C.a2 i := by
  unfold Numerics.a2; /-> ⊢ 2 * Numerics.a0 + ↑i * Numerics.da = C.a2 i -/ (try simp only [Nat.cast_ofNat, Nat.cast_zero, Nat.cast_one]) <;> rfl
theorem is_bb (k j) : Numerics.bb k j = C.bb k j := by
  unfold Numerics.bb; /-> ⊢ Numerics.bs j + ↑k * Numerics.cX + Numerics.b0 = C.bb k j -/ (try simp only [Nat.cast_ofNat, Nat.cast_zero, Nat.cast_one]) <;> rfl
theorem is_pc (b a) : Numerics.pc b a = pc b a := by
  unfold Numerics.pc; /-> ⊢ 1 / (4 * π * (a + b)) = pc b a -/ (try simp only [Nat.cast_ofNat, Nat.cast_zero, Nat.cast_one]) <;> rfl
theorem is_pe (b a) : Numerics.pe b a = pe b a := by
  unfold Numerics.pe; /-> ⊢ a * b / (a + b) = pe b a -/ (try simp only [Nat.cast_ofNat, Nat.cast_zero, Nat.cast_one]) <;> rfl
theorem is_sg (e) : Numerics.sg e = sg e := by
  unfold Numerics.sg; /-> ⊢ 1 - 2 * ↑e = sg e -/ (try simp only [Nat.cast_ofNat, Nat.cast_zero, Nat.cast_one]) <;> rfl
theorem is_mom (j p) : Numerics.mom j p = mom (C.bb 2 j) p := by
  unfold Numerics.mom; /-> ⊢ ↑p.factorial / (4 * π * Numerics.bb 2 j ^ (p + 1)) = mom (C.bb 2 j) p -/ (try simp only [Nat.cast_ofNat, Nat.cast_zero, Nat.cast_one, is_bb]) <;> rfl
theorem is_tp (a b n) : Numerics.tp a b n = tp a b n := by
  unfold Numerics.tp; /-> ⊢ ((b - a) / 2) ^ n / ↑n.factorial = tp a b n -/ (try simp only [Nat.cast_ofNat, Nat.cast_zero, Nat.cast_one]) <;> rfl
theorem is_tw (a b c n) : Numerics.tw a b c n = tw a b c n := by
  unfold Numerics.tw; /-> ⊢ c ^ n * rexp (-c * ((a + b) / 2)) = tw a b c n -/ (try simp only [Nat.cast_ofNat, Nat.cast_zero, Nat.cast_one]) <;> rfl
theorem is_trem (w a b c e) : Numerics.trem w a b c e = trem w a b c e := by
  unfold Numerics.trem; /-> ⊢ |Numerics.tw a b c e| * (rexp (|c| * ((b - a) / 2)) - ∑ n ∈ range w, |c| ^ n * Numerics.tp a b n) = trem w a b c e -/ (try simp only [Nat.cast_ofNat, Nat.cast_zero, Nat.cast_one, is_tp, is_tw]) <;> rfl
theorem is_lap (s) : Numerics.lap s = C.dotp (C.o s 0) (C.o s 1) := by
  unfold Numerics.lap; /-> ⊢ ∑ i ∈ range Numerics.no, ∑ j ∈ range Numerics.no, (∑ n ∈ range Numerics.M, Numerics.o s 0 i n * Numerics.o s 1 j n / Numerics.wn n) / (4 * π * (Numerics.aa i + Numerics.aa j)) = C.dotp (C.o s 0) (C.o s 1) -/ (try simp only [Nat.cast_ofNat, Nat.cast_zero, Nat.cast_one, is_wn, is_aa]) <;> rfl
theorem is_nrm (s e) : Numerics.nrm s e = C.dotp (C.o s e) (C.o s e) := by
  unfold Numerics.nrm; /-> ⊢ ∑ i ∈ range Numerics.no, ∑ j ∈ range Numerics.no, (∑ n ∈ range Numerics.M, Numerics.o s e i n * Numerics.o s e j n / Numerics.wn n) / (4 * π * (Numerics.aa i + Numerics.aa j)) = C.dotp (C.o s e) (C.o s e) -/ (try simp only [Nat.cast_ofNat, Nat.cast_zero, Nat.cast_one, is_wn, is_aa]) <;> rfl
theorem is_P1 (x) : Numerics.P1 x = P1 C.kap x := by
  unfold Numerics.P1; /-> ⊢ Numerics.erf (Numerics.kap * x) * (1 / (2 * Numerics.kap ^ 2) + x ^ 2) + x * rexp (-(Numerics.kap * x) ^ 2) / (Numerics.kap * √π) = P1 C.kap x -/ (try simp only [Nat.cast_ofNat, Nat.cast_zero, Nat.cast_one]) <;> rfl
theorem is_Vb (z) : Numerics.Vb z = Vb C.kap C.th z := by
  unfold Numerics.Vb; /-> ⊢ π / Numerics.th * (Numerics.P1 z - z * |z| + (Numerics.P1 (Numerics.th - z) - (Numerics.th - z) * |Numerics.th - z|)) = Vb C.kap C.th z -/ (try simp only [Nat.cast_ofNat, Nat.cast_zero, Nat.cast_one, is_P1]) <;> rfl
theorem is_Ebb  : Numerics.Ebb  = Ebb C.kap C.th := by
  unfold Numerics.Ebb; /-> ⊢ 2 * π / Numerics.th ^ 2 * (Numerics.erf (Numerics.kap * Numerics.th) * (Numerics.th / (2 * Numerics.kap ^ 2) + Numerics.th ^ 3 / 3) + ((1 + (Numerics.kap * Numerics.th) ^ 2) * rexp (-(Numerics.kap * Numerics.th) ^ 2) - 1) / (3 * Numerics.kap ^ 3 * √π) - Numerics.th ^ 3 / 3) = Ebb C.kap C.th -/ (try simp only [Nat.cast_ofNat, Nat.cast_zero, Nat.cast_one]) <;> rfl
theorem is_Uerr  : Numerics.Uerr  = (5 * (π / C.th / C.area) + (∑ m ∈ range C.MU, |C.U m| * km C.l m ^ 2) / 8) * (C.l / C.nv) ^ 2 := by
  unfold Numerics.Uerr; /-> ⊢ (5 * (π / Numerics.th / Numerics.area) + (∑ m ∈ range Numerics.MU, |Numerics.U m| * Numerics.km m ^ 2) / 8) * (Numerics.l / ↑Numerics.nv) ^ 2 = … -/ (try simp only [Nat.cast_ofNat, Nat.cast_zero, Nat.cast_one, is_km]) <;> rfl
theorem is_za (p d e v) : Numerics.za p d e v = (C.wv 2).zc C.MJ C.MJ C.Ka p d e (zn C.l C.Mb v) := by
  unfold Numerics.za; /-> ⊢ ∑ j ∈ range Numerics.nb, Numerics.mom j p * ∑ m ∈ range Numerics.MJ, (∑ n ∈ range Numerics.MJ, Numerics.Ka j m n * Numerics.dcB e v n) * Numerics.dcB d v m = … -/ (try simp only [Nat.cast_ofNat, Nat.cast_zero, Nat.cast_one, is_dcB, is_mom]) <;> rfl
theorem is_zx (p d e v) : Numerics.zx p d e v = (C.wv 2).zc C.MX C.MJ C.XJ p d e (zn C.l C.Mb v) := by
  unfold Numerics.zx; /-> ⊢ ∑ j ∈ range Numerics.nb, Numerics.mom j p * ∑ m ∈ range Numerics.MX, (∑ n ∈ range Numerics.MJ, Numerics.XJ j m n * Numerics.dcB e v n) * Numerics.dcB d v m = … -/ (try simp only [Nat.cast_ofNat, Nat.cast_zero, Nat.cast_one, is_dcB, is_mom]) <;> rfl
theorem is_zc (p d e v) : Numerics.zc p d e v = (C.wv 2).zc C.MJ C.MJ C.Kc p d e (zn C.l C.Mb v) := by
  unfold Numerics.zc; /-> ⊢ ∑ j ∈ range Numerics.nb, Numerics.mom j p * ∑ m ∈ range Numerics.MJ, (∑ n ∈ range Numerics.MJ, Numerics.Kc j m n * Numerics.dcB e v n) * Numerics.dcB d v m = … -/ (try simp only [Nat.cast_ofNat, Nat.cast_zero, Nat.cast_one, is_dcB, is_mom]) <;> rfl
theorem is_z3 (p d e v) : Numerics.z3 p d e v = (C.wv 2).zc C.MJ C.MJ C.Kc p d e (zn C.l C.M3 v) := by
  unfold Numerics.z3; /-> ⊢ ∑ j ∈ range Numerics.nb, Numerics.mom j p * ∑ m ∈ range Numerics.MJ, (∑ n ∈ range Numerics.MJ, Numerics.Kc j m n * Numerics.dc3 e v n) * Numerics.dc3 d v m = … -/ (try simp only [Nat.cast_ofNat, Nat.cast_zero, Nat.cast_one, is_dc3, is_mom]) <;> rfl
theorem is_m3u (v x y) : Numerics.m3u v x y = (C.wv 2).m3u C.MJ C.Kc (zn C.l C.Mb v) x y := by
  unfold Numerics.m3u; /-> ⊢ ((Numerics.zc 1 0 1 v + Numerics.zc 0 1 2 v) * x + Numerics.zc 0 1 1 v * y) / 2 = … -/ (try simp only [Nat.cast_ofNat, Nat.cast_zero, Nat.cast_one, is_zc]) <;> rfl
theorem is_m3w (v x y) : Numerics.m3w v x y = (C.wv 2).m3u C.MJ C.Kc (zn C.l C.M3 v) x y := by
  unfold Numerics.m3w; /-> ⊢ ((Numerics.z3 1 0 1 v + Numerics.z3 0 1 2 v) * x + Numerics.z3 0 1 1 v * y) / 2 = … -/ (try simp only [Nat.cast_ofNat, Nat.cast_zero, Nat.cast_one, is_z3]) <;> rfl
theorem is_Vn (j m n) : Numerics.Vn j m n = C.V j m n / (4 * π * C.bb 2 j) := by
  unfold Numerics.Vn; /-> ⊢ Numerics.V j m n / (4 * π * Numerics.bb 2 j) = C.V j m n / (4 * π * C.bb 2 j) -/ (try simp only [Nat.cast_ofNat, Nat.cast_zero, Nat.cast_one, is_bb]) <;> rfl
theorem is_Wn (j m n) : Numerics.Wn j m n = C.W j m n / (4 * π * C.bb 2 j) := by
  unfold Numerics.Wn; /-> ⊢ Numerics.W j m n / (4 * π * Numerics.bb 2 j) = C.W j m n / (4 * π * C.bb 2 j) -/ (try simp only [Nat.cast_ofNat, Nat.cast_zero, Nat.cast_one, is_bb]) <;> rfl
theorem is_Uz (e v) : Numerics.Uz e v = z1 C.l C.MU C.U e (zn C.l C.Mb v) := by
  unfold Numerics.Uz; /-> ⊢ ∑ m ∈ range Numerics.MU, Numerics.U m * Numerics.dcB e v m = z1 C.l C.MU C.U e (zn C.l C.Mb v) -/ (try simp only [Nat.cast_ofNat, Nat.cast_zero, Nat.cast_one, is_dcB]) <;> rfl
theorem is_vout (v) : Numerics.vout v = C.vout (zn C.l C.Mb v) := by
  unfold Numerics.vout; /-> ⊢ Numerics.Uout - Numerics.mu - (Numerics.za 1 0 0 v + Numerics.za 0 1 1 v) / 2 - (Numerics.zc 0 1 5 v - 2 * Numerics.zc 0 4 2 v - 2 * Numerics.zc 0 3 3 v + Numerics.zc 1 0 4 v - 2 * Numerics.zc 1 3 1 v + 3 * Numerics.zc 2 1 1 v + Numerics.zc 3 0 0 v) / 8 = C.vout (zn C.l C.Mb v) -/ (try simp only [Nat.cast_ofNat, Nat.cast_zero, Nat.cast_one, is_za, is_zc]) <;> rfl
theorem is_vt (v) : Numerics.vt v = C.vt (zn C.l C.Mb v) := by
  unfold Numerics.vt; (try simp only [Nat.cast_ofNat, Nat.cast_zero, Nat.cast_one, is_dcB, is_bb, is_zx, is_m3u, is_Wn, is_Uz, is_vout]) <;> rfl
theorem is_kz (v) : Numerics.kz v = C.kz (zn C.l C.Mb v) := by
  unfold Numerics.kz; /-> ⊢ 1 / 2 - (Numerics.zc 1 1 1 v + Numerics.zc 0 2 2 v - (Numerics.zc 1 0 2 v + Numerics.zc 0 1 3 v) / 2) = C.kz (zn C.l C.Mb v) -/ (try simp only [Nat.cast_ofNat, Nat.cast_zero, Nat.cast_one, is_zc]) <;> rfl
theorem is_kr (v) : Numerics.kr v = C.kr (zn C.l C.Mb v) := by
  unfold Numerics.kr; /-> ⊢ 1 / 2 - 3 / 4 * (Numerics.zc 2 0 0 v + Numerics.zc 1 1 1 v) = C.kr (zn C.l C.Mb v) -/ (try simp only [Nat.cast_ofNat, Nat.cast_zero, Nat.cast_one, is_zc]) <;> rfl
theorem is_lowc (c m) : Numerics.lowc c m = ∑ v ∈ range C.Mb, dct C.l C.Mb v m * C.lowf c (zn C.l C.Mb v) := by
  unfold Numerics.lowc; /-> ⊢ (∑ v ∈ range Numerics.Mb, Numerics.dctB m v * if c = 0 then Numerics.vout v else if c = 1 then Numerics.kz v - Numerics.z0 else if c = 2 then Numerics.kr v - Numerics.r0 else Numerics.vt v - Numerics.v0) = … -/ (try simp only [Nat.cast_ofNat, Nat.cast_zero, Nat.cast_one, is_dctB, is_vout, is_vt, is_kz, is_kr]) <;> rfl
theorem is_lowe (c) : Numerics.lowe c = ∑ m ∈ range C.Mb, |∑ v ∈ range C.Mb, dct C.l C.Mb v m * C.lowf c (zn C.l C.Mb v)| * km C.l m ^ 2 := by
  unfold Numerics.lowe; /-> ⊢ ∑ m ∈ range Numerics.Mb, |Numerics.lowc c m| * Numerics.km m ^ 2 = … -/ (try simp only [Nat.cast_ofNat, Nat.cast_zero, Nat.cast_one, is_km, is_lowc]) <;> rfl
theorem is_tbB (e n v) : Numerics.tbB e n v = tb C.l e n (zn C.l C.Mb v) := by
  unfold Numerics.tbB; /-> ⊢ Numerics.tb e n (Numerics.zn Numerics.Mb v) = tb C.l e n (zn C.l C.Mb v) -/ (try simp only [Nat.cast_ofNat, Nat.cast_zero, Nat.cast_one, is_tb, is_zn]) <;> rfl
theorem is_Hkz (n m) : Numerics.Hkz n m = Hw C.l C.Mb C.M1 1 C.z0 C.kz n m := by
  unfold Numerics.Hkz; /-> ⊢ ((if n = m then Numerics.z0 * Numerics.wn n else 0) + if n < Numerics.M1 ∨ m < Numerics.M1 then Numerics.wn n * Numerics.wn m * Numerics.l / ↑Numerics.Mb * ∑ v ∈ range Numerics.Mb, (Numerics.kz v - Numerics.z0) * Numerics.tbB 1 n v * Numerics.tbB 1 m v else 0) = Hw C.l C.Mb C.M1 1 C.z0 C.kz n m -/ (try simp only [Nat.cast_ofNat, Nat.cast_zero, Nat.cast_one, is_wn, is_kz, is_tbB]) <;> rfl
theorem is_Hkr (n m) : Numerics.Hkr n m = Hw C.l C.Mb C.M1 0 C.r0 C.kr n m := by
  unfold Numerics.Hkr; /-> ⊢ ((if n = m then Numerics.r0 * Numerics.wn n else 0) + if n < Numerics.M1 ∨ m < Numerics.M1 then Numerics.wn n * Numerics.wn m * Numerics.l / ↑Numerics.Mb * ∑ v ∈ range Numerics.Mb, (Numerics.kr v - Numerics.r0) * Numerics.tbB 0 n v * Numerics.tbB 0 m v else 0) = Hw C.l C.Mb C.M1 0 C.r0 C.kr n m -/ (try simp only [Nat.cast_ofNat, Nat.cast_zero, Nat.cast_one, is_wn, is_kr, is_tbB]) <;> rfl
theorem is_Hvt (n m) : Numerics.Hvt n m = Hw C.l C.Mb C.M1 0 C.v0 C.vt n m := by
  unfold Numerics.Hvt; /-> ⊢ ((if n = m then Numerics.v0 * Numerics.wn n else 0) + if n < Numerics.M1 ∨ m < Numerics.M1 then Numerics.wn n * Numerics.wn m * Numerics.l / ↑Numerics.Mb * ∑ v ∈ range Numerics.Mb, (Numerics.vt v - Numerics.v0) * Numerics.tbB 0 n v * Numerics.tbB 0 m v else 0) = Hw C.l C.Mb C.M1 0 C.v0 C.vt n m -/ (try simp only [Nat.cast_ofNat, Nat.cast_zero, Nat.cast_one, is_wn, is_vt, is_tbB]) <;> rfl
theorem is_Km (k i j) : Numerics.Km k i j = C.Km k i j := by
  unfold Numerics.Km; /-> ⊢ (if i < Numerics.MJ then if j < Numerics.MJ then Numerics.Ka k i j else 2 * Numerics.Kb k i (j - Numerics.MJ) else if j < Numerics.MJ then 0 else Numerics.Kc k (i - Numerics.MJ) (j - Numerics.MJ)) = C.Km k i j -/ (try simp only [Nat.cast_ofNat, Nat.cast_zero, Nat.cast_one]) <;> rfl
theorem is_Bm (k i j) : Numerics.Bm k i j = C.Bm k i j := by
  unfold Numerics.Bm; (try simp only [Nat.cast_ofNat, Nat.cast_zero, Nat.cast_one]) <;> rfl
theorem is_nodeq (I k) : Numerics.nodeq I k = (node (C.KG 2) (C.gG 2) I k) := by
  unfold Numerics.nodeq; /-> ⊢ Numerics.gG 2 I + ↑k * ((Numerics.gG 2 (I + 1) - Numerics.gG 2 I) / ↑(Numerics.KG 2)) = node (C.KG 2) (C.gG 2) I k -/ (try simp only [Nat.cast_ofNat, Nat.cast_zero, Nat.cast_one]) <;> rfl
theorem is_cellq (I) : Numerics.cellq I = cell (C.KG 2) (C.gG 2) I := by
  unfold Numerics.cellq; /-> ⊢ ((Numerics.gG 2 (I + 1) - Numerics.gG 2 I) / ↑(Numerics.KG 2)) ^ 2 / 8 = cell (C.KG 2) (C.gG 2) I -/ (try simp only [Nat.cast_ofNat, Nat.cast_zero, Nat.cast_one]) <;> rfl
theorem is_tpq (I n) : Numerics.tpq I n = tp ((C.gG 2) I) ((C.gG 2) (I + 1)) n := by
  unfold Numerics.tpq; /-> ⊢ Numerics.tp (Numerics.gG 2 I) (Numerics.gG 2 (I + 1)) n = tp (C.gG 2 I) (C.gG 2 (I + 1)) n -/ (try simp only [Nat.cast_ofNat, Nat.cast_zero, Nat.cast_one, is_tp]) <;> rfl
theorem is_exq (I k j i) : Numerics.exq I k j i = exp (-(C.bs i) * (node (C.KG 2) (C.gG 2) I k)) := by
  unfold Numerics.exq; /-> ⊢ rexp (-Numerics.bs i * Numerics.nodeq I k) = rexp (-C.bs i * node (C.KG 2) (C.gG 2) I k) -/ (try simp only [Nat.cast_ofNat, Nat.cast_zero, Nat.cast_one, is_nodeq]) <;> rfl
theorem is_twq (I n j i) : Numerics.twq I n j i = tw ((C.gG 2) I) ((C.gG 2) (I + 1)) (C.bs i) n := by
  unfold Numerics.twq; /-> ⊢ Numerics.tw (Numerics.gG 2 I) (Numerics.gG 2 (I + 1)) (Numerics.bs i) n = … -/ (try simp only [Nat.cast_ofNat, Nat.cast_zero, Nat.cast_one, is_tw]) <;> rfl
theorem is_trq (I n j i) : Numerics.trq I n j i = trem C.T ((C.gG 2) I) ((C.gG 2) (I + 1)) (C.bs i) n := by
  unfold Numerics.trq; /-> ⊢ Numerics.trem Numerics.T (Numerics.gG 2 I) (Numerics.gG 2 (I + 1)) (Numerics.bs i) n = … -/ (try simp only [Nat.cast_ofNat, Nat.cast_zero, Nat.cast_one, is_trem]) <;> rfl
theorem is_Kmv (I k n m) : Numerics.Kmv I k n m = es 1 C.nb (fun j i => C.Km i n m) (fun j i => C.bs i) (node (C.KG 2) (C.gG 2) I k) := by
  unfold Numerics.Kmv; /-> ⊢ ∑ j ∈ range 1, ∑ i ∈ range Numerics.nb, Numerics.Km i n m * Numerics.exq I k j i = … -/ (try simp only [Nat.cast_ofNat, Nat.cast_zero, Nat.cast_one, is_Km, is_exq]) <;> rfl
theorem is_Kmt (I n m w) : Numerics.Kmt I n m w = |∑ j ∈ range 1, ∑ i ∈ range C.nb, (C.Km i n m) * tw ((C.gG 2) I) ((C.gG 2) (I + 1)) ((fun j i => C.bs i) j i) w| := by
  unfold Numerics.Kmt; /-> ⊢ |∑ j ∈ range 1, ∑ i ∈ range Numerics.nb, Numerics.Km i n m * Numerics.twq I w j i| = … -/ (try simp only [Nat.cast_ofNat, Nat.cast_zero, Nat.cast_one, is_Km, is_twq]) <;> rfl
theorem is_Kmb (I n m d) : Numerics.Kmb I n m d = eb C.T 1 C.nb (fun j i => C.Km i n m) (fun j i => C.bs i) ((C.gG 2) I) ((C.gG 2) (I + 1)) d := by
  unfold Numerics.Kmb; /-> ⊢ ∑ w ∈ range Numerics.T, Numerics.Kmt I n m (w + d) * Numerics.tpq I w + ∑ j ∈ range 1, ∑ i ∈ range Numerics.nb, |Numerics.Km i n m| * Numerics.trq I d j i = … -/ (try simp only [Nat.cast_ofNat, Nat.cast_zero, Nat.cast_one, is_Km, is_tpq, is_trq, is_Kmt]) <;> rfl
theorem is_Kmr (I n) : Numerics.Kmr I n = rowsum (C.MJ + C.MJ) (fun i j => eb C.T 1 C.nb (fun _ k => C.Km k i j) (fun _ => C.bs) ((C.gG 2) I) ((C.gG 2) (I + 1)) 2) n := by
  unfold Numerics.Kmr; /-> ⊢ ∑ m ∈ range (Numerics.MJ + Numerics.MJ), (Numerics.Kmb I n m 2 + Numerics.Kmb I m n 2) / 2 = … -/ (try simp only [Nat.cast_ofNat, Nat.cast_zero, Nat.cast_one, is_Kmb]) <;> rfl
theorem is_Kmf (n m) : Numerics.Kmf n m = et 1 C.nb (fun _ k => if k = 0 then 0 else C.Km k n m) (fun _ => C.bs) (C.gG 2 (C.nG 2)) := by
  unfold Numerics.Kmf; /-> ⊢ ∑ j ∈ range 1, ∑ i ∈ range Numerics.nb, |if i = 0 then 0 else Numerics.Km i n m| * rexp (-Numerics.bs i * Numerics.gG 2 (Numerics.nG 2)) = … -/ (try simp only [Nat.cast_ofNat, Nat.cast_zero, Nat.cast_one, is_Km]) <;> rfl
theorem is_Bmv (I k n m) : Numerics.Bmv I k n m = es 1 C.nb (fun j i => C.Bm i n m) (fun j i => C.bs i) (node (C.KG 2) (C.gG 2) I k) := by
  unfold Numerics.Bmv; /-> ⊢ ∑ j ∈ range 1, ∑ i ∈ range Numerics.nb, Numerics.Bm i n m * Numerics.exq I k j i = … -/ (try simp only [Nat.cast_ofNat, Nat.cast_zero, Nat.cast_one, is_Bm, is_exq]) <;> rfl
theorem is_Bmt (I n m w) : Numerics.Bmt I n m w = |∑ j ∈ range 1, ∑ i ∈ range C.nb, (C.Bm i n m) * tw ((C.gG 2) I) ((C.gG 2) (I + 1)) ((fun j i => C.bs i) j i) w| := by
  unfold Numerics.Bmt; /-> ⊢ |∑ j ∈ range 1, ∑ i ∈ range Numerics.nb, Numerics.Bm i n m * Numerics.twq I w j i| = … -/ (try simp only [Nat.cast_ofNat, Nat.cast_zero, Nat.cast_one, is_Bm, is_twq]) <;> rfl
theorem is_Bmb (I n m d) : Numerics.Bmb I n m d = eb C.T 1 C.nb (fun j i => C.Bm i n m) (fun j i => C.bs i) ((C.gG 2) I) ((C.gG 2) (I + 1)) d := by
  unfold Numerics.Bmb; /-> ⊢ ∑ w ∈ range Numerics.T, Numerics.Bmt I n m (w + d) * Numerics.tpq I w + ∑ j ∈ range 1, ∑ i ∈ range Numerics.nb, |Numerics.Bm i n m| * Numerics.trq I d j i = … -/ (try simp only [Nat.cast_ofNat, Nat.cast_zero, Nat.cast_one, is_Bm, is_tpq, is_trq, is_Bmt]) <;> rfl
theorem is_Bmr (I n) : Numerics.Bmr I n = rowsum (C.MX + (C.MJ + (C.S + C.S))) (fun i j => eb C.T 1 C.nb (fun _ k => C.Bm k i j) (fun _ => C.bs) ((C.gG 2) I) ((C.gG 2) (I + 1)) 2) n := by
  unfold Numerics.Bmr; /-> ⊢ ∑ m ∈ range (Numerics.MX + (Numerics.MJ + (Numerics.S + Numerics.S))), (Numerics.Bmb I n m 2 + Numerics.Bmb I m n 2) / 2 = … -/ (try simp only [Nat.cast_ofNat, Nat.cast_zero, Nat.cast_one, is_Bmb]) <;> rfl
theorem is_Bmf (n m) : Numerics.Bmf n m = et 1 C.nb (fun _ k => if k = 0 then 0 else C.Bm k n m) (fun _ => C.bs) (C.gG 2 (C.nG 2)) := by
  unfold Numerics.Bmf; /-> ⊢ ∑ j ∈ range 1, ∑ i ∈ range Numerics.nb, |if i = 0 then 0 else Numerics.Bm i n m| * rexp (-Numerics.bs i * Numerics.gG 2 (Numerics.nG 2)) = … -/ (try simp only [Nat.cast_ofNat, Nat.cast_zero, Nat.cast_one, is_Bm]) <;> rfl
theorem is_hp (k y) : Numerics.hp k y = hp k y := by
  unfold Numerics.hp; /-> ⊢ (if k = 0 then 1 else if k = 1 then 4 * y - 2 else if k = 2 then 16 * y ^ 2 - 48 * y + 12 else 64 * y ^ 3 - 480 * y ^ 2 + 720 * y - 120) = hp k y -/ (try simp only [Nat.cast_ofNat, Nat.cast_zero, Nat.cast_one]) <;> rfl
theorem is_gd (k a x) : Numerics.gd k a x = gd k a x := by
  unfold Numerics.gd; /-> ⊢ a ^ k * (Numerics.hp k (a * x ^ 2) * rexp (-(a * x ^ 2))) = gd k a x -/ (try simp only [Nat.cast_ofNat, Nat.cast_zero, Nat.cast_one, is_hp]) <;> rfl
theorem is_k2 (m) : Numerics.k2 m = km C.l m ^ 2 := by
  unfold Numerics.k2; /-> ⊢ Numerics.km m ^ 2 = km C.l m ^ 2 -/ (try simp only [Nat.cast_ofNat, Nat.cast_zero, Nat.cast_one, is_km]) <;> rfl
theorem is_gA (i) : Numerics.gA i = C.pair1.A i := by
  unfold Numerics.gA; /-> ⊢ (Numerics.sl (i + 1) - Numerics.sl i) / √π = C.pair1.A i -/ (try simp only [Nat.cast_ofNat, Nat.cast_zero, Nat.cast_one]) <;> rfl
theorem is_ga (i) : Numerics.ga i = C.pair1.a i := by
  unfold Numerics.ga; /-> ⊢ (Numerics.sl i ^ 2 + Numerics.sl i * Numerics.sl (i + 1) + Numerics.sl (i + 1) ^ 2) / 3 = C.pair1.a i -/ (try simp only [Nat.cast_ofNat, Nat.cast_zero, Nat.cast_one]) <;> rfl
theorem is_ia (j) : Numerics.ia j = 1 / (4 * C.bb 2 j) := by
  unfold Numerics.ia; /-> ⊢ 1 / (4 * Numerics.bb 2 j) = 1 / (4 * C.bb 2 j) -/ (try simp only [Nat.cast_ofNat, Nat.cast_zero, Nat.cast_one, is_bb]) <;> rfl
theorem is_c0 (p m n j i) : Numerics.c0 p m n j i = C.pair1.C p m n j i := by
  unfold Numerics.c0; /-> ⊢ (if p = 0 then -Numerics.Vn j m n else 0) = C.pair1.C p m n j i -/ (try simp only [Nat.cast_ofNat, Nat.cast_zero, Nat.cast_one, is_Vn]) <;> rfl
theorem is_Vh (j m e v) : Numerics.Vh j m e v = z1 C.l C.MV (fun n => C.V j m n / (4 * π * C.bb 2 j)) e (zn C.l C.M3 v) := by
  unfold Numerics.Vh; /-> ⊢ ∑ n ∈ range Numerics.MV, Numerics.Vn j m n * Numerics.dc3 e v n = … -/ (try simp only [Nat.cast_ofNat, Nat.cast_zero, Nat.cast_one, is_dc3, is_Vn]) <;> rfl
theorem is_Z (j u v d e) : Numerics.Z j u v d e = C.zz C.MV C.V j (zn C.l C.M3 u) (zn C.l C.M3 v) d e := by
  unfold Numerics.Z; /-> ⊢ ∑ m ∈ range Numerics.MV, Numerics.Vh j m e v * Numerics.dc3 d u m = … -/ (try simp only [Nat.cast_ofNat, Nat.cast_zero, Nat.cast_one, is_dc3, is_Vh]) <;> rfl
theorem is_Wh (j m v) : Numerics.Wh j m v = z1 C.l C.MX (fun n => C.W j m n / (4 * π * C.bb 2 j)) 0 (zn C.l C.M3 v) := by
  unfold Numerics.Wh; /-> ⊢ ∑ n ∈ range Numerics.MX, Numerics.Wn j m n * Numerics.dc3 0 v n = … -/ (try simp only [Nat.cast_ofNat, Nat.cast_zero, Nat.cast_one, is_dc3, is_Wn]) <;> rfl
theorem is_Kz (j d e u v) : Numerics.Kz j d e u v = z2 C.l C.MJ C.MJ (C.Kc j) d e (zn C.l C.M3 u) (zn C.l C.M3 v) := by
  unfold Numerics.Kz; /-> ⊢ ∑ m ∈ range Numerics.MJ, (∑ n ∈ range Numerics.MJ, Numerics.Kc j m n * Numerics.dc3 e v n) * Numerics.dc3 d u m = … -/ (try simp only [Nat.cast_ofNat, Nat.cast_zero, Nat.cast_one, is_dc3]) <;> rfl
theorem is_cy (j d e u v) : Numerics.cy j d e u v = (C.wv 2).csym C.MJ C.Kc j d e (zn C.l C.M3 u) (zn C.l C.M3 v) := by
  unfold Numerics.cy; /-> ⊢ (Numerics.Kz j d e u v + Numerics.Kz j e d v u) / (8 * π * Numerics.bb 2 j) = … -/ (try simp only [Nat.cast_ofNat, Nat.cast_zero, Nat.cast_one, is_bb, is_Kz]) <;> rfl
theorem is_slack (p j i v u) : Numerics.slack p j i v u = C.slack p j i (zn C.l C.M3 u) (zn C.l C.M3 v) := by
  unfold Numerics.slack; (try simp only [Nat.cast_ofNat, Nat.cast_zero, Nat.cast_one, is_dc3, is_bb, is_z3, is_m3w, is_ia, is_Z, is_Wh, is_cy]) <;> rfl
theorem is_half (p j i m v) : Numerics.half p j i m v = ∑ u ∈ range C.M3, dct C.l C.M3 u m * C.slack p j i (zn C.l C.M3 u) (zn C.l C.M3 v) := by
  unfold Numerics.half; /-> ⊢ ∑ u ∈ range Numerics.M3, Numerics.dct3 m u * Numerics.slack p j i v u = … -/ (try simp only [Nat.cast_ofNat, Nat.cast_zero, Nat.cast_one, is_dct3, is_slack]) <;> rfl
theorem is_c1 (p m n j i) : Numerics.c1 p m n j i = C.pair2.C p m n j i := by
  unfold Numerics.c1; /-> ⊢ ∑ v ∈ range Numerics.M3, Numerics.dct3 n v * Numerics.half p j i m v = C.pair2.C p m n j i -/ (try simp only [Nat.cast_ofNat, Nat.cast_zero, Nat.cast_one, is_dct3, is_half]) <;> rfl
theorem is_e0 (j i) : Numerics.e0 j i = C.pair1.c j i := by
  unfold Numerics.e0; /-> ⊢ Numerics.ia j = C.pair1.c j i -/ (try simp only [Nat.cast_ofNat, Nat.cast_zero, Nat.cast_one, is_ia]) <;> rfl
theorem is_e1 (j i) : Numerics.e1 j i = C.pair2.c j i := …  -- left out, as it's much like another proof
theorem is_node0 (I k) : Numerics.node0 I k = (node (C.KG 0) (C.gG 0) I k) := by
  unfold Numerics.node0; /-> ⊢ Numerics.gG 0 I + ↑k * ((Numerics.gG 0 (I + 1) - Numerics.gG 0 I) / ↑(Numerics.KG 0)) = node (C.KG 0) (C.gG 0) I k -/ (try simp only [Nat.cast_ofNat, Nat.cast_zero, Nat.cast_one]) <;> rfl
theorem is_cell0 (I) : Numerics.cell0 I = cell (C.KG 0) (C.gG 0) I := by
  unfold Numerics.cell0; /-> ⊢ ((Numerics.gG 0 (I + 1) - Numerics.gG 0 I) / ↑(Numerics.KG 0)) ^ 2 / 8 = cell (C.KG 0) (C.gG 0) I -/ (try simp only [Nat.cast_ofNat, Nat.cast_zero, Nat.cast_one]) <;> rfl
theorem is_tp0 (I n) : Numerics.tp0 I n = tp ((C.gG 0) I) ((C.gG 0) (I + 1)) n := by
  unfold Numerics.tp0; /-> ⊢ Numerics.tp (Numerics.gG 0 I) (Numerics.gG 0 (I + 1)) n = tp (C.gG 0 I) (C.gG 0 (I + 1)) n -/ (try simp only [Nat.cast_ofNat, Nat.cast_zero, Nat.cast_one, is_tp]) <;> rfl
theorem is_ex0 (I k j i) : Numerics.ex0 I k j i = exp (-(C.pair1.c j i) * (node (C.KG 0) (C.gG 0) I k)) := by
  unfold Numerics.ex0; /-> ⊢ rexp (-Numerics.e0 j i * Numerics.node0 I k) = rexp (-C.pair1.c j i * node (C.KG 0) (C.gG 0) I k) -/ (try simp only [Nat.cast_ofNat, Nat.cast_zero, Nat.cast_one, is_e0, is_node0]) <;> rfl
theorem is_tw0 (I n j i) : Numerics.tw0 I n j i = tw ((C.gG 0) I) ((C.gG 0) (I + 1)) (C.pair1.c j i) n := by
  unfold Numerics.tw0; /-> ⊢ Numerics.tw (Numerics.gG 0 I) (Numerics.gG 0 (I + 1)) (Numerics.e0 j i) n = … -/ (try simp only [Nat.cast_ofNat, Nat.cast_zero, Nat.cast_one, is_tw, is_e0]) <;> rfl
theorem is_tr0 (I n j i) : Numerics.tr0 I n j i = trem C.T ((C.gG 0) I) ((C.gG 0) (I + 1)) (C.pair1.c j i) n := by
  unfold Numerics.tr0; /-> ⊢ Numerics.trem Numerics.T (Numerics.gG 0 I) (Numerics.gG 0 (I + 1)) (Numerics.e0 j i) n = … -/ (try simp only [Nat.cast_ofNat, Nat.cast_zero, Nat.cast_one, is_trem, is_e0]) <;> rfl
theorem is_cc0 (p m n j i) : Numerics.cc0 p m n j i = C.pair1.dd.C p m n j i := by
  unfold Numerics.cc0; /-> ⊢ (Numerics.e0 j i ^ 2 * Numerics.c0 p m n j i + if p = 0 then 2 * Numerics.c0 2 m n j i - 2 * Numerics.e0 j i * Numerics.c0 1 m n j i else if p = 1 then -4 * Numerics.e0 j i * Numerics.c0 2 m n j i else 0) = C.pair1.dd.C p m n j i -/ (try simp only [Nat.cast_ofNat, Nat.cast_zero, Nat.cast_one, is_c0, is_e0]) <;> rfl
theorem is_G0v (I k p m n) : Numerics.G0v I k p m n = es C.pair1.J C.pair1.L (fun j i => C.pair1.dd.C p m n j i) (fun j i => C.pair1.c j i) (node (C.KG 0) (C.gG 0) I k) := by
  unfold Numerics.G0v; /-> ⊢ ∑ j ∈ range Numerics.nb, ∑ i ∈ range 1, Numerics.cc0 p m n j i * Numerics.ex0 I k j i = … -/ (try simp only [Nat.cast_ofNat, Nat.cast_zero, Nat.cast_one, is_ex0, is_cc0]) <;> rfl
theorem is_G0t (I p m n w) : Numerics.G0t I p m n w = |∑ j ∈ range C.pair1.J, ∑ i ∈ range C.pair1.L, (C.pair1.dd.C p m n j i) * tw ((C.gG 0) I) ((C.gG 0) (I + 1)) ((fun j i => C.pair1.c j i) j i) w| := by
  unfold Numerics.G0t; /-> ⊢ |∑ j ∈ range Numerics.nb, ∑ i ∈ range 1, Numerics.cc0 p m n j i * Numerics.tw0 I w j i| = … -/ (try simp only [Nat.cast_ofNat, Nat.cast_zero, Nat.cast_one, is_tw0, is_cc0]) <;> rfl
theorem is_G0b (I p m n d) : Numerics.G0b I p m n d = eb C.T C.pair1.J C.pair1.L (fun j i => C.pair1.dd.C p m n j i) (fun j i => C.pair1.c j i) ((C.gG 0) I) ((C.gG 0) (I + 1)) d := by
  unfold Numerics.G0b; /-> ⊢ ∑ w ∈ range Numerics.T, Numerics.G0t I p m n (w + d) * Numerics.tp0 I w + ∑ j ∈ range Numerics.nb, ∑ i ∈ range 1, |Numerics.cc0 p m n j i| * Numerics.tr0 I d j i = … -/ (try simp only [Nat.cast_ofNat, Nat.cast_zero, Nat.cast_one, is_tp0, is_tr0, is_cc0, is_G0t]) <;> rfl
theorem is_F0v (I k p m n) : Numerics.F0v I k p m n = es C.pair1.J C.pair1.L (C.pair1.C p m n) C.pair1.c (node (C.KG 0) (C.gG 0) I k) := by
  unfold Numerics.F0v; /-> ⊢ ∑ j ∈ range Numerics.nb, ∑ i ∈ range 1, Numerics.c0 p m n j i * Numerics.ex0 I k j i = … -/ (try simp only [Nat.cast_ofNat, Nat.cast_zero, Nat.cast_one, is_c0, is_ex0]) <;> rfl
theorem is_F0 (I k m n) : Numerics.F0 I k m n = C.pair1.F (node (C.KG 0) (C.gG 0) I k) m n := by
  unfold Numerics.F0; /-> ⊢ Numerics.F0v I k 0 m n + Numerics.node0 I k * (Numerics.F0v I k 1 m n + Numerics.node0 I k * Numerics.F0v I k 2 m n) = … -/ (try simp only [Nat.cast_ofNat, Nat.cast_zero, Nat.cast_one, is_node0, is_F0v]) <;> rfl
theorem is_G0 (I k m n) : Numerics.G0 I k m n = C.pair1.dd.F (node (C.KG 0) (C.gG 0) I k) m n := by
  unfold Numerics.G0; /-> ⊢ Numerics.G0v I k 0 m n + Numerics.node0 I k * (Numerics.G0v I k 1 m n + Numerics.node0 I k * Numerics.G0v I k 2 m n) = … -/ (try simp only [Nat.cast_ofNat, Nat.cast_zero, Nat.cast_one, is_node0, is_G0v]) <;> rfl
theorem is_FB0 (I m n d) : Numerics.FB0 I m n d = C.pair1.dd.FB C.T ((C.gG 0) I) ((C.gG 0) (I + 1)) m n d := by
  unfold Numerics.FB0; /-> ⊢ Numerics.G0b I 0 m n d + (Numerics.gG 0 (I + 1) * (Numerics.G0b I 1 m n d + (Numerics.gG 0 (I + 1) * Numerics.G0b I 2 m n d + ↑d * Numerics.G0b I 2 m n (d - 1))) + ↑d * (Numerics.G0b I 1 m n (d - 1) + (Numerics.gG 0 (I + 1) * Numerics.G0b I 2 m n (d - 1) + ↑(d - 1) * Numerics.G0b I 2 m n (d - 1 - 1)))) = … -/ (try simp only [Nat.cast_ofNat, Nat.cast_zero, Nat.cast_one, is_G0b]) <;> rfl
theorem is_Mt0 (I) : Numerics.Mt0 I = C.pair1.Mt C.T ((C.gG 0) I) ((C.gG 0) (I + 1)) * cell (C.KG 0) (C.gG 0) I ^ 2 := by
  unfold Numerics.Mt0; /-> ⊢ (∑ m ∈ range Numerics.MV, ∑ n ∈ range Numerics.MV, Numerics.FB0 I m n 2) * Numerics.cell0 I ^ 2 = … -/ (try simp only [Nat.cast_ofNat, Nat.cast_zero, Nat.cast_one, is_cell0, is_FB0]) <;> rfl
theorem is_sE0 (I k c i) : Numerics.sE0 I k c i = (C.pair1.at' (C.KG 0) (C.gG 0) I k c).E i := by
  unfold Numerics.sE0; /-> ⊢ Numerics.gA i * rexp (-Numerics.ga i * Numerics.node0 I k) * (1 - ↑c * (4 / 3 * Numerics.cell0 I) * Numerics.ga i ^ 2) = … -/ (try simp only [Nat.cast_ofNat, Nat.cast_zero, Nat.cast_one, is_gA, is_ga, is_node0, is_cell0]) <;> rfl
theorem is_sF0 (I k c m n) : Numerics.sF0 I k c m n = (C.pair1.at' (C.KG 0) (C.gG 0) I k c).F m n := by
  unfold Numerics.sF0; /-> ⊢ Numerics.F0 I k m n - ↑c * (4 / 3 * Numerics.cell0 I) * Numerics.G0 I k m n = … -/ (try simp only [Nat.cast_ofNat, Nat.cast_zero, Nat.cast_one, is_cell0, is_F0, is_G0]) <;> rfl
theorem is_M4a0 (I k c) : Numerics.M4a0 I k c = (C.pair1.at' (C.KG 0) (C.gG 0) I k c).M4 0 12 := by
  unfold Numerics.M4a0; /-> ⊢ ∑ i ∈ range Numerics.nl, |Numerics.sE0 I k c i| * (Numerics.ga i ^ 2 * 12) + ∑ m ∈ range Numerics.MV, (∑ n ∈ range Numerics.MV, |Numerics.sF0 I k c m n| * Numerics.k2 n ^ 0) * Numerics.km m ^ 4 = … -/ (try simp only [Nat.cast_ofNat, Nat.cast_zero, Nat.cast_one, is_km, is_k2, is_ga, is_sE0, is_sF0]) <;> rfl
theorem is_M4b0 (I k c) : Numerics.M4b0 I k c = (C.pair1.at' (C.KG 0) (C.gG 0) I k c).swap.M4 0 12 := by
  unfold Numerics.M4b0; /-> ⊢ ∑ i ∈ range Numerics.nl, |Numerics.sE0 I k c i| * (Numerics.ga i ^ 2 * 12) + ∑ m ∈ range Numerics.MV, (∑ n ∈ range Numerics.MV, |Numerics.sF0 I k c n m| * Numerics.k2 n ^ 0) * Numerics.km m ^ 4 = … -/ (try simp only [Nat.cast_ofNat, Nat.cast_zero, Nat.cast_one, is_km, is_k2, is_ga, is_sE0, is_sF0]) <;> rfl
theorem is_M4c0 (I k c) : Numerics.M4c0 I k c = (C.pair1.at' (C.KG 0) (C.gG 0) I k c).swap.M4 1 400 := by
  unfold Numerics.M4c0; /-> ⊢ ∑ i ∈ range Numerics.nl, |Numerics.sE0 I k c i| * (Numerics.ga i ^ 3 * 400) + ∑ m ∈ range Numerics.MV, (∑ n ∈ range Numerics.MV, |Numerics.sF0 I k c n m| * Numerics.k2 n ^ 1) * Numerics.km m ^ 4 = … -/ (try simp only [Nat.cast_ofNat, Nat.cast_zero, Nat.cast_one, is_km, is_k2, is_ga, is_sE0, is_sF0]) <;> rfl
theorem is_uz0 (i d) : Numerics.uz0 i d = (((d : ℕ) : ℝ) * (4 / 3 * C.wz 0 i)) := by
  unfold Numerics.uz0; /-> ⊢ ↑d * (4 / 3 * Numerics.wz 0 i) = ↑d * (4 / 3 * C.wz 0 i) -/ (try simp only [Nat.cast_ofNat, Nat.cast_zero, Nat.cast_one]) <;> rfl
theorem is_ww0 (i) : Numerics.ww0 i = C.wz 0 i ^ 2 := by
  unfold Numerics.ww0; /-> ⊢ Numerics.wz 0 i ^ 2 = C.wz 0 i ^ 2 -/ (try simp only [Nat.cast_ofNat, Nat.cast_zero, Nat.cast_one]) <;> rfl
theorem is_Ea0 (I k c i) : Numerics.Ea0 I k c i = C.pair1.Mt C.T ((C.gG 0) I) ((C.gG 0) (I + 1)) * cell (C.KG 0) (C.gG 0) I ^ 2 + (C.pair1.at' (C.KG 0) (C.gG 0) I k c).M4 0 12 * C.wz 0 i ^ 2 := by
  unfold Numerics.Ea0; /-> ⊢ Numerics.Mt0 I + Numerics.M4a0 I k c * Numerics.ww0 i = … -/ (try simp only [Nat.cast_ofNat, Nat.cast_zero, Nat.cast_one, is_Mt0, is_M4a0, is_ww0]) <;> rfl
theorem is_Eb0 (I k c i d) : Numerics.Eb0 I k c i d = (C.pair1.at' (C.KG 0) (C.gG 0) I k c).swap.M4 0 12 + (((d : ℕ) : ℝ) * (4 / 3 * C.wz 0 i)) * (C.pair1.at' (C.KG 0) (C.gG 0) I k c).swap.M4 1 400 := by
  unfold Numerics.Eb0; /-> ⊢ Numerics.M4b0 I k c + Numerics.uz0 i d * Numerics.M4c0 I k c = … -/ (try simp only [Nat.cast_ofNat, Nat.cast_zero, Nat.cast_one, is_M4b0, is_M4c0, is_uz0]) <;> rfl
theorem is_gz0 (x e i) : Numerics.gz0 x e i = gd e (C.pair1.a i) (C.hz 0 * (x : ℕ)) := by
  unfold Numerics.gz0; /-> ⊢ Numerics.gd e (Numerics.ga i) (Numerics.hz 0 * ↑x) = gd e (C.pair1.a i) (C.hz 0 * ↑x) -/ (try simp only [Nat.cast_ofNat, Nat.cast_zero, Nat.cast_one, is_gd, is_ga]) <;> rfl
theorem is_gs0 (I k c x e) : Numerics.gs0 I k c x e = (C.pair1.at' (C.KG 0) (C.gG 0) I k c).gs e (C.hz 0 * (x : ℕ)) := by
  unfold Numerics.gs0; /-> ⊢ ∑ i ∈ range Numerics.nl, Numerics.sE0 I k c i * Numerics.gz0 x e i = … -/ (try simp only [Nat.cast_ofNat, Nat.cast_zero, Nat.cast_one, is_sE0, is_gz0]) <;> rfl
theorem is_dz0 (i d m) : Numerics.dz0 i d m = ((1 + (((d : ℕ) : ℝ) * (4 / 3 * C.wz 0 i)) * km C.l m ^ 2) * dc C.l 0 (C.hz 0 * C.pz 0 i) m) := by
  unfold Numerics.dz0; /-> ⊢ (1 + Numerics.uz0 i d * Numerics.k2 m) * Numerics.dc 0 (Numerics.hz 0 * ↑(Numerics.pz 0 i)) m = … -/ (try simp only [Nat.cast_ofNat, Nat.cast_zero, Nat.cast_one, is_dc, is_k2, is_uz0]) <;> rfl
theorem is_Fz0 (I k c j e m) : Numerics.Fz0 I k c j e m = ∑ n ∈ range C.pair1.M, (C.pair1.at' (C.KG 0) (C.gG 0) I k c).F m n * ((1 + (((e : ℕ) : ℝ) * (4 / 3 * C.wz 0 j)) * km C.l n ^ 2) * dc C.l 0 (C.hz 0 * C.pz 0 j) n) := by
  unfold Numerics.Fz0; /-> ⊢ ∑ n ∈ range Numerics.MV, Numerics.sF0 I k c m n * Numerics.dz0 j e n = … -/ (try simp only [Nat.cast_ofNat, Nat.cast_zero, Nat.cast_one, is_sF0, is_dz0]) <;> rfl

-- Left out here: 28 repetitive declarations (is_node1, is_cell1, is_tp1, …, is_Fz1).
theorem is_Oz (s e i d v) : Numerics.Oz s e i d v = C.Oz s e i d v := by
  unfold Numerics.Oz; /-> ⊢ ∑ n ∈ range Numerics.M, Numerics.o s e i n * Numerics.dcQ d v n = C.Oz s e i d v -/ (try simp only [Nat.cast_ofNat, Nat.cast_zero, Nat.cast_one, is_dcQ]) <;> rfl
theorem is_Xz (s j v) : Numerics.Xz s j v = C.Xz s j v := by
  unfold Numerics.Xz; /-> ⊢ ∑ m ∈ range Numerics.MX, Numerics.XN j m s * Numerics.dcQ 0 v m = C.Xz s j v -/ (try simp only [Nat.cast_ofNat, Nat.cast_zero, Nat.cast_one, is_dcQ]) <;> rfl
theorem is_Jz (s j d v) : Numerics.Jz s j d v = C.Jz s j d v := by
  unfold Numerics.Jz; /-> ⊢ ∑ m ∈ range Numerics.MJ, Numerics.JS j m s * Numerics.dcQ d v m = C.Jz s j d v -/ (try simp only [Nat.cast_ofNat, Nat.cast_zero, Nat.cast_one, is_dcQ]) <;> rfl
theorem is_Z0 (s e j i v) : Numerics.Z0 s e j i v = C.Jz s j 1 v * C.Oz s e i 1 v + ((C.Jz s j 2 v + C.Jz s j 0 v / (C.aa i + C.bb 1 j)) / 2 - sg e * C.Xz s j v) * C.Oz s e i 0 v := by
  unfold Numerics.Z0; /-> ⊢ Numerics.Jz s j 1 v * Numerics.Oz s e i 1 v + ((Numerics.Jz s j 2 v + Numerics.Jz s j 0 v / (Numerics.aa i + Numerics.bb 1 j)) / 2 - Numerics.sg e * Numerics.Xz s j v) * Numerics.Oz s e i 0 v = … -/ (try simp only [Nat.cast_ofNat, Nat.cast_zero, Nat.cast_one, is_aa, is_bb, is_sg, is_Oz, is_Xz, is_Jz]) <;> rfl
theorem is_Z1 (s e j i v) : Numerics.Z1 s e j i v = C.Jz s j 0 v * C.Oz s e i 0 v := by
  unfold Numerics.Z1; /-> ⊢ Numerics.Jz s j 0 v * Numerics.Oz s e i 0 v = C.Jz s j 0 v * C.Oz s e i 0 v -/ (try simp only [Nat.cast_ofNat, Nat.cast_zero, Nat.cast_one, is_Oz, is_Jz]) <;> rfl
theorem is_C0 (s e n j i) : Numerics.C0 s e n j i = C.C0 s e n j i := by
  unfold Numerics.C0; /-> ⊢ 2 * Numerics.pc (Numerics.bb 1 j) (Numerics.aa i) * ∑ v ∈ range Numerics.Q, Numerics.dctQ n v * Numerics.Z0 s e j i v = C.C0 s e n j i -/ (try simp only [Nat.cast_ofNat, Nat.cast_zero, Nat.cast_one, is_dctQ, is_aa, is_bb, is_pc, is_Z0]) <;> rfl
theorem is_C1 (s e n j i) : Numerics.C1 s e n j i = C.C1 s e n j i := …  -- left out, as it's much like another proof
theorem is_ovc (r f s e w) : Numerics.ovc r f s e w = C.ovc (C.o r f) (C.o s e) w := by
  unfold Numerics.ovc; /-> ⊢ (∑ i ∈ range Numerics.no, ∑ j ∈ range Numerics.no, if i + j = w then ∑ n ∈ range Numerics.M, Numerics.o r f i n * Numerics.o s e j n / Numerics.wn n else 0) = C.ovc (C.o r f) (C.o s e) w -/ (try simp only [Nat.cast_ofNat, Nat.cast_zero, Nat.cast_one, is_wn]) <;> rfl
theorem is_CS (s e r f j i) : Numerics.CS s e r f j i = C.CS s e r f j i := by
  unfold Numerics.CS; /-> ⊢ -2 * Numerics.sg e * Numerics.SN j r s * Numerics.pc (Numerics.bb 0 j) (Numerics.a2 i) * Numerics.ovc r (1 - f) s e i = C.CS s e r f j i -/ (try simp only [Nat.cast_ofNat, Nat.cast_zero, Nat.cast_one, is_a2, is_bb, is_pc, is_sg, is_ovc]) <;> rfl
theorem is_cost (s e) : Numerics.cost s e = C.cost s e := by
  unfold Numerics.cost; /-> ⊢ (2 * (Numerics.ra s ^ 2 + Numerics.rb s ^ 2) * (1 - 2 * Numerics.hole s) + 2 * Numerics.sg e * Numerics.ra s * Numerics.rb s) * Numerics.nrm s e + 6 * (Numerics.ra s ^ 2 + Numerics.rb s ^ 2) * |Numerics.lap s| = C.cost s e -/ (try simp only [Nat.cast_ofNat, Nat.cast_zero, Nat.cast_one, is_sg, is_lap, is_nrm]) <;> rfl
theorem is_eX (j i) : Numerics.eX j i = C.eX j i := by
  unfold Numerics.eX; /-> ⊢ Numerics.pe (Numerics.bb 1 j) (Numerics.aa i) = C.eX j i -/ (try simp only [Nat.cast_ofNat, Nat.cast_zero, Nat.cast_one, is_aa, is_bb, is_pe]) <;> rfl
theorem is_eS (j i) : Numerics.eS j i = C.eS j i := by
  unfold Numerics.eS; /-> ⊢ Numerics.pe (Numerics.bb 0 j) (Numerics.a2 i) = C.eS j i -/ (try simp only [Nat.cast_ofNat, Nat.cast_zero, Nat.cast_one, is_a2, is_bb, is_pe]) <;> rfl
theorem is_nodeH (I k) : Numerics.nodeH I k = (node C.KH C.gH I k) := by
  unfold Numerics.nodeH; /-> ⊢ Numerics.gH I + ↑k * ((Numerics.gH (I + 1) - Numerics.gH I) / ↑Numerics.KH) = node C.KH C.gH I k -/ (try simp only [Nat.cast_ofNat, Nat.cast_zero, Nat.cast_one]) <;> rfl
theorem is_cellH (I) : Numerics.cellH I = cell C.KH C.gH I := by
  unfold Numerics.cellH; /-> ⊢ ((Numerics.gH (I + 1) - Numerics.gH I) / ↑Numerics.KH) ^ 2 / 8 = cell C.KH C.gH I -/ (try simp only [Nat.cast_ofNat, Nat.cast_zero, Nat.cast_one]) <;> rfl
theorem is_tpH (I n) : Numerics.tpH I n = tp (C.gH I) (C.gH (I + 1)) n := by
  unfold Numerics.tpH; /-> ⊢ Numerics.tp (Numerics.gH I) (Numerics.gH (I + 1)) n = tp (C.gH I) (C.gH (I + 1)) n -/ (try simp only [Nat.cast_ofNat, Nat.cast_zero, Nat.cast_one, is_tp]) <;> rfl
theorem is_twO (I n j i) : Numerics.twO I n j i = tw (C.gH I) (C.gH (I + 1)) (C.aa i) n := by
  unfold Numerics.twO; /-> ⊢ Numerics.tw (Numerics.gH I) (Numerics.gH (I + 1)) (Numerics.aa i) n = tw (C.gH I) (C.gH (I + 1)) (C.aa i) n -/ (try simp only [Nat.cast_ofNat, Nat.cast_zero, Nat.cast_one, is_aa, is_tw]) <;> rfl
theorem is_trO (I j i) : Numerics.trO I j i = trem (C.P + C.TH) (C.gH I) (C.gH (I + 1)) (C.aa i) 0 := by
  unfold Numerics.trO; /-> ⊢ Numerics.trem (Numerics.P + Numerics.TH) (Numerics.gH I) (Numerics.gH (I + 1)) (Numerics.aa i) 0 = … -/ (try simp only [Nat.cast_ofNat, Nat.cast_zero, Nat.cast_one, is_aa, is_trem]) <;> rfl
theorem is_teO (j i) : Numerics.teO j i = exp (-C.aa i * C.gH C.nH) := by
  unfold Numerics.teO; /-> ⊢ rexp (-Numerics.aa i * Numerics.gH Numerics.nH) = rexp (-C.aa i * C.gH C.nH) -/ (try simp only [Nat.cast_ofNat, Nat.cast_zero, Nat.cast_one, is_aa]) <;> rfl
theorem is_twX (I n j i) : Numerics.twX I n j i = tw (C.gH I) (C.gH (I + 1)) (C.eX j i) n := by
  unfold Numerics.twX; /-> ⊢ Numerics.tw (Numerics.gH I) (Numerics.gH (I + 1)) (Numerics.eX j i) n = … -/ (try simp only [Nat.cast_ofNat, Nat.cast_zero, Nat.cast_one, is_tw, is_eX]) <;> rfl
theorem is_trX (I j i) : Numerics.trX I j i = trem (C.P + C.TH) (C.gH I) (C.gH (I + 1)) (C.eX j i) 0 := by
  unfold Numerics.trX; /-> ⊢ Numerics.trem (Numerics.P + Numerics.TH) (Numerics.gH I) (Numerics.gH (I + 1)) (Numerics.eX j i) 0 = … -/ (try simp only [Nat.cast_ofNat, Nat.cast_zero, Nat.cast_one, is_trem, is_eX]) <;> rfl
theorem is_teX (j i) : Numerics.teX j i = exp (-C.eX j i * C.gH C.nH) := by
  unfold Numerics.teX; /-> ⊢ rexp (-Numerics.eX j i * Numerics.gH Numerics.nH) = rexp (-C.eX j i * C.gH C.nH) -/ (try simp only [Nat.cast_ofNat, Nat.cast_zero, Nat.cast_one, is_eX]) <;> rfl
theorem is_twS (I n j i) : Numerics.twS I n j i = tw (C.gH I) (C.gH (I + 1)) (C.eS j i) n := by
  unfold Numerics.twS; /-> ⊢ Numerics.tw (Numerics.gH I) (Numerics.gH (I + 1)) (Numerics.eS j i) n = … -/ (try simp only [Nat.cast_ofNat, Nat.cast_zero, Nat.cast_one, is_tw, is_eS]) <;> rfl
theorem is_trS (I j i) : Numerics.trS I j i = trem (C.P + C.TH) (C.gH I) (C.gH (I + 1)) (C.eS j i) 0 := by
  unfold Numerics.trS; /-> ⊢ Numerics.trem (Numerics.P + Numerics.TH) (Numerics.gH I) (Numerics.gH (I + 1)) (Numerics.eS j i) 0 = … -/ (try simp only [Nat.cast_ofNat, Nat.cast_zero, Nat.cast_one, is_trem, is_eS]) <;> rfl
theorem is_teS (j i) : Numerics.teS j i = exp (-C.eS j i * C.gH C.nH) := by
  unfold Numerics.teS; /-> ⊢ rexp (-Numerics.eS j i * Numerics.gH Numerics.nH) = rexp (-C.eS j i * C.gH C.nH) -/ (try simp only [Nat.cast_ofNat, Nat.cast_zero, Nat.cast_one, is_eS]) <;> rfl
theorem is_Ot (s e n I w) : Numerics.Ot s e n I w = (∑ j ∈ range 1, ∑ i ∈ range C.no, (1 * C.o s e i n) * tw (C.gH I) (C.gH (I + 1)) (C.aa i) w) * tp (C.gH I) (C.gH (I + 1)) w := by
  unfold Numerics.Ot; /-> ⊢ (∑ j ∈ range 1, ∑ i ∈ range Numerics.no, 1 * Numerics.o s e i n * Numerics.twO I w j i) * Numerics.tpH I w = … -/ (try simp only [Nat.cast_ofNat, Nat.cast_zero, Nat.cast_one, is_tpH, is_twO]) <;> rfl
theorem is_Oa (I s e n d) : Numerics.Oa I s e n d = C.EA I 1 C.no (fun j i => 1 * C.o s e i n) (fun j i => C.aa i) d := by
  unfold Numerics.Oa; /-> ⊢ (if d < Numerics.P then Numerics.Ot s e n I d else ∑ w ∈ range Numerics.TH, |Numerics.Ot s e n I (Numerics.P + w)| + ∑ j ∈ range 1, ∑ i ∈ range Numerics.no, |1 * Numerics.o s e i n| * Numerics.trO I j i) = … -/ (try simp only [Nat.cast_ofNat, Nat.cast_zero, Nat.cast_one, is_trO, is_Ot]) <;> rfl
theorem is_Or (I s e n i) : Numerics.Or I s e n i = ptail C.P (C.EA I 1 C.no (fun j i => 1 * C.o s e i n) (fun j i => C.aa i)) i := by
  unfold Numerics.Or; /-> ⊢ ∑ j ∈ range i, |Numerics.Oa I s e n (Numerics.P - i + j)| + Numerics.Oa I s e n Numerics.P = … -/ (try simp only [Nat.cast_ofNat, Nat.cast_zero, Nat.cast_one, is_Oa]) <;> rfl
theorem is_Of (s e n) : Numerics.Of s e n = et 1 C.no (fun j i => 1 * C.o s e i n) (fun j i => C.aa i) (C.gH C.nH) := by
  unfold Numerics.Of; /-> ⊢ ∑ j ∈ range 1, ∑ i ∈ range Numerics.no, |1 * Numerics.o s e i n| * Numerics.teO j i = … -/ (try simp only [Nat.cast_ofNat, Nat.cast_zero, Nat.cast_one, is_teO]) <;> rfl
theorem is_Oct (s e n I w) : Numerics.Oct s e n I w = (∑ j ∈ range 1, ∑ i ∈ range C.no, (-C.cost s e * C.o s (1 - e) i n) * tw (C.gH I) (C.gH (I + 1)) (C.aa i) w) * tp (C.gH I) (C.gH (I + 1)) w := by
  unfold Numerics.Oct; /-> ⊢ (∑ j ∈ range 1, ∑ i ∈ range Numerics.no, -Numerics.cost s e * Numerics.o s (1 - e) i n * Numerics.twO I w j i) * Numerics.tpH I w = … -/ (try simp only [Nat.cast_ofNat, Nat.cast_zero, Nat.cast_one, is_cost, is_tpH, is_twO]) <;> rfl
theorem is_Oca (I s e n d) : Numerics.Oca I s e n d = C.EA I 1 C.no (fun j i => -C.cost s e * C.o s (1 - e) i n) (fun j i => C.aa i) d := by
  unfold Numerics.Oca; /-> ⊢ (if d < Numerics.P then Numerics.Oct s e n I d else ∑ w ∈ range Numerics.TH, |Numerics.Oct s e n I (Numerics.P + w)| + ∑ j ∈ range 1, ∑ i ∈ range Numerics.no, |-Numerics.cost s e * Numerics.o s (1 - e) i n| * Numerics.trO I j i) = … -/ (try simp only [Nat.cast_ofNat, Nat.cast_zero, Nat.cast_one, is_cost, is_trO, is_Oct]) <;> rfl
theorem is_Ocf (s e n) : Numerics.Ocf s e n = et 1 C.no (fun j i => -C.cost s e * C.o s (1 - e) i n) (fun j i => C.aa i) (C.gH C.nH) := by
  unfold Numerics.Ocf; /-> ⊢ ∑ j ∈ range 1, ∑ i ∈ range Numerics.no, |-Numerics.cost s e * Numerics.o s (1 - e) i n| * Numerics.teO j i = … -/ (try simp only [Nat.cast_ofNat, Nat.cast_zero, Nat.cast_one, is_cost, is_teO]) <;> rfl
theorem is_C0t (s e n I w) : Numerics.C0t s e n I w = (∑ j ∈ range C.nb, ∑ i ∈ range C.no, (C.C0 s e n j i) * tw (C.gH I) (C.gH (I + 1)) (C.eX j i) w) * tp (C.gH I) (C.gH (I + 1)) w := by
  unfold Numerics.C0t; /-> ⊢ (∑ j ∈ range Numerics.nb, ∑ i ∈ range Numerics.no, Numerics.C0 s e n j i * Numerics.twX I w j i) * Numerics.tpH I w = … -/ (try simp only [Nat.cast_ofNat, Nat.cast_zero, Nat.cast_one, is_C0, is_tpH, is_twX]) <;> rfl
theorem is_C0a (I s e n d) : Numerics.C0a I s e n d = C.EA I C.nb C.no (fun j i => C.C0 s e n j i) (fun j i => C.eX j i) d := by
  unfold Numerics.C0a; /-> ⊢ (if d < Numerics.P then Numerics.C0t s e n I d else ∑ w ∈ range Numerics.TH, |Numerics.C0t s e n I (Numerics.P + w)| + ∑ j ∈ range Numerics.nb, ∑ i ∈ range Numerics.no, |Numerics.C0 s e n j i| * Numerics.trX I j i) = … -/ (try simp only [Nat.cast_ofNat, Nat.cast_zero, Nat.cast_one, is_C0, is_trX, is_C0t]) <;> rfl
theorem is_C0f (s e n) : Numerics.C0f s e n = et C.nb C.no (fun j i => C.C0 s e n j i) (fun j i => C.eX j i) (C.gH C.nH) := by
  unfold Numerics.C0f; /-> ⊢ ∑ j ∈ range Numerics.nb, ∑ i ∈ range Numerics.no, |Numerics.C0 s e n j i| * Numerics.teX j i = … -/ (try simp only [Nat.cast_ofNat, Nat.cast_zero, Nat.cast_one, is_C0, is_teX]) <;> rfl
theorem is_C1t (s e n I w) : Numerics.C1t s e n I w = (∑ j ∈ range C.nb, ∑ i ∈ range C.no, (C.C1 s e n j i) * tw (C.gH I) (C.gH (I + 1)) (C.eX j i) w) * tp (C.gH I) (C.gH (I + 1)) w := …  -- left out, as it's much like another proof
theorem is_C1a (I s e n d) : Numerics.C1a I s e n d = C.EA I C.nb C.no (fun j i => C.C1 s e n j i) (fun j i => C.eX j i) d := …  -- left out, as it's much like another proof
theorem is_C1r (I s e n i) : Numerics.C1r I s e n i = ptail C.P (C.EA I C.nb C.no (fun j i => C.C1 s e n j i) (fun j i => C.eX j i)) i := by
  unfold Numerics.C1r; /-> ⊢ ∑ j ∈ range i, |Numerics.C1a I s e n (Numerics.P - i + j)| + Numerics.C1a I s e n Numerics.P = … -/ (try simp only [Nat.cast_ofNat, Nat.cast_zero, Nat.cast_one, is_C1a]) <;> rfl
theorem is_C1f (s e n) : Numerics.C1f s e n = et C.nb C.no (fun j i => C.C1 s e n j i) (fun j i => C.eX j i) (C.gH C.nH) := …  -- left out, as it's much like another proof
theorem is_CSt (s e r f I w) : Numerics.CSt s e r f I w = (∑ j ∈ range C.nb, ∑ i ∈ range (2 * C.no - 1), (C.CS s e r f j i) * tw (C.gH I) (C.gH (I + 1)) (C.eS j i) w) * tp (C.gH I) (C.gH (I + 1)) w := by
  unfold Numerics.CSt; /-> ⊢ (∑ j ∈ range Numerics.nb, ∑ i ∈ range (2 * Numerics.no - 1), Numerics.CS s e r f j i * Numerics.twS I w j i) * Numerics.tpH I w = … -/ (try simp only [Nat.cast_ofNat, Nat.cast_zero, Nat.cast_one, is_CS, is_tpH, is_twS]) <;> rfl
theorem is_CSa (I s e r f d) : Numerics.CSa I s e r f d = C.EA I C.nb (2 * C.no - 1) (fun j i => C.CS s e r f j i) (fun j i => C.eS j i) d := by
  unfold Numerics.CSa; /-> ⊢ (if d < Numerics.P then Numerics.CSt s e r f I d else ∑ w ∈ range Numerics.TH, |Numerics.CSt s e r f I (Numerics.P + w)| + ∑ j ∈ range Numerics.nb, ∑ i ∈ range (2 * Numerics.no - 1), |Numerics.CS s e r f j i| * Numerics.trS I j i) = … -/ (try simp only [Nat.cast_ofNat, Nat.cast_zero, Nat.cast_one, is_CS, is_trS, is_CSt]) <;> rfl
theorem is_CSf (s e r f) : Numerics.CSf s e r f = et C.nb (2 * C.no - 1) (fun j i => C.CS s e r f j i) (fun j i => C.eS j i) (C.gH C.nH) := by
  unfold Numerics.CSf; /-> ⊢ ∑ j ∈ range Numerics.nb, ∑ i ∈ range (2 * Numerics.no - 1), |Numerics.CS s e r f j i| * Numerics.teS j i = … -/ (try simp only [Nat.cast_ofNat, Nat.cast_zero, Nat.cast_one, is_CS, is_teS]) <;> rfl
theorem is_pid (I d) : Numerics.pid I d = pid (C.gH I) (C.gH (I + 1)) d := by
  unfold Numerics.pid; /-> ⊢ (if d = 0 then (Numerics.gH I + Numerics.gH (I + 1)) / 2 else if d = 1 then (Numerics.gH I - Numerics.gH (I + 1)) / 2 else 0) = pid (C.gH I) (C.gH (I + 1)) d -/ (try simp only [Nat.cast_ofNat, Nat.cast_zero, Nat.cast_one]) <;> rfl
theorem is_YA (I n e s d) : Numerics.YA I n e s d = C.YA I s e n d := by
  unfold Numerics.YA; (try simp only [Nat.cast_ofNat, Nat.cast_zero, Nat.cast_one, is_Oa, is_Or, is_Oca, is_C0a, is_C1a, is_C1r, is_CSa, is_pid]) <;> rfl
theorem is_FM (I n m d) : Numerics.FM I n m d = C.FM I n m d := by
  unfold Numerics.FM; /-> ⊢ (if m < Numerics.Mo then ∑ e ∈ range 2, ∑ s ∈ range Numerics.S, if d < Numerics.P then ∑ i ∈ range (d + 1), Numerics.YA I n e s i * Numerics.Oa I s (1 - e) m (d - i) else ∑ i ∈ range (Numerics.P + 1), |Numerics.YA I n e s i| * Numerics.Or I s (1 - e) m i else 0) = C.FM I n m d -/ (try simp only [Nat.cast_ofNat, Nat.cast_zero, Nat.cast_one, is_Oa, is_Or, is_YA]) <;> rfl
theorem is_FB (I n m) : Numerics.FB I n m = pb C.P (C.gH I) (C.gH (I + 1)) (C.FM I n m) 2 := by
  unfold Numerics.FB; /-> ⊢ ∑ d ∈ range Numerics.P, |Numerics.FM I n m d| * (↑d * (2 / (Numerics.gH (I + 1) - Numerics.gH I))) ^ 2 = … -/ (try simp only [Nat.cast_ofNat, Nat.cast_zero, Nat.cast_one, is_FM]) <;> rfl
theorem is_FBr (I n) : Numerics.FBr I n = rowsum C.M (fun n m => pb C.P (C.gH I) (C.gH (I + 1)) (C.FM I n m) 2) n := by
  unfold Numerics.FBr; /-> ⊢ ∑ m ∈ range Numerics.M, (Numerics.FB I n m + Numerics.FB I m n) / 2 = … -/ (try simp only [Nat.cast_ofNat, Nat.cast_zero, Nat.cast_one, is_FB]) <;> rfl
theorem is_FMr (I n) : Numerics.FMr I n = rowsum C.M (C.FM I · · C.P) n := by
  unfold Numerics.FMr; /-> ⊢ ∑ m ∈ range Numerics.M, (Numerics.FM I n m Numerics.P + Numerics.FM I m n Numerics.P) / 2 = … -/ (try simp only [Nat.cast_ofNat, Nat.cast_zero, Nat.cast_one, is_FM]) <;> rfl
theorem is_xH (I k d) : Numerics.xH I k d = ((C.gH I + C.gH (I + 1) - 2 * (node C.KH C.gH I k)) / (C.gH (I + 1) - C.gH I)) ^ (d : ℕ) := by
  unfold Numerics.xH; /-> ⊢ ((Numerics.gH I + Numerics.gH (I + 1) - 2 * Numerics.nodeH I k) / (Numerics.gH (I + 1) - Numerics.gH I)) ^ d = … -/ (try simp only [Nat.cast_ofNat, Nat.cast_zero, Nat.cast_one, is_nodeH]) <;> rfl
theorem is_YT (s e n) : Numerics.YT s e n = C.YT s e n := by
  unfold Numerics.YT; /-> ⊢ (∑ f ∈ range 2, ∑ r ∈ range Numerics.S, Numerics.CSf s e r f * Numerics.Of r f n + Numerics.C0f s e n + Numerics.Ocf s e n) / Numerics.gH Numerics.nH + Numerics.C1f s e n = C.YT s e n -/ (try simp only [Nat.cast_ofNat, Nat.cast_zero, Nat.cast_one, is_Of, is_Ocf, is_C0f, is_C1f, is_CSf]) <;> rfl
theorem is_FT (n m) : Numerics.FT n m = C.FTl n m := by
  unfold Numerics.FT; /-> ⊢ ∑ e ∈ range 2, ∑ s ∈ range Numerics.S, Numerics.YT s e n * Numerics.Of s (1 - e) m + |Numerics.H0 n m| / Numerics.gH Numerics.nH = C.FTl n m -/ (try simp only [Nat.cast_ofNat, Nat.cast_zero, Nat.cast_one, is_Of, is_YT]) <;> rfl
theorem is_value  : Numerics.value  = C.value := by
  unfold Numerics.value; (try simp only [Nat.cast_ofNat, Nat.cast_zero, Nat.cast_one, is_wn, is_nrm, is_Ebb, is_nodeH]) <;> rfl
theorem claim (h : Facts) : Claim (-0.0432094) := by
  unfold Facts at h; simp only [Nat.cast_ofNat, Nat.cast_zero, Nat.cast_one, is_km, is_tb, is_dc, is_wn, is_zn, is_dcQ, is_dctQ, is_dcB, is_dctB, is_dc3, is_dct3, is_aa, is_a2, is_bb, is_pc, is_pe, is_sg, is_mom, is_tp, is_tw, is_trem, is_lap, is_nrm, is_P1, is_Vb, is_Ebb, is_Uerr, is_za, is_zx, is_zc, is_z3, is_m3u, is_m3w, is_Vn, is_Wn, is_Uz, is_vout, is_vt, is_kz, is_kr, is_lowc, is_lowe, is_tbB, is_Hkz, is_Hkr, is_Hvt, is_Km, is_Bm, is_nodeq, is_cellq, is_tpq, is_exq, is_twq, is_trq, is_Kmv, is_Kmt, is_Kmb, is_Kmr, is_Kmf, is_Bmv, is_Bmt, is_Bmb, is_Bmr, is_Bmf, is_hp, is_gd, is_k2, is_gA, is_ga, is_ia, is_c0, is_Vh, is_Z, is_Wh, is_Kz, is_cy, is_slack, is_half, is_c1, is_e0, is_e1, is_node0, is_cell0, is_tp0, is_ex0, is_tw0, is_tr0, is_cc0, is_G0v, is_G0t, is_G0b, is_F0v, is_F0, is_G0, is_FB0, is_Mt0, is_sE0, is_sF0, is_M4a0, is_M4b0, is_M4c0, is_uz0, is_ww0, is_Ea0, is_Eb0, is_gz0, is_gs0, is_dz0, is_Fz0, is_node1, is_cell1, is_tp1, is_ex1, is_tw1, is_tr1, is_cc1, is_G1v, is_G1t, is_G1b, is_F1v, is_F1, is_G1, is_FB1, is_Mt1, is_sE1, is_sF1, is_M4a1, is_M4b1, is_M4c1, is_uz1, is_ww1, is_Ea1, is_Eb1, is_gz1, is_gs1, is_dz1, is_Fz1, is_Oz, is_Xz, is_Jz, is_Z0, is_Z1, is_C0, is_C1, is_ovc, is_CS, is_cost, is_eX, is_eS, is_nodeH, is_cellH, is_tpH, is_twO, is_trO, is_teO, is_twX, is_trX, is_teX, is_twS, is_trS, is_teS, is_Ot, is_Oa, is_Or, is_Of, is_Oct, is_Oca, is_Ocf, is_C0t, is_C0a, is_C0f, is_C1t, is_C1a, is_C1r, is_C1f, is_CSt, is_CSa, is_CSf, is_pid, is_YA, is_FM, is_FB, is_FBr, is_FMr, is_xH, is_YT, is_FT, is_value] at h
  obtain ⟨b, h1, h2, h3, h4, h5, h6, h7, h8, h9, h10, h11, h12, h13, h14, -⟩ := h
  --> b : -432094e-7 < C.value
  --> h1 : 0 < Numerics.l ∧ 0 < Numerics.a0 ∧ 0 ≤ Numerics.da ∧ 0 ≤ Numerics.cX ∧ 0 < Numerics.b0 ∧ 0 < Numerics.kap ∧ Numerics.bs 0 = 0 ∧ 0 ≤ Numerics.z0 ∧ 0 ≤ Numerics.r0 ∧ 0 ≤ Numerics.z0 * km C.l Numerics.Mb ^ 2 + Numerics.v0 ∧ 0 < Numerics.gH Numerics.nH ∧ Numerics.kap ≤ Numerics.sl 0 ∧ (∀ j < Numerics.nb, 0 ≤ Numerics.bs j) ∧ ∀ i < Numerics.nl, Numerics.sl i ≤ Numerics.sl (i + 1)
  --> h3 : ∀ s < Numerics.S, C.dotp (C.o s 0) (C.o s 1) ^ 2 < C.dotp (C.o s 0) (C.o s 0) * C.dotp (C.o s 1) (C.o s 1) ∧ 0 < C.dotp (C.o s 0) (C.o s 0) ∧ 0 < C.dotp (C.o s 1) (C.o s 1) ∧ 0 ≤ Numerics.hole s ∧ Numerics.hole s ≤ 1
  --> h5 : Numerics.Uout + Vb C.kap C.th (Numerics.l / 2 + Numerics.th / 2) / Numerics.area ≤ 0 ∧ ∀ i < Numerics.nv + 1, Numerics.Uout + ∑ x ∈ range Numerics.MU, Numerics.U x * dc C.l 0 (Numerics.l / ↑Numerics.nv * ↑i) x + Vb C.kap C.th (Numerics.l / ↑Numerics.nv * ↑i + (Numerics.th - Numerics.l) / 2) / Numerics.area + (5 * (π / C.th / C.area) + (∑ m ∈ range C.MU, |C.U m| * km C.l m ^ 2) / 8) * (C.l / ↑C.nv) ^ 2 ≤ 0
  --> h6 : ∀ c < 4, ∀ i < Numerics.n1 + 1, (∑ m ∈ range C.Mb, |∑ v ∈ range C.Mb, dct C.l C.Mb v m * C.lowf c (zn C.l C.Mb v)| * km C.l m ^ 2) * ((Numerics.l / ↑Numerics.n1) ^ 2 / 8) ≤ ∑ x ∈ range Numerics.Mb, (∑ v ∈ range C.Mb, dct C.l C.Mb v x * C.lowf c (zn C.l C.Mb v)) * dc C.l 0 (Numerics.l / ↑Numerics.n1 * ↑i) x
  --> h7 : Numerics.psd Numerics.Mb fun n m => km C.l n * km C.l m * Hw C.l C.Mb C.M1 1 C.z0 C.kz n m + Hw C.l C.Mb C.M1 0 C.v0 C.vt n m - if n < Numerics.M then if m < Numerics.M then Numerics.H0 n m else 0 else 0
  --> h8 : Numerics.psd Numerics.Mb fun n m => Hw C.l C.Mb C.M1 0 C.r0 C.kr n m - if n < Numerics.M then if m < Numerics.M then Numerics.H1 n m else 0 else 0
  --> h13 : Numerics.psd Numerics.M fun n w => Numerics.H1 n w - if n = w then ∑ x ∈ range Numerics.M, (C.FTl n x + C.FTl x n) / 2 else 0
  have ok : C.Checks := ⟨h1, h2, h3, h4, h5, h6, h7, h8, h9, h10, h11, h12, h13, h14⟩
  refine ok.claim (fun s e i n k => ?_) (by norm_num [rs]) (by norm_num [thickness])
    (by change Numerics.th = _; /-> ⊢ Numerics.th = thickness -/ norm_num [Numerics.th, thickness])
    (by change Numerics.area = _; norm_num [Numerics.area, Numerics.th, thickness, rs]) (lt_of_le_of_lt (by norm_num) b)
  --> s e i n : ℕ;  k : C.Mo ≤ n  ⊢ C.o s e i n = 0
  change Numerics.o s e i n = 0; rw [Numerics.o, if_neg (show ¬n < Numerics.Mo from not_lt.2 k)] <;> simp
end Film.Link
end

theorem main : Facts → Claim (-0.0432094) := Film.Link.claim
```
